# Inverse correlation length of an Ising paramagnet in three dimensions: bounds proved in Lean

## Problem

Spins ±1 on the cubic lattice have weight exp((3/20) Σ σ(x) σ(y)), summed over the bonds, which is above the critical temperature. Let G(r) be the mean of σ(0,0,0) σ(r,0,0) on the infinite lattice. The number is the inverse correlation length along an axis: the limit of −log G(r) / r, which is also its infimum.

## Result

The exact value is between 1.16785972201248010 and 1.16785972201259289. The gap is 9.7e-14 of its size.

## The claim in Lean 4

```lean
import Mathlib

namespace Problem

noncomputable section

abbrev Site := Fin 3 → ℤ

def box (n : ℕ) : Finset Site := Fintype.piFinset fun _ => Finset.Icc (-(n : ℤ)) n

/-- A configuration is given by its set `S` of minus spins. Spins outside `box n` count as 0, so the
boundary is free. -/
def spin (n : ℕ) (S : Finset Site) (x : Site) : ℝ :=
  if x ∈ box n then (if x ∈ S then -1 else 1) else 0

def weight (n : ℕ) (S : Finset Site) : ℝ :=
  Real.exp (3 / 20 * ∑ x ∈ box n, ∑ i : Fin 3, spin n S x * spin n S (x + Pi.single i 1))

def boxCorrelation (n : ℕ) (x : Site) : ℝ :=
  (∑ S ∈ (box n).powerset, spin n S 0 * spin n S x * weight n S)
    / ∑ S ∈ (box n).powerset, weight n S

/-- Correlations increase with the box, so their supremum is their limit. -/
def correlation (r : ℕ) : ℝ := ⨆ n : ℕ, boxCorrelation n (Pi.single 0 (r : ℤ))

end

end Problem

noncomputable def value : ℝ :=
  ⨅ r : ℕ, -Real.log (Problem.correlation (r + 1)) / ((r : ℝ) + 1)

def Lower (b : ℝ) : Prop := b ≤ value

def Upper (b : ℝ) : Prop := value ≤ b
```

## Numerical facts for the lower bound

The proof assumes some finite numerical facts, as the proposition `Facts`, with their definitions in the namespace `Numerics`. They were checked in ball arithmetic by a generated program, which isn't shown.

## Proof for the lower bound

Comments that start with `-->` or `/->` are Lean's own output: what is new in the first goal and its hypotheses before the next tactic, apart from very long entries. In them, … is a subterm that hasn't changed since that goal or hypothesis was last shown.

```lean
section -- A.Jet

/-! Jets, and componentwise bounds on jet-valued vectors and matrices. -/
open Finset Matrix
namespace IS

@[ext] structure Jet (K : Type) (s : K) where
  (c p m e : K)

namespace Jet
variable {K : Type} {s : K} [CommRing K]
@[simps] def k (x : K) : Jet K s := ⟨x, 0, 0, 0⟩
@[simps] def set (x : Jet K s) (c : K) : Jet K s := ⟨c, x.p, x.m, x.e⟩
@[simps] instance : Zero (Jet K s) := ⟨⟨0, 0, 0, 0⟩⟩
@[simps] instance : One (Jet K s) := ⟨⟨1, 0, 0, 0⟩⟩
@[simps] instance : Add (Jet K s) := ⟨fun x y => ⟨x.c + y.c, x.p + y.p, x.m + y.m, x.e + y.e⟩⟩
@[simps] instance : Neg (Jet K s) := ⟨fun x => ⟨-x.c, -x.p, -x.m, -x.e⟩⟩
@[simps] instance : Sub (Jet K s) := ⟨fun x y => ⟨x.c - y.c, x.p - y.p, x.m - y.m, x.e - y.e⟩⟩
@[simps] instance : Mul (Jet K s) := ⟨fun x y => ⟨x.c * y.c, x.c * y.p + x.p * y.c,
  x.c * y.m + x.m * y.c, x.c * y.e + x.e * y.c + x.p * y.p + s * (x.m * y.m)⟩⟩
macro "jring" : tactic => `(tactic| (intros; ext <;> simp <;> ring))
instance : CommRing (Jet K s) where
  nsmul := nsmulRec
  zsmul := zsmulRec
  natCast n := k n
  npow n x := ⟨x.c ^ n, n * x.c ^ (n - 1) * x.p, n * x.c ^ (n - 1) * x.m,
    n * x.c ^ (n - 1) * x.e + (n * (n - 1) / 2 : ℕ) * x.c ^ (n - 2) * (x.p * x.p + s * (x.m * x.m))⟩
  npow_zero x := by change Jet.mk _ _ _ _ = _; /-> ⊢ { c := x.c ^ 0, p := ↑0 * x.c ^ (0 - 1) * x.p, m := ↑0 * x.c ^ (0 - 1) * x.m, e := ↑0 * x.c ^ (0 - 1) * x.e + ↑(0 * (0 - 1) / 2) * x.c ^ (0 - 2) * (x.p * x.p + s * (x.m * x.m)) } = 1 -/ ext <;> simp
  npow_succ n x := by
    --> ⊢ x ^ (n + 1) = x ^ n * x
    change Jet.mk _ _ _ _ = Jet.mk _ _ _ _ * x
    --> ⊢ { c := x.c ^ (n + 1), p := ↑(n + 1) * x.c ^ (n + 1 - 1) * x.p, m := ↑(n + 1) * x.c ^ (n + 1 - 1) * x.m, e := ↑(n + 1) * x.c ^ (n + 1 - 1) * x.e + ↑((n + 1) * (n + 1 - 1) / 2) * x.c ^ (n + 1 - 2) * (x.p * x.p + s * (x.m * x.m)) } = { c := x.c ^ n, p := ↑n * x.c ^ (n - 1) * x.p, m := ↑n * x.c ^ (n - 1) * x.m, e := ↑n * x.c ^ (n - 1) * x.e + ↑(n * (n - 1) / 2) * x.c ^ (n - 2) * (x.p * x.p + s * (x.m * x.m)) } * x
    rw [Nat.triangle_succ]
    --> ⊢ { c := x.c ^ (n + 1), p := ↑(n + 1) * x.c ^ (n + 1 - 1) * x.p, m := ↑(n + 1) * x.c ^ (n + 1 - 1) * x.m, e := ↑(n + 1) * x.c ^ (n + 1 - 1) * x.e + ↑(n * (n - 1) / 2 + n) * x.c ^ (n + 1 - 2) * (x.p * x.p + s * (x.m * x.m)) } = …
    rcases n with _ | _ | n <;> jring
  natCast_zero := by jring
  natCast_succ := by jring
  add_assoc := by jring
  zero_add := by jring
  add_zero := by jring
  add_comm := by jring
  left_distrib := by jring
  right_distrib := by jring
  zero_mul := by jring
  mul_zero := by jring
  mul_assoc := by jring
  one_mul := by jring
  mul_one := by jring
  mul_comm := by jring
  neg_add_cancel := by jring
  sub_eq_add_neg := by jring
lemma cast_eq (n : ℕ) : (n : Jet K s) = k (n : K) := rfl
@[simp] def get (x : Jet K s) : Fin 4 → K
  | 0 => x.c | 1 => x.p | 2 => x.m | 3 => x.e
def getH (i : Fin 4) : Jet K s →+ K := .mk' (·.get i) (by fin_cases i <;> simp)
def cH : Jet K s →+* K := ⟨⟨⟨c, rfl⟩, mul_c⟩, rfl, add_c⟩
def kH : K →+* Jet K s := ⟨⟨⟨k, rfl⟩, by jring⟩, rfl, by jring⟩
@[simp] lemma cH_apply (x : Jet K s) : cH x = x.c := rfl
@[simp] lemma kH_apply (x : K) : (kH x : Jet K s) = k x := rfl
variable {α : Type} (t : Finset α) (f : α → Jet K s)
lemma sum_get (j) : (∑ i ∈ t, f i).get j = ∑ i ∈ t, (f i).get j := map_sum (getH j) _ _
@[simp] lemma sum_c : (∑ i ∈ t, f i).c = ∑ i ∈ t, (f i).c := sum_get t f 0
@[simp] lemma sum_p : (∑ i ∈ t, f i).p = ∑ i ∈ t, (f i).p := sum_get t f 1
@[simp] lemma sum_m : (∑ i ∈ t, f i).m = ∑ i ∈ t, (f i).m := sum_get t f 2
@[simp] lemma sum_e : (∑ i ∈ t, f i).e = ∑ i ∈ t, (f i).e := sum_get t f 3
lemma add_get (x y : Jet K s) (j) : (x + y).get j = x.get j + y.get j := map_add (getH j) _ _
lemma sub_get (x y : Jet K s) (j) : (x - y).get j = x.get j - y.get j := map_sub (getH j) _ _
end Jet

abbrev R := Jet ℝ (-1)
abbrev Q := Jet ℚ 1
instance : LE Q := ⟨fun a b => ∀ i, a.get i ≤ b.get i⟩
instance : DecidableLE Q := fun a b => inferInstanceAs (Decidable (∀ i, _))
lemma all4 {P : Fin 4 → Prop} : (∀ i, P i) ↔ P 0 ∧ P 1 ∧ P 2 ∧ P 3 := by
  simp [Fin.forall_fin_succ]

noncomputable section
class JM (E : Type) (F : outParam Type) [AddCommGroup E] [outParam (AddCommGroup F)] where
  co : Fin 4 → E →+ F
export JM (co)
variable {α β γ : Type}
instance : JM R ℝ := ⟨Jet.getH⟩
instance : JM (α → R) (α → ℝ) := ⟨fun i => (Jet.getH i).compLeft α⟩
instance : JM (Matrix α β R) (Matrix α β ℝ) := ⟨fun i => (Jet.getH i).mapMatrix⟩
@[simp] lemma co_s (c) (x : R) : co c x = x.get c := rfl
@[simp] lemma co_v (c) (x : α → R) (i) : (co c x : α → ℝ) i = (x i).get c := rfl
@[simp] lemma co_m (c) (x : Matrix α β R) (i j) : (co c x : Matrix α β ℝ) i j = (x i j).get c := rfl

section
variable {E F E' F' E'' F'' : Type} [AddCommGroup E] [AddCommGroup F] [JM E F] [AddCommGroup E']
  [AddCommGroup F'] [JM E' F'] [AddCommGroup E''] [AddCommGroup F''] [JM E'' F'']
  {p : AddGroupSeminorm F} {q : AddGroupSeminorm F'} {r : AddGroupSeminorm F''} {X Y : E} {a b : Q}
def Bd (p : AddGroupSeminorm F) (X : E) (a : Q) : Prop := ∀ i, p (co i X) ≤ (a.get i : ℚ)
lemma Bd.le (h : Bd p X a) (k : a ≤ b) : Bd p X b := fun i => (h i).trans (mod_cast k i)
lemma Bd.eq (h : Bd p X a) (e : Y = X) (k : b = a) : Bd p Y b := e ▸ k ▸ h
lemma Bd.pos (h : Bd p X a) (i) : (0 : ℝ) ≤ (a.get i : ℚ) := (apply_nonneg _ _).trans (h i)
lemma Bd.zero : Bd p (0 : E) 0 := by simp [Bd, all4]
lemma Bd.add (h : Bd p X a) (k : Bd p Y b) : Bd p (X + Y) (a + b) := fun i => by
  --> ⊢ p ((co i) (X + Y)) ≤ ↑(Jet.get (a + b) i)
  grw [map_add, map_add_le_add, Jet.add_get, h i, k i, Rat.cast_add]
lemma Bd.neg (h : Bd p X a) : Bd p (-X) a := by simpa only [Bd, map_neg, map_neg_eq_map] using h
lemma Bd.sub (h : Bd p X a) (k : Bd p Y b) : Bd p (X - Y) (a + b) :=
  (h.add k.neg).eq (sub_eq_add_neg _ _) rfl
lemma Bd.nil (h : Bd p X a) : Bd p (0 : E) a := fun i => by simpa only [map_zero] using h.pos i
lemma Bd.map {Y : E'} (h : Bd p X a) (k : ∀ i, q (co i Y) ≤ p (co i X)) : Bd q Y a :=
  fun i => (k i).trans (h i)
def IsMul (X : E) (f : Fin 4 → Fin 4 → F) : Prop := co 0 X = f 0 0 ∧ co 1 X = f 0 1 + f 1 0 ∧
  co 2 X = f 0 2 + f 2 0 ∧ co 3 X = f 0 3 + f 3 0 + f 1 1 + -f 2 2
macro "ismul" "[" t:Lean.Parser.Tactic.simpLemma,* "]" : tactic => `(tactic|
  (refine ⟨?_, ?_, ?_, ?_⟩ <;> (try ext) <;> simp [sum_add_distrib, $t,*] <;> ring))
lemma IsMul.le {f} (h : IsMul X f) (p : AddGroupSeminorm F) {B : Fin 4 → Fin 4 → ℝ} (k : ∀ i j, p (f i j) ≤ B i j) :
    p (co 0 X) ≤ B 0 0 ∧ p (co 1 X) ≤ B 0 1 + B 1 0 ∧ p (co 2 X) ≤ B 0 2 + B 2 0 ∧
    p (co 3 X) ≤ B 0 3 + B 3 0 + B 1 1 + B 2 2 := by
  rw [h.1, h.2.1, h.2.2.1, h.2.2.2]
  --> ⊢ p (f 0 0) ≤ B 0 0 ∧ p (f 0 1 + f 1 0) ≤ B 0 1 + B 1 0 ∧ p (f 0 2 + f 2 0) ≤ B 0 2 + B 2 0 ∧ p (f 0 3 + f 3 0 + f 1 1 + -f 2 2) ≤ B 0 3 + B 3 0 + B 1 1 + B 2 2
  refine ⟨k _ _, ?_, ?_, ?_⟩ <;>
    repeat first | exact k _ _ | rw [map_neg_eq_map] | refine (map_add_le_add _ _ _).trans (add_le_add ?_ ?_)
lemma IsMul.bd {f} (h : IsMul X f) (k : ∀ i j, p (f i j) ≤ (a.get i : ℚ) * (b.get j : ℚ)) : Bd p X (a * b) := by
  simpa [Bd, all4] using h.le p k
lemma Bd.lift {Y : E'} {Z : E''} (h : Bd p X a) (k : Bd q Y b) (f : F → F' → F'')
    (l : ∀ x y, r (f x y) ≤ p x * q y) (e : IsMul Z fun i j => f (co i X) (co j Y)) : Bd r Z (a * b) :=
  e.bd fun i j => (l _ _).trans (mul_le_mul (h i) (k j) (apply_nonneg _ _) (h.pos i))
end

def ab : AddGroupSeminorm ℝ := normAddGroupSeminorm ℝ
@[simp] lemma ab_apply (x) : ab x = |x| := rfl
abbrev Sb (x : R) (a : Q) := Bd ab x a
variable {a b : Q}
lemma Bd.mul {x y : R} (h : Sb x a) (k : Sb y b) : Sb (x * y) (a * b) :=
  h.lift k (· * ·) (by simp) (by ismul [])
lemma sb_k (q : ℚ) (h : 0 ≤ q) : Sb (.k q) (.k q) := by simp [Bd, all4, abs_of_nonneg, h]
lemma sb_nat (n : ℕ) : Sb n n := sb_k n n.cast_nonneg
lemma Bd.half {x : R} (h : Sb (2 * x) a) : Sb x (.k (1 / 2) * a) :=
  ((sb_k (1 / 2) (by norm_num)).mul h).eq (by rw [two_mul]; jring) rfl
abbrev Small (s : Q) : Prop := s.c ≤ 1 / 10 ∧ 10 * (s.p * s.p + s.m * s.m) ≤ s.e
lemma Bd.div {x m : R} {s : Q} (h : Sb (x * m) a) (k : Sb (m - 1) s) (hs : Small s) :
    Sb x ((1 + s + s) * a) := by
  have e := IsMul.le (X := x * (m - 1)) (f := fun i j => x.get i * (m - 1).get j) (by ismul []) ab
    (B := fun i j => |x.get i| * (s.get j : ℚ)) fun i j => by rw [ab_apply, abs_mul]; gcongr; /-> i j : Fin 4  ⊢ |Jet.get (m - 1) j| ≤ ↑(Jet.get s j) -/ exact k j
  --> e : ab ((co 0) (x * (m - 1))) ≤ |Jet.get x 0| * ↑(Jet.get s 0) ∧ ab ((co 1) (x * (m - 1))) ≤ |Jet.get x 0| * ↑(Jet.get s 1) + |Jet.get x 1| * ↑(Jet.get s 0) ∧ ab ((co 2) (x * (m - 1))) ≤ |Jet.get x 0| * ↑(Jet.get s 2) + |Jet.get x 2| * ↑(Jet.get s 0) ∧ ab ((co 3) (x * (m - 1))) ≤ |Jet.get x 0| * ↑(Jet.get s 3) + |Jet.get x 3| * ↑(Jet.get s 0) + |Jet.get x 1| * ↑(Jet.get s 1) + |Jet.get x 2| * ↑(Jet.get s 2)
  have f (i) : |x.get i| ≤ (a.get i : ℚ) + ab (co i (x * (m - 1))) := by
    grw [← h i, ← map_sub_le_add, ← map_sub, ← mul_sub, sub_sub_cancel, mul_one]; /-> ⊢ |Jet.get x i| ≤ ab ((co i) x) -/ rfl
  generalize x * (m - 1) = y at e f
  --> y : R
  --> e : ab ((co 0) y) ≤ |Jet.get x 0| * ↑(Jet.get s 0) ∧ ab ((co 1) y) ≤ … ∧ ab ((co 2) y) ≤ … ∧ ab ((co 3) y) ≤ …
  --> f : ∀ (i : Fin 4), |Jet.get x i| ≤ ↑(Jet.get a i) + ab ((co i) y)
  have ha := h.pos; have hk := k.pos
  --> ha : ∀ (i : Fin 4), 0 ≤ ↑(Jet.get a i);  hk : ∀ (i : Fin 4), 0 ≤ ↑(Jet.get s i)
  have s1 : (s.c : ℝ) ≤ (1 / 10 : ℚ) := mod_cast hs.1
  have s2 : 10 * (s.p * s.p + s.m * s.m : ℝ) ≤ s.e := mod_cast hs.2
  simp [Bd, all4, -Rat.cast_nonneg] at e f ha hk s1 ⊢
  --> e : |y.c| ≤ |x.c| * ↑s.c ∧ |y.p| ≤ |x.c| * ↑s.p + |x.p| * ↑s.c ∧ |y.m| ≤ |x.c| * ↑s.m + |x.m| * ↑s.c ∧ |y.e| ≤ |x.c| * ↑s.e + |x.e| * ↑s.c + |x.p| * ↑s.p + |x.m| * ↑s.m
  --> f : |x.c| ≤ ↑a.c + |y.c| ∧ |x.p| ≤ ↑a.p + |y.p| ∧ |x.m| ≤ ↑a.m + |y.m| ∧ |x.e| ≤ ↑a.e + |y.e|
  --> ha : 0 ≤ ↑a.c ∧ 0 ≤ ↑a.p ∧ 0 ≤ ↑a.m ∧ 0 ≤ ↑a.e;  hk : 0 ≤ ↑s.c ∧ 0 ≤ ↑s.p ∧ 0 ≤ ↑s.m ∧ 0 ≤ ↑s.e
  --> s1 : ↑s.c ≤ 10⁻¹
  --> ⊢ |x.c| ≤ (1 + ↑s.c + ↑s.c) * ↑a.c ∧ |x.p| ≤ (1 + ↑s.c + ↑s.c) * ↑a.p + (↑s.p + ↑s.p) * ↑a.c ∧ |x.m| ≤ (1 + ↑s.c + ↑s.c) * ↑a.m + (↑s.m + ↑s.m) * ↑a.c ∧ |x.e| ≤ (1 + ↑s.c + ↑s.c) * ↑a.e + (↑s.e + ↑s.e) * ↑a.c + (↑s.p + ↑s.p) * ↑a.p + (↑s.m + ↑s.m) * ↑a.m
  obtain ⟨a0, a1, a2, a3⟩ := ha; obtain ⟨k0, k1, k2, k3⟩ := hk
  --> a0 : 0 ≤ ↑a.c;  a1 : 0 ≤ ↑a.p;  a2 : 0 ≤ ↑a.m;  a3 : 0 ≤ ↑a.e;  k0 : 0 ≤ ↑s.c;  k1 : 0 ≤ ↑s.p
  --> k2 : 0 ≤ ↑s.m;  k3 : 0 ≤ ↑s.e
  have K {u v : ℝ} (h : u - u * s.c ≤ v - v * s.c) : u ≤ v := by nlinarith
  have M {u : ℝ} (h : 0 ≤ u) := mul_le_mul_of_nonneg_left s1 h
  --> M : ∀ {u : ℝ}, 0 ≤ u → u * ↑s.c ≤ u * 10⁻¹
  have P {u v : ℝ} (h : 0 ≤ u) (k : 0 ≤ v) := mul_nonneg h k
  --> P : ∀ {u v : ℝ}, 0 ≤ u → 0 ≤ v → 0 ≤ u * v
  have h0 : |x.c| ≤ (1 + s.c + s.c) * a.c := K (by nlinarith only [e.1, f.1, M (P a0 k0), P a0 k0])
  have h1 : |x.p| ≤ (1 + s.c + s.c) * a.p + (s.p + s.p) * a.c :=
    K (by nlinarith only [e.2.1, f.2.1, M (P a1 k0), M (P a0 k1), h0, a0, a1, k0, k1])
  have h2 : |x.m| ≤ (1 + s.c + s.c) * a.m + (s.m + s.m) * a.c :=
    K (by nlinarith only [e.2.2.1, f.2.2.1, M (P a2 k0), M (P a0 k2), h0, a0, a2, k0, k2])
  exact ⟨h0, h1, h2, K (by
    --> ⊢ |x.e| - |x.e| * ↑s.c ≤ … - ((1 + ↑s.c + ↑s.c) * ↑a.e + (↑s.e + ↑s.e) * ↑a.c + (↑s.p + ↑s.p) * ↑a.p + (↑s.m + ↑s.m) * ↑a.m) * ↑s.c
    nlinarith only [e.2.2.2, f.2.2.2, M (P a3 k0), M (P a0 k3), M (P a1 k1),
      M (P a2 k2), h0, h1, h2, a0, a1, a2, a3, k0, k1, k2, k3, s2])⟩

variable [Fintype α] [Fintype β] [Fintype γ]
def nrm : AddGroupSeminorm (α → ℝ) :=
  (normAddGroupSeminorm (EuclideanSpace ℝ α)).comp (.mk' (WithLp.toLp 2) fun _ _ => rfl)
lemma nrm_def (x : α → ℝ) : nrm x = ‖WithLp.toLp 2 x‖ := rfl
lemma nrm_sq (x : α → ℝ) : nrm x ^ 2 = ∑ i, x i ^ 2 := by simp [nrm_def, EuclideanSpace.norm_sq_eq]
lemma nrm_dot (x : α → ℝ) : nrm x ^ 2 = x ⬝ᵥ x := by rw [nrm_sq]; /-> ⊢ ∑ i, x i ^ 2 = x ⬝ᵥ x -/ simp [dotProduct, sq]
lemma le_sq {a b : ℝ} (h : a ^ 2 ≤ b ^ 2) (k : 0 ≤ b := by positivity) : a ≤ b := le_of_sq_le_sq h k
lemma dot_le (x y : α → ℝ) : |x ⬝ᵥ y| ≤ nrm x * nrm y :=
  le_sq (by rw [sq_abs, mul_pow, nrm_sq, nrm_sq]; /-> ⊢ (x ⬝ᵥ y) ^ 2 ≤ (∑ i, x i ^ 2) * ∑ i, y i ^ 2 -/ exact sum_mul_sq_le_sq_mul_sq _ _ _)
lemma nrm_comp (x : α → ℝ) {e : β → α} (h : e.Injective) : nrm (x ∘ e) ≤ nrm x := by
  refine le_sq ?_
  --> ⊢ nrm (x ∘ e) ^ 2 ≤ nrm x ^ 2
  rw [nrm_sq, nrm_sq]
  --> ⊢ ∑ i, (x ∘ e) i ^ 2 ≤ ∑ i, x i ^ 2
  exact (sum_map univ ⟨e, h⟩ (x · ^ 2)).ge.trans (sum_le_univ_sum_of_nonneg fun _ => sq_nonneg _)
lemma nrm_mono {x y : α → ℝ} (h : ∀ i, |x i| ≤ |y i|) : nrm x ≤ nrm y :=
  le_sq (by rw [nrm_sq, nrm_sq]; /-> ⊢ ∑ i, x i ^ 2 ≤ ∑ i, y i ^ 2 -/ exact sum_le_sum fun i _ => sq_le_sq.2 (h i))
macro "inj" : tactic => `(tactic| (intro x y; simp +contextual [Prod.ext_iff]))
def fro : AddGroupSeminorm (Matrix α β ℝ) := nrm.comp (.mk' vec fun _ _ => rfl)
section
variable (A : Matrix α β ℝ) (B : Matrix β γ ℝ)
lemma fro_def : fro A = nrm (vec A) := rfl
lemma fro_sq : fro A ^ 2 = ∑ i, ∑ j, A i j ^ 2 := by rw [fro_def, nrm_sq, Fintype.sum_prod_type_right]; /-> ⊢ ∑ y, ∑ x, A.vec (x, y) ^ 2 = ∑ i, ∑ j, A i j ^ 2 -/ rfl
lemma fro_tr : fro A ^ 2 = trace (A * Aᵀ) := by rw [fro_sq]; /-> ⊢ ∑ i, ∑ j, A i j ^ 2 = (A * Aᵀ).trace -/ simp [trace, mul_apply, sq]
@[simp] lemma fro_t : fro Aᵀ = fro A := by
  rw [← sq_eq_sq₀ (by positivity) (by positivity), fro_sq, fro_sq, sum_comm]; /-> ⊢ ∑ y, ∑ x, Aᵀ x y ^ 2 = ∑ i, ∑ j, A i j ^ 2 -/ rfl
lemma trace_le (B : Matrix β α ℝ) : |trace (A * B)| ≤ fro A * fro B := by
  rw [← fro_t B, fro_def, fro_def]; refine le_trans ?_ (dot_le _ _)
  --> ⊢ |(A * B).trace| ≤ |A.vec ⬝ᵥ Bᵀ.vec|
  simp [trace, mul_apply, dotProduct, Fintype.sum_prod_type_right, vec]
section
open scoped Matrix.Norms.L2Operator Classical
def opn : AddGroupSeminorm (Matrix α β ℝ) := normAddGroupSeminorm _
lemma opn_vec (x) : nrm (A *ᵥ x) ≤ opn A * nrm x := l2_opNorm_mulVec A (.toLp 2 x)
lemma opn_mul : opn (A * B) ≤ opn A * opn B := l2_opNorm_mul A B
@[simp] lemma opn_t : opn Aᵀ = opn A := l2_opNorm_conjTranspose A
lemma opn_le {A : Matrix α β ℝ} {a} (h : 0 ≤ a) (k : ∀ x, nrm (A *ᵥ x) ≤ a * nrm x) : opn A ≤ a :=
  ContinuousLinearMap.opNorm_le_bound _ h fun x => k x.ofLp
end
lemma op_fro : fro (A * B) ≤ opn A * fro B := by
  refine le_sq ?_
  --> ⊢ fro (A * B) ^ 2 ≤ (opn A * fro B) ^ 2
  rw [← fro_t, ← fro_t B, mul_pow, fro_sq, fro_sq, mul_sum]
  --> ⊢ ∑ i, ∑ j, (A * B)ᵀ i j ^ 2 ≤ ∑ i, opn A ^ 2 * ∑ j, Bᵀ i j ^ 2
  gcongr with i
  --> i : γ;  a✝ : i ∈ univ  ⊢ ∑ j, (A * B)ᵀ i j ^ 2 ≤ opn A ^ 2 * ∑ j, Bᵀ i j ^ 2
  grw [← nrm_sq, ← nrm_sq, ← mul_pow, ← opn_vec]; /-> ⊢ nrm ((A * B)ᵀ i) ^ 2 ≤ nrm (A *ᵥ Bᵀ i) ^ 2 -/ rfl
lemma fro_op : fro (A * B) ≤ fro A * opn B := by
  grw [← fro_t, transpose_mul, op_fro, fro_t, opn_t, mul_comm]
lemma opn_le_fro : opn A ≤ fro A := opn_le (by positivity) fun x => le_sq (by
  --> ⊢ nrm (A *ᵥ x) ^ 2 ≤ (fro A * nrm x) ^ 2
  rw [mul_pow, nrm_sq, fro_sq, sum_mul]
  --> ⊢ ∑ i, (A *ᵥ x) i ^ 2 ≤ ∑ i, (∑ j, A i j ^ 2) * nrm x ^ 2
  gcongr with i
  --> i : α;  a✝ : i ∈ univ  ⊢ (A *ᵥ x) i ^ 2 ≤ (∑ j, A i j ^ 2) * nrm x ^ 2
  rw [nrm_sq]; /-> ⊢ (A *ᵥ x) i ^ 2 ≤ (∑ j, A i j ^ 2) * ∑ i, x i ^ 2 -/ exact sum_mul_sq_le_sq_mul_sq _ _ _)
lemma fro_mul : fro (A * B) ≤ fro A * fro B := by grw [op_fro, opn_le_fro]
lemma fro_gram : fro (Aᵀ * A) = fro (A * Aᵀ) := by
  rw [← sq_eq_sq₀ (by positivity) (by positivity), fro_tr, fro_tr, Matrix.mul_assoc, trace_mul_comm]
  --> ⊢ (A * (Aᵀ * A)ᵀ * Aᵀ).trace = (A * Aᵀ * (A * Aᵀ)ᵀ).trace
  simp [Matrix.mul_assoc]
lemma s4_aux : fro (A * B) ≤ √(fro (A * Aᵀ)) * √(fro (B * Bᵀ)) := by
  rw [← Real.sqrt_mul (by positivity), ← fro_gram A]; apply Real.le_sqrt_of_sq_le
  --> ⊢ fro (A * B) ^ 2 ≤ fro (Aᵀ * A) * fro (B * Bᵀ)
  grw [← trace_le, ← le_abs_self, fro_tr, Matrix.mul_assoc _ A, trace_mul_comm _ (A * (B * Bᵀ))]
  --> ⊢ (A * B * (A * B)ᵀ).trace ≤ (A * (B * Bᵀ) * Aᵀ).trace
  simp [Matrix.mul_assoc]
def s4 : AddGroupSeminorm (Matrix α β ℝ) where
  toFun A := √(fro (A * Aᵀ))
  map_zero' := by simp
  neg' := by simp
  add_le' A B := by
    --> ⊢ √(fro ((A + B) * (A + B)ᵀ)) ≤ √(fro (A * Aᵀ)) + √(fro (B * Bᵀ))
    have (A B : Matrix α β ℝ) := s4_aux A Bᵀ
    --> this : ∀ (A B : Matrix α β ℝ), fro (A * Bᵀ) ≤ √(fro (A * Aᵀ)) * √(fro (Bᵀ * Bᵀᵀ))
    simp only [transpose_transpose, fro_gram] at this
    --> this : ∀ (A B : Matrix α β ℝ), fro (A * Bᵀ) ≤ √(fro (A * Aᵀ)) * √(fro (B * Bᵀ))
    rw [Real.sqrt_le_left (by positivity)]
    --> ⊢ fro ((A + B) * (A + B)ᵀ) ≤ (√(fro (A * Aᵀ)) + √(fro (B * Bᵀ))) ^ 2
    simp only [transpose_add, Matrix.add_mul, Matrix.mul_add]
    --> ⊢ fro (A * Aᵀ + B * Aᵀ + (A * Bᵀ + B * Bᵀ)) ≤ (√(fro (A * Aᵀ)) + √(fro (B * Bᵀ))) ^ 2
    grw [map_add_le_add, map_add_le_add, map_add_le_add]
    --> ⊢ fro (A * Aᵀ) + fro (B * Aᵀ) + (fro (A * Bᵀ) + fro (B * Bᵀ)) ≤ (√(fro (A * Aᵀ)) + √(fro (B * Bᵀ))) ^ 2
    linarith [this A A, this A B, this B A, this B B]
lemma s4_def : s4 A = √(fro (A * Aᵀ)) := rfl
lemma s4_sq : s4 A ^ 2 = fro (A * Aᵀ) := Real.sq_sqrt (by positivity)
@[simp] lemma s4_t : s4 Aᵀ = s4 A := by simp [s4_def, fro_gram]
lemma s4_s4 : fro (A * B) ≤ s4 A * s4 B := s4_aux A B
lemma s4_le_fro : s4 A ≤ fro A := le_sq (by grw [s4_sq, fro_mul, fro_t, sq])
lemma vec_sq (x) : nrm (A *ᵥ x) ^ 2 = x ⬝ᵥ (Aᵀ * A) *ᵥ x := by
  rw [nrm_dot, ← mulVec_mulVec, dotProduct_mulVec x, vecMul_transpose]
lemma opn_le_s4 : opn A ≤ s4 A := opn_le (by positivity) fun x => le_sq (by
  --> ⊢ nrm (A *ᵥ x) ^ 2 ≤ (s4 A * nrm x) ^ 2
  grw [vec_sq, le_abs_self (_ ⬝ᵥ _), dot_le, opn_vec, opn_le_fro, fro_gram, ← s4_sq]; /-> ⊢ nrm x * (s4 A ^ 2 * nrm x) ≤ (s4 A * nrm x) ^ 2 -/ linarith)
end

section
variable {A : Matrix α β R} {B : Matrix β γ R} {x y : β → R}
lemma Bd.comp (h : Bd nrm x a) (e : α → β) {y : α → R} (k : e.Injective := by inj)
    (l : ∀ i, y i = x (e i) := by intro; rfl) : Bd nrm y a :=
  funext l ▸ h.map fun i => nrm_comp (co i x) k
lemma Bd.vc (h : Bd fro A a) : Bd nrm (vec A) a := h
lemma Bd.mm {p q r} (h : Bd p A a) (k : Bd q B b) (l : ∀ (x : Matrix α β ℝ) (y : Matrix β γ ℝ), (r : AddGroupSeminorm (Matrix α γ ℝ)) (x * y) ≤ p x * q y) :
    Bd r (A * B) (a * b) := h.lift k _ l (by ismul [mul_apply])
lemma Bd.mv (h : Bd opn A a) (k : Bd nrm x b) : Bd nrm (A *ᵥ x) (a * b) :=
  h.lift k _ opn_vec (by ismul [mulVec, dotProduct])
lemma Bd.dot (h : Bd nrm x a) (k : Bd nrm y b) : Sb (x ⬝ᵥ y) (a * b) :=
  h.lift k (· ⬝ᵥ ·) dot_le (by ismul [dotProduct])
lemma Bd.opt (h : Bd opn A a) : Bd opn Aᵀ a := h.map fun i => (opn_t (co i A)).le
lemma Bd.s4t (h : Bd s4 A a) : Bd s4 Aᵀ a := h.map fun i => (s4_t (co i A)).le
lemma Bd.fs (h : Bd fro A a) : Bd s4 A a := h.map fun _ => s4_le_fro _
lemma Bd.pow [DecidableEq α] {A : Matrix α α R} (h : Bd opn A a) (n : ℕ) : Bd opn (A ^ n) (a ^ n) := by
  induction n with
  | zero =>
    --> ⊢ Bd opn (A ^ 0) (a ^ 0)
    have (i : Fin 4) : co (F := Matrix α α ℝ) i (1 : Matrix α α R) = if i = 0 then (1 : Matrix α α ℝ) else 0 := by
      ext j k; /-> j k : α  ⊢ (co i) 1 j k = (if i = 0 then 1 else 0) j k -/ by_cases h : j = k <;> fin_cases i <;> simp [h, one_apply]
    simp [Bd, all4, this]; /-> ⊢ opn 1 ≤ 1 -/ exact opn_le zero_le_one (by simp)
  --> ih : Bd opn (A ^ n) (a ^ n)  ⊢ Bd opn (A ^ (n + 1)) (a ^ (n + 1))
  | succ n ih => rw [pow_succ, pow_succ]; /-> ⊢ Bd opn (A ^ n * A) (a ^ n * a) -/ exact ih.mm h opn_mul
end

end
end IS
end

section -- A.Spec

/-! Symmetric matrices with one dominant eigenvalue near 1. -/
open Finset Matrix
set_option maxHeartbeats 300000
namespace IS
noncomputable section
variable {K ι : Type} [CommRing K] [Fintype ι] [DecidableEq ι]
def mo (A : Matrix ι ι K) (x : ι → K) (n : ℕ) := x ⬝ᵥ (A ^ n) *ᵥ x
def d2 (f : ℕ → K) (n : ℕ) := f (n + 2) - 2 * f (n + 1) + f n
section
variable {A : Matrix ι ι K} (h : Aᵀ = A) (x : ι → K)
include h
lemma mo_add (i j : ℕ) : (A ^ i *ᵥ x) ⬝ᵥ (A ^ j *ᵥ x) = mo A x (j + i) := by
  rw [mo, add_comm, pow_add, ← mulVec_mulVec, dotProduct_mulVec x, ← mulVec_transpose, transpose_pow, h]
lemma mo_add1 (j : ℕ) : (A *ᵥ x) ⬝ᵥ (A ^ j *ᵥ x) = mo A x (j + 1) := by rw [← mo_add h, pow_one]
lemma mo_res (n) : mo A (A *ᵥ x - x) n = d2 (mo A x) n := by
  simp [mo, d2, mulVec_sub, ← pow_succ, mo_add1 h]; /-> ⊢ x ⬝ᵥ A ^ (n + 1 + 1) *ᵥ x - x ⬝ᵥ A ^ (n + 1) *ᵥ x - (x ⬝ᵥ A ^ (n + 1) *ᵥ x - x ⬝ᵥ A ^ n *ᵥ x) = x ⬝ᵥ A ^ (n + 2) *ᵥ x - 2 * x ⬝ᵥ A ^ (n + 1) *ᵥ x + x ⬝ᵥ A ^ n *ᵥ x -/ ring
end

structure Spec (A : Matrix ι ι ℝ) (l : ι → ℝ) (V : Matrix ι ι ℝ) : Prop where
  o : V * Vᵀ = 1
  e : A = Vᵀ * diagonal l * V
section
variable {A B V : Matrix ι ι ℝ} {l k x : ι → ℝ} {α ε θ : ℝ}
lemma mo_zero : mo A x 0 = nrm x ^ 2 := by simp [mo, nrm_dot]
lemma mo_two (h : Aᵀ = A) : mo A x 2 = nrm (A *ᵥ x) ^ 2 := by simp [← mo_add h x 1 1, nrm_dot]
lemma spec (h : Aᵀ = A) : ∃ l V, Spec A l V :=
  have h : A.IsHermitian := h
  ⟨h.eigenvalues, h.eigenvectorUnitary.1ᵀ, h.eigenvectorUnitary.2.1, h.spectral_theorem⟩
namespace Spec
variable (h : Spec A l V)
include h
lemma o' : Vᵀ * V = 1 := mul_eq_one_comm.1 h.o
lemma oo (B) : V * (Vᵀ * B : Matrix ι ι ℝ) = B := by rw [← mul_assoc, h.o, one_mul]
lemma symm : Aᵀ = A := by simp [h.e, mul_assoc]
lemma pow (n : ℕ) : Spec (A ^ n) (l ^ n) V := ⟨h.o, by
  --> ⊢ A ^ n = Vᵀ * diagonal (l ^ n) * V
  rw [← diagonal_pow, h.e]
  --> ⊢ (Vᵀ * diagonal l * V) ^ n = Vᵀ * diagonal l ^ n * V
  induction n with
  --> ⊢ (Vᵀ * diagonal l * V) ^ 0 = Vᵀ * diagonal l ^ 0 * V
  | zero => simp [h.o']
  --> ih : (Vᵀ * diagonal l * V) ^ n = Vᵀ * diagonal l ^ n * V
  --> ⊢ (Vᵀ * diagonal l * V) ^ (n + 1) = Vᵀ * diagonal l ^ (n + 1) * V
  | succ n ih => rw [pow_succ, ih]; /-> ⊢ Vᵀ * diagonal l ^ n * V * (Vᵀ * diagonal l * V) = Vᵀ * diagonal l ^ (n + 1) * V -/ simp [pow_succ, mul_assoc, h.oo]⟩
lemma tr (n : ℕ) : trace (A ^ n) = ∑ i, l i ^ n := by rw [(h.pow n).e, trace_mul_comm, h.oo]; /-> ⊢ (diagonal (l ^ n)).trace = ∑ i, l i ^ n -/ simp
lemma mom (x n) : mo A x n = ∑ i, l i ^ n * (V *ᵥ x) i ^ 2 := by
  rw [mo, (h.pow n).e, ← mulVec_mulVec, ← mulVec_mulVec, dotProduct_mulVec, vecMul_transpose]
  --> ⊢ V *ᵥ x ⬝ᵥ diagonal (l ^ n) *ᵥ V *ᵥ x = ∑ i, l i ^ n * (V *ᵥ x) i ^ 2
  exact sum_congr rfl fun i _ => by rw [mulVec_diagonal, Pi.pow_apply]; /-> i : ι;  x✝ : i ∈ univ  ⊢ (V *ᵥ x) i * (l i ^ n * (V *ᵥ x) i) = l i ^ n * (V *ᵥ x) i ^ 2 -/ ring
lemma op (t : 0 ≤ θ) (k : ∀ i, |l i| ≤ θ) : opn A ≤ θ := opn_le t fun x => le_sq (by
  --> ⊢ nrm (A *ᵥ x) ^ 2 ≤ (θ * nrm x) ^ 2
  rw [mul_pow, ← mo_two h.symm, ← mo_zero (A := A), h.mom, h.mom, mul_sum]
  --> ⊢ ∑ i, l i ^ 2 * (V *ᵥ x) i ^ 2 ≤ ∑ i, θ ^ 2 * (l i ^ 0 * (V *ᵥ x) i ^ 2)
  refine sum_le_sum fun i _ => ?_
  --> i : ι;  x✝ : i ∈ univ  ⊢ l i ^ 2 * (V *ᵥ x) i ^ 2 ≤ θ ^ 2 * (l i ^ 0 * (V *ᵥ x) i ^ 2)
  grw [← k i]; /-> ⊢ l i ^ 2 * (V *ᵥ x) i ^ 2 ≤ |l i| ^ 2 * (l i ^ 0 * (V *ᵥ x) i ^ 2) -/ simp)
lemma froc (B : Matrix ι ι ℝ) : fro (Vᵀ * B * V) ^ 2 = fro B ^ 2 := by
  simp [fro_tr, mul_assoc, trace_mul_comm Vᵀ, h.oo, h.o]
lemma pauli (g : Spec B k V) (t : 0 ≤ θ) (e : ∀ i j, i ≠ j → (l i * k j) ^ 2 + (l j * k i) ^ 2 ≤ 2 * θ ^ 2)
    (P : Matrix ι ι ℝ) (p : Pᵀ = -P) : fro (A * P * Bᵀ) ≤ θ * fro P := by
  obtain ⟨F, f, rfl⟩ : ∃ F : Matrix ι ι ℝ, Fᵀ = -F ∧ P = Vᵀ * F * V :=
    ⟨V * P * Vᵀ, by simp [p, mul_assoc], by simp [← mul_assoc, h.o']; /-> ⊢ P = P * Vᵀ * V -/ simp [mul_assoc, h.o']⟩
  --> ⊢ fro (A * (Vᵀ * F * V) * Bᵀ) ≤ θ * fro (Vᵀ * F * V)
  have : A * (Vᵀ * F * V) * Bᵀ = Vᵀ * (diagonal l * F * diagonal k) * V := by simp [h.e, g.e, mul_assoc, h.oo]
  refine le_sq ?_
  --> ⊢ fro (A * (Vᵀ * F * V) * Bᵀ) ^ 2 ≤ (θ * fro (Vᵀ * F * V)) ^ 2
  rw [this, mul_pow, h.froc, h.froc, fro_sq, fro_sq]
  --> ⊢ ∑ i, ∑ j, (diagonal l * F * diagonal k) i j ^ 2 ≤ θ ^ 2 * ∑ i, ∑ j, F i j ^ 2
  simp only [mul_diagonal, diagonal_mul, mul_sum]
  --> ⊢ ∑ x, ∑ x_1, (l x * F x x_1 * k x_1) ^ 2 ≤ ∑ x, ∑ i, θ ^ 2 * F x i ^ 2
  have S (u v : ι → ι → ℝ) (h : ∀ i j, u i j + u j i ≤ v i j + v i j) : ∑ i, ∑ j, u i j ≤ ∑ i, ∑ j, v i j := by
    have := sum_le_sum (s := univ) fun i _ => sum_le_sum (s := univ) fun j _ => h i j
    --> this : ∑ i, ∑ i_1, (u i i_1 + u i_1 i) ≤ ∑ i, ∑ i_1, (v i i_1 + v i i_1)
    simp only [sum_add_distrib] at this
    --> this : ∑ x, ∑ x_1, u x x_1 + ∑ x, ∑ x_1, u x_1 x ≤ ∑ x, ∑ x_1, v x x_1 + ∑ x, ∑ x_1, v x x_1
    linarith [sum_comm (s := univ) (t := univ) (f := u)]
  refine S _ _ fun i j => ?_
  --> i j : ι  ⊢ (l i * F i j * k j) ^ 2 + (l j * F j i * k i) ^ 2 ≤ θ ^ 2 * F i j ^ 2 + θ ^ 2 * F i j ^ 2
  have f : F j i = -F i j := congr($f i j)
  obtain rfl | c := eq_or_ne i j
  --> f : F i i = -F i i
  --> ⊢ (l i * F i i * k i) ^ 2 + (l i * F i i * k i) ^ 2 ≤ θ ^ 2 * F i i ^ 2 + θ ^ 2 * F i i ^ 2
  · simp [show F i i = 0 by linarith]
  --> c : i ≠ j
  · rw [f]; /-> ⊢ (l i * F i j * k j) ^ 2 + (l j * -F i j * k i) ^ 2 ≤ θ ^ 2 * F i j ^ 2 + θ ^ 2 * F i j ^ 2 -/ nlinarith only [e i j c, sq_nonneg (F i j)]
end Spec

structure Mom (A : Matrix ι ι ℝ) (x : ι → ℝ) (α : ℝ) : Prop where
  s : Aᵀ = A
  m0 : mo A x 0 ≤ 1 + α
  m1 : 1 - α ≤ mo A x 1
  m2 : mo A x 2 ≤ 1 + α
def Gap0 (A : Matrix ι ι ℝ) (θ : ℝ) := ∃ o, ∀ v, v o = 0 → nrm (A *ᵥ v) ≤ θ * nrm v
structure Gap (A : Matrix ι ι ℝ) (ε θ : ℝ) : Prop where
  t0 : 0 ≤ θ
  t1 : θ ≤ 1 - ε
  ex : ∃ l V o, Spec A l V ∧ 1 - ε ≤ l o ∧ l o ≤ 1 + ε ∧ ∀ i ≠ o, |l i| ≤ θ
lemma Mom.res (h : Mom A x α) : nrm (A *ᵥ x - x) ^ 2 ≤ 4 * α := by
  rw [← mo_zero (A := A), mo_res h.s, d2]; /-> ⊢ mo A x (0 + 2) - 2 * mo A x (0 + 1) + mo A x 0 ≤ 4 * α -/ linarith [h.m0, h.m1, h.m2]
lemma Mom.pos (h : Mom A x α) : 0 ≤ α := by linarith [(sq_nonneg _).trans h.res]
lemma Mom.top (h : Mom A x α) (s : Spec A l V) (a : 2 * α ≤ 1) : ∃ o, 1 - 2 * α ≤ l o := by
  by_contra! c
  --> c : ∀ (o : ι), l o < 1 - 2 * α  ⊢ False
  have m := h.m1
  --> m : 1 - α ≤ mo A x 1
  cases isEmpty_or_nonempty ι
  --> h✝ : IsEmpty ι
  · simp [mo] at m; /-> m : 1 ≤ α -/ linarith
  --> h✝ : Nonempty ι
  obtain ⟨o, ho⟩ := Finite.exists_max l
  --> o : ι;  ho : ∀ (x : ι), l x ≤ l o
  have : mo A x 1 ≤ l o * mo A x 0 := by simp [s.mom, mul_sum]; gcongr; /-> h : Mom A x✝ α;  m : 1 - α ≤ mo A x✝ 1;  x : ι;  a✝ : x ∈ univ  ⊢ l x ≤ l o -/ apply ho
  have p : 0 ≤ mo A x 0 := by rw [mo_zero]; /-> ⊢ 0 ≤ nrm x ^ 2 -/ positivity
  have : 0 ≤ l o := by nlinarith
  nlinarith [h.m0, c o, h.pos]
lemma Mom.tr (h : Mom A x α) (a : 2 * α ≤ 1) {m} (e : Even m) : (1 - 2 * α) ^ m ≤ trace (A ^ m) := by
  obtain ⟨l, V, s⟩ := spec h.s
  --> l : ι → ℝ;  V : Matrix ι ι ℝ;  s : Spec A l V
  obtain ⟨o, ho⟩ := h.top s a
  --> o : ι;  ho : 1 - 2 * α ≤ l o
  grw [s.tr, ← single_le_sum (fun i _ => e.pow_nonneg (l i)) (mem_univ o), ho]; /-> ⊢ 0 ≤ 1 - 2 * α -/ linarith
def Temple (A : Matrix ι ι ℝ) (x : ι → ℝ) (α ε θ : ℝ) :=
  0 ≤ θ ∧ θ + 2 * ε < 1 ∧ 2 * α ≤ ε ∧ mo A x 2 - θ * mo A x 1 ≤ (1 + ε) * (mo A x 1 - θ * mo A x 0)
lemma Mom.gap (h : Mom A x α) (s : Spec A l V) (t : Temple A x α ε θ)
    (g : ∀ o, 1 - 2 * α ≤ l o → ∀ i ≠ o, |l i| ≤ θ) : Gap A ε θ := by
  obtain ⟨t0, t1, t2, t3⟩ := t
  --> t0 : 0 ≤ θ;  t1 : θ + 2 * ε < 1;  t2 : 2 * α ≤ ε
  --> t3 : mo A x 2 - θ * mo A x 1 ≤ (1 + ε) * (mo A x 1 - θ * mo A x 0)
  have a := h.pos
  --> a : 0 ≤ α
  obtain ⟨o, ho⟩ := h.top s (by linarith)
  --> o : ι;  ho : 1 - 2 * α ≤ l o
  refine ⟨t0, by linarith, l, V, o, s, by nlinarith, ?_, g o ho⟩
  --> ⊢ l o ≤ 1 + ε
  have : l o * (mo A x 1 - θ * mo A x 0) ≤ mo A x 2 - θ * mo A x 1 := by
    simp only [s.mom, mul_sum, ← sum_sub_distrib]
    --> ⊢ ∑ i, l o * (l i ^ 1 * (V *ᵥ x) i ^ 2 - θ * (l i ^ 0 * (V *ᵥ x) i ^ 2)) ≤ ∑ x_1, (l x_1 ^ 2 * (V *ᵥ x) x_1 ^ 2 - θ * (l x_1 ^ 1 * (V *ᵥ x) x_1 ^ 2))
    refine sum_le_sum fun i _ => ?_
    --> i : ι;  x✝ : i ∈ univ  ⊢ … ≤ l i ^ 2 * (V *ᵥ x) i ^ 2 - θ * (l i ^ 1 * (V *ᵥ x) i ^ 2)
    obtain rfl | c := eq_or_ne i o
    --> ho : 1 - 2 * α ≤ l i
    --> ⊢ l i * (l i ^ 1 * (V *ᵥ x) i ^ 2 - θ * (l i ^ 0 * (V *ᵥ x) i ^ 2)) ≤ l i ^ 2 * (V *ᵥ x) i ^ 2 - θ * (l i ^ 1 * (V *ᵥ x) i ^ 2)
    · linarith
    --> c : i ≠ o
    have := le_of_abs_le (g o ho i c)
    --> this : l i ≤ θ
    have : 0 ≤ (l o - l i) * (θ - l i) := mul_nonneg (by linarith) (by linarith)
    linarith [mul_nonneg this (sq_nonneg ((V *ᵥ x) i))]
  exact le_of_mul_le_mul_right (this.trans t3) (by grw [h.m0, ← h.m1]; /-> ⊢ 0 < 1 - α - θ * (1 + α) -/ nlinarith)
lemma Gap0.gap (g : Gap0 A θ) (h : Mom A x α) (t : Temple A x α ε θ) : Gap A ε θ := by
  obtain ⟨l, V, s⟩ := spec h.s
  --> l : ι → ℝ;  V : Matrix ι ι ℝ;  s : Spec A l V
  refine h.gap s t fun o ho i c => abs_le_of_sq_le_sq ?_ t.1
  --> o : ι;  ho : 1 - 2 * α ≤ l o;  i : ι;  c : i ≠ o  ⊢ l i ^ 2 ≤ θ ^ 2
  obtain ⟨z, g⟩ := g
  --> z : ι;  g : ∀ (v : ι → ℝ), v z = 0 → nrm (A *ᵥ v) ≤ θ * nrm v
  obtain ⟨a, b, e, p⟩ : ∃ a b, a * V o z + b * V i z = 0 ∧ (a ≠ 0 ∨ b ≠ 0) := by
    by_cases c : V o z = 0
    --> c : V o z = 0
    · exact ⟨1, 0, by simp [c]⟩
    --> c : ¬V o z = 0
    · exact ⟨-V i z, V o z, by ring, .inr c⟩
  have := pow_le_pow_left₀ (by positivity) (g (Vᵀ *ᵥ (Pi.single o a + Pi.single i b))
    (by simp [mulVec_add]; linarith)) 2
  --> this : nrm (A *ᵥ Vᵀ *ᵥ (Pi.single o a + Pi.single i b)) ^ 2 ≤ (θ * nrm (Vᵀ *ᵥ (Pi.single o a + Pi.single i b))) ^ 2
  have M (n) : mo A (Vᵀ *ᵥ (Pi.single o a + Pi.single i b)) n = l o ^ n * a ^ 2 + l i ^ n * b ^ 2 := by
    rw [s.mom, mulVec_mulVec, s.o, Fintype.sum_eq_add o i c.symm] <;> simp +contextual [c, c.symm]
  rw [mul_pow, ← mo_two h.s, ← mo_zero (A := A), M, M] at this
  --> this : l o ^ 2 * a ^ 2 + l i ^ 2 * b ^ 2 ≤ θ ^ 2 * (l o ^ 0 * a ^ 2 + l i ^ 0 * b ^ 2)
  have q : θ ^ 2 < l o ^ 2 := pow_lt_pow_left₀ (by linarith [t.2.1, t.2.2.1, h.pos]) t.1 two_ne_zero
  rcases p with p | p <;> nlinarith only [this, q, sq_pos_of_ne_zero p, sq_nonneg a, sq_nonneg b]
lemma Mom.gap_tr (h : Mom A x α) {m} (e : Even m) (m0 : m ≠ 0) (g : trace (A ^ m) ≤ (1 - 2 * α) ^ m + θ ^ m)
    (t : Temple A x α ε θ) : Gap A ε θ := by
  obtain ⟨l, V, s⟩ := spec h.s
  --> l : ι → ℝ;  V : Matrix ι ι ℝ;  s : Spec A l V
  refine h.gap s t fun o ho i c => le_of_pow_le_pow_left₀ m0 t.1 ?_
  --> o : ι;  ho : 1 - 2 * α ≤ l o;  i : ι;  c : i ≠ o  ⊢ |l i| ^ m ≤ θ ^ m
  grw [s.tr, ← add_le_sum (fun i _ => e.pow_nonneg (l i)) (mem_univ i) (mem_univ o) c, ho] at g
  --> g : l i ^ m + l o ^ m ≤ l o ^ m + θ ^ m
  all_goals linarith [e.pow_abs (l i), t.1, t.2.1, t.2.2.1, h.pos]
namespace Gap
variable (g : Gap A ε θ)
include g
lemma e0 : 0 ≤ ε := by obtain ⟨_, _, l, V, o, s, a, b, -⟩ := g; /-> t0✝ : 0 ≤ θ;  t1✝ : θ ≤ 1 - ε;  l : ι → ℝ;  V : Matrix ι ι ℝ;  o : ι;  s : Spec A l V;  a : 1 - ε ≤ l o;  b : l o ≤ 1 + ε -/ linarith
lemma op : opn A ≤ 1 + ε := by
  obtain ⟨_, _, l, V, o, s, a, b, c⟩ := g
  --> t0✝ : 0 ≤ θ;  t1✝ : θ ≤ 1 - ε;  l : ι → ℝ;  V : Matrix ι ι ℝ;  o : ι;  s : Spec A l V
  --> a : 1 - ε ≤ l o;  b : l o ≤ 1 + ε;  c : ∀ (i : ι), i ≠ o → |l i| ≤ θ
  exact s.op (by linarith) fun i => by have := c i; /-> i : ι;  this : i ≠ o → |l i| ≤ θ  ⊢ |l i| ≤ 1 + ε -/ by_cases i = o <;> grind
lemma tr {m n B} (e : Even m) (h : trace (A ^ m) ≤ B) (k : m ≤ n) :
    trace (A ^ n) ≤ (1 + ε) ^ n + θ ^ (n - m) * (B - (1 - ε) ^ m) := by
  obtain ⟨_, _, l, V, o, s, a, b, c⟩ := g
  --> t0✝ : 0 ≤ θ;  t1✝ : θ ≤ 1 - ε;  l : ι → ℝ;  V : Matrix ι ι ℝ;  o : ι;  s : Spec A l V
  --> a : 1 - ε ≤ l o;  b : l o ≤ 1 + ε;  c : ∀ (i : ι), i ≠ o → |l i| ≤ θ
  obtain ⟨n, rfl⟩ := Nat.exists_eq_add_of_le' k
  --> k : m ≤ n + m  ⊢ (A ^ (n + m)).trace ≤ (1 + ε) ^ (n + m) + θ ^ (n + m - m) * (B - (1 - ε) ^ m)
  have : 0 ≤ 1 - ε := by linarith
  have := this.trans a
  --> this : 0 ≤ l o
  grw [← h, a, ← b, s.tr, s.tr, ← sum_erase_eq_sub (mem_univ o), ← add_sum_erase _ _ (mem_univ o), mul_sum]
  --> ⊢ l o ^ (n + m) + ∑ x ∈ univ.erase o, l x ^ (n + m) ≤ l o ^ (n + m) + ∑ i ∈ univ.erase o, θ ^ (n + m - m) * l i ^ m
  gcongr with i hi
  --> i : ι;  hi : i ∈ univ.erase o  ⊢ l i ^ (n + m) ≤ θ ^ (n + m - m) * l i ^ m
  grw [Nat.add_sub_cancel, ← e.pow_abs, ← c i (ne_of_mem_erase hi), ← pow_add, ← abs_pow, ← le_abs_self]
lemma res (x n) : |d2 (mo A x) n| ≤ θ ^ n * d2 (mo A x) 0 + (1 + ε) ^ n * ε ^ 2 * mo A x 0 := by
  have := g.e0
  --> this : 0 ≤ ε
  obtain ⟨_, _, l, V, o, s, a, b, c⟩ := g
  --> t0✝ : 0 ≤ θ;  t1✝ : θ ≤ 1 - ε;  l : ι → ℝ;  V : Matrix ι ι ℝ;  o : ι;  s : Spec A l V
  --> a : 1 - ε ≤ l o;  b : l o ≤ 1 + ε;  c : ∀ (i : ι), i ≠ o → |l i| ≤ θ
  have this (n) : d2 (mo A x) n = ∑ i, l i ^ n * (|l i - 1| ^ 2 * (V *ᵥ x) i ^ 2) := by
    simp only [d2, s.mom, mul_sum, ← sum_sub_distrib, ← sum_add_distrib, sq_abs]; congr! 1; /-> a✝ : x✝ ∈ univ  ⊢ l x✝ ^ (n + 2) * (V *ᵥ x) x✝ ^ 2 - 2 * (l x✝ ^ (n + 1) * (V *ᵥ x) x✝ ^ 2) + l x✝ ^ n * (V *ᵥ x) x✝ ^ 2 = l x✝ ^ n * ((l x✝ - 1) ^ 2 * (V *ᵥ x) x✝ ^ 2) -/ ring
  grw [this, this, s.mom, abs_sum_le_sum_abs, mul_sum, mul_sum, ← sum_add_distrib]
  --> ⊢ ∑ i, |l i ^ n * (|l i - 1| ^ 2 * (V *ᵥ x) i ^ 2)| ≤ ∑ x_1, (θ ^ n * (l x_1 ^ 0 * (|l x_1 - 1| ^ 2 * (V *ᵥ x) x_1 ^ 2)) + (1 + ε) ^ n * ε ^ 2 * (l x_1 ^ 0 * (V *ᵥ x) x_1 ^ 2))
  gcongr with i
  --> i : ι;  a✝ : i ∈ univ
  --> ⊢ … ≤ θ ^ n * (l i ^ 0 * (|l i - 1| ^ 2 * (V *ᵥ x) i ^ 2)) + (1 + ε) ^ n * ε ^ 2 * (l i ^ 0 * (V *ᵥ x) i ^ 2)
  rw [abs_mul, abs_pow, abs_of_nonneg (a := _ * _) (by positivity), pow_zero, one_mul, one_mul, mul_assoc]
  --> ⊢ |l i| ^ n * (|l i - 1| ^ 2 * (V *ᵥ x) i ^ 2) ≤ θ ^ n * (|l i - 1| ^ 2 * (V *ᵥ x) i ^ 2) + (1 + ε) ^ n * (ε ^ 2 * (V *ᵥ x) i ^ 2)
  obtain rfl | d := eq_or_ne i o
  --> a : 1 - ε ≤ l i;  b : l i ≤ 1 + ε;  c : ∀ (i_1 : ι), i_1 ≠ i → |l i_1| ≤ θ
  · refine le_add_of_nonneg_of_le (by positivity) ?_
    --> ⊢ |l i| ^ n * (|l i - 1| ^ 2 * (V *ᵥ x) i ^ 2) ≤ (1 + ε) ^ n * (ε ^ 2 * (V *ᵥ x) i ^ 2)
    gcongr <;> exact abs_le.2 ⟨by linarith, by linarith⟩
  --> d : i ≠ o
  · exact le_add_of_le_of_nonneg (by grw [c i d]) (by positivity)
lemma pauli (P : Matrix ι ι ℝ) (p : Pᵀ = -P) : fro (A * P * Aᵀ) ≤ (1 + ε) * θ * fro P ∧
    fro (A * P) ≤ (((1 + ε) ^ 2 + θ ^ 2) / 3 + 3 / 8) * fro P := by
  have := g.e0
  --> this : 0 ≤ ε
  obtain ⟨_, _, l, V, o, s, a, b, c⟩ := g
  --> t0✝ : 0 ≤ θ;  t1✝ : θ ≤ 1 - ε;  l : ι → ℝ;  V : Matrix ι ι ℝ;  o : ι;  s : Spec A l V
  --> a : 1 - ε ≤ l o;  b : l o ≤ 1 + ε;  c : ∀ (i : ι), i ≠ o → |l i| ≤ θ
  have u (i) : |l i| ≤ 1 + ε := by have := c i; /-> this : i ≠ o → |l i| ≤ θ -/ by_cases i = o <;> grind
  have v (i j) (h : i ≠ j) : l i ^ 2 * l j ^ 2 ≤ θ ^ 2 * (1 + ε) ^ 2 ∧ l i ^ 2 + l j ^ 2 ≤ θ ^ 2 + (1 + ε) ^ 2 := by
    wlog d : i ≠ o generalizing i j
    --> this : ∀ (i j : ι), i ≠ j → i ≠ o → l i ^ 2 * l j ^ 2 ≤ θ ^ 2 * (1 + ε) ^ 2 ∧ l i ^ 2 + l j ^ 2 ≤ θ ^ 2 + (1 + ε) ^ 2
    --> d : ¬i ≠ o
    · rw [mul_comm, add_comm (l i ^ 2)]; /-> ⊢ l j ^ 2 * l i ^ 2 ≤ θ ^ 2 * (1 + ε) ^ 2 ∧ l j ^ 2 + l i ^ 2 ≤ θ ^ 2 + (1 + ε) ^ 2 -/ exact this j i h.symm (by grind)
    --> d : i ≠ o
    grw [← c i d, ← u j]; /-> ⊢ l i ^ 2 * l j ^ 2 ≤ |l i| ^ 2 * |l j| ^ 2 ∧ l i ^ 2 + l j ^ 2 ≤ |l i| ^ 2 + |l j| ^ 2 -/ simp
  refine ⟨s.pauli s (by positivity) (fun i j h => by linarith [(v i j h).1]) P p, ?_⟩
  --> ⊢ fro (A * P) ≤ (((1 + ε) ^ 2 + θ ^ 2) / 3 + 3 / 8) * fro P
  convert s.pauli (s.pow 0) _ (fun i j h => ?_) P p using 2
  --> ⊢ A * P = A * P * (A ^ 0)ᵀ
  · simp
  --> ⊢ 0 ≤ ((1 + ε) ^ 2 + θ ^ 2) / 3 + 3 / 8
  · positivity
  --> i j : ι;  h : i ≠ j
  --> ⊢ (l i * (l ^ 0) j) ^ 2 + (l j * (l ^ 0) i) ^ 2 ≤ 2 * (((1 + ε) ^ 2 + θ ^ 2) / 3 + 3 / 8) ^ 2
  simp; /-> ⊢ l i ^ 2 + l j ^ 2 ≤ 2 * (((1 + ε) ^ 2 + θ ^ 2) / 3 + 3 / 8) ^ 2 -/ linarith [(v i j h).2, sq_nonneg (((1 + ε) ^ 2 + θ ^ 2) / 3 - 3 / 8)]
end Gap
end

def W2 (h : K) (A B : Matrix ι ι K) : Matrix (ι × ι) (ι × ι) K :=
  of fun p q => h * (A p.2 q.2 * B p.1 q.1 - A p.2 q.1 * B p.1 q.2)
def W (A : Matrix ι ι R) := W2 (.k 2⁻¹) A A
def wedge (x y : ι → K) (p : ι × ι) := x p.1 * y p.2 - y p.1 * x p.2
lemma wedge_dot (x y u v : ι → K) : wedge x y ⬝ᵥ wedge u v = 2 * ((x ⬝ᵥ u) * (y ⬝ᵥ v) - (x ⬝ᵥ v) * (y ⬝ᵥ u)) := by
  trans (x ⬝ᵥ u) * (y ⬝ᵥ v) - (x ⬝ᵥ v) * (y ⬝ᵥ u) - (y ⬝ᵥ u) * (x ⬝ᵥ v) + (y ⬝ᵥ v) * (x ⬝ᵥ u)
  --> ⊢ wedge x y ⬝ᵥ wedge u v = x ⬝ᵥ u * y ⬝ᵥ v - x ⬝ᵥ v * y ⬝ᵥ u - y ⬝ᵥ u * x ⬝ᵥ v + y ⬝ᵥ v * x ⬝ᵥ u
  · simp only [dotProduct, wedge, Fintype.sum_prod_type, sum_mul_sum, ← sum_sub_distrib, ← sum_add_distrib]
    --> ⊢ ∑ x_1, ∑ x_2, (x x_1 * y x_2 - y x_1 * x x_2) * (u x_1 * v x_2 - v x_1 * u x_2) = ∑ x_1, ∑ x_2, (x x_1 * u x_1 * (y x_2 * v x_2) - x x_1 * v x_1 * (y x_2 * u x_2) - y x_1 * u x_1 * (x x_2 * v x_2) + y x_1 * v x_1 * (x x_2 * u x_2))
    congr! 2; /-> x✝¹ : ι;  a✝¹ : x✝¹ ∈ univ;  x✝ : ι;  a✝ : x✝ ∈ univ  ⊢ (x x✝¹ * y x✝ - y x✝¹ * x x✝) * (u x✝¹ * v x✝ - v x✝¹ * u x✝) = x x✝¹ * u x✝¹ * (y x✝ * v x✝) - x x✝¹ * v x✝¹ * (y x✝ * u x✝) - y x✝¹ * u x✝¹ * (x x✝ * v x✝) + y x✝¹ * v x✝¹ * (x x✝ * u x✝) -/ ring
  --> ⊢ x ⬝ᵥ u * y ⬝ᵥ v - x ⬝ᵥ v * y ⬝ᵥ u - y ⬝ᵥ u * x ⬝ᵥ v + y ⬝ᵥ v * x ⬝ᵥ u = …
  ring
lemma W2_row (h : K) (A : Matrix ι ι K) (p) : (W2 h A A p ·) = h • wedge (A p.1) (A p.2) := by
  ext; /-> ⊢ W2 h A A p x✝ = (h • wedge (A p.1) (A p.2)) x✝ -/ simp [W2, wedge, mul_comm]
lemma W2_wedge {h : K} (e : h * 2 = 1) (A : Matrix ι ι K) (x y) : W2 h A A *ᵥ wedge x y = wedge (A *ᵥ x) (A *ᵥ y) := by
  ext p; rw [mulVec, W2_row, smul_dotProduct, wedge_dot, smul_eq_mul, ← mul_assoc, e, one_mul]; /-> p : ι × ι  ⊢ A p.1 ⬝ᵥ x * A p.2 ⬝ᵥ y - A p.1 ⬝ᵥ y * A p.2 ⬝ᵥ x = wedge (A *ᵥ x) (A *ᵥ y) p -/ rfl
lemma W2_t (h : K) (A : Matrix ι ι K) : (W2 h A A)ᵀ = W2 h Aᵀ Aᵀ := by ext; /-> i✝ j✝ : ι × ι  ⊢ (W2 h A A)ᵀ i✝ j✝ = W2 h Aᵀ Aᵀ i✝ j✝ -/ simp [W2, mul_comm]
lemma W2_pow {h : K} (e : h * 2 = 1) (A : Matrix ι ι K) (n) : W2 h A A ^ (n + 1) = W2 h (A ^ (n + 1)) (A ^ (n + 1)) := by
  have c (A : Matrix ι ι K) (q) : (W2 h A A · q) = h • wedge (Aᵀ q.1) (Aᵀ q.2) := by rw [← W2_row, ← W2_t]; /-> ⊢ (fun x => W2 h A A x q) = fun x => (W2 h A A)ᵀ q x -/ rfl
  induction n with
  --> ⊢ W2 h A A ^ (0 + 1) = W2 h (A ^ (0 + 1)) (A ^ (0 + 1))
  | zero => simp
  | succ n ih =>
    --> ih : W2 h A A ^ (n + 1) = W2 h (A ^ (n + 1)) (A ^ (n + 1))
    --> ⊢ W2 h A A ^ (n + 1 + 1) = W2 h (A ^ (n + 1 + 1)) (A ^ (n + 1 + 1))
    rw [pow_succ', ih, pow_succ' A (n + 1)]; ext p q
    --> p q : ι × ι
    --> ⊢ (W2 h A A * W2 h (A ^ (n + 1)) (A ^ (n + 1))) p q = W2 h (A * A ^ (n + 1)) (A * A ^ (n + 1)) p q
    refine Eq.trans ?_ (congrFun (c _ q) p).symm
    --> ⊢ … = (h • wedge ((A * A ^ (n + 1))ᵀ q.1) ((A * A ^ (n + 1))ᵀ q.2)) p
    change (_ *ᵥ (W2 h _ _ · q)) p = _
    --> ⊢ (W2 h A A *ᵥ fun x => W2 h (A ^ (n + 1)) (A ^ (n + 1)) x q) p = …
    rw [c, mulVec_smul, W2_wedge e]; /-> ⊢ (h • wedge (A *ᵥ (A ^ (n + 1))ᵀ q.1) (A *ᵥ (A ^ (n + 1))ᵀ q.2)) p = … -/ rfl
lemma W_wedge (A : Matrix ι ι R) (x y) (n : ℕ) : W A ^ n *ᵥ wedge x y = wedge (A ^ n *ᵥ x) (A ^ n *ᵥ y) := by
  induction n with
  --> ⊢ W A ^ 0 *ᵥ wedge x y = wedge (A ^ 0 *ᵥ x) (A ^ 0 *ᵥ y)
  | zero => simp
  --> ih : W A ^ n *ᵥ wedge x y = wedge (A ^ n *ᵥ x) (A ^ n *ᵥ y)
  --> ⊢ W A ^ (n + 1) *ᵥ wedge x y = wedge (A ^ (n + 1) *ᵥ x) (A ^ (n + 1) *ᵥ y)
  | succ n ih => simp only [pow_succ', ← mulVec_mulVec, ih]; /-> ⊢ W A *ᵥ wedge (A ^ n *ᵥ x) (A ^ n *ᵥ y) = wedge (A *ᵥ A ^ n *ᵥ x) (A *ᵥ A ^ n *ᵥ y) -/ exact W2_wedge (by rw [mul_two]; jring) ..
lemma wedge_le (x y : ι → ℝ) : nrm (wedge x y) ≤ 99 / 70 * nrm x * nrm y := le_sq (by
  --> ⊢ nrm (wedge x y) ^ 2 ≤ (99 / 70 * nrm x * nrm y) ^ 2
  rw [nrm_dot, wedge_dot, dotProduct_comm y x, ← nrm_dot, ← nrm_dot]
  --> ⊢ 2 * (nrm x ^ 2 * nrm y ^ 2 - x ⬝ᵥ y * x ⬝ᵥ y) ≤ (99 / 70 * nrm x * nrm y) ^ 2
  linarith [sq_nonneg (x ⬝ᵥ y), sq_nonneg (nrm x * nrm y)])
lemma W2_le {A B : Matrix ι ι ℝ} {b} (p : 0 ≤ b) (h : ∀ P : Matrix ι ι ℝ, Pᵀ = -P → fro (A * P * Bᵀ) ≤ b * fro P) :
    opn (W2 2⁻¹ A B) ≤ b := opn_le p fun x => by
  --> ⊢ nrm (W2 2⁻¹ A B *ᵥ x) ≤ b * nrm x
  let P : Matrix ι ι ℝ := of fun i j => x (j, i) / 2
  have : W2 2⁻¹ A B *ᵥ x = vec (A * (P - Pᵀ) * Bᵀ) := by
    ext; simp [W2, mulVec, dotProduct, Fintype.sum_prod_type, mul_apply, mul_sub, sub_mul, sum_mul, P]
    --> x✝ : ι × ι
    --> ⊢ ∑ x_1, ∑ x_2, 2⁻¹ * (A x✝.2 x_2 * B x✝.1 x_1) * x (x_1, x_2) - ∑ x_1, ∑ x_2, 2⁻¹ * (A x✝.2 x_1 * B x✝.1 x_2) * x (x_1, x_2) = ∑ x_1, ∑ i, A x✝.2 i * (x (x_1, i) / 2) * B x✝.1 x_1 - ∑ x_1, ∑ i, A x✝.2 i * (x (i, x_1) / 2) * B x✝.1 x_1
    nth_rw 2 [sum_comm]; /-> ⊢ … - ∑ y, ∑ x_1, 2⁻¹ * (A x✝.2 x_1 * B x✝.1 y) * x (x_1, y) = … -/ congr! 3 <;> ring
  have q : fro P ≤ nrm x / 2 := le_sq (by simp [fro_def, div_pow, nrm_sq, P, sum_div, -vec_of])
  grw [this, ← fro_def, h _ (by simp), map_sub_le_add, fro_t, q, add_halves]
def Psi (x : ι → K) : Matrix (ι × ι) ι K := of fun p i => wedge x (Pi.single i 1) p
lemma c_pow (A : Matrix ι ι R) (n : ℕ) : (co 0 (A ^ n) : Matrix ι ι ℝ) = (co 0 A : Matrix ι ι ℝ) ^ n :=
  map_pow Jet.cH.mapMatrix A n
lemma c_mo (A : Matrix ι ι R) (x n) : (mo A x n).c = mo (co 0 A) (co 0 x) n := by
  simp [mo, ← c_pow, mulVec, dotProduct]
lemma k_get {s : K} (a : K) (x : Jet K s) (i) : (.k a * x).get i = a * x.get i := by fin_cases i <;> simp

variable {A : Matrix ι ι R} {x y : ι → R} {a b u v : Q}
def wb (a : Q) (ε θ : ℚ) : Q := ((a.set (((1 + ε) ^ 2 + θ ^ 2) / 3 + 3 / 8)) ^ 2).set ((1 + ε) * θ)
lemma Bd.ext2 {ε θ : ℚ} (h : Bd opn A a) (g : Gap (co 0 A) ε θ) : Bd opn (W A) (wb a ε θ) := by
  have := g.e0; have := g.t0
  --> this✝ : 0 ≤ ↑ε;  this : 0 ≤ ↑θ
  letI p : ℝ := ((1 + ε) ^ 2 + θ ^ 2) / 3 + 3 / 8
  have := IsMul.le (X := W A) (f := fun i j => W2 2⁻¹ (co i A) (co j A)) (by ismul [W, W2]) opn
    (B := fun i j => if i = 0 then if j = 0 then (1 + ε) * θ else p * (a.get j : ℚ)
      else (a.get i : ℚ) * if j = 0 then p else (a.get j : ℚ)) fun i j => by
    --> i j : Fin 4
    --> ⊢ opn (W2 2⁻¹ ((co i) A) ((co j) A)) ≤ if i = 0 then if j = 0 then (1 + ↑ε) * ↑θ else p * ↑(Jet.get a j) else ↑(Jet.get a i) * if j = 0 then p else ↑(Jet.get a j)
    have := h.pos i; have := h.pos j
    --> this✝ : 0 ≤ ↑(Jet.get a i);  this : 0 ≤ ↑(Jet.get a j)
    refine W2_le (by positivity) fun P e => ?_
    --> P : Matrix ι ι ℝ;  e : Pᵀ = -P  ⊢ fro ((co i) A * P * ((co j) A)ᵀ) ≤ (if i = 0 then … else …) * fro P
    obtain ⟨g1, g2⟩ := g.pauli P e
    --> g1 : fro ((co 0) A * P * ((co 0) A)ᵀ) ≤ (1 + ↑ε) * ↑θ * fro P
    --> g2 : fro ((co 0) A * P) ≤ (((1 + ↑ε) ^ 2 + ↑θ ^ 2) / 3 + 3 / 8) * fro P
    split_ifs with c d d
    --> c : i = 0;  d : j = 0  ⊢ fro ((co i) A * P * ((co j) A)ᵀ) ≤ (1 + ↑ε) * ↑θ * fro P
    · rwa [c, d]
    --> c : i = 0;  d : ¬j = 0  ⊢ fro ((co i) A * P * ((co j) A)ᵀ) ≤ p * ↑(Jet.get a j) * fro P
    · grw [fro_op, opn_t, h j, c, g2, mul_right_comm]
    --> c : ¬i = 0;  d : j = 0  ⊢ fro ((co i) A * P * ((co j) A)ᵀ) ≤ ↑(Jet.get a i) * p * fro P
    · grw [mul_assoc, op_fro, h i, d, ← fro_t, transpose_mul, e, mul_neg, map_neg_eq_map, transpose_transpose, g2, mul_assoc]
    --> c : ¬i = 0;  d : ¬j = 0  ⊢ fro ((co i) A * P * ((co j) A)ᵀ) ≤ ↑(Jet.get a i) * ↑(Jet.get a j) * fro P
    · grw [fro_op, op_fro, opn_t, h i, h j]; /-> ⊢ ↑(Jet.get a i) * fro P * ↑(Jet.get a j) ≤ ↑(Jet.get a i) * ↑(Jet.get a j) * fro P -/ linarith
  simpa [Bd, all4, wb, sq (a.set _)] using this
lemma Bd.wedge (h : Bd nrm x u) (k : Bd nrm y v) : Bd nrm (wedge x y) (.k (99 / 70) * u * v) :=
  IsMul.bd (f := fun i j => IS.wedge (co i x) (co j y)) (by ismul [IS.wedge]) fun i j => by
    --> ⊢ nrm (IS.wedge ((co i) x) ((co j) y)) ≤ ↑(Jet.get (Jet.k (99 / 70) * u) i) * ↑(Jet.get v j)
    have := h.pos i
    --> this : 0 ≤ ↑(Jet.get u i)
    grw [wedge_le, h i, k j, k_get]; push_cast; /-> ⊢ 99 / 70 * ↑(Jet.get u i) * ↑(Jet.get v j) ≤ 99 / 70 * ↑(Jet.get u i) * ↑(Jet.get v j) -/ rfl
def db (b u v : Q) (n : ℕ) : Q := .k (9801 / 9800) * b ^ n * (u * v) ^ 2
lemma k98 : (.k (9801 / 9800) : Q) = .k (1 / 2) * .k (99 / 70) * .k (99 / 70) := by jring
lemma Bd.hankel' (h : Bd opn (W A) b) (s : Aᵀ = A) {i j m : ℕ} (hx : Bd nrm (W A ^ i *ᵥ IS.wedge x (A *ᵥ x - x)) (.k (99 / 70) * u))
    (hr : Bd nrm (W A ^ j *ᵥ IS.wedge x (A *ᵥ x - x)) (.k (99 / 70) * v)) (n) (e : n + j + i = m) :
    Sb (mo A x m * mo A x (m + 2) - mo A x (m + 1) ^ 2) (.k (9801 / 9800) * b ^ n * (u * v)) := by
  refine (Bd.half ((hx.dot ((h.pow n).mv hr)).eq ?_ rfl)).eq rfl (by rw [k98]; /-> ⊢ Jet.k (1 / 2) * Jet.k (99 / 70) * Jet.k (99 / 70) * b ^ n * (u * v) = Jet.k (1 / 2) * (Jet.k (99 / 70) * u * (b ^ n * (Jet.k (99 / 70) * v))) -/ ring)
  --> ⊢ 2 * … = W A ^ i *ᵥ IS.wedge x (A *ᵥ x - x) ⬝ᵥ W A ^ n *ᵥ W A ^ j *ᵥ IS.wedge x (A *ᵥ x - x)
  rw [mulVec_mulVec, ← pow_add, mo_add (by rw [W, W2_t, s]), e]
  --> ⊢ 2 * (mo A x m * mo A x (m + 2) - mo A x (m + 1) ^ 2) = mo (W A) (IS.wedge x (A *ᵥ x - x)) m
  simp [W_wedge, wedge_dot, mo, mulVec_sub, ← pow_succ, mo_add1 s]; /-> ⊢ 2 * (x ⬝ᵥ A ^ m *ᵥ x * x ⬝ᵥ A ^ (m + 2) *ᵥ x - (x ⬝ᵥ A ^ (m + 1) *ᵥ x) ^ 2) = 2 * (x ⬝ᵥ A ^ m *ᵥ x * (x ⬝ᵥ A ^ (m + 1 + 1) *ᵥ x - x ⬝ᵥ A ^ (m + 1) *ᵥ x - (x ⬝ᵥ A ^ (m + 1) *ᵥ x - x ⬝ᵥ A ^ m *ᵥ x)) - (x ⬝ᵥ A ^ (m + 1) *ᵥ x - x ⬝ᵥ A ^ m *ᵥ x) * (x ⬝ᵥ A ^ (m + 1) *ᵥ x - x ⬝ᵥ A ^ m *ᵥ x)) -/ ring
lemma Bd.hankel (h : Bd opn (W A) b) (s : Aᵀ = A) (hx : Bd nrm x u) (hr : Bd nrm (A *ᵥ x - x) v) (n) :
    Sb (mo A x n * mo A x (n + 2) - mo A x (n + 1) ^ 2) (db b u v n) :=
  have := (hx.wedge hr).eq (one_mulVec _) (mul_assoc ..).symm
  (h.hankel' (i := 0) (j := 0) s this this n rfl).eq rfl (by rw [db, sq])
lemma Bd.cube {c : ℚ} (h : Bd opn A a) (k : fro (co 0 A) ≤ c * a.c) : Bd fro (A ^ 3) (.k c * a ^ 3) := by
  let B : Matrix ι ι R := A.map (.k ·.c)
  have (i : Fin 4) : co (F := Matrix ι ι ℝ) i B = if i = 0 then co 0 A else 0 := by
    fin_cases i <;> simp <;> rfl
  have p : Bd fro B (.k c * .k a.c) := by simpa [Bd, all4, this]
  have q : Bd opn (A - B) (a - .k a.c) := by simpa [Bd, all4, this] using (all4.1 h).2
  have r : Bd fro (A - B) ⟨0, ⌈fro (co 1 A)⌉, ⌈fro (co 2 A)⌉, ⌈fro (co 3 A)⌉⟩ := by simp [Bd, all4, this, Int.le_ceil]
  refine ((p.mm (h.pow 2) fro_op).add (q.mm ((p.mm h fro_op).add (q.mm p op_fro)) op_fro)).add
    (q.mm (q.mm r op_fro) op_fro) |>.eq (by noncomm_ring) ?_
  --> ⊢ Jet.k c * a ^ 3 = Jet.k c * Jet.k a.c * a ^ 2 + (a - Jet.k a.c) * (Jet.k c * Jet.k a.c * a + (a - Jet.k a.c) * (Jet.k c * Jet.k a.c)) + (a - Jet.k a.c) * ((a - Jet.k a.c) * { c := 0, p := ↑⌈fro ((co 1) A)⌉, m := ↑⌈fro ((co 2) A)⌉, e := ↑⌈fro ((co 3) A)⌉ })
  rw [pow_three, sq]; /-> ⊢ Jet.k c * (a * (a * a)) = Jet.k c * Jet.k a.c * (a * a) + … + … -/ jring
lemma Bd.trace {c ε B : ℚ} {n} (h : Bd opn (W A) b) (s : Aᵀ = A) (hx : Bd nrm x u) (g : Mom (co 0 A) (co 0 x) ε)
    (t : trace ((co 0 A : Matrix ι ι ℝ) ^ (2 * n)) ≤ (B : ℝ))
    (e : 0 < n ∧ 0 ≤ c ∧ 2 * ε ≤ 1 ∧ B ^ 2 - (1 - 2 * ε) ^ (2 * n * 2) ≤ 2 * (c * (b ^ n).c) ^ 2) :
    Sb (trace (A ^ (6 * n)) * mo A x (6 * n) - mo A x (6 * n + 6 * n)) (db b u (.k c) (6 * n)) := by
  obtain ⟨n0, e⟩ := e
  --> n0 : 0 < n;  e : 0 ≤ c ∧ 2 * ε ≤ 1 ∧ B ^ 2 - (1 - 2 * ε) ^ (2 * n * 2) ≤ 2 * (c * (b ^ n).c) ^ 2
  rify at e
  --> e : 0 ≤ ↑c ∧ 2 * ↑ε ≤ 1 ∧ ↑B ^ 2 - (1 - 2 * ↑ε) ^ (2 * n * 2) ≤ 2 * (↑c * ↑(b ^ n).c) ^ 2
  obtain ⟨c0, e1, e2⟩ := e
  --> c0 : 0 ≤ ↑c;  e1 : 2 * ↑ε ≤ 1;  e2 : ↑B ^ 2 - (1 - 2 * ↑ε) ^ (2 * n * 2) ≤ 2 * (↑c * ↑(b ^ n).c) ^ 2
  have p : Bd opn (Psi x) (.k (99 / 70) * u) := fun i => by
    --> i : Fin 4  ⊢ opn ((co i) (Psi x)) ≤ ↑(Jet.get (Jet.k (99 / 70) * u) i)
    have := hx.pos i
    --> this : 0 ≤ ↑(Jet.get u i)
    rw [k_get]; push_cast
    --> ⊢ opn ((co i) (Psi x)) ≤ 99 / 70 * ↑(Jet.get u i)
    refine opn_le (by positivity) fun y => ?_
    --> y : ι → ℝ  ⊢ nrm ((co i) (Psi x) *ᵥ y) ≤ 99 / 70 * ↑(Jet.get u i) * nrm y
    grw [← hx i, ← wedge_le]; apply le_of_eq; congr 1; ext
    --> x✝ : ι × ι  ⊢ ((co i) (Psi x) *ᵥ y) x✝ = IS.wedge ((co i) x) y x✝
    simp [Psi, IS.wedge, mulVec, dotProduct, Pi.single_apply, -Jet.get, Jet.sub_get, apply_ite (Jet.get · i),
      show Jet.get (0 : R) i = 0 from map_zero (Jet.getH i), sub_mul]; /-> ⊢ Jet.get (x x✝.2) i * y x✝.1 = y x✝.1 * Jet.get (x x✝.2) i -/ ring
  have q := ((h.pow n).cube (c := c) (le_sq ?_ (mul_nonneg c0 ((h.pow n).pos 0)))).mm p fro_op
  --> q : Bd fro ((W A ^ n) ^ 3 * Psi x) (Jet.k c * (b ^ n) ^ 3 * (Jet.k (99 / 70) * u))
  · refine (Bd.half ((q.vc.dot q.vc).eq ?_ rfl)).eq rfl (by rw [db, k98]; /-> ⊢ Jet.k (1 / 2) * Jet.k (99 / 70) * Jet.k (99 / 70) * b ^ (6 * n) * (u * Jet.k c) ^ 2 = Jet.k (1 / 2) * (Jet.k c * (b ^ n) ^ 3 * (Jet.k (99 / 70) * u) * (Jet.k c * (b ^ n) ^ 3 * (Jet.k (99 / 70) * u))) -/ ring)
    --> ⊢ 2 * … = ((W A ^ n) ^ 3 * Psi x).vec ⬝ᵥ ((W A ^ n) ^ 3 * Psi x).vec
    rw [dotProduct, Fintype.sum_prod_type, ← pow_mul, show 6 * n = n * 3 + n * 3 by ring]
    --> ⊢ 2 * ((A ^ (n * 3 + n * 3)).trace * mo A x (n * 3 + n * 3) - mo A x (n * 3 + n * 3 + (n * 3 + n * 3))) = ∑ x_1, ∑ y, (W A ^ (n * 3) * Psi x).vec (x_1, y) * (W A ^ (n * 3) * Psi x).vec (x_1, y)
    generalize n * 3 = m
    --> m : ℕ
    --> ⊢ 2 * ((A ^ (m + m)).trace * mo A x (m + m) - mo A x (m + m + (m + m))) = ∑ x_1, ∑ y, (W A ^ m * Psi x).vec (x_1, y) * (W A ^ m * Psi x).vec (x_1, y)
    change _ = ∑ i, (W A ^ m *ᵥ IS.wedge x (Pi.single i 1)) ⬝ᵥ (W A ^ m *ᵥ IS.wedge x (Pi.single i 1))
    --> ⊢ … = ∑ i, W A ^ m *ᵥ IS.wedge x (Pi.single i 1) ⬝ᵥ W A ^ m *ᵥ IS.wedge x (Pi.single i 1)
    have this (y i) : (A ^ m *ᵥ Pi.single i 1) ⬝ᵥ y = (A ^ m *ᵥ y) i := by
      rw [← vecMul_transpose, ← dotProduct_mulVec, transpose_pow, s]; /-> ⊢ Pi.single i 1 ⬝ᵥ A ^ m *ᵥ y = (A ^ m *ᵥ y) i -/ simp
    simp only [W_wedge, wedge_dot, dotProduct_comm (_ *ᵥ x) (_ *ᵥ Pi.single _ _), this, mo_add s, mulVec_mulVec, ← pow_add,
      ← mul_sum, sum_sub_distrib]
    --> ⊢ … = 2 * (mo A x (m + m) * ∑ i, (A ^ (m + m) *ᵥ Pi.single i 1) i - ∑ x_1, (A ^ (m + m) *ᵥ x) x_1 * (A ^ (m + m) *ᵥ x) x_1)
    simp [← mo_add s x (m + m), dotProduct, Matrix.trace, mul_comm]
  --> ⊢ fro ((co 0) (W A ^ n)) ^ 2 ≤ (↑c * ↑(b ^ n).c) ^ 2
  have : (co 0 (W A) : Matrix _ _ ℝ) = W2 2⁻¹ (co 0 A) (co 0 A) := rfl
  --> this : (co 0) (W A) = W2 2⁻¹ ((co 0) A) ((co 0) A)
  have l := g.tr e1 (m := 2 * n * 2) (by simp)
  --> l : (1 - 2 * ↑ε) ^ (2 * n * 2) ≤ ((co 0) A ^ (2 * n * 2)).trace
  replace t := pow_le_pow_left₀ ((pow_nonneg (by linarith) _).trans (g.tr e1 (by simp))) t 2
  --> t : ((co 0) A ^ (2 * n)).trace ^ 2 ≤ ↑B ^ 2
  rw [fro_tr, c_pow, transpose_pow, this, W2_t, g.s, ← pow_add, ← two_mul,
    ← Nat.sub_add_cancel (show 1 ≤ 2 * n by omega), W2_pow (by simp), Nat.sub_add_cancel (by omega)]
  --> ⊢ (W2 2⁻¹ ((co 0) A ^ (2 * n)) ((co 0) A ^ (2 * n))).trace ≤ (↑c * ↑(b ^ n).c) ^ 2
  rw [pow_mul (co 0 A) _ 2] at l
  --> l : (1 - 2 * ↑ε) ^ (2 * n * 2) ≤ (((co 0) A ^ (2 * n)) ^ 2).trace
  generalize (co 0 A : Matrix ι ι ℝ) ^ (2 * n) = C at *
  --> C : Matrix ι ι ℝ;  l : (1 - 2 * ↑ε) ^ (2 * n * 2) ≤ (C ^ 2).trace;  t : C.trace ^ 2 ≤ ↑B ^ 2
  --> ⊢ (W2 2⁻¹ C C).trace ≤ (↑c * ↑(b ^ n).c) ^ 2
  have : (W2 2⁻¹ C C).trace = 2⁻¹ * (C.trace ^ 2 - (C ^ 2).trace) := by
    simp [Matrix.trace, W2, Fintype.sum_prod_type, ← mul_sum, ← sum_mul, sq, mul_apply]; /-> ⊢ ∑ x, ∑ x_1, C x_1 x * C x x_1 = ∑ x, ∑ j, C x j * C j x -/ exact sum_comm
  linarith

lemma Bd.step {m : ℕ → R} {n} {s d : Q} (h : Sb (m n * m (n + 2) - m (n + 1) ^ 2) d) (h0 : Sb (m n - 1) s)
    (h1 : Sb (m (n + 1) - 1) s) (hs : Small s) : Sb (d2 m n) ((1 + s + s) * (d + (s + s) ^ 2)) :=
  Bd.div ((h.add ((h1.sub h0).mul (h1.sub h0))).eq (by rw [d2]; ring) (by ring)) h0 hs
lemma linear {m : ℕ → R} {L : ℕ} {T : R} {s r t : Q} {d : ℕ → Q} (h : ∀ n, Sb (m n * m (n + 2) - m (n + 1) ^ 2) (d n))
    (ht : Sb (T * m L - m (L + L)) t) (h0 : Sb (m L - 1) a) (h1 : Sb (m (L + 1) - m L) b)
    (c : Small s ∧ ∀ k < L + 1, a + k * (b + k * r) ≤ s ∧ (1 + s + s) * (d (L + k) + (s + s) ^ 2) ≤ r) :
    Sb (T - 1 - L * (m (L + 1) - m L)) ((1 + s + s) * (t + L * (L * r + a * b))) := by
  have S (k) (l : k < L + 1) (i : Sb (m (L + k) - m L - k * (m (L + 1) - m L)) (k * k * r)) : Sb (m (L + k) - 1) s :=
    Bd.le (((i.add h0).add ((sb_nat k).mul h1)).eq (by ring) (by ring)) (c.2 k l).1
  have (k) (l : k ≤ L) : Sb (m (L + k) - m L - k * (m (L + 1) - m L)) (k * k * r) ∧
      Sb (m (L + (k + 1)) - m (L + k) - (m (L + 1) - m L)) (k * r) := by
    induction k with
    --> l : 0 ≤ L
    --> ⊢ Sb (m (L + 0) - m L - ↑0 * (m (L + 1) - m L)) (↑0 * ↑0 * r) ∧ Sb (m (L + (0 + 1)) - m (L + 0) - (m (L + 1) - m L)) (↑0 * r)
    | zero => simp [Bd.zero]
    | succ k ih =>
      --> ih : k ≤ L → Sb (m (L + k) - m L - ↑k * (m (L + 1) - m L)) (↑k * ↑k * r) ∧ Sb (m (L + (k + 1)) - m (L + k) - (m (L + 1) - m L)) (↑k * r)
      --> l : k + 1 ≤ L
      --> ⊢ Sb (m (L + (k + 1)) - m L - ↑(k + 1) * (m (L + 1) - m L)) (↑(k + 1) * ↑(k + 1) * r) ∧ Sb (m (L + (k + 1 + 1)) - m (L + (k + 1)) - (m (L + 1) - m L)) (↑(k + 1) * r)
      obtain ⟨i, j⟩ := ih (by omega)
      --> i : Sb (m (L + k) - m L - ↑k * (m (L + 1) - m L)) (↑k * ↑k * r)
      --> j : Sb (m (L + (k + 1)) - m (L + k) - (m (L + 1) - m L)) (↑k * r)
      have z : Sb 0 r := by
        have := (S k (by omega) i).add (S k (by omega) i)
        --> this : Bd ab (m (L + k) - 1 + (m (L + k) - 1)) (s + s)
        exact Bd.le ((((sb_nat 1).add this).mul ((h (L + k)).add (this.mul this))).nil.eq rfl (by ring)) (c.2 k (by omega)).2
      refine (and_iff_left_of_imp fun i' => ?_).2 (((i.add j).add ((sb_nat (k + 1)).mul z)).eq (by grind) (by grind))
      --> i' : Sb (m (L + (k + 1)) - m L - ↑(k + 1) * (m (L + 1) - m L)) (↑(k + 1) * ↑(k + 1) * r)
      --> ⊢ Sb (m (L + (k + 1 + 1)) - m (L + (k + 1)) - (m (L + 1) - m L)) (↑(k + 1) * r)
      exact (j.add (((h _).step (S k (by omega) i) (S _ (by omega) i') c.1).le (c.2 k (by omega)).2)).eq
        (by simp only [d2, add_assoc]; ring) (by grind)
  exact Bd.div (((ht.add (this L le_rfl).1).sub ((sb_nat L).mul (h0.mul h1))).eq (by ring) (by ring))
    (S 0 (by omega) (this 0 (by omega)).1) c.1

end
end IS
end

section -- A.Net

/-! Square-lattice tensor networks: transfer matrices, flips, and norms of matrix product states. -/
open Finset Matrix Kronecker
set_option maxHeartbeats 300000
namespace IS
noncomputable section
variable {K ι κ D C Ω Ω' α β γ : Type} [CommRing K] [Fintype ι] [DecidableEq ι] [Fintype κ] [DecidableEq κ]
  [Fintype D] [DecidableEq D] [Fintype C] [Fintype Ω] [Fintype Ω'] [Fintype α] [Fintype β] [Fintype γ] {n m : ℕ}
def pr (f : Fin n → Matrix ι ι K) := (List.ofFn f).prod
@[simp] lemma pr_zero (f : Fin 0 → Matrix ι ι K) : pr f = 1 := by simp [pr]
lemma pr_succ (f : Fin (n + 1) → Matrix ι ι K) : pr f = f 0 * pr fun i => f i.succ := by simp [pr]
lemma pr_last (f : Fin (n + 1) → Matrix ι ι K) : pr f = (pr fun i => f i.castSucc) * f (.last n) := by
  rw [pr, List.ofFn_succ', List.prod_concat, pr]
lemma sum_cons' {M} [AddCommMonoid M] (f : (Fin (n + 1) → C) → M) : ∑ s, f s = ∑ c, ∑ s, f (Fin.cons c s) := by
  rw [← (Fin.consEquiv _).sum_comp, Fintype.sum_prod_type]; /-> ⊢ ∑ x, ∑ y, f ((Fin.consEquiv fun i => C) (x, y)) = ∑ c, ∑ s, f (Fin.cons c s) -/ rfl
lemma pr_sum (f : Fin n → C → Matrix ι ι K) : (pr fun i => ∑ c, f i c) = ∑ c : Fin n → C, pr fun i => f i (c i) := by
  induction n <;> simp [pr_succ, sum_cons', sum_mul_sum, *]
lemma pr_kron (f : Fin n → Matrix ι ι K) (g : Fin n → Matrix κ κ K) : (pr fun i => f i ⊗ₖ g i) = pr f ⊗ₖ pr g := by
  induction n <;> simp [pr_succ, mul_kronecker_mul, *]
lemma pr_sub (f : Fin n → Matrix ι ι K) (e : κ ≃ ι) : (pr fun i => (f i).submatrix e e) = (pr f).submatrix e e := by
  induction n <;> simp [pr_succ, *]
lemma pr_smul (c : Fin n → K) (f : Fin n → Matrix ι ι K) : (pr fun i => c i • f i) = (∏ i, c i) • pr f := by
  induction n <;> simp [pr_succ, Fin.prod_univ_succ, smul_smul, mul_comm, *]
abbrev Ten (D K : Type) := D → D → Matrix D D K
def fl (a : Ten D K) (n : ℕ) (l r : D) : Matrix (Fin n → D) (Fin n → D) K :=
  of fun u d => pr (fun k => a (u k) (d k)) l r
def sw (a : Ten D K) : Ten D K := fun l r => of fun u d => a u d l r
lemma flip (a : Ten D K) (l r : Fin m → D) (u d : Fin n → D) :
    pr (fun i => fl a n (l i) (r i)) u d = pr (fun k => fl (sw a) m (u k) (d k)) l r := by
  induction n generalizing l with
  | zero =>
    --> u d : Fin 0 → D  ⊢ pr (fun i => fl a 0 (l i) (r i)) u d = pr (fun k => fl (sw a) m (u k) (d k)) l r
    have H (l r) : fl a 0 l r = (if l = r then 1 else 0 : K) • 1 := by
      ext u d; /-> ⊢ fl a 0 l r u d = ((if l = r then 1 else 0) • 1) u d -/ simp [fl, one_apply, Subsingleton.elim u d, -ite_smul]
    simp only [H, pr_smul, Fintype.prod_boole]
    --> ⊢ ((if ∀ (i : Fin m), l i = r i then 1 else 0) • pr fun i => 1) u d = pr (fun k => fl (sw a) m (u k) (d k)) l r
    simp [pr, one_apply, funext_iff, -ite_smul]
  | succ n ih =>
    --> ih : ∀ (l : Fin m → D) (u d : Fin n → D), pr (fun i => fl a n (l i) (r i)) u d = pr (fun k => fl (sw a) m (u k) (d k)) l r
    --> u d : Fin (n + 1) → D
    --> ⊢ pr (fun i => fl a (n + 1) (l i) (r i)) u d = pr (fun k => fl (sw a) m (u k) (d k)) l r
    let e := (Fin.consEquiv fun _ : Fin (n + 1) => D).symm
    have H (l r) : fl a (n + 1) l r = (∑ c, sw a l c ⊗ₖ fl a n c r).submatrix e e := by
      ext; /-> ⊢ fl a (n + 1) l r i✝ j✝ = … (⇑e) (⇑e) i✝ j✝ -/ simp [fl, sw, pr_succ, Matrix.mul_apply, Matrix.sum_apply, e, Fin.tail]
    simp only [H, pr_sub, pr_sum, pr_kron, submatrix_apply, Matrix.sum_apply, kroneckerMap_apply, ih, pr_succ]
    --> ⊢ ∑ c, pr (fun i => sw a (l i) (c i)) (e u).1 (e d).1 * pr (fun k => fl (sw a) m ((e u).2 k) ((e d).2 k)) c r = (fl (sw a) m (u 0) (d 0) * pr fun i => fl (sw a) m (u i.succ) (d i.succ)) l r
    rfl
structure Sy (a : Ten D K) : Prop where
  t : ∀ u d, (a u d)ᵀ = a u d
  s : sw a = a
lemma Sy.d {a : Ten D K} (h : Sy a) (u d l r) : a u d l r = a l r u d := congr($(h.s) l r u d)
lemma Sy.v {a : Ten D K} (h : Sy a) (u d) : a u d = a d u := by
  ext l r; rw [h.d, ← h.t, h.d]; /-> l r : D  ⊢ (a l r)ᵀ u d = a l r d u -/ rfl
def word (N : C → Matrix ι ι K) (s : Fin n → C) := pr fun i => N (s i)
def ringv (N : C → Matrix ι ι K) (n : ℕ) (s : Fin n → C) := trace (word N s)
def TT (a : Ten D K) (n : ℕ) := ∑ l, fl a n l l
def ET (a : Ten D K) (M : D → Matrix ι ι K) (n : ℕ) := ∑ l, ∑ r, fl a n l r ⊗ₖ (M r ⊗ₖ M l)
def EE (N : C → Matrix ι ι K) := ∑ s, N s ⊗ₖ N s
def st (a : Ten D K) (M : D → Matrix ι ι K) (s : D) := ∑ u, a s u ⊗ₖ M u
def fv (X : Ω → Matrix α β K) (p : Ω × β × α) := X p.1 p.2.2 p.2.1
def hc (X : Ω → Matrix α β K) : Matrix α (Ω × β) K := of fun i p => X p.1 i p.2
def mps (N : C → Matrix κ κ K) (Z : Matrix κ ι K) (n : ℕ) (s : Fin n → C) := Zᵀ * (word N s * Z)
def ZZ (M : D → Matrix ι ι K) (w : Matrix ι ι K) : Matrix (D × ι) ι K := (hc fun s => M s * w)ᵀ
def unc (a : Ten D K) (p : D × D) := a p.1 p.2
lemma fv_dot (X Y : Ω → Matrix α β K) : fv X ⬝ᵥ fv Y = ∑ u, trace ((X u)ᵀ * Y u) := by
  simp only [← vec_dotProduct_vec]; /-> ⊢ fv X ⬝ᵥ fv Y = ∑ x, (X x).vec ⬝ᵥ (Y x).vec -/ exact Fintype.sum_prod_type _
lemma kron_fv (A : Matrix Ω Ω K) (B C : Matrix ι ι K) (X : Ω → Matrix ι ι K) :
    (A ⊗ₖ (C ⊗ₖ B)) *ᵥ fv X = fv fun u => ∑ d, A u d • (B * X d * Cᵀ) := by
  ext; simp [mulVec, dotProduct, fv, Fintype.sum_prod_type, Matrix.sum_apply, Matrix.mul_apply, mul_sum, sum_mul]
  --> x✝ : Ω × ι × ι
  --> ⊢ ∑ x, ∑ x_1, ∑ x_2, A x✝.1 x * (C x✝.2.1 x_1 * B x✝.2.2 x_2) * X x x_2 x_1 = ∑ x, ∑ x_1, ∑ i, A x✝.1 x * (B x✝.2.2 i * X x i x_1 * C x✝.2.1 x_1)
  congr! 3; /-> x✝² : Ω;  a✝² : x✝² ∈ univ;  x✝¹ : ι;  a✝¹ : x✝¹ ∈ univ;  x✝ : ι;  a✝ : x✝ ∈ univ  ⊢ A x✝³.1 x✝² * (C x✝³.2.1 x✝¹ * B x✝³.2.2 x✝) * X x✝² x✝ x✝¹ = A x✝³.1 x✝² * (B x✝³.2.2 x✝ * X x✝² x✝ x✝¹ * C x✝³.2.1 x✝¹) -/ ring
section
variable {a : Ten D K} {M : D → Matrix ι ι K} {w : Matrix ι ι K} (N : C → Matrix κ κ K) (Z : Matrix κ ι K)
lemma TT_apply (u d) : TT a n u d = trace (pr fun k => a (u k) (d k)) := Matrix.sum_apply ..
lemma pow_pr (A : Matrix ι ι K) : A ^ m = pr fun _ : Fin m => A := by simp [pr]
lemma TT_ring : TT a n *ᵥ ringv M n = ringv (st a M) n := by
  ext; /-> x✝ : Fin n → D  ⊢ (TT a n *ᵥ ringv M n) x✝ = ringv (st a M) n x✝ -/ simp [ringv, word, st, pr_sum, pr_kron, trace_kronecker, mulVec, dotProduct, TT_apply]
lemma EE_vec (X : Matrix κ κ K) : EE N *ᵥ vec X = vec (∑ s, N s * X * (N s)ᵀ) := by
  simp [EE, sum_mulVec, vec_sum, kronecker_mulVec_vec]
lemma EE_tr : trace (EE N ^ m) = ringv N m ⬝ᵥ ringv N m := by
  simp [EE, pow_pr, pr_sum, pr_kron, trace_kronecker, dotProduct, ringv, word]
lemma EE_mo : mo (EE N) (vec (Z * Zᵀ)) m = fv (mps N Z m) ⬝ᵥ fv (mps N Z m) := by
  have : EE N ^ m = EE (word (n := m) N) := by simp [EE, pow_pr, pr_sum, pr_kron, word]
  simp [mo, this, EE_vec, vec_dotProduct_vec, fv_dot, mps, Matrix.mul_sum, Matrix.mul_assoc]
  --> ⊢ ∑ i, (Z * (Zᵀ * (word N i * (Z * (Zᵀ * (word N i)ᵀ))))).trace = ∑ x, (Zᵀ * ((word N x)ᵀ * (Z * (Zᵀ * (word N x * Z))))).trace
  congr! 1
  --> x✝ : Fin m → C;  a✝ : x✝ ∈ univ
  --> ⊢ (Z * (Zᵀ * (word N x✝ * (Z * (Zᵀ * (word N x✝)ᵀ))))).trace = (Zᵀ * ((word N x✝)ᵀ * (Z * (Zᵀ * (word N x✝ * Z))))).trace
  rw [← Matrix.mul_assoc, ← Matrix.mul_assoc, ← Matrix.mul_assoc, trace_mul_comm]; /-> ⊢ (Zᵀ * (word N x✝)ᵀ * (Z * Zᵀ * word N x✝ * Z)).trace = … -/ simp [Matrix.mul_assoc]
lemma EE_t {N : C → Matrix κ κ K} (h : ∀ s, (N s)ᵀ = N s) : (EE N)ᵀ = EE N := by
  simp [EE, transpose_sum, ← kroneckerMap_transpose, h]
variable (h : Sy a) (hM : ∀ s, (M s)ᵀ = M s) (hw : wᵀ = w)
include h
lemma fl_t (l r) : (fl a n l r)ᵀ = fl a n l r := by ext u d; /-> u d : Fin n → D  ⊢ (fl a n l r)ᵀ u d = fl a n l r u d -/ simp [fl, h.v (u _)]
lemma TT_t : (TT a n)ᵀ = TT a n := by simp [TT, transpose_sum, fl_t h]
lemma TT_pow (l r : Fin m → D) : (TT a m ^ n) l r = trace (pr fun i => fl a n (l i) (r i)) := by
  simp only [TT, pow_pr, pr_sum, Matrix.sum_apply, flip (n := m) (u := l), h.s]; /-> ⊢ ∑ x, pr (fun k => fl a n (l k) (r k)) x x = (pr fun k => fl a n (l k) (r k)).trace -/ rfl
lemma TT_flip (m n : ℕ) : trace (TT a m ^ n) = trace (TT a n ^ m) := by
  rw [trace]; simp only [diag_apply, TT_pow h]; /-> ⊢ ∑ i, (pr fun i_1 => fl a n (i i_1) (i i_1)).trace = (TT a n ^ m).trace -/ simp [TT, pow_pr, pr_sum]
include hM
lemma st_t (s) : (st a M s)ᵀ = st a M s := by simp [st, transpose_sum, ← kroneckerMap_transpose, h.t, hM]
lemma ET_t : (ET a M n)ᵀ = ET a M n := by simp [ET, transpose_sum, ← kroneckerMap_transpose, fl_t h, hM]
omit hM in
lemma ET_tr : trace (ET a M n ^ m) = mo (TT a m) (ringv M m) n := by
  simp only [mo, mulVec, dotProduct, TT_pow h]
  --> ⊢ (ET a M n ^ m).trace = ∑ x, ringv M m x * ∑ x_1, (pr fun i => fl a n (x i) (x_1 i)).trace * ringv M m x_1
  simp [ET, pow_pr, pr_sum, pr_kron, trace_kronecker, ringv, word, mul_sum]; congr! 2; /-> x✝¹ : Fin m → D;  a✝¹ : x✝¹ ∈ univ;  x✝ : Fin m → D;  a✝ : x✝ ∈ univ  ⊢ (pr fun i => fl a n (x✝¹ i) (x✝ i)).trace * ((pr fun i => M (x✝ i)).trace * (pr fun i => M (x✝¹ i)).trace) = (pr fun i => M (x✝¹ i)).trace * ((pr fun i => fl a n (x✝¹ i) (x✝ i)).trace * (pr fun i => M (x✝ i)).trace) -/ ring
include hw
lemma ET_flip (m n : ℕ) : mo (ET a M n) (fv (mps M w n)) m = mo (ET a M m) (fv (mps M w m)) n := by
  have H (m n) : mo (ET a M n) (fv (mps M w n)) m = ∑ p : (Fin m → D) × (Fin m → D), ∑ q : (Fin n → D) × (Fin n → D),
      pr (fun i => fl a n (p.1 i) (p.2 i)) q.1 q.2 * trace ((mps M w n q.1)ᵀ * word M p.1 * (mps M w n q.2 * (word M p.2)ᵀ)) := by
    simp [mo, ET, pow_pr, pr_sum, pr_kron, sum_mulVec, dotProduct_sum, kron_fv, fv_dot, Fintype.sum_prod_type, mul_sum,
      mul_assoc, word]
  rw [H, H, sum_comm]; congr! 3
  --> x✝¹ : (Fin n → D) × (Fin n → D);  a✝¹ : x✝¹ ∈ univ;  x✝ : (Fin m → D) × (Fin m → D);  a✝ : x✝ ∈ univ
  --> ⊢ pr (fun i => fl a n (x✝.1 i) (x✝.2 i)) x✝¹.1 x✝¹.2 = pr (fun i => fl a m (x✝¹.1 i) (x✝¹.2 i)) x✝.1 x✝.2
  · rw [flip, h.s]
  --> x✝¹ : (Fin n → D) × (Fin n → D);  a✝¹ : x✝¹ ∈ univ;  x✝ : (Fin m → D) × (Fin m → D);  a✝ : x✝ ∈ univ
  --> ⊢ ((mps M w n x✝¹.1)ᵀ * word M x✝.1 * (mps M w n x✝¹.2 * (word M x✝.2)ᵀ)).trace = ((mps M w m x✝.1)ᵀ * word M x✝¹.1 * (mps M w m x✝.2 * (word M x✝¹.2)ᵀ)).trace
  rw [← trace_transpose, transpose_mul, trace_mul_comm]
  --> ⊢ (((mps M w n x✝¹.1)ᵀ * word M x✝.1)ᵀ * (mps M w n x✝¹.2 * (word M x✝.2)ᵀ)ᵀ).trace = …
  simp [mps, hw, mul_assoc, trace_mul_comm w]
omit h in
lemma ET_mps : ET a M n *ᵥ fv (mps M w n) = fv (mps (st a M) (ZZ M w) n) := by
  have H (X : D → Matrix ι ι K) (A : Matrix D D K) (B : Matrix ι ι K) :
      hc X * ((A ⊗ₖ B) * (hc X)ᵀ) = ∑ l, ∑ r, A l r • (X l * (B * (X r)ᵀ)) := by
    ext; simp [hc, Matrix.mul_apply, Matrix.sum_apply, Fintype.sum_prod_type, mul_sum]
    --> i✝ j✝ : ι
    --> ⊢ ∑ x, ∑ x_1, ∑ x_2, ∑ x_3, X x i✝ x_1 * (A x x_2 * B x_1 x_3 * X x_2 j✝ x_3) = ∑ x, ∑ x_1, ∑ x_2, ∑ i, A x x_1 * (X x i✝ x_2 * (B x_2 i * X x_1 j✝ i))
    congr! 1; rw [sum_comm]; congr! 3; /-> x✝³ : D;  a✝³ : x✝³ ∈ univ;  x✝² : D;  a✝² : x✝² ∈ univ;  a✝¹ : x✝¹ ∈ univ;  a✝ : x✝ ∈ univ  ⊢ X x✝³ i✝ x✝¹ * (A x✝³ x✝² * B x✝¹ x✝ * X x✝² j✝ x✝) = A x✝³ x✝² * (X x✝³ i✝ x✝¹ * (B x✝¹ x✝ * X x✝² j✝ x✝)) -/ ring
  simp only [ET, sum_mulVec, kron_fv]
  --> ⊢ (∑ x, ∑ x_1, fv fun u => ∑ d, fl a n x x_1 u d • (M x * mps M w n d * (M x_1)ᵀ)) = fv (mps (st a M) (ZZ M w) n)
  ext; simp [fv, mps, word, st, pr_sum, pr_kron, Matrix.sum_mul, Matrix.mul_sum, ZZ, H, Matrix.sum_apply, hM, hw, mul_assoc, fl]
  --> x✝ : (Fin n → D) × ι × ι
  --> ⊢ ∑ x, ∑ c, ∑ x_1, pr (fun k => a (x✝.1 k) (x_1 k)) x c * (M x * (w * ((pr fun i => M (x_1 i)) * (w * M c)))) x✝.2.2 x✝.2.1 = ∑ x, ∑ x_1, ∑ x_2, pr (fun i => a (x✝.1 i) (x i)) x_1 x_2 * (M x_1 * (w * ((pr fun i => M (x i)) * (w * M x_2)))) x✝.2.2 x✝.2.1
  exact sum_comm_cycle
end

section
variable {a b ν : Q} {X X' : Ω → Matrix α β R} {Y : Ω' → Matrix α γ R}
def FB (X : Ω → Matrix α β R) (a : Q) := Bd nrm (fv X) a
lemma FB.add (h : FB X a) (k : FB X' b) : FB (X + X') (a + b) := Bd.add h k
lemma FB.sub (h : FB X a) (k : FB X' b) : FB (X - X') (a + b) := Bd.sub h k
lemma FB.comp (h : FB X a) (e : Ω' → Ω) (i : e.Injective) : FB (X ∘ e) a := Bd.comp h _ (i.prodMap Function.injective_id)
lemma FB.eq (h : FB X a) (e : ∀ i, X' i = X i) : FB X' a := funext e ▸ h
lemma FB.t (h : FB X a) : FB (fun i => (X i)ᵀ) a := Bd.comp h fun p => (p.1, p.2.swap)
lemma FB.hc (h : FB X a) : Bd fro (hc X) a := Bd.comp (y := vec (IS.hc X)) h fun p => (p.1.1, p.1.2, p.2)
lemma Bd.pair {p q} (h : Bd p (hc X)ᵀ a) (k : Bd q (hc Y) b)
    (l : ∀ (x : Matrix (Ω × β) α ℝ) (y : Matrix α (Ω' × γ) ℝ), fro (x * y) ≤ p x * q y) :
    FB (fun p : Ω × Ω' => (X p.1)ᵀ * Y p.2) (a * b) := (h.mm k l).vc.comp fun p => ((p.1.2, p.2.1), p.1.1, p.2.2)
lemma s4_hc (X : Ω → Matrix α β ℝ) : s4 (hc X) = √(fro (∑ i, X i * (X i)ᵀ)) := by
  rw [s4_def]; congr 2; ext; /-> i✝ j✝ : α  ⊢ (hc X * (hc X)ᵀ) i✝ j✝ = (∑ i, X i * (X i)ᵀ) i✝ j✝ -/ simp [hc, Matrix.mul_apply, Matrix.sum_apply, Fintype.sum_prod_type]
lemma co_hc (c) : co (F := Matrix α (Ω × β) ℝ) c (hc X) = hc fun i => co c (X i) := rfl
lemma Bd.hce (h : Bd s4 (hc X) a) (e : Ω' ≃ Ω) : Bd s4 (hc fun i => X (e i)) a :=
  h.map fun c => by rw [co_hc, co_hc, s4_hc, s4_hc, ← e.sum_comp]
def Nu (N : C → Matrix ι ι R) (ν : Q) := ∀ c, √(opn (EE fun s => co c (N s))) ≤ (ν.get c : ℚ)
variable {N : C → Matrix ι ι R} {X : Ω → Matrix ι β R} {Y : Ω' → Matrix ι γ R}
lemma Nu.step (h : Nu N ν) (k : Bd s4 (hc X) a) : Bd s4 (hc fun p : C × Ω => N p.1 * X p.2) (ν * a) := by
  have H (N : C → Matrix ι ι ℝ) (X : Ω → Matrix ι β ℝ) : s4 (hc fun p : C × Ω => N p.1 * X p.2) ≤ √(opn (EE N)) * s4 (hc X) := by
    grw [s4_hc, s4_hc, ← Real.sqrt_mul (by positivity), fro_def, fro_def, ← opn_vec, EE_vec]
    --> ⊢ √(nrm (∑ i, N i.1 * X i.2 * (N i.1 * X i.2)ᵀ).vec) ≤ √(nrm (∑ s, (N s * ∑ i, X i * (X i)ᵀ) * (N s)ᵀ).vec)
    simp [Fintype.sum_prod_type, mul_sum, sum_mul, Matrix.mul_assoc]
  exact IsMul.bd (by ismul [hc, Matrix.mul_apply]) fun i j => (H _ fun o => co j (X o)).trans
    (mul_le_mul_of_nonneg (h i) (k j) (by positivity) (k.pos j))
abbrev hd (C : Type) (n : ℕ) := (Fin.consEquiv fun _ : Fin (n + 1) => C).symm
abbrev lst (C : Type) (n : ℕ) := (Fin.snocEquiv fun _ : Fin (n + 1) => C).symm.trans (.prodComm ..)
abbrev hd2 (C Ω : Type) (n : ℕ) := ((hd C n).prodCongr (.refl Ω)).trans (.prodAssoc ..)
lemma word_succ (s : Fin (n + 1) → C) : word N s = N (s 0) * word N (Fin.tail s) := pr_succ _
lemma word_last (s : Fin (n + 1) → C) : word N s = word N (Fin.init s) * N (s (.last n)) := pr_last _
lemma Nu.word (h : Nu N ν) (k : Bd s4 (hc X) a) (n) : Bd s4 (hc fun p : (Fin n → C) × Ω => word N p.1 * X p.2) (ν ^ n * a) := by
  induction n with
  --> ⊢ Bd s4 (hc fun p => IS.word N p.1 * X p.2) (ν ^ 0 * a)
  | zero => simpa [IS.word] using k.hce (.uniqueProd _ (Fin 0 → C))
  --> ih : Bd s4 (hc fun p => IS.word N p.1 * X p.2) (ν ^ n * a)
  --> ⊢ Bd s4 (hc fun p => IS.word N p.1 * X p.2) (ν ^ (n + 1) * a)
  | succ n ih => exact ((h.step ih).hce (hd2 ..)).eq (by simp [word_succ, Matrix.mul_assoc]) (by ring)
def mid (N : C → Matrix ι ι R) (X : Ω → Matrix ι β R) (n : ℕ) (p : Ω × (Fin n → C) × Ω) := (X p.1)ᵀ * (word N p.2.1 * X p.2.2)
lemma Nu.mid (h : Nu N ν) (k : Bd s4 (hc X) a) (n) : FB (mid N X n) (a * (ν ^ n * a)) := by
  unfold IS.mid; /-> ⊢ FB (fun p => (X p.1)ᵀ * (IS.word N p.2.1 * X p.2.2)) (a * (ν ^ n * a)) -/ exact (k.s4t.pair (h.word k n) s4_s4 :)
lemma Nu.mps (h : Nu N ν) {w : Matrix ι ι R} (k : Bd fro w a) (n) : FB (mps N w n) (a * (ν ^ n * a)) :=
  have : FB (fun _ : Unit => w) a := k.vc.comp Prod.snd
  (h.mid this.hc.fs n).comp (fun s => ((), s, ())) (by inj)
lemma Nu.ringv (h : Nu N ν) (s : ∀ s, (N s)ᵀ = N s) (k : FB N a) (l : 3 ≤ n) : Bd nrm (ringv N n) (a ^ 3 * ν ^ (n - 3)) := by
  obtain ⟨n, rfl⟩ := Nat.exists_eq_add_of_le' l
  --> l : 3 ≤ n + 3  ⊢ Bd nrm (IS.ringv N (n + 3)) (a ^ 3 * ν ^ (n + 3 - 3))
  have p : Bd fro (of fun s => vec (N s)) a := Bd.comp (y := vec _) k Prod.swap
  have q : Bd fro (of fun s => vec (IS.mid N N n s))ᵀ _ := h.mid k.hc.fs n
  --> q : Bd fro (of fun s => (IS.mid N N n s).vec)ᵀ (a * (ν ^ n * a))
  refine ((p.mm q fro_mul).vc.comp ((hd ..).trans ((Equiv.prodComm ..).trans (((hd ..).trans
    ((Equiv.refl _).prodCongr (lst C n))).prodCongr (.refl _)))) (Equiv.injective _) fun i => ?_).eq rfl (by simp; /-> ⊢ a ^ 3 * ν ^ n = a * (a * (ν ^ n * a)) -/ ring)
  --> i : Fin (n + 1 + 1 + 1) → C
  --> ⊢ IS.ringv N (n + 3) i = ((of fun s => (N s).vec) * (of fun s => (IS.mid N N n s).vec)ᵀ).vec (((hd C (n + 1 + 1)).trans ((Equiv.prodComm C (Fin (n + 1 + 1) → C)).trans (((hd C (n + 1)).trans ((Equiv.refl C).prodCongr (lst C n))).prodCongr (Equiv.refl C)))) i)
  change _ = vec (N _) ⬝ᵥ vec (IS.mid N N n _)
  --> ⊢ IS.ringv N (n + 3) i = (N ….2).vec ⬝ᵥ (IS.mid N N n (((hd C (n + 1 + 1)).trans ((Equiv.prodComm C (Fin (n + 1 + 1) → C)).trans (((hd C (n + 1)).trans ((Equiv.refl C).prodCongr (lst C n))).prodCongr (Equiv.refl C)))) i).1).vec
  rw [vec_dotProduct_vec, IS.ringv, word_succ, word_succ, word_last]; /-> ⊢ (N (i 0) * (N (Fin.tail i 0) * (IS.word N (Fin.init (Fin.tail (Fin.tail i))) * N (Fin.tail (Fin.tail i) (Fin.last n))))).trace = (…ᵀ * IS.mid N N n …).trace -/ simp [IS.mid, s]
end

def YY (N : C → Matrix κ κ R) (Z : Matrix κ ι R) (V : C → Matrix ι ι R) (s : C) := N s * Z - Z * V s
def side (N : C → Matrix κ κ R) (Z : Matrix κ ι R) (V : C → Matrix ι ι R) (n : ℕ) (p : (Fin n → C) × C) :=
  Zᵀ * (word N p.1 * YY N Z V p.2)
variable {N : C → Matrix κ κ R} {Z : Matrix κ ι R} {M V : C → Matrix ι ι R} {w : Matrix ι ι R} {u a b : Q}
lemma res_step (hu : Bd opn (hc V) u) (h : FB (mps N Z n - mps M w n) a) :
    FB (fun s => (mps N Z (n + 1) - mps M w (n + 1)) s - (side N Z V n - side M w V n) (lst C n s)) (a * u) := by
  have := h.t.hc.map (Y := (hc fun i => ((mps N Z n - mps M w n) i)ᵀ)ᵀ) fun i => (fro_t _).le
  --> this : Bd fro (hc fun i => ((mps N Z n - mps M w n) i)ᵀ)ᵀ a
  refine ((this.pair hu fro_op).comp _ (lst ..).injective).eq fun s => ?_
  --> s : Fin (n + 1) → C  ⊢ … = ((fun p => ((mps N Z n - mps M w n) p.1)ᵀᵀ * V p.2) ∘ ⇑(lst C n)) s
  simp [mps, side, YY, word_last, Matrix.mul_sub, Matrix.sub_mul, Matrix.mul_assoc]; abel
lemma side_step (hN : ∀ s, (N s)ᵀ = N s) (hM : ∀ s, (M s)ᵀ = M s) (hu : Bd opn (hc V) u) (h : FB (side N Z V n - side M w V n) a)
    (k : FB (mid N (YY N Z V) n - mid M (YY M w V) n) b) : FB (side N Z V (n + 1) - side M w V _) (u * a + b) := by
  refine (((hu.opt.pair h.hc op_fro).add k).comp _ (hd2 ..).injective).eq fun s => ?_
  --> s : (Fin (n + 1) → C) × C
  --> ⊢ … s = (((fun p => (V p.1)ᵀ * (side N Z V n - side M w V n) p.2) + (mid N (YY N Z V) n - mid M (YY M w V) n)) ∘ ⇑(hd2 C C n)) s
  simp [side, mid, word_succ, YY.eq_1 _ _ _ (s.1 0), Matrix.mul_sub, Matrix.sub_mul, Matrix.mul_assoc, hN, hM]; abel
def kd (o : ι → ℝ) : Matrix ι ι R := diagonal fun i => .k (o i)
lemma kd_inv {o : ι → ℝ} (h : ∀ i, 0 < o i) : kd o⁻¹ * kd o = 1 := by
  simp only [kd, diagonal_mul_diagonal, ← Jet.kH_apply, ← map_mul, Pi.inv_apply, inv_mul_cancel₀ (h _).ne', map_one, diagonal_one]
def wN (o : C → ℝ) (N : C → Matrix α β R) (s : C) := (.k (o s) : R) • N s
def Om (p : α → ℝ) (q : β → ℝ) (n : ℕ) (x : (Fin n → α) × β × β) := (∏ i, p (x.1 i)) * (q x.2.1 * q x.2.2)
lemma Om0 {p : α → ℝ} {q : β → ℝ} (a : ∀ i, 0 < p i) (b : ∀ i, 0 < q i) (x) : 0 < Om p q n x := mul_pos (prod_pos fun _ _ => a _) (mul_pos (b _) (b _))
lemma mps_w [DecidableEq C] (p q) : kd (Om p q n) *ᵥ fv (mps N Z n) = fv (mps (wN p N) (Z * kd q) n) := funext fun x => by
  --> ⊢ (kd (Om p q n) *ᵥ fv (mps N Z n)) x = fv (mps (wN p N) (Z * kd q) n) x
  have : mps (wN p N) (Z * kd q) n x.1 = (∏ i, (.k (p (x.1 i)) : R)) • (kd q * mps N Z n x.1 * kd q) := by simp [mps, word, wN, pr_smul, kd, Matrix.mul_assoc]
  rw [fv, this]; simp [kd, mulVec_diagonal, fv, Om, ← Jet.kH_apply]; /-> ⊢ (∏ x_1, Jet.kH (p (x.1 x_1))) * (Jet.kH (q x.2.1) * Jet.kH (q x.2.2)) * mps N Z n x.1 x.2.2 x.2.1 = (∏ x_1, Jet.kH (p (x.1 x_1))) * (Jet.kH (q x.2.2) * mps N Z n x.1 x.2.2 x.2.1 * Jet.kH (q x.2.1)) -/ ring

end
end IS
end

section -- A.Tf

/-! Symmetric four-leg tensors and changes of basis. -/
open Finset Matrix 
set_option maxHeartbeats 300000
set_option maxRecDepth 1000
namespace IS
noncomputable section
variable {K α β : Type} [CommRing K] [Fintype α]
abbrev Q4 (α K : Type) := α → α → α → α → K
def D4 (f : Q4 β K) := ∀ a b c d, f a b c d = f b a c d ∧ f a b c d = f c d a b
def rs {α} (e : β → α) (f : Q4 α K) : Q4 β K := fun a b c d => f (e a) (e b) (e c) (e d)
def tf (g : α → β → K) (f : Q4 α K) : Q4 β K := fun u d l r => ∑ a, g a u * ∑ b, g b d * ∑ c, g c l * ∑ e, g e r * f a b c e
lemma D4.tf {f : Q4 α K} (h : D4 f) (g : α → β → K) : D4 (tf g f) := fun u d l r => by
  --> ⊢ IS.tf g f u d l r = IS.tf g f d u l r ∧ IS.tf g f u d l r = IS.tf g f l r u d
  simp only [IS.tf, mul_sum]; constructor
  --> ⊢ ∑ x, ∑ x_1, ∑ x_2, ∑ i, g x u * (g x_1 d * (g x_2 l * (g i r * f x x_1 x_2 i))) = ∑ x, ∑ x_1, ∑ x_2, ∑ i, g x d * (g x_1 u * (g x_2 l * (g i r * f x x_1 x_2 i)))
  · rw [sum_comm]; congr! 4; rw [(h ..).1]; /-> x✝³ : α;  a✝³ : x✝³ ∈ univ;  x✝² : α;  a✝² : x✝² ∈ univ;  x✝¹ : α;  a✝¹ : x✝¹ ∈ univ;  x✝ : α;  a✝ : x✝ ∈ univ  ⊢ g x✝² u * (g x✝³ d * (g x✝¹ l * (g x✝ r * f x✝³ x✝² x✝¹ x✝))) = g x✝³ d * (g x✝² u * (g x✝¹ l * (g x✝ r * f x✝³ x✝² x✝¹ x✝))) -/ ring
  --> ⊢ ∑ x, ∑ x_1, ∑ x_2, ∑ i, g x u * (g x_1 d * (g x_2 l * (g i r * f x x_1 x_2 i))) = ∑ x, ∑ x_1, ∑ x_2, ∑ i, g x l * (g x_1 r * (g x_2 u * (g i d * f x x_1 x_2 i)))
  · rw [sum_comm_cycle]; congr! 1; rw [sum_comm_cycle]; congr! 3; rw [(h ..).2]; /-> x✝³ : α;  a✝³ : x✝³ ∈ univ;  x✝² : α;  a✝² : x✝² ∈ univ;  x✝¹ : α;  a✝¹ : x✝¹ ∈ univ;  x✝ : α;  a✝ : x✝ ∈ univ  ⊢ g x✝¹ u * (g x✝ d * (g x✝³ l * (g x✝² r * f x✝³ x✝² x✝¹ x✝))) = g x✝³ l * (g x✝² r * (g x✝¹ u * (g x✝ d * f x✝³ x✝² x✝¹ x✝))) -/ ring
def ten (f : Q4 α K) : Ten α K := fun u d => of (f u d)
lemma D4.sy {f : Q4 α K} (h : D4 f) : Sy (ten f) :=
  ⟨fun _ _ => ext fun _ _ => (h ..).2.trans ((h ..).1.trans (h ..).2), by ext; /-> x✝¹ x✝ i✝ j✝ : α  ⊢ sw (ten f) x✝¹ x✝ i✝ j✝ = ten f x✝¹ x✝ i✝ j✝ -/ exact (h ..).2⟩
def hj (σ x y : ℝ) : R := ⟨x, y, σ * y, 0⟩

end
end IS
end

section -- A.Ising

/-! Correlation inequalities on a finite graph. -/
open Finset Matrix 
set_option maxHeartbeats 300000
set_option maxRecDepth 1000
namespace IS
noncomputable section
abbrev Z2 := Fin 2
def sv (a : Z2) : ℝ := if a = 0 then 1 else -1
@[simp] lemma sv01 : sv 0 = 1 ∧ sv 1 = -1 := by simp [sv]
lemma sv_add : ∀ a b, sv (a + b) = sv a * sv b := by simp
@[simp] lemma sv_sq : ∀ a, sv a * sv a = 1 := by simp
def tau : ℝ := (Real.exp 0.3 - 1) / (Real.exp 0.3 + 1)
def eb (x : ℝ) := Real.exp (3 / 20 * x)
def ch := (eb 1 + eb (-1)) / 2
lemma eb0 (x) : 0 < eb x := Real.exp_pos _
lemma eb_add (x y) : eb (x + y) = eb x * eb y := by simp [eb, mul_add, Real.exp_add]
lemma ch0 : 0 < ch := by unfold ch eb; /-> ⊢ 0 < (Real.exp (3 / 20 * 1) + Real.exp (3 / 20 * -1)) / 2 -/ positivity
lemma tau_bd : 0.14888 ≤ tau ∧ tau ≤ 0.14889 := by
  have := abs_le.1 (Real.exp_bound (x := 0.3) (by norm_num) (n := 7) (by simp))
  --> this : -(|0.3| ^ 7 * (↑(Nat.succ 7) / (↑(Nat.factorial 7) * ↑7))) ≤ Real.exp 0.3 - ∑ m ∈ range 7, 0.3 ^ m / ↑m.factorial ∧ Real.exp 0.3 - ∑ m ∈ range 7, 0.3 ^ m / ↑m.factorial ≤ |0.3| ^ 7 * (↑(Nat.succ 7) / (↑(Nat.factorial 7) * ↑7))
  rw [tau, le_div_iff₀ (by positivity), div_le_iff₀ (by positivity)]; generalize Real.exp 0.3 = e at *
  --> e : ℝ;  this : … ≤ e - … ∧ e - … ≤ …  ⊢ 0.14888 * (e + 1) ≤ e - 1 ∧ e - 1 ≤ 0.14889 * (e + 1)
  norm_num [sum_range_succ, Nat.factorial] at this; /-> this : 107988701 / 80000000 ≤ e + 243 / 4900000000 ∧ e ≤ 26457232717 / 19600000000 -/ constructor <;> linarith
lemma tau0 : 0 < tau := by linarith [tau_bd]
lemma eb_eq {x} (h : x * x = 1) : eb x = ch * (1 + tau * x) := by
  have : eb 1 = eb (-1) * Real.exp 0.3 := by norm_num [eb, ← Real.exp_add]
  obtain rfl | rfl := mul_self_eq_one_iff.1 h <;> rw [ch, tau, this] <;> field_simp <;> ring
lemma shift {G M} [AddGroup G] [Fintype G] [AddCommMonoid M] (a) (f : G → M) : ∑ s, f (s + a) = ∑ s, f s := Equiv.sum_comp (.addRight a) f
section
variable {S κ ι V Ω : Type} [Fintype S] [Fintype κ] [Fintype V] [DecidableEq V] [DecidableEq κ] [Fintype Ω] (g : V → κ → S → ℝ)
def Pos (G : S → ℝ) := ∀ k : V → κ → ℕ, 0 ≤ ∑ s, (∏ x, ∏ i, g x i s ^ k x i) * G s
structure Cn (F : S → ℝ) : Prop where
  h : ∀ G, Pos g G → Pos g fun s => F s * G s
lemma Cn.gen (x i) : Cn g (g x i) := ⟨fun G h k => by
  --> ⊢ 0 ≤ ∑ s, (∏ x, ∏ i, g x i s ^ k x i) * (fun s => g x i s * G s) s
  simpa [pow_add, prod_mul_distrib, mul_assoc, ite_and, -mul_ite] using h fun y j => k y j + if y = x ∧ j = i then 1 else 0⟩
variable {g} {F G : S → ℝ}
lemma Cn.k (c : ℝ) (p : 0 ≤ c := by norm_num) : Cn g fun _ => c := ⟨fun G h k => by simpa [mul_sum, mul_left_comm c] using mul_nonneg p (h k)⟩
lemma Cn.add (a : Cn g F) (b : Cn g G) : Cn g fun s => F s + G s := ⟨fun H h k => by
  --> ⊢ 0 ≤ ∑ s, (∏ x, ∏ i, g x i s ^ k x i) * (fun s => (F s + G s) * H s) s
  simpa [mul_add, add_mul, sum_add_distrib] using add_nonneg (a.h H h k) (b.h H h k)⟩
lemma Cn.mul (a : Cn g F) (b : Cn g G) : Cn g fun s => F s * G s := ⟨fun H h => by simpa [mul_assoc] using a.h _ (b.h H h)⟩
lemma Cn.eq (a : Cn g F) (e : ∀ s, G s = F s) : Cn g G := funext e ▸ a
lemma Cn.prod {E : Finset ι} {F : ι → S → ℝ} (a : ∀ i, Cn g (F i)) : Cn g fun s => ∏ i ∈ E, F i s :=
  (prod_induction (s := E) F (Cn g) (fun _ _ => .mul) (.k 1) fun i _ => a i).eq (by simp)
lemma Cn.ex (h : Cn g F) (a b) : Cn g fun s => eb (F s) + sv a * eb (sv b * F s) := ⟨fun H p k => by
  --> ⊢ 0 ≤ ∑ s, (∏ x, ∏ i, g x i s ^ k x i) * (fun s => (eb (F s) + sv a * eb (sv b * F s)) * H s) s
  have E := NormedSpace.expSeries_div_hasSum_exp (𝔸 := ℝ)
  --> E : ∀ (x : ℝ), HasSum (fun n => x ^ n / ↑n.factorial) (NormedSpace.exp x)
  rw [← Real.exp_eq_exp_ℝ] at E
  --> E : ∀ (x : ℝ), HasSum (fun n => x ^ n / ↑n.factorial) (Real.exp x)
  refine HasSum.nonneg (fun n => ?_) (hasSum_sum fun s _ => (((E _).add ((E _).mul_left _)).mul_right _).mul_left _)
  --> n : ℕ
  --> ⊢ 0 ≤ ∑ i, (∏ x, ∏ i_1, g x i_1 i ^ k x i_1) * (((3 / 20 * F i) ^ n / ↑n.factorial + sv a * ((3 / 20 * (sv b * F i)) ^ n / ↑n.factorial)) * H i)
  have : 0 ≤ 1 + sv a * sv b ^ n := by fin_cases a <;> fin_cases b <;> obtain e | e := neg_one_pow_eq_or ℝ n <;> simp [e]
  exact (((Cn.k ((1 + sv a * sv b ^ n) * (3 / 20) ^ n / n.factorial) (by positivity)).mul (.prod (E := range n) fun _ => h)).eq fun s => by simp [mul_pow]; ring).h H p k⟩
lemma Cn.eb (h : Cn g F) : Cn g fun s => eb (F s) := ((Cn.k (1 / 2)).mul (h.ex 0 0)).eq fun s => by simp; /-> ⊢ IS.eb (F s) = 2⁻¹ * (IS.eb (F s) + IS.eb (F s)) -/ ring
lemma Cn.two (x : V × V) (i j k l) (c : ℝ) (p : 0 ≤ c := by norm_num) : Cn g fun s => c * (g x.1 i s * g x.2 j s + g x.1 k s * g x.2 l s) :=
  (Cn.k c p).mul (((Cn.gen ..).mul (.gen ..)).add ((Cn.gen ..).mul (.gen ..)))
lemma Cn.pos {f : κ → Ω → ℝ} (e : S ≃ (V → Ω)) (h : Cn (fun x i s => f i (e s x)) F) (p : ∀ k : κ → ℕ, 0 ≤ ∑ o, ∏ i, f i o ^ k i) : 0 ≤ ∑ s, F s := by
  refine (h.h 1 (fun k => (prod_nonneg (s := univ) fun x _ => p (k x)).trans ?_) 0).trans (by simp)
  --> k : V → κ → ℕ  ⊢ ∏ i, ∑ o, ∏ i_1, f i_1 o ^ k i i_1 ≤ ∑ s, (∏ x, ∏ i, f i (e s x) ^ k x i) * 1 s
  simp [Fintype.prod_sum, ← e.sum_comp]
abbrev Cf (V : Type) := V → Z2
def tq (i : Fin 2) (o : Z2 × Z2) := sv o.1 + sv i * sv o.2
def g1 (x : V) (_ : Unit) (s : Cf V) := sv (s x)
def g2 (x : V) (i) (s : Cf V × Cf V) := tq i (s.1 x, s.2 x)
def g4 (x : V) (i : Z2 × Z2) (s : _ × _) := g2 x i.1 s.1 + sv i.2 * g2 x i.1 s.2 |> (sv (i.1 * i.2) * ·)
lemma Cn.p1 {F : Cf V → ℝ} (h : Cn g1 F) : 0 ≤ ∑ s, F s := Cn.pos (f := fun _ => sv) (.refl _) h fun k => by
  --> ⊢ 0 ≤ ∑ o, ∏ i, sv o ^ k i
  obtain e | e := neg_one_pow_eq_or ℝ (k ()) <;> simp [e]
lemma Cn.p2 {F : Cf V × Cf V → ℝ} (h : Cn g2 F) : 0 ≤ ∑ s, F s := Cn.pos (f := tq) (Equiv.arrowProdEquivProdArrow ..).symm h fun k => by
  --> ⊢ 0 ≤ ∑ o, ∏ i, tq i o ^ k i
  norm_num [Fintype.sum_prod_type, tq, neg_pow (2 : ℝ)]
  --> ⊢ 0 ≤ 2 ^ k 0 * 0 ^ k 1 + 0 ^ k 0 * 2 ^ k 1 + (0 ^ k 0 * ((-1) ^ k 1 * 2 ^ k 1) + (-1) ^ k 0 * 2 ^ k 0 * 0 ^ k 1)
  obtain e | e := neg_one_pow_eq_or ℝ (k 0) <;> obtain f | f := neg_one_pow_eq_or ℝ (k 1) <;> rw [e, f] <;> ring_nf <;> positivity
lemma Cn.p4 {F} (h : Cn (g4 (V := V)) F) : 0 ≤ ∑ s, F s := letI e (Ω) := (Equiv.arrowProdEquivProdArrow V (fun _ => Ω) fun _ => Ω).symm
  Cn.pos (f := fun (i : Z2 × Z2) (o : _ × _) => sv (i.1 * i.2) * (tq i.1 o.1 + sv i.2 * tq i.1 o.2)) (((e _).prodCongr (e _)).trans (e _)) h fun k => by
  --> ⊢ 0 ≤ ∑ o, ∏ i, (sv (i.1 * i.2) * (tq i.1 o.1 + sv i.2 * tq i.1 o.2)) ^ k i
  norm_num [Fintype.sum_prod_type, Fintype.prod_prod_type, tq, neg_pow (2 : ℝ), neg_pow (4 : ℝ)]
  have H (i j) := neg_one_pow_eq_or ℝ (k (i, j))
  --> H : ∀ (i j : Z2), (-1) ^ k (i, j) = 1 ∨ (-1) ^ k (i, j) = -1  ⊢ (long)
  obtain a | a := H 0 0 <;> obtain b | b := H 0 1 <;> obtain c | c := H 1 0 <;> obtain d | d := H 1 1 <;> rw [a, b, c, d] <;> ring_nf <;> positivity
end
variable {V W ι κ : Type} [Fintype V] [DecidableEq V] [Fintype W] [DecidableEq W] [DecidableEq ι] [DecidableEq κ] (g : ι → V × V) (E : Finset ι)
def bond (x : V × V) (s : Cf V) := sv (s x.1) * sv (s x.2)
lemma bond_sq (x) (s : Cf V) : bond x s * bond x s = 1 := by simp only [bond, ← sv_add (s _), sv_sq]
def wt (s : Cf V) := ∏ e ∈ E, eb (bond (g e) s)
def PZ (F : Cf V → ℝ) := ∑ s, F s * wt g E s
def cor (x : V × V) := PZ g E (bond x) / PZ g E 1
lemma wt0 (s) : 0 < wt g E s := prod_pos fun _ _ => eb0 _
lemma PZ0 : 0 < PZ g E 1 := sum_pos (by simp [wt0]) univ_nonempty
lemma PZ_cor (x) : PZ g E (bond x) = cor g E x * PZ g E 1 := (div_mul_cancel₀ _ (PZ0 ..).ne').symm
lemma cnb (x : V × V) : Cn g1 (bond x) := (Cn.gen g1 _ ()).mul (.gen g1 _ ())
lemma gks1 {F} (h : Cn g1 F) : 0 ≤ PZ g E F := (h.mul (.prod fun _ => (cnb _).eb)).p1
lemma cor0 (x) : 0 ≤ cor g E x := div_nonneg (gks1 g E (cnb x)) (PZ0 ..).le
lemma cor1 (x) : cor g E x ≤ 1 := (div_le_one (PZ0 ..)).2 (sum_le_sum fun s _ =>
  mul_le_mul_of_nonneg_right (by simp; nlinarith [bond_sq x s]) (wt0 ..).le)
lemma cor_sy (a b) : cor g E (a, b) = cor g E (b, a) := by simp [cor, PZ, bond, mul_comm]
lemma cor_self (a) : cor g E (a, a) = 1 := by rw [cor, show bond (a, a) = 1 by ext; simp [bond], div_self (PZ0 ..).ne']
lemma PZ_mul (F G) : PZ g E F * PZ g E G = ∑ s : _ × _, F s.1 * G s.2 * (wt g E s.1 * wt g E s.2) := by
  simp [PZ, sum_mul_sum, Fintype.sum_prod_type, mul_mul_mul_comm]
def b2 (i) (x : V × V) (s) := g2 x.1 i s * g2 x.2 i s / 2
def w2 (ε : ι → Z2) (s) := ∏ e ∈ E, eb (b2 0 (g e) s + sv (ε e) * b2 1 (g e) s)
lemma w2_0 (s) : w2 g E 0 s = wt g E s.1 * wt g E s.2 := by
  simp [w2, wt, ← prod_mul_distrib, ← eb_add, b2, g2, tq, bond]; congr! 2; /-> x✝ : ι;  a✝ : x✝ ∈ E  ⊢ (sv (s.1 (g x✝).1) + sv (s.2 (g x✝).1)) * (sv (s.1 (g x✝).2) + sv (s.2 (g x✝).2)) / 2 + (sv (s.1 (g x✝).1) + -sv (s.2 (g x✝).1)) * (sv (s.1 (g x✝).2) + -sv (s.2 (g x✝).2)) / 2 = sv (s.1 (g x✝).1) * sv (s.1 (g x✝).2) + sv (s.2 (g x✝).1) * sv (s.2 (g x✝).2) -/ ring
lemma cn2 (i) (x : V × V) : Cn g2 (b2 i x) := (Cn.two x i i i i (1 / 4)).eq fun _ => by rw [b2]; /-> ⊢ g2 x.1 i x✝ * g2 x.2 i x✝ / 2 = 1 / 4 * (g2 x.1 i x✝ * g2 x.2 i x✝ + g2 x.1 i x✝ * g2 x.2 i x✝) -/ ring
lemma gks2 (x y) : cor g E x * cor g E y * PZ g E 1 ≤ PZ g E (bond x * bond y) := by
  have := (((Cn.two x 0 1 1 0 1).mul (.two y 0 1 1 0 1)).mul (.prod (E := E) fun e => ((cn2 0 (g e)).add ((Cn.k (sv 0)).mul (cn2 1 (g e)))).eb) (G := w2 g E 0)).p2
  --> this : 0 ≤ ∑ s, 1 * (g2 x.1 0 s * g2 x.2 1 s + g2 x.1 1 s * g2 x.2 0 s) * (1 * (g2 y.1 0 s * g2 y.2 1 s + g2 y.1 1 s * g2 y.2 0 s)) * w2 g E 0 s
  replace : 0 ≤ 4 * (PZ g E (bond x * bond y) * PZ g E 1 + PZ g E 1 * PZ g E (bond x * bond y) - PZ g E (bond x) * PZ g E (bond y) - PZ g E (bond y) * PZ g E (bond x)) := by
    simp only [PZ_mul, ← sum_add_distrib, ← sum_sub_distrib, mul_sum]; refine this.trans_eq ?_; congr! 1; simp [w2_0, bond, g2, tq]; /-> x✝ : Cf V × Cf V;  a✝ : x✝ ∈ univ  ⊢ (long) -/ ring
  simp only [PZ_cor] at this; /-> this : 0 ≤ 4 * (… - cor g E x * PZ g E 1 * (cor g E y * PZ g E 1) - cor g E y * PZ g E 1 * (cor g E x * PZ g E 1)) -/ nlinarith [PZ0 g E]
lemma cor_mul (a b c) : cor g E (a, b) * cor g E (b, c) ≤ cor g E (a, c) := (le_div_iff₀ (PZ0 ..)).2 ((gks2 ..).trans_eq (by
  --> ⊢ PZ g E (bond (a, b) * bond (b, c)) = PZ g E (bond (a, c))
  congr 1; ext s; have := sv_sq (s b); simp [bond]; /-> s : Cf V;  this : sv (s b) * sv (s b) = 1  ⊢ sv (s a) * sv (s b) * (sv (s b) * sv (s c)) = sv (s a) * sv (s c) -/ grind))
lemma em (ε) {F} (h : Cn g4 F) : 0 ≤ ∑ s, F s * (w2 g E ε s.1 * w2 g E 0 s.2) := by
  simp only [w2, ← prod_mul_distrib, ← eb_add]
  --> ⊢ 0 ≤ ∑ x, F x * ∏ x_1 ∈ E, eb (b2 0 (g x_1) x.1 + sv (ε x_1) * b2 1 (g x_1) x.1 + (b2 0 (g x_1) x.2 + sv (0 x_1) * b2 1 (g x_1) x.2))
  refine (h.mul (.prod fun e => .eb (((Cn.two (g e) (0, 0) (0, 0) (0, 1) (0, 1) (1 / 4)).add (.two (g e) (1, 0) (1, ε e) (1, 1) (1, 1 + ε e) (1 / 4))).eq fun s => ?_))).p4
  --> e : ι;  s : (Cf V × Cf V) × Cf V × Cf V
  --> ⊢ b2 0 (g e) s.1 + sv (ε e) * b2 1 (g e) s.1 + (b2 0 (g e) s.2 + sv (0 e) * b2 1 (g e) s.2) = 1 / 4 * (g4 (g e).1 (0, 0) s * g4 (g e).2 (0, 0) s + g4 (g e).1 (0, 1) s * g4 (g e).2 (0, 1) s) + 1 / 4 * (g4 (g e).1 (1, 0) s * g4 (g e).2 (1, ε e) s + g4 (g e).1 (1, 1) s * g4 (g e).2 (1, 1 + ε e) s)
  generalize ε e = a; /-> a : Z2  ⊢ b2 0 (g e) s.1 + sv a * b2 1 (g e) s.1 + … = … + 1 / 4 * (g4 (g e).1 (1, 0) s * g4 (g e).2 (1, a) s + g4 (g e).1 (1, 1) s * g4 (g e).2 (1, 1 + a) s) -/ fin_cases a <;> simp [g4, b2] <;> ring
lemma leb (a b c d) : PZ g E (bond (a, b) * bond (c, d)) ≤ (cor g E (a, b) * cor g E (c, d) + cor g E (a, c) + cor g E (a, d)) * PZ g E 1 := by
  let Q (F : _ → ℝ) := ∑ s, F s * w2 g E 0 s; let x := b2 0 (a, b); let y := b2 1 (c, d)
  have : 0 ≤ Q x * Q y + Q y * Q x - Q (x * y) * Q 1 - Q 1 * Q (x * y) := by
    refine (em g E 0 ((Cn.two (a, b) (0, 0) (0, 1) (0, 1) (0, 0) (1 / 4)).mul (.two (c, d) (1, 0) (1, 1) (1, 1) (1, 0) (1 / 4)))).trans_eq ?_
    --> ⊢ ∑ s, 1 / 4 * (g4 (a, b).1 (0, 0) s * g4 (a, b).2 (0, 1) s + g4 (a, b).1 (0, 1) s * g4 (a, b).2 (0, 0) s) * (1 / 4 * (g4 (c, d).1 (1, 0) s * g4 (c, d).2 (1, 1) s + g4 (c, d).1 (1, 1) s * g4 (c, d).2 (1, 0) s)) * (w2 g E 0 s.1 * w2 g E 0 s.2) = …
    rw [Fintype.sum_prod_type]; simp only [Q, sum_mul_sum, ← sum_add_distrib, ← sum_sub_distrib]; congr! 2; simp [g4, x, y, b2]; /-> x✝¹ : Cf V × Cf V;  a✝¹ : x✝¹ ∈ univ;  x✝ : Cf V × Cf V;  a✝ : x✝ ∈ univ  ⊢ (long) -/ ring
  let P (F G) := PZ g E F * PZ g E G + PZ g E G * PZ g E F
  have S (F) : Q F = (∑ s, (F s + F (s.1 + 1, s.2)) * w2 g E 0 s) / 2 := by
    simp only [add_mul, sum_add_distrib]; nth_rw 2 [← shift (1, 0)]
    --> ⊢ Q F = (∑ x, F x * w2 g E 0 x + ∑ s, F ((s + (1, 0)).1 + 1, (s + (1, 0)).2) * w2 g E 0 (s + (1, 0))) / 2
    simp [Q, w2_0, wt, bond, sv_add, add_assoc, show (1 + 1 : Cf V) = 0 from rfl]
  have e : Q 1 = P 1 1 / 2 ∧ Q x = P (bond (a, b)) 1 / 2 ∧ Q y = P (bond (c, d)) 1 / 2 ∧ Q (x * y) =
      (P (bond (a, b) * bond (c, d)) 1 + P (bond (a, b)) (bond (c, d)) - P (bond (a, c)) (bond (b, d)) - P (bond (a, d)) (bond (b, c))) / 4 := by
    simp only [S, P, PZ_mul, ← sum_add_distrib, ← sum_sub_distrib, sum_div, w2_0]
    and_intros <;> congr! 1 <;> simp only [x, y, b2, g2, tq, bond, sv01, Pi.mul_apply, Pi.add_apply, Pi.one_apply, sv_add] <;> ring
  simp only [e, P, PZ_cor] at this
  have p := PZ0 g E; have H (x y) := mul_le_mul_of_nonneg_right (mul_le_of_le_one_right (cor0 g E x) (cor1 g E y)) (sq_nonneg (PZ g E 1))
  --> p : 0 < PZ g E 1
  --> H : ∀ (x y : V × V), cor g E x * cor g E y * PZ g E 1 ^ 2 ≤ cor g E x * PZ g E 1 ^ 2
  exact le_of_mul_le_mul_right (by nlinarith only [this, mul_le_mul_of_nonneg_right (add_le_add (H (a, c) (b, d)) (H (a, d) (b, c))) (sq_nonneg (PZ g E 1))]) (pow_pos p 3)
variable {E} {e : ι}
lemma PZ_ins (h : e ∉ E) (F) : PZ g (insert e E) F = ch * (PZ g E F + tau * PZ g E (F * bond (g e))) := by
  simp only [PZ, wt, prod_insert h, eb_eq (bond_sq (g e) _), mul_sum, ← sum_add_distrib, Pi.mul_apply]; congr! 1; /-> x✝ : Cf V;  a✝ : x✝ ∈ univ  ⊢ F x✝ * (ch * (1 + tau * bond (g e) x✝) * ∏ e ∈ E, eb (bond (g e) x✝)) = ch * (F x✝ * ∏ e ∈ E, eb (bond (g e) x✝) + tau * (F x✝ * bond (g e) x✝ * ∏ e ∈ E, eb (bond (g e) x✝))) -/ ring
lemma PZ_one (h : e ∉ E) : PZ g (insert e E) 1 = ch * (1 + tau * cor g E (g e)) * PZ g E 1 := by rw [PZ_ins g h, one_mul, PZ_cor]; /-> ⊢ ch * (PZ g E 1 + tau * (cor g E (g e) * PZ g E 1)) = ch * (1 + tau * cor g E (g e)) * PZ g E 1 -/ ring
lemma cor_ins (h : e ∉ E) (x) : cor g E x ≤ cor g (insert e E) x ∧ cor g (insert e E) x ≤ cor g E x + cor g E (x.1, (g e).1) + cor g E (x.1, (g e).2) := by
  rw [cor.eq_1 _ (insert ..), le_div_iff₀ (PZ0 ..), div_le_iff₀ (PZ0 ..), PZ_one g h, PZ_ins g h, PZ_cor]
  --> ⊢ cor g E x * (ch * (1 + tau * cor g E (g e)) * PZ g E 1) ≤ ch * (cor g E x * PZ g E 1 + tau * PZ g E (bond x * bond (g e))) ∧ ch * (cor g E x * PZ g E 1 + tau * PZ g E (bond x * bond (g e))) ≤ (cor g E x + cor g E (x.1, (g e).1) + cor g E (x.1, (g e).2)) * (ch * (1 + tau * cor g E (g e)) * PZ g E 1)
  have := ch0; have := tau0; have := PZ0 g E; have := cor0 g E (g e); have := cor0 g E (x.1, (g e).1); have := cor0 g E (x.1, (g e).2)
  --> this✝⁴ : 0 < ch;  this✝³ : 0 < tau;  this✝² : 0 < PZ g E 1;  this✝¹ : 0 ≤ cor g E (g e)
  --> this✝ : 0 ≤ cor g E (x.1, (g e).1);  this : 0 ≤ cor g E (x.1, (g e).2)
  refine ⟨by grw [← gks2]; linarith, ?_⟩
  --> ⊢ ch * (cor g E x * PZ g E 1 + tau * PZ g E (bond x * bond (g e))) ≤ (cor g E x + cor g E (x.1, (g e).1) + cor g E (x.1, (g e).2)) * (ch * (1 + tau * cor g E (g e)) * PZ g E 1)
  have : 0 ≤ 1 - tau := by linarith [tau_bd]
  have : 0 ≤ (cor g E (x.1, (g e).1) + cor g E (x.1, (g e).2)) * ch * PZ g E 1 * (1 - tau + tau * cor g E (g e)) := by positivity
  grw [leb]; /-> ⊢ ch * (cor g E x * PZ g E 1 + tau * ((cor g E (x.1, x.2) * cor g E ((g e).1, (g e).2) + cor g E (x.1, (g e).1) + cor g E (x.1, (g e).2)) * PZ g E 1)) ≤ … -/ linarith
lemma cor_mono {D} (h : E ⊆ D) (x) : cor g E x ≤ cor g D x := monotone_iff_forall_le_insert (f := (cor g · x)).2 (fun _ _ h => (cor_ins g h x).1) h
lemma cor_out [Fintype ι] (x : V × V) {c} (p : 0 ≤ c) (h : ∀ e ∉ E, cor g univ (x.1, (g e).1) + cor g univ (x.1, (g e).2) ≤ c) :
    cor g univ x ≤ cor g E x + Fintype.card ι * c := by
  suffices ∀ D, cor g (D ∪ E) x ≤ cor g E x + #D * c by simpa [union_eq_left.2 E.subset_univ] using this univ
  refine Finset.induction (by simp) fun e D n ih => ?_
  --> e : ι;  D : Finset ι;  n : e ∉ D;  ih : cor g (D ∪ E) x ≤ cor g E x + ↑(#D) * c
  --> ⊢ cor g (insert e D ∪ E) x ≤ cor g E x + ↑(#(insert e D)) * c
  rw [insert_union, card_insert_of_notMem n]; push_cast
  --> ⊢ cor g (insert e (D ∪ E)) x ≤ cor g E x + (↑(#D) + 1) * c
  by_cases k : e ∈ D ∪ E
  --> k : e ∈ D ∪ E
  · rw [insert_eq_of_mem k]; /-> ⊢ cor g (D ∪ E) x ≤ cor g E x + (↑(#D) + 1) * c -/ linarith
  --> k : e ∉ D ∪ E
  have m (a) := cor_mono g (D ∪ E).subset_univ (x.1, a)
  --> m : ∀ (a : V), cor g (D ∪ E) (x.1, a) ≤ cor g univ (x.1, a)
  linarith [cor_ins g k x, h e (by grind), m (g e).1, m (g e).2]
lemma cor_pos (h : e ∈ E) : 0 < cor g E (g e) := by
  refine lt_of_lt_of_le (div_pos ?_ (PZ0 ..)) (cor_mono g (insert_subset h (empty_subset _)) _)
  --> ⊢ 0 < PZ g (insert e ∅) (bond (g e))
  rw [PZ_ins g (notMem_empty e), show bond (g e) * _ = 1 from funext (bond_sq _)]
  --> ⊢ 0 < ch * (PZ g ∅ (bond (g e)) + tau * PZ g ∅ 1)
  exact mul_pos ch0 (add_pos_of_nonneg_of_pos (gks1 _ _ (cnb _)) (mul_pos tau0 (PZ0 ..)))
lemma peel (E) {a b} (n : a ≠ b) : (1 - tau ^ 2) * cor g E (a, b) ≤ tau * ∑ e ∈ E,
    ((if (g e).1 = a then cor g E ((g e).2, b) - tau * cor g E (a, b) else 0) + if (g e).2 = a then cor g E ((g e).1, b) - tau * cor g E (a, b) else 0) := by
  let m (e) : ℕ := (if (g e).1 = a then 1 else 0) + if (g e).2 = a then 1 else 0
  have c := ch0; have t := tau0; have u : 0 ≤ 1 - tau ^ 2 := by nlinarith [tau_bd]
  --> c : 0 < ch;  t : 0 < tau
  have B (F e) : F * bond (g e) * bond (g e) = F := by ext; /-> x✝ : Cf V  ⊢ (F * bond (g e) * bond (g e)) x✝ = F x✝ -/ simp [mul_assoc, bond_sq]
  have H (F) (h : Cn g1 F) (o : ∀ s, F (s + Pi.single a 1) = -F s) : (1 - tau ^ 2) * PZ g E F ≤ tau * ∑ e ∈ E, m e * (PZ g E (F * bond (g e)) - tau * PZ g E F) := by
    induction E using Finset.induction generalizing F with
    --> ⊢ (1 - tau ^ 2) * PZ g ∅ F ≤ tau * ∑ e ∈ ∅, ↑(m e) * (PZ g ∅ (F * bond (g e)) - tau * PZ g ∅ F)
    | empty => have := shift (Pi.single a 1) F; simp [o, CharZero.neg_eq_self_iff] at this; /-> this : ∑ x, F x = 0 -/ simp [PZ, wt, this]
    | insert e E n ih =>
      --> e : ι;  n : e ∉ E
      --> ih : ∀ (F : Cf V → ℝ), Cn g1 F → (∀ (s : Cf V), F (s + Pi.single a 1) = -F s) → (1 - tau ^ 2) * PZ g E F ≤ tau * ∑ e ∈ E, ↑(m e) * (PZ g E (F * bond (g e)) - tau * PZ g E F)
      --> ⊢ (1 - tau ^ 2) * PZ g (insert e E) F ≤ tau * ∑ e_1 ∈ insert e E, ↑(m e_1) * (PZ g (insert e E) (F * bond (g e_1)) - tau * PZ g (insert e E) F)
      have k : Cn g1 (F * bond (g e)) := h.mul (cnb _)
      have : (1 - m e) * ((1 - tau ^ 2) * PZ g E (F * bond (g e))) ≤ tau * ∑ d ∈ E, m d * (PZ g E (F * bond (g e) * bond (g d)) - tau * PZ g E (F * bond (g e))) := by
        by_cases z : m e = 0
        --> z : m e = 0
        · simpa [z] using ih _ k (by simp [m] at z; /-> z : ¬(g e).1 = a ∧ ¬(g e).2 = a  ⊢ ∀ (s : Cf V), (F * bond (g e)) (s + Pi.single a 1) = -(F * bond (g e)) s -/ simp [o, bond, z])
        --> z : ¬m e = 0
        refine (mul_nonpos_of_nonpos_of_nonneg (by simp; omega) (mul_nonneg u (gks1 _ _ k))).trans (mul_nonneg t.le (sum_nonneg fun d i => mul_nonneg (by simp) ?_))
        --> d : ι;  i : d ∈ E  ⊢ 0 ≤ PZ g E (F * bond (g e) * bond (g d)) - tau * PZ g E (F * bond (g e))
        rw [← insert_erase i, PZ_ins g (by simp), PZ_ins g (by simp), B]
        --> ⊢ 0 ≤ ch * (PZ g (E.erase d) (F * bond (g e) * bond (g d)) + tau * PZ g (E.erase d) (F * bond (g e))) - tau * (ch * (PZ g (E.erase d) (F * bond (g e)) + tau * PZ g (E.erase d) (F * bond (g e) * bond (g d))))
        linarith [mul_nonneg (mul_nonneg c.le u) (gks1 g (E.erase d) (F := F * bond (g e) * bond (g d)) (k.mul (cnb _)))]
      replace ih := ih F h o
      --> ih : (1 - tau ^ 2) * PZ g E F ≤ tau * ∑ e ∈ E, ↑(m e) * (PZ g E (F * bond (g e)) - tau * PZ g E F)
      simp only [sum_insert n, PZ_ins g n, ↓B, mul_right_comm F _ (bond (g e)), mul_sub, mul_add, sum_sub_distrib, sum_add_distrib, mul_left_comm (m _ : ℝ), ← mul_sum] at this ih ⊢
      --> this : … ≤ tau * ∑ x ∈ E, ↑(m x) * PZ g E (F * bond (g e) * bond (g x)) - tau * (tau * ∑ i ∈ E, ↑(m i) * PZ g E (F * bond (g e)))
      --> ih : (1 - tau ^ 2) * PZ g E F ≤ tau * ∑ x ∈ E, ↑(m x) * PZ g E (F * bond (g x)) - tau * (tau * ∑ i ∈ E, ↑(m i) * PZ g E F)
      --> ⊢ (long)
      linear_combination ch * ih + ch * tau * this
  refine le_of_mul_le_mul_right ?_ (PZ0 g E)
  --> ⊢ (1 - tau ^ 2) * cor g E (a, b) * PZ g E 1 ≤ (tau * …) * PZ g E 1
  grw [mul_assoc, ← PZ_cor, H _ (cnb _) (by simp [bond, n, sv_add]), mul_assoc, sum_mul]; refine mul_le_mul_of_nonneg_left (sum_le_sum fun e _ => ?_) t.le
  --> e : ι;  x✝ : e ∈ E
  --> ⊢ ↑(m e) * (PZ g E (bond (a, b) * bond (g e)) - tau * PZ g E (bond (a, b))) ≤ … * PZ g E 1
  have K (c) : bond (a, b) * bond (a, c) = bond (c, b) ∧ bond (a, b) * bond (c, a) = bond (c, b) := by
    clear * -; constructor <;> ext s <;> have := sv_sq (s a) <;> simp [bond] <;> grind
  simp only [m]; obtain ⟨x, y⟩ := g e
  --> x y : V
  --> ⊢ ↑((if (x, y).1 = a then 1 else 0) + if (x, y).2 = a then 1 else 0) * (PZ g E (bond (a, b) * bond (x, y)) - tau * PZ g E (bond (a, b))) ≤ ((if (x, y).1 = a then cor g E ((x, y).2, b) - tau * cor g E (a, b) else 0) + if (x, y).2 = a then cor g E ((x, y).1, b) - tau * cor g E (a, b) else 0) * PZ g E 1
  by_cases h : x = a <;> by_cases k : y = a <;> simp [h, k, K, PZ_cor] <;> linarith
lemma cor_map (g' : κ → W × W) (f : V → W) (h : ι → κ) (i : f.Injective) (j : h.Injective)
    (k : ∀ e ∈ E, g' (h e) = (g e).map f f ∨ g' (h e) = (g e).swap.map f f) (a b) : cor g E (a, b) = cor g' (E.image h) (f a, f b) := by
  have H (F) : Fintype.card (Cf V) * PZ g' (E.image h) (fun s => F (s ∘ f)) = Fintype.card (Cf W) * PZ g E F := by
    have w (s) : wt g' (E.image h) s = wt g E (s ∘ f) := (prod_image j.injOn).trans (prod_congr rfl fun e m => by obtain k | k := k e m <;> simp [k, bond, mul_comm])
    let G (s) := F s * wt g E s
    trans ∑ t, ∑ s : Cf W, G (s ∘ f + t)
    --> ⊢ (↑(Fintype.card (Cf V)) * PZ g' (image h E) fun s => F (s ∘ f)) = ∑ t, ∑ s, G (s ∘ f + t)
    · rw [← nsmul_eq_mul]; refine (sum_eq_card_nsmul fun t _ => ?_).symm
      --> t : Cf V;  x✝ : t ∈ univ  ⊢ ∑ s, G (s ∘ f + t) = PZ g' (image h E) fun s => F (s ∘ f)
      obtain ⟨t, rfl⟩ := i.surjective_comp_right t
      --> t : W → Z2;  x✝ : (fun g => g ∘ f) t ∈ univ
      --> ⊢ ∑ s, G (s ∘ f + (fun g => g ∘ f) t) = PZ g' (image h E) fun s => F (s ∘ f)
      exact Fintype.sum_equiv (.addRight t) _ _ fun _ => by rw [w]; /-> ⊢ G (x✝ ∘ f + (fun g => g ∘ f) t) = (fun s => F (s ∘ f)) ((Equiv.addRight t) x✝) * wt g E ((Equiv.addRight t) x✝ ∘ f) -/ rfl
    --> ⊢ ∑ t, ∑ s, G (s ∘ f + t) = ↑(Fintype.card (Cf W)) * PZ g E F
    rw [sum_comm, ← nsmul_eq_mul]; /-> ⊢ ∑ y, ∑ x, G (y ∘ f + x) = Fintype.card (Cf W) • PZ g E F -/ exact sum_eq_card_nsmul fun s _ => Equiv.sum_comp (.addLeft _) G
  rw [cor, ← mul_div_mul_left _ _ (by simp : (Fintype.card (Cf W) : ℝ) ≠ 0), ← H, ← H, mul_div_mul_left _ _ (by simp)]; /-> ⊢ ((PZ g' (image h E) fun s => bond (a, b) (s ∘ f)) / PZ g' (image h E) fun s => 1 (s ∘ f)) = cor g' (image h E) (f a, f b) -/ rfl

variable (ε : ι → Z2) (E)
def cov (e : ι × Z2) := (((g e.1).1, e.2), (g e.1).2, e.2 + ε e.1)
lemma PZ_cov (F) : PZ (cov g ε) (E ×ˢ univ) F = ∑ s : Cf V × Cf V, (F fun x => ![s.1, s.2] x.2 x.1) * w2 g E ε s := by
  refine (Fintype.sum_equiv ((finTwoArrowEquiv _).symm.trans ((Equiv.piComm _).trans (Equiv.curry ..).symm)) _ _ fun s => congrArg₂ _ rfl ?_).symm
  --> s : (V → Z2) × (V → Z2)
  --> ⊢ w2 g E ε s = wt (cov g ε) (E ×ˢ univ) (((finTwoArrowEquiv (V → Z2)).symm.trans ((Equiv.piComm fun a a_1 => Z2).trans (Equiv.curry V (Fin 2) Z2).symm)) s)
  simp [w2, wt, prod_product, ← eb_add, cov, bond, b2, g2, tq, Function.swap]; congr! 2 with e
  --> e : ι;  a✝ : e ∈ E
  --> ⊢ (sv (s.1 (g e).1) + sv (s.2 (g e).1)) * (sv (s.1 (g e).2) + sv (s.2 (g e).2)) / 2 + sv (ε e) * ((sv (s.1 (g e).1) + -sv (s.2 (g e).1)) * (sv (s.1 (g e).2) + -sv (s.2 (g e).2)) / 2) = sv (s.1 (g e).1) * sv (vecCons (s.1 (g e).2) (fun i => s.2 (g e).2) (ε e)) + sv (s.2 (g e).1) * sv (vecCons (s.1 (g e).2) (fun i => s.2 (g e).2) (1 + ε e))
  generalize ε e = a; /-> a : Z2  ⊢ … + sv a * … = sv (s.1 (g e).1) * sv (vecCons (s.1 (g e).2) (fun i => s.2 (g e).2) a) + sv (s.2 (g e).1) * sv (vecCons (s.1 (g e).2) (fun i => s.2 (g e).2) (1 + a)) -/ fin_cases a <;> simp <;> ring
lemma deck (a b c) : cor (cov g ε) (E ×ˢ univ) ((a, 1), b, c) = cor (cov g ε) (E ×ˢ univ) ((a, 0), b, 1 + c) := by
  let f (α) := (Equiv.refl α).prodCongr (.addLeft (1 : Z2))
  rw [cor_map _ (cov g ε) _ _ (f _).injective (f _).injective (by simp [cov, f, add_assoc])]; congr 1
  --> f : (α : Type) → α × Z2 ≃ α × Z2  ⊢ image (⇑(f ι)) (E ×ˢ univ) = E ×ˢ univ
  ext ⟨e, c⟩; /-> e : ι  ⊢ (e, c) ∈ image (⇑(f ι)) (E ×ˢ univ) ↔ (e, c) ∈ E ×ˢ univ -/ fin_cases c <;> simp [f]
def cv2 (x : V × V) := ∑ c, cor (cov g ε) (E ×ˢ univ) ((x.1, 0), x.2, c)
lemma cover (x) : cor g E x ≤ cv2 g E ε x ∧ cv2 g E ε x * PZ (cov g ε) (E ×ˢ univ) 1 ≤ cor g E x * PZ g E 1 ^ 2 := by
  have a : ∑ s, b2 0 x s * w2 g E ε s = cv2 g E ε x * PZ (cov g ε) (E ×ˢ univ) 1 := by
    trans (∑ c, ∑ d, PZ (cov g ε) (E ×ˢ univ) (bond ((x.1, c), x.2, d))) / 2
    --> ⊢ ∑ s, b2 0 x s * w2 g E ε s = (∑ c, ∑ d, PZ (cov g ε) (E ×ˢ univ) (bond ((x.1, c), x.2, d))) / 2
    · simp [PZ_cov, ← sum_add_distrib, sum_div, bond, b2, g2, tq]; congr! 1; /-> x✝ : Cf V × Cf V;  a✝ : x✝ ∈ univ  ⊢ (sv (x✝.1 x.1) + sv (x✝.2 x.1)) * (sv (x✝.1 x.2) + sv (x✝.2 x.2)) / 2 * w2 g E ε x✝ = (sv (x✝.1 x.1) * sv (x✝.1 x.2) * w2 g E ε x✝ + sv (x✝.1 x.1) * sv (x✝.2 x.2) * w2 g E ε x✝ + (sv (x✝.2 x.1) * sv (x✝.1 x.2) * w2 g E ε x✝ + sv (x✝.2 x.1) * sv (x✝.2 x.2) * w2 g E ε x✝)) / 2 -/ ring
    --> ⊢ (∑ c, ∑ d, PZ (cov g ε) (E ×ˢ univ) (bond ((x.1, c), x.2, d))) / 2 = cv2 g E ε x * PZ (cov g ε) (E ×ˢ univ) 1
    · simp [PZ_cor, cv2, deck]; ring
  have b : ∑ s, b2 0 x s * w2 g E 0 s = cor g E x * PZ g E 1 ^ 2 := by
    suffices ∑ s, b2 0 x s * w2 g E 0 s + ∑ s, b2 0 x s * w2 g E 0 s = PZ g E (bond x) * PZ g E 1 + PZ g E 1 * PZ g E (bond x) by rw [PZ_cor] at this; /-> this : ∑ s, b2 0 x s * w2 g E 0 s + ∑ s, b2 0 x s * w2 g E 0 s = cor g E x * PZ g E 1 * PZ g E 1 + PZ g E 1 * (cor g E x * PZ g E 1) -/ linarith
    nth_rw 2 [← shift (1, 0)]
    --> ⊢ ∑ s, b2 0 x s * w2 g E 0 s + ∑ s, b2 0 x (s + (1, 0)) * w2 g E 0 (s + (1, 0)) = …
    simp [PZ_mul, ← sum_add_distrib, w2_0, wt, bond, b2, g2, tq, sv_add]; congr! 1; ring
  constructor
  --> ⊢ cor g E x ≤ cv2 g E ε x
  · suffices 0 ≤ (∑ s, b2 0 x s * w2 g E ε s) * (PZ g E 1 * PZ g E 1) - PZ (cov g ε) (E ×ˢ univ) 1 * ∑ s, b2 0 x s * w2 g E 0 s from
      le_of_mul_le_mul_right (by rw [a, b] at this; linarith) (mul_pos (PZ0 (cov g ε) (E ×ˢ univ)) (pow_pos (PZ0 g E) 2))
    refine (em g E ε (.two x (0, 0) (0, 1) (0, 1) (0, 0) (1 / 4))).trans_eq ?_
    --> ⊢ ∑ s, 1 / 4 * (g4 x.1 (0, 0) s * g4 x.2 (0, 1) s + g4 x.1 (0, 1) s * g4 x.2 (0, 0) s) * (w2 g E ε s.1 * w2 g E 0 s.2) = …
    rw [Fintype.sum_prod_type]; simp only [PZ_mul, PZ_cov, sum_mul_sum, ← sum_sub_distrib]; congr! 2; simp [g4, b2, w2_0]; /-> x✝¹ : Cf V × Cf V;  a✝¹ : x✝¹ ∈ univ;  x✝ : Cf V × Cf V;  a✝ : x✝ ∈ univ  ⊢ 4⁻¹ * ((g2 x.1 0 x✝¹ + g2 x.1 0 x✝) * (g2 x.2 0 x✝¹ + -g2 x.2 0 x✝) + (g2 x.1 0 x✝¹ + -g2 x.1 0 x✝) * (g2 x.2 0 x✝¹ + g2 x.2 0 x✝)) * (w2 g E ε x✝¹ * (wt g E x✝.1 * wt g E x✝.2)) = g2 x.1 0 x✝¹ * g2 x.2 0 x✝¹ / 2 * w2 g E ε x✝¹ * (wt g E x✝.1 * wt g E x✝.2) - w2 g E ε x✝¹ * (g2 x.1 0 x✝ * g2 x.2 0 x✝ / 2 * (wt g E x✝.1 * wt g E x✝.2)) -/ ring
  --> ⊢ cv2 g E ε x * PZ (cov g ε) (E ×ˢ univ) 1 ≤ cor g E x * PZ g E 1 ^ 2
  have H (a) : Cn g2 fun s => w2 g E 0 s + sv a * w2 g E ε s := by
    clear * -; induction E using Finset.induction generalizing a with
    --> ⊢ Cn g2 fun s => w2 g ∅ 0 s + sv a * w2 g ∅ ε s
    | empty => exact .k (1 + sv a * 1) (by fin_cases a <;> simp)
    | insert e E n ih =>
      --> e : ι;  n : e ∉ E;  ih : ∀ (a : Z2), Cn g2 fun s => w2 g E 0 s + sv a * w2 g E ε s
      --> ⊢ Cn g2 fun s => w2 g (insert e E) 0 s + sv a * w2 g (insert e E) ε s
      have H (a) := (cn2 1 (g e)).ex a (ε e)
      --> H : ∀ (a : Z2), Cn g2 fun s => eb (b2 1 (g e) s) + sv a * eb (sv (ε e) * b2 1 (g e) s)
      refine (((Cn.k (1 / 2)).mul (cn2 0 (g e)).eb).mul (((H 0).mul (ih a)).add ((H 1).mul (ih (a + 1))))).eq fun s => ?_
      --> s : Cf V × Cf V
      --> ⊢ … = 1 / 2 * eb (b2 0 (g e) s) * ((eb (b2 1 (g e) s) + sv 0 * eb (sv (ε e) * b2 1 (g e) s)) * (w2 g E 0 s + sv a * w2 g E ε s) + (eb (b2 1 (g e) s) + sv 1 * eb (sv (ε e) * b2 1 (g e) s)) * (w2 g E 0 s + sv (a + 1) * w2 g E ε s))
      simp [w2, n, sv_add, eb_add]; ring
  rw [← a, ← b]; /-> ⊢ ∑ s, b2 0 x s * w2 g E ε s ≤ ∑ s, b2 0 x s * w2 g E 0 s -/ simpa [mul_add, sum_add_distrib] using ((cn2 0 x).mul (H 1)).p2
lemma cover2 {η} (h : ∀ e, cor (cov g ε) (E ×ˢ univ) (((g e).1, 0), (g e).2, 1 + ε e) ≤ η) (x) : cv2 g E ε x ≤ cor g E x * Real.exp (#E * η) := by
  suffices PZ g E 1 ^ 2 ≤ Real.exp (#E * η) * PZ (cov g ε) (E ×ˢ univ) 1 from
    le_of_mul_le_mul_right (by have p := cor0 g E x; grw [(cover ..).2, this, mul_assoc]) (PZ0 (cov g ε) (E ×ˢ univ))
  induction E using Finset.induction with
  --> h : ∀ (e : ι), cor (cov g ε) (∅ ×ˢ univ) (((g e).1, 0), (g e).2, 1 + ε e) ≤ η
  --> ⊢ PZ g ∅ 1 ^ 2 ≤ Real.exp (↑(#∅) * η) * PZ (cov g ε) (∅ ×ˢ univ) 1
  | empty => rw [PZ_cov, sq, PZ_mul]; /-> ⊢ ∑ s, 1 s.1 * 1 s.2 * (wt g ∅ s.1 * wt g ∅ s.2) ≤ Real.exp (↑(#∅) * η) * ∑ s, (1 fun x => ![s.1, s.2] x.2 x.1) * w2 g ∅ ε s -/ simp [w2, wt]
  | insert e E n ih =>
    --> e : ι;  n : e ∉ E
    --> ih : (∀ (e : ι), cor (cov g ε) (E ×ˢ univ) (((g e).1, 0), (g e).2, 1 + ε e) ≤ η) → PZ g E 1 ^ 2 ≤ Real.exp (↑(#E) * η) * PZ (cov g ε) (E ×ˢ univ) 1
    --> h : ∀ (e_1 : ι), cor (cov g ε) (insert e E ×ˢ univ) (((g e_1).1, 0), (g e_1).2, 1 + ε e_1) ≤ η
    --> ⊢ PZ g (insert e E) 1 ^ 2 ≤ Real.exp (↑(#(insert e E)) * η) * PZ (cov g ε) (insert e E ×ˢ univ) 1
    replace h (d) := (cor_mono _ (product_subset_product_left (subset_insert e E)) _).trans (h d)
    --> h : ∀ (d : ι), cor (cov g ε) (E ×ˢ univ) (((g d).1, 0), (g d).2, 1 + ε d) ≤ η
    rw [show insert e E ×ˢ univ = insert (e, (0 : Z2)) (insert (e, (1 : Z2)) (E ×ˢ univ)) by ext ⟨d, c⟩; /-> d : ι;  c : Z2  ⊢ (d, c) ∈ insert e E ×ˢ univ ↔ (d, c) ∈ insert (e, 0) (insert (e, 1) (E ×ˢ univ)) -/ fin_cases c <;> simp]
    --> ⊢ PZ g (insert e E) 1 ^ 2 ≤ Real.exp (↑(#(insert e E)) * η) * PZ (cov g ε) (insert (e, 0) (insert (e, 1) (E ×ˢ univ))) 1
    iterate 3 rw [PZ_one _ (by simpa)]
    --> ⊢ (ch * (1 + tau * cor g E (g e)) * PZ g E 1) ^ 2 ≤ Real.exp (↑(#(insert e E)) * η) * (ch * (1 + tau * cor (cov g ε) (insert (e, 1) (E ×ˢ univ)) (cov g ε (e, 0))) * (ch * (1 + tau * cor (cov g ε) (E ×ˢ univ) (cov g ε (e, 1))) * PZ (cov g ε) (E ×ˢ univ) 1))
    have := ch0; have := tau0; have := PZ0 (cov g ε) (E ×ˢ univ); have := cor0 g E (g e); have p := (cor0 ..).trans (h e)
    --> this✝² : 0 < ch;  this✝¹ : 0 < tau;  this✝ : 0 < PZ (cov g ε) (E ×ˢ univ) 1;  this : 0 ≤ cor g E (g e)
    --> p : 0 ≤ η
    rw [show cor _ _ (cov g ε (e, 1)) = cor _ _ (cov g ε (e, 0)) from (deck ..).trans (by rw [← add_assoc]; /-> ⊢ cor (cov g ε) (E ×ˢ univ) (((g (e, 1).1).1, 0), (g (e, 1).1).2, 1 + (e, 1).2 + ε (e, 1).1) = cor ?m.657 ?m.658 (cov g ε (e, 0)) -/ rfl)]
    --> ⊢ … ≤ Real.exp (↑(#(insert e E)) * η) * (… * (ch * (1 + tau * cor (cov g ε) (E ×ˢ univ) (cov g ε (e, 0))) * PZ (cov g ε) (E ×ˢ univ) 1))
    have q := cor0 (cov g ε) (E ×ˢ univ) (cov g ε (e, 0))
    --> q : 0 ≤ cor (cov g ε) (E ×ˢ univ) (cov g ε (e, 0))
    grw [← cor_mono (cov g ε) (subset_insert ..), mul_pow, ih h, card_insert_of_notMem n]
    --> ⊢ (ch * (1 + tau * cor g E (g e))) ^ 2 * (Real.exp (↑(#E) * η) * PZ (cov g ε) (E ×ˢ univ) 1) ≤ Real.exp (↑(#E + 1) * η) * (… * (ch * (1 + tau * cor (cov g ε) (E ×ˢ univ) (cov g ε (e, 0))) * PZ (cov g ε) (E ×ˢ univ) 1))
    have k : 1 + tau * cor g E (g e) ≤ (1 + tau * cor (cov g ε) (E ×ˢ univ) (cov g ε (e, 0))) * Real.exp (η / 2) := by
      grw [(cover g E ε _).1, cv2, ← shift (ε e), Fin.sum_univ_two, ← Real.add_one_le_exp]
      --> ⊢ 1 + tau * (cor (cov g ε) (E ×ˢ univ) (((g e).1, 0), (g e).2, 0 + ε e) + cor (cov g ε) (E ×ˢ univ) (((g e).1, 0), (g e).2, 1 + ε e)) ≤ … * (η / 2 + 1)
      have := h e; simp [cov.eq_1 _ _ (e, 0)] at q ⊢; /-> this : cor (cov g ε) (E ×ˢ univ) (((g e).1, 0), (g e).2, 1 + ε e) ≤ η;  q : 0 ≤ cor (cov g ε) (E ×ˢ univ) (((g e).1, 0), (g e).2, ε e)  ⊢ 1 + tau * (cor (cov g ε) (E ×ˢ univ) (((g e).1, 0), (g e).2, ε e) + …) ≤ (1 + tau * cor (cov g ε) (E ×ˢ univ) (((g e).1, 0), (g e).2, ε e)) * (η / 2 + 1) -/ nlinarith [tau_bd, mul_nonneg p q]
    grw [k, mul_pow, mul_pow, ← Real.exp_nat_mul]; push_cast; rw [add_mul _ _ η, Real.exp_add]; ring_nf; rfl

end
end IS
end

section -- A.Tpl

namespace IS
noncomputable section
class FF : Prop where
  h : Facts

-- Left out here: 28 repetitive declarations (Sto, Free, Lin, …, fact21).
end
end IS
open Finset Matrix Numerics
namespace IS
noncomputable section
def ex (x : ℝ) := Real.exp (x * ln2)
lemma ex_add (x y) : ex x * ex y = ex (x + y) := by simp [ex, add_mul, Real.exp_add]
lemma ex_le {x y} (h : x ≤ y) : ex x ≤ ex y := by unfold ex ln2; gcongr
lemma ex_nat (n : ℕ) : 2 ^ n = ex n := by rw [ex, Real.exp_nat_mul, ln2, Real.exp_log two_pos]
lemma dec_ex {x} (h : x ≠ 0) : dec x = ex (x / 1048576 - 512) := if_neg h
@[simp] lemma dec_zero : dec 0 = 0 := if_pos rfl
@[simp] lemma dec0 (x) : 0 ≤ dec x := by unfold dec; /-> ⊢ 0 ≤ if x = 0 then 0 else Real.exp ((↑x / 1048576 - 512) * ln2) -/ positivity
lemma pw_ex (e) : pw e = ex (e - 512) := by
  rw [pw, div_eq_iff (by positivity), ex_nat, ex_nat, ex_add]; /-> ⊢ ex ↑e = ex (↑e - 512 + ↑512) -/ simp
lemma pw0 (e) : 0 < pw e := pw_ex e ▸ Real.exp_pos _
lemma pw_le (e) : pw e ≤ dec (e * 1048576 + 1) := by
  rw [pw_ex, dec_ex (by omega)]; apply ex_le; push_cast; /-> ⊢ ↑e - 512 ≤ (↑e * 1048576 + 1) / 1048576 - 512 -/ linarith
def un (s : ℕ) := ex (s - 1024)
lemma un0 (s) : 0 < un s := Real.exp_pos _
lemma un_add (s t) : un (s + t) = 2 ^ t * un s := by simp only [un, ex_nat, ex_add]; /-> ⊢ ex (↑(s + t) - 1024) = ex (↑t + (↑s - 1024)) -/ grind
lemma pw_pw (a b) : pw a * pw b = un (a + b) := by simp only [un, pw_ex, ex_add]; congr 1; /-> ⊢ ↑a - 512 + (↑b - 512) = ↑(a + b) - 1024 -/ grind
lemma pw_un (a) : pw a = un (a + 512) := by simp only [un, pw_ex]; congr 1; /-> ⊢ ↑a - 512 = ↑(a + 512) - 1024 -/ grind
lemma dec_k (x a b : ℕ) (h : x ≠ 0 ∧ x + b * 1048576 = (512 + a) * 1048576 := by omega) : dec x = 2 ^ a / 2 ^ b := by
  rw [eq_div_iff (by positivity), dec_ex h.1, ex_nat, ex_nat, ex_add]; congr 1; rify at h; /-> h : ↑x ≠ 0 ∧ ↑x + ↑b * 1048576 = (512 + ↑a) * 1048576  ⊢ ↑x / 1048576 - 512 + ↑b = ↑a -/ linarith
lemma le_lmul (x y) : dec x * dec y ≤ dec (lmul x y) := by
  unfold lmul; split
  --> h✝ : x = 0 ∨ y = 0  ⊢ dec x * dec y ≤ dec 0
  · aesop
  --> h✝ : ¬(x = 0 ∨ y = 0)  ⊢ dec x * dec y ≤ dec (x + y - 536870912 + 1)
  rw [dec_ex (by omega), dec_ex (by omega), dec_ex (by omega), ex_add]
  --> ⊢ ex (↑x / 1048576 - 512 + (↑y / 1048576 - 512)) ≤ ex (↑(x + y - 536870912 + 1) / 1048576 - 512)
  have : x + y ≤ x + y - 536870912 + 536870912 := le_tsub_add
  apply ex_le; rify at this ⊢; /-> this : ↑x + ↑y ≤ ↑(x + y - 536870912) + 536870912  ⊢ ↑x / 1048576 - 512 + (↑y / 1048576 - 512) ≤ (↑(x + y - 536870912) + 1) / 1048576 - 512 -/ linarith
lemma le_lsq {a x} (h : a ^ 2 ≤ dec x) : a ≤ dec (lsq x) := by
  refine le_sq (h.trans ?_) (dec0 _)
  --> ⊢ dec x ≤ dec (lsq x) ^ 2
  unfold lsq; split
  --> h✝ : x = 0  ⊢ dec x ≤ dec 0 ^ 2
  · simp [*]
  --> h✝ : ¬x = 0  ⊢ dec x ≤ dec ((x + 536870913) / 2) ^ 2
  rw [dec_ex ‹_›, dec_ex (by omega), sq, ex_add]
  --> ⊢ ex (↑x / 1048576 - 512) ≤ ex (↑((x + 536870913) / 2) / 1048576 - 512 + (↑((x + 536870913) / 2) / 1048576 - 512))
  have : x + 536870912 ≤ (x + 536870913) / 2 * 2 := by omega
  generalize (x + _) / 2 = y at *
  --> y : ℕ;  this : x + 536870912 ≤ y * 2
  --> ⊢ ex (↑x / 1048576 - 512) ≤ ex (↑y / 1048576 - 512 + (↑y / 1048576 - 512))
  apply ex_le; rify at this; /-> this : ↑x + 536870912 ≤ ↑y * 2  ⊢ ↑x / 1048576 - 512 ≤ ↑y / 1048576 - 512 + (↑y / 1048576 - 512) -/ linarith
lemma lmul' {a b x y} (h : a ≤ dec x) (k : b ≤ dec y) (p : 0 ≤ b := by positivity) : a * b ≤ dec (lmul x y) :=
  (mul_le_mul h k p (dec0 _)).trans (le_lmul ..)
macro "cln" "[" t:Lean.Parser.Tactic.simpLemma,* "]" l:(Lean.Parser.Tactic.location)? : tactic =>
  `(tactic| simp only [Nat.zero_ne_one, false_and, ↓reduceIte, $t,*] $(l)?)
lemma ite1 {p : Prop} [Decidable p] {x : ℕ} : (if p then x else 0) = 1 ↔ p ∧ x = 1 := by grind
notation "BAD" => 1073741312
notation "NO" => 9223372036854775808
lemma dec_le {x y} (h : x ≤ y) : dec x ≤ dec y := by
  by_cases e : x = 0; /-> e : x = 0 -/ simp [e]
  --> e : ¬x = 0
  rw [dec_ex e, dec_ex (by omega)]; apply ex_le; /-> ⊢ ↑x / 1048576 - 512 ≤ ↑y / 1048576 - 512 -/ gcongr
lemma ladd_lt {x y z} (h : ladd x y < z) : x < z ∧ y < z := by unfold ladd at h; /-> h : (if x = 0 ∨ y = 0 then x + y else max x y + LA (min ((x - y + (y - x)) / 4096) 8191)) < z -/ split at h <;> omega
lemma ite_lt {p} [Decidable p] {x y : ℕ} (h : ite p x y < y) : p := by grind
lemma fd_lt {j x} (h : fd j x < BAD) : x < NO := ite_lt h
@[simp] lemma fd0 (j) : fd j 0 = 0 := by simp [fd]
lemma mk3_lt {x y z} (h : mk3 x y z < NO) : x < BAD ∧ ∀ j < 3, dec (sl x y z 0 j) ≤ dec (fd j (mk3 x y z)) := by
  refine ⟨(ite_lt h).1, fun j l => dec_le ?_⟩
  --> j : ℕ;  l : j < 3  ⊢ sl x y z 0 j ≤ fd j (mk3 x y z)
  have := ite_lt h
  --> this : x < 1073741312 ∧ y < 1073741312 ∧ z < 1073741312
  rw [fd, if_pos h, mk3, if_pos this]; /-> ⊢ sl x y z 0 j ≤ (if j = 0 then (x + 511) / 512 + (y + 511) / 512 * 2097152 + (z + 511) / 512 * 4398046511104 else if j = 1 then ((x + 511) / 512 + (y + 511) / 512 * 2097152 + (z + 511) / 512 * 4398046511104) / 2097152 else ((x + 511) / 512 + (y + 511) / 512 * 2097152 + (z + 511) / 512 * 4398046511104) / 4398046511104) % 2097152 * 512 -/ interval_cases j <;> simp [sl] <;> omega
variable [FF]
lemma le_ladd (x y) : dec x + dec y ≤ dec (ladd x y) := by
  wlog h : y ≤ x
  --> this : ∀ [FF] (x y : ℕ), y ≤ x → dec x + dec y ≤ dec (ladd x y);  h : ¬y ≤ x
  · simpa only [ladd, add_comm, or_comm, max_comm] using this y x (by omega)
  --> h : y ≤ x
  unfold ladd; split
  --> h✝ : x = 0 ∨ y = 0  ⊢ dec x + dec y ≤ dec (x + y)
  · simp [show y = 0 by omega]
  --> h✝ : ¬(x = 0 ∨ y = 0)  ⊢ dec x + dec y ≤ dec (max x y + LA (min ((x - y + (y - x)) / 4096) 8191))
  generalize e : min _ 8191 = d
  --> d : ℕ;  e : min ((x - y + (y - x)) / 4096) 8191 = d  ⊢ dec x + dec y ≤ dec (max x y + LA d)
  have : y + d * 4096 ≤ x := by omega
  rw [max_eq_left h, dec_ex (by omega), dec_ex (by omega), dec_ex (by omega), Nat.cast_add, add_div, add_sub_right_comm, ← ex_add]
  --> ⊢ ex (↑x / 1048576 - 512) + ex (↑y / 1048576 - 512) ≤ ex (↑x / 1048576 - 512) * ex (↑(LA d) / 1048576)
  refine le_trans ?_ (mul_le_mul_of_nonneg_left (show 1 + ex _ ≤ ex _ from fact0.1 d (by omega)) (Real.exp_pos _).le)
  --> ⊢ ex (↑x / 1048576 - 512) + ex (↑y / 1048576 - 512) ≤ ex (↑x / 1048576 - 512) * (1 + ex (-(↑d / 256)))
  rw [mul_add, ex_add, mul_one]; gcongr; apply ex_le; rify at this; /-> this : ↑y + ↑d * 4096 ≤ ↑x  ⊢ ↑y / 1048576 - 512 ≤ ↑x / 1048576 - 512 + -(↑d / 256) -/ linarith
lemma ladd' {a b x y} (h : a ≤ dec x) (k : b ≤ dec y) : a + b ≤ dec (ladd x y) := by grw [h, k, le_ladd]
lemma le_lg (n : ℕ) : n ≤ dec (lg n) := by
  rw [lg]; split
  --> h✝ : n < 16384  ⊢ ↑n ≤ dec (LG n)
  · exact fact0.2.1 _ ‹_›
  --> h✝ : ¬n < 16384  ⊢ ↑n ≤ dec (lmul (lg (n / 8 + 1)) 540016640)
  grw [← le_lmul, dec_k 540016640 3 0, ← le_lg]; norm_num; norm_cast; /-> ⊢ n ≤ (n / 8 + 1) * 8 -/ omega

lemma sum_mul_range {M} [AddCommMonoid M] (m n : ℕ) (f : ℕ → M) :
    ∑ x ∈ range (m * n), f x = ∑ i ∈ range m, ∑ j ∈ range n, f (i * n + j) := by
  induction m <;> simp [add_mul, sum_range_add, *]
lemma dm {j n : ℕ} (h : j < n) (i) : (i * n + j) / n = i ∧ (i * n + j) % n = j :=
  (Nat.div_mod_unique (by omega)).2 ⟨by ring, h⟩
lemma dlt {x m n : ℕ} (h : x < m * n) : x / n < m ∧ x % n < n :=
  ⟨Nat.div_lt_of_lt_mul (by linarith), Nat.mod_lt _ (Nat.pos_of_lt_mul_left h)⟩
lemma mlt {i j m n : ℕ} (h : i < m) (k : j < n) : i * n + j < m * n := by nlinarith
lemma sumc {M} [AddCommMonoid M] {n} {f g : ℕ → M} (h : ∀ i < n, f i = g i) : ∑ i ∈ range n, f i = ∑ i ∈ range n, g i :=
  sum_congr rfl (by simpa)
lemma suml {n} {f g : ℕ → ℝ} (h : ∀ i < n, f i ≤ g i) : ∑ i ∈ range n, f i ≤ ∑ i ∈ range n, g i := sum_le_sum (by simpa)
lemma sum_dm {M} [AddCommMonoid M] (m n : ℕ) (f : ℕ → ℕ → M) :
    ∑ i ∈ range m, ∑ j ∈ range n, f i j = ∑ x ∈ range (m * n), f (x / n) (x % n) := by
  rw [sum_mul_range]; /-> ⊢ ∑ i ∈ range m, ∑ j ∈ range n, f i j = ∑ i ∈ range m, ∑ j ∈ range n, f ((i * n + j) / n) ((i * n + j) % n) -/ exact sumc fun i _ => sumc fun j h => by simp only [dm h]
lemma sum_leg {s} (h : s < 24) (f : ℕ → ℝ) :
    ∑ x ∈ range (lN s), f x = ∑ c ∈ range (ln s), ∑ i ∈ range (ld s c), f (lo s c + i) := by
  obtain ⟨a, b, -⟩ := fact1 s h
  --> a : lo s 0 = 0;  b : ∀ c < ln s, lo s c < lo s (c + 1) ∧ ld s c < 1024
  unfold lN; generalize ln s = n at b
  --> n : ℕ;  b : ∀ c < n, lo s c < lo s (c + 1) ∧ ld s c < 1024
  --> ⊢ ∑ x ∈ range (lo s n), f x = ∑ c ∈ range n, ∑ i ∈ range (ld s c), f (lo s c + i)
  induction n with
  --> b : ∀ c < 0, lo s c < lo s (c + 1) ∧ ld s c < 1024
  --> ⊢ ∑ x ∈ range (lo s 0), f x = ∑ c ∈ range 0, ∑ i ∈ range (ld s c), f (lo s c + i)
  | zero => simp [a]
  --> ih : (∀ c < n, lo s c < lo s (c + 1) ∧ ld s c < 1024) → ∑ x ∈ range (lo s n), f x = ∑ c ∈ range n, ∑ i ∈ range (ld s c), f (lo s c + i)
  --> b : ∀ c < n + 1, lo s c < lo s (c + 1) ∧ ld s c < 1024
  --> ⊢ ∑ x ∈ range (lo s (n + 1)), f x = ∑ c ∈ range (n + 1), ∑ i ∈ range (ld s c), f (lo s c + i)
  | succ n ih => rw [sum_range_succ, ← ih (by grind), ← sum_range_add]; congr; /-> ⊢ lo s (n + 1) = lo s n + ld s n -/ grind [ld]
def Pr (s t : ℕ) := s < 12 ∧ s / 4 = t / 4
lemma Pr.f {s t c} (h : Pr s t) (l : c < ln s * ln t) : type_of% (fact3 s h.1 t (by grind [Pr]) c (by rwa [if_pos h.2])) :=
  fact3 s h.1 t (by grind [Pr]) c (by rwa [if_pos h.2])
lemma Pr.lt {s t I} (h : Pr s t) (l : I < ln s * ln t) : p1 s t I < ln s ∧ p2 s t I < ln t := dlt (h.f l).2.1
lemma Pr.pc {s t c d} (h : Pr s t) (a : c < ln s) (b : d < ln t) :
    pc s t c d < ln s * ln t ∧ p1 s t (pc s t c d) = c ∧ p2 s t (pc s t c d) = d := by
  cln [Numerics.pc, p1, p2, h.f (mlt a b), dm b, and_self]
def pd (s t I : ℕ) := ld s (p1 s t I) * ld t (p2 s t I)
def px (s t I i : ℕ) := (lo s (p1 s t I) + i / ld t (p2 s t I), lo t (p2 s t I) + i % ld t (p2 s t I))
def S2 (s t : ℕ) := range (lN s) ×ˢ range (lN t)
lemma Pr.sum {s t} (h : Pr s t) (f : ℕ × ℕ → ℝ) :
    ∑ x ∈ S2 s t, f x = ∑ I ∈ range (ln s * ln t), ∑ i ∈ range (pd s t I), f (px s t I i) := by
  simp only [S2, sum_product, sum_leg (s := s) (by grind [Pr]), sum_leg (s := t) (by grind [Pr]), sum_comm (s := range (ld s _)) (t := range (ln t))]
  --> ⊢ ∑ x ∈ range (ln s), ∑ y ∈ range (ln t), ∑ x_1 ∈ range (ld s x), ∑ i ∈ range (ld t y), f (lo s x + x_1, lo t y + i) = …
  rw [sum_dm]
  --> ⊢ ∑ x ∈ range (ln s * ln t), ∑ x_1 ∈ range (ld s (x / ln t)), ∑ i ∈ range (ld t (x % ln t)), f (lo s (x / ln t) + x_1, lo t (x % ln t) + i) = …
  refine sum_nbij' (PC (pid s t)) (PI (pid s t)) ?_ ?_ ?_ ?_ ?_ <;> intro c l <;> simp [h.f (mem_range.1 l), pd, px, p1, p2]
  --> c : ℕ;  l : c ∈ range (ln s * ln t)
  --> ⊢ ∑ x ∈ range (ld s (c / ln t)), ∑ i ∈ range (ld t (c % ln t)), f (lo s (c / ln t) + x, lo t (c % ln t) + i) = ∑ x ∈ range (ld s (c / ln t) * ld t (c % ln t)), f (lo s (c / ln t) + x / ld t (c % ln t), lo t (c % ln t) + x % ld t (c % ln t))
  apply sum_dm
lemma lo_mono {s c d} (h : s < 24) (a : c ≤ d) (b : d ≤ ln s) : lo s c ≤ lo s d := by
  induction d, a using Nat.le_induction with
  --> b : c ≤ ln s  ⊢ lo s c ≤ lo s c
  | base => rfl
  --> ih : d ≤ ln s → lo s c ≤ lo s d;  b : d + 1 ≤ ln s  ⊢ lo s c ≤ lo s (d + 1)
  | succ d _ ih => have := (fact1 s h).2.1 d b; /-> this : lo s d < lo s (d + 1) ∧ ld s d < 1024 -/ omega
lemma lo_in {s c i} (h : s < 24) (a : c < ln s) (b : i < ld s c) : lo s c + i < lN s ∧ LC s (lo s c + i) = c := by
  have := lo_mono (c := c + 1) h a le_rfl
  --> this : lo s (c + 1) ≤ lo s (ln s)
  have := (fact1 s h).2.2 (lo s c + i)
  --> this : lo s c + i < lN s → LC s (lo s c + i) < ln s ∧ lo s (LC s (lo s c + i)) ≤ lo s c + i ∧ lo s c + i < lo s (LC s (lo s c + i) + 1)
  generalize LC _ _ = d at *
  --> d : ℕ;  this : lo s c + i < lN s → d < ln s ∧ lo s d ≤ lo s c + i ∧ lo s c + i < lo s (d + 1)
  --> ⊢ lo s c + i < lN s ∧ d = c
  have := @lo_mono _ s (c + 1) d; have := @lo_mono _ s (d + 1) c
  --> this✝ : s < 24 → c + 1 ≤ d → d ≤ ln s → lo s (c + 1) ≤ lo s d
  --> this : s < 24 → d + 1 ≤ c → c ≤ ln s → lo s (d + 1) ≤ lo s c
  simp only [ld, lN] at *; /-> b : i < lo s (c + 1) - lo s c;  this✝¹ : lo s c + i < lo s (ln s) → d < ln s ∧ lo s d ≤ lo s c + i ∧ lo s c + i < lo s (d + 1)  ⊢ lo s c + i < lo s (ln s) ∧ d = c -/ omega
lemma q4_lt (p j) : q4 p j < 4 := Nat.mod_lt _ four_pos
lemma pr_leg (n k i j) : Pr (leg n k i) (leg n k j) := by unfold Pr leg q4; /-> ⊢ 4 * min k 2 + (if i = 0 then JB n 0 else if i = 1 then JB n 0 / 4 else if i = 2 then JB n 0 / 16 else JB n 0 / 64) % 4 < 12 ∧ (4 * min k 2 + (if i = 0 then JB n 0 else if i = 1 then JB n 0 / 4 else if i = 2 then JB n 0 / 16 else JB n 0 / 64) % 4) / 4 = (4 * min k 2 + (if j = 0 then JB n 0 else if j = 1 then JB n 0 / 4 else if j = 2 then JB n 0 / 16 else JB n 0 / 64) % 4) / 4 -/ omega
lemma leg_lt {n k j} : leg n k j < 24 := by unfold leg q4; /-> ⊢ 4 * min k 2 + (if j = 0 then JB n 0 else if j = 1 then JB n 0 / 4 else if j = 2 then JB n 0 / 16 else JB n 0 / 64) % 4 < 24 -/ omega
lemma xr_lt (a b) : xr a b < 4 := by unfold xr; omega
lemma Pr.pq {s t I} (h : Pr s t) (l : I < ln s * ln t) : PQ (pid s t) I < 4 := (h.f l).2.2.2.2 ▸ xr_lt ..
lemma Pr.inv {s t I i} (h : Pr s t) (a : I < ln s * ln t) (b : i < pd s t I) : letI x := px s t I i
    x.1 < lN s ∧ x.2 < lN t ∧ LC s x.1 = p1 s t I ∧ LC t x.2 = p2 s t I ∧ pv1 s t x.1 x.2 = I ∧ pv2 s t x.1 x.2 = i := by
  simp [pv1, pv2, px, lo_in (by grind [Pr]) (h.lt a).1 (dlt b).1, lo_in (by grind [Pr]) (h.lt a).2 (dlt b).2, Nat.div_add_mod']
  --> ⊢ Numerics.pc s t (p1 s t I) (p2 s t I) = I
  simp [Numerics.pc, p1, p2, Nat.div_add_mod', h.f a]

abbrev Mx := ℕ → ℕ → ℝ
def mx (r c : ℕ) : Mx →+ Matrix (Fin r) (Fin c) ℝ := .mk' (fun f => of fun i j => f i j) fun _ _ => rfl
def sn (j r c : ℕ) : AddGroupSeminorm Mx := (if j = 0 then fro else opn).comp (mx r c)
variable {r c n : ℕ} {f g : Mx}
lemma sn_sq : sn 0 r c f ^ 2 = ∑ i ∈ range r, ∑ j ∈ range c, f i j ^ 2 := by simp only [sum_range]; /-> ⊢ (sn 0 r c) f ^ 2 = ∑ i, ∑ i_1, f ↑i ↑i_1 ^ 2 -/ apply fro_sq
lemma sn_le (j) : sn j r c f ≤ sn 0 r c f := by cases j; rfl; /-> ⊢ (sn (n✝ + 1) r c) f ≤ (sn 0 r c) f -/ apply opn_le_fro
lemma sn_congr (h : ∀ i < r, ∀ j < c, f i j = g i j) {j} : sn j r c f = sn j r c g :=
  congr(DFunLike.coe (if j = 0 then fro else opn) $(show mx r c f = mx r c g from ext fun i j => h i i.2 j j.2))
lemma sn_ent {e} (p : 0 ≤ e) (h : ∀ i < r, ∀ j < c, |f i j| ≤ e) : sn 0 r c f ≤ e * √(r * c : ℕ) := le_sq (by
  --> ⊢ (sn 0 r c) f ^ 2 ≤ (e * √↑(r * c)) ^ 2
  rw [sn_sq, mul_pow, Real.sq_sqrt (by positivity)]
  --> ⊢ ∑ i ∈ range r, ∑ j ∈ range c, f i j ^ 2 ≤ e ^ 2 * ↑(r * c)
  refine (suml fun i a => suml fun j b => sq_le_sq.2 ((h i a j b).trans (le_abs_self _))).trans ?_
  --> ⊢ ∑ i ∈ range r, ∑ i ∈ range c, e ^ 2 ≤ e ^ 2 * ↑(r * c)
  simp; /-> ⊢ ↑r * (↑c * e ^ 2) ≤ e ^ 2 * (↑r * ↑c) -/ linarith)
lemma sn_smul {e : ℝ} (p : 0 ≤ e) (j) : sn j r c (e • f) ≤ sn j r c f * e := by
  have H {α} [Fintype α] (x : α → ℝ) : nrm (e • x) = nrm x * e := by simp [nrm_def, norm_smul, abs_of_nonneg p, mul_comm]
  cases j
  --> ⊢ (sn 0 r c) (e • f) ≤ (sn 0 r c) f * e
  · exact (H (vec (mx r c f))).le
  --> ⊢ (sn (n✝ + 1) r c) (e • f) ≤ (sn (n✝ + 1) r c) f * e
  refine opn_le (A := e • mx r c f) (a := opn (mx r c f) * e) (by positivity) fun x => ?_
  --> x : Fin c → ℝ  ⊢ nrm ((e • (mx r c) f) *ᵥ x) ≤ opn ((mx r c) f) * e * nrm x
  grw [smul_mulVec, H, opn_vec, mul_right_comm]
lemma sn_sum {E} [AddCommGroup E] (p : AddGroupSeminorm E) {α} (s : Finset α) (f : α → E) : p (∑ i ∈ s, f i) ≤ ∑ i ∈ s, p (f i) :=
  le_sum_of_subadditive p (by simp) (map_add_le_add p) ..
def mm (n : ℕ) (f g : Mx) : Mx := fun i j => ∑ l ∈ range n, f i l * g j l
lemma sn_m2 (j) {x y} (a : sn j r n f ≤ dec x) (b : sn (1 - j) c n g ≤ dec y) : sn 0 r c (mm n f g) ≤ dec x * dec y := by
  refine le_trans ?_ (mul_le_mul a b (by positivity) (dec0 _))
  --> ⊢ (sn 0 r c) (mm n f g) ≤ (sn j r n) f * (sn (1 - j) c n) g
  have : mx r c (mm n f g) = mx r n f * (mx c n g)ᵀ := by ext; /-> i✝ : Fin r;  j✝ : Fin c  ⊢ (mx r c) (mm n f g) i✝ j✝ = ((mx r n) f * ((mx c n) g)ᵀ) i✝ j✝ -/ apply sum_range
  cases j <;> simp [sn, this]
  --> a : (sn 0 r n) f ≤ dec x;  b : (sn (1 - 0) c n) g ≤ dec y
  --> ⊢ fro ((mx r n) f * ((mx c n) g)ᵀ) ≤ fro ((mx r n) f) * opn ((mx c n) g)
  · grw [fro_op, opn_t]
  --> a : (sn (n✝ + 1) r n) f ≤ dec x;  b : (sn (1 - (n✝ + 1)) c n) g ≤ dec y
  --> ⊢ fro ((mx r n) f * ((mx c n) g)ᵀ) ≤ opn ((mx r n) f) * fro ((mx c n) g)
  · grw [op_fro, fro_t]
lemma sn_mm (j) {x y} (a : sn j r n f ≤ dec x) (b : sn (1 - j) c n g ≤ dec y) : sn 0 r c (mm n f g) ≤ dec (lmul x y) := (sn_m2 j a b).trans (le_lmul ..)
def NB (r c : ℕ) (f : Mx) (x : ℕ) := ∀ j < 2, sn j r c f ≤ dec (fd j x)
lemma NB.mm {x y} (a : NB r n f x) (b : NB c n g y) : sn 0 r c (mm n f g) ≤ dec (nm x y) := by
  rw [nm, min_def]; split
  --> h✝ : lmul (fd 0 x) (fd 1 y) ≤ lmul (fd 1 x) (fd 0 y)
  --> ⊢ (sn 0 r c) (IS.mm n f g) ≤ dec (lmul (fd 0 x) (fd 1 y))
  exacts [sn_mm 0 (a 0 two_pos) (b 1 one_lt_two), sn_mm 1 (a 1 one_lt_two) (b 0 two_pos)]
lemma NB.zero (h : NB r c f 0) {i j} (a : i < r) (b : j < c) : f i j = 0 := by
  have := @sn_sq _ r c f
  --> this : (sn 0 r c) f ^ 2 = ∑ i ∈ range r, ∑ j ∈ range c, f i j ^ 2
  rw [(h 0 two_pos).antisymm (by simp), eq_comm] at this
  --> this : ∑ i ∈ range r, ∑ j ∈ range c, f i j ^ 2 = dec (fd 0 0) ^ 2
  simp (disch := intros; positivity) [sum_eq_zero_iff_of_nonneg] at this; /-> this : ∀ i < r, ∀ i_1 < c, f i i_1 = 0 -/ exact this i a j b
lemma le_ee {x y e} (a : x < NO → NB r n f x) (b : y < NO → NB c n g y) (h : ee x y e < 281474976710656) : sn 0 r c (mm n f g) ≤ ee x y e * pw e := by
  unfold ee at *; split_ifs at * with u v
  --> u : x = 0 ∨ y = 0;  h : 0 < 281474976710656  ⊢ (sn 0 r c) (mm n f g) ≤ ↑0 * pw e
  · refine (sn_congr (g := 0) fun i p j q => sum_eq_zero fun l s => mul_eq_zero.2 (u.imp ?_ ?_)).trans_le (by simp) <;> rintro rfl
    --> i : ℕ;  p : i < r;  j : ℕ;  q : j < c;  l : ℕ;  s : l ∈ range n
    --> a : 0 < 9223372036854775808 → NB r n f 0;  u : 0 = 0 ∨ y = 0  ⊢ f i l = 0
    exacts [(a (by omega)).zero p (mem_range.1 s), (b (by omega)).zero q (mem_range.1 s)]
  --> u : ¬(x = 0 ∨ y = 0);  v : 9223372036854775808 ≤ x ∨ 9223372036854775808 ≤ y
  --> h : 281474976710656 < 281474976710656  ⊢ (sn 0 r c) (mm n f g) ≤ ↑281474976710656 * pw e
  · omega
  --> u : ¬(x = 0 ∨ y = 0);  v : ¬(9223372036854775808 ≤ x ∨ 9223372036854775808 ≤ y)
  --> h : EX (min ((min (x % 2097152 + y / 2097152 % 2097152) (x / 2097152 % 2097152 + y % 2097152) - (e + 512) * 2048) / 64) 1536) < 281474976710656
  --> ⊢ (sn 0 r c) (mm n f g) ≤ ↑(EX (min ((min (x % 2097152 + y / 2097152 % 2097152) (x / 2097152 % 2097152 + y % 2097152) - (e + 512) * 2048) / 64) 1536)) * pw e
  simp only [not_or, not_le] at v
  --> v : x < 9223372036854775808 ∧ y < 9223372036854775808
  generalize q : min _ 1536 = d at *
  --> d : ℕ
  --> q : min ((min (x % 2097152 + y / 2097152 % 2097152) (x / 2097152 % 2097152 + y % 2097152) - (e + 512) * 2048) / 64) 1536 = d
  --> h : EX d < 281474976710656  ⊢ (sn 0 r c) (mm n f g) ≤ ↑(EX d) * pw e
  have l : d < 1536 := lt_of_le_of_ne (by omega) fun e => h.ne (e ▸ fact0.2.2.2)
  obtain ⟨j, J, p⟩ : ∃ j < 2, fd j x + fd (1 - j) y ≤ (d + 1) * 32768 + (e + 512) * 1048576 := by
    simp [Nat.exists_lt_succ_right, -Order.lt_two_iff, fd, v]; clear * - q l; /-> ⊢ x % 2097152 * 512 + y / 2097152 % 2097152 * 512 ≤ … ∨ x / 2097152 % 2097152 * 512 + y % 2097152 * 512 ≤ (d + 1) * 32768 + (e + 512) * 1048576 -/ omega
  have := pw0 e
  --> this : 0 < pw e
  grw [sn_m2 j (a v.1 j J) (b v.2 _ (by omega)), ← show ex _ ≤ _ from fact0.2.2.1 d l, pw_ex, ex_add]
  --> ⊢ dec (fd j x) * dec (fd (1 - j) y) ≤ ex (↑(d + 1) / 32 + (↑e - 512))
  have H (x) : dec x ≤ ex (x / 1048576 - 512) := by unfold dec ex; split; positivity; /-> h✝ : ¬x = 0  ⊢ Real.exp ((↑x / 1048576 - 512) * ln2) ≤ Real.exp ((↑x / 1048576 - 512) * ln2) -/ rfl
  grw [mul_le_mul (H _) (H _) (dec0 _) (Real.exp_pos _).le, ex_add]; apply ex_le; rify at p ⊢; /-> p : ↑(fd j x) + ↑(fd (1 - j) y) ≤ (↑d + 1) * 32768 + (↑e + 512) * 1048576  ⊢ ↑(fd j x) / 1048576 - 512 + (↑(fd (1 - j) y) / 1048576 - 512) ≤ (↑d + 1) / 32 + (↑e - 512) -/ linarith

lemma sl_eq (f : ℕ → ℕ) {j} (h : j < 4) : sl (f 0) (f 1) (f 2) (f 3) j = f j := by interval_cases j <;> rfl
abbrev Pm (p : ℕ) := ∀ j < 4, ∃ i < 4, q4 p i = j
def xs (d : ℕ → ℕ) (i j : ℕ) := sl (i / d 1) (i % d 1) (j / d 3) (j % d 3)
def ps (p : ℕ) (d : ℕ → ℕ) (i j a : ℕ) := xs d i j (q4 p a) * d (q4 p (a + 1)) + xs d i j (q4 p (a + 1))
def ds (p : ℕ) (d : ℕ → ℕ) (a : ℕ) := d (q4 p a) * d (q4 p (a + 1))
variable {d : ℕ → ℕ} {p i j : ℕ}
lemma xs_lt (a : i < d 0 * d 1) (b : j < d 2 * d 3) {l} (h : l < 4) : xs d i j l < d l := by
  interval_cases l <;> simp [xs, sl, dlt a, dlt b]
lemma ps_lt (a : i < d 0 * d 1) (b : j < d 2 * d 3) (p l) : ps p d i j l < ds p d l :=
  mlt (xs_lt a b (q4_lt ..)) (xs_lt a b (q4_lt ..))
def pml (p : ℕ) (d : ℕ → ℕ) (f : Mx) : Mx := fun i j => f (ps p d i j 0) (ps p d i j 2)
lemma Pm.le (h : Pm p) : sn 0 (d 0 * d 1) (d 2 * d 3) (pml p d f) ≤ sn 0 (ds p d 0) (ds p d 2) f := by
  refine nrm_comp (vec (mx _ _ f)) (e := fun x : Fin _ × Fin _ => (⟨_, ps_lt x.2.2 x.1.2 p 2⟩, ⟨_, ps_lt x.2.2 x.1.2 p 0⟩)) ?_
  --> ⊢ Function.Injective fun x => (⟨ps p d (↑x.2) (↑x.1) 2, ⋯⟩, ⟨ps p d (↑x.2) (↑x.1) 0, ⋯⟩)
  intro ⟨⟨j, b⟩, i, a⟩ ⟨⟨j', b'⟩, i', a'⟩ e
  --> j : ℕ;  b : j < d 2 * d 3;  i : ℕ;  a : i < d 0 * d 1;  j' : ℕ;  b' : j' < d 2 * d 3;  i' : ℕ
  --> a' : i' < d 0 * d 1
  --> e : (fun x => (⟨ps p d (↑x.2) (↑x.1) 2, ⋯⟩, ⟨ps p d (↑x.2) (↑x.1) 0, ⋯⟩)) (⟨j, b⟩, ⟨i, a⟩) = (fun x => (⟨ps p d (↑x.2) (↑x.1) 2, ⋯⟩, ⟨ps p d (↑x.2) (↑x.1) 0, ⋯⟩)) (⟨j', b'⟩, ⟨i', a'⟩)
  --> ⊢ (⟨j, b⟩, ⟨i, a⟩) = (⟨j', b'⟩, ⟨i', a'⟩)
  simp only [Prod.mk.injEq, Fin.mk.injEq] at e ⊢
  --> e : ps p d i j 2 = ps p d i' j' 2 ∧ ps p d i j 0 = ps p d i' j' 0  ⊢ j = j' ∧ i = i'
  have H (l) (e : ps p d i j l = ps p d i' j' l) := And.intro congr($e / d (q4 p (l + 1))) congr($e % d (q4 p (l + 1)))
  --> H : ∀ (l : ℕ), ps p d i j l = ps p d i' j' l → ps p d i j l / d (q4 p (l + 1)) = ps p d i' j' l / d (q4 p (l + 1)) ∧ ps p d i j l % d (q4 p (l + 1)) = ps p d i' j' l % d (q4 p (l + 1))
  conv at H => intro _ _; simp only [ps, dm (xs_lt a b (q4_lt ..)), dm (xs_lt a' b' (q4_lt ..))]
  --> H : ∀ (l : ℕ), ps p d i j l = ps p d i' j' l → xs d i j (q4 p l) = xs d i' j' (q4 p l) ∧ xs d i j (q4 p (l + 1)) = xs d i' j' (q4 p (l + 1))
  have K (l) (k : l < 4 := by omega) : xs d i j l = xs d i' j' l := by
    obtain ⟨l, k, rfl⟩ := h l k
    --> k : q4 p l < 4  ⊢ xs d i j (q4 p l) = xs d i' j' (q4 p l)
    interval_cases l <;> simp only [H 0 e.2, H 2 e.1]
  exact ⟨Nat.ext_div_mod (K 2) (K 3), Nat.ext_div_mod (K 0) (K 1)⟩

abbrev T4 := ℕ × ℕ → ℕ × ℕ → R
def pmt (p : ℕ) (T : T4) : T4 := fun x y =>
  T (sl x.1 x.2 y.1 y.2 (q4 p 0), sl x.1 x.2 y.1 y.2 (q4 p 1)) (sl x.1 x.2 y.1 y.2 (q4 p 2), sl x.1 x.2 y.1 y.2 (q4 p 3))
def gt (c : ℕ) : R →+ ℝ := Jet.getH (.ofNat 4 c)
@[simp] lemma gt_eq (x) : gt 0 x = x.c ∧ gt 1 x = x.p ∧ gt 2 x = x.m ∧ gt 3 x = x.e := ⟨rfl, rfl, rfl, rfl⟩
def blk (n k c I K : ℕ) (T : T4) : Mx := fun i j => gt c (T (px (leg n k 0) (leg n k 1) I i) (px (leg n k 2) (leg n k 3) K j))
structure Ix (n k I K : ℕ) : Prop where
  hn : n < 50
  hk : ks n k = k
  hI : I < nI n k
  hK : K < nK n k
variable {k I K : ℕ}
abbrev Lg (m n p a b : ℕ) := q4 (JB m 0) a = q4 (JB n 0) (q4 p b) ∧ q4 (JB m 0) (a + 1) = q4 (JB n 0) (q4 p (b + 1))
lemma Lg.eq {m a b} (h : Lg m n p a b) (k) : leg m k a = leg n k (q4 p b) ∧ leg m k (a + 1) = leg n k (q4 p (b + 1)) := by
  simp [leg, h.1, h.2]
namespace Ix
variable (h : Ix n k I K)
include h
lemma k4 : k < 4 := by have := h.hk; unfold ks at this; /-> this : min k (2 + JB n 6 % 2) = k -/ omega
lemma cls (l : j < 4) : cls n k I K j < ln (leg n k j) := by
  interval_cases j <;> simp [Numerics.cls, (pr_leg ..).lt h.hI, (pr_leg ..).lt h.hK]
lemma pq (p a) : letI q (j) := LQ (leg n k j) (Numerics.cls n k I K j)
    PQ (pid (leg n k (q4 p a)) (leg n k (q4 p (a + 1)))) (oc n k I K p a) = oq (q 0) (q 1) (q 2) (q 3) p a := by
  have e := (pr_leg ..).pc (h.cls (q4_lt p a)) (h.cls (q4_lt p (a + 1)))
  simp only [oc, ocl, (pr_leg ..).f e.1, e, oq, sl_eq (fun j => LQ (leg n k j) (Numerics.cls n k I K j)) (q4_lt _ _)]
lemma dj (l : j < 4) : dj (pk n k I K) j = dim n k I K j := by
  have H (j) (l : j < 4) : dim n k I K j < 1024 := ((fact1 _ leg_lt).2.1 _ (h.cls l)).2
  have := H 0; have := H 1; have := H 2; have := H 3
  --> this✝² : 0 < 4 → dim n k I K 0 < 1024;  this✝¹ : 1 < 4 → dim n k I K 1 < 1024
  --> this✝ : 2 < 4 → dim n k I K 2 < 1024;  this : 3 < 4 → dim n k I K 3 < 1024
  interval_cases j <;> simp [Numerics.dj, pk] <;> omega
lemma hr : rows (pk n k I K) = dim n k I K 0 * dim n k I K 1 := by simp [← h.dj, rows, Numerics.dj]
lemma hc : cols (pk n k I K) = dim n k I K 2 * dim n k I K 3 := by simp [← h.dj, cols, Numerics.dj]
lemma oc (p a) : letI s := leg n k (q4 p a); letI t := leg n k (q4 p (a + 1)); letI J := oc n k I K p a
    J < ln s * ln t ∧ pd s t J = ds p (dim n k I K) a ∧ ∀ i j, i < rows (pk n k I K) → j < cols (pk n k I K) →
    letI x := px (leg n k 0) (leg n k 1) I i; letI y := px (leg n k 2) (leg n k 3) K j
    px s t J (ps p (dim n k I K) i j a) = (sl x.1 x.2 y.1 y.2 (q4 p a), sl x.1 x.2 y.1 y.2 (q4 p (a + 1))) := by
  have e := (pr_leg ..).pc (h.cls (q4_lt p a)) (h.cls (q4_lt p (a + 1)))
  refine ⟨e.1, by simp only [pd, Numerics.oc, ocl, e]; rfl, fun i j a b => ?_⟩
  --> i j : ℕ;  a : i < rows (pk n k I K);  b : j < cols (pk n k I K)
  --> ⊢ px (leg n k (q4 p a✝)) (leg n k (q4 p (a✝ + 1))) (Numerics.oc n k I K p a✝) (ps p (dim n k I K) i j a✝) = (sl (px (leg n k 0) (leg n k 1) I i).1 (px (leg n k 0) (leg n k 1) I i).2 (px (leg n k 2) (leg n k 3) K j).1 (px (leg n k 2) (leg n k 3) K j).2 (q4 p a✝), sl (px (leg n k 0) (leg n k 1) I i).1 (px (leg n k 0) (leg n k 1) I i).2 (px (leg n k 2) (leg n k 3) K j).1 (px (leg n k 2) (leg n k 3) K j).2 (q4 p (a✝ + 1)))
  have H (a) := sl_eq (fun l => lo (leg n k l) (Numerics.cls n k I K l) + xs (dim n k I K) i j l) (q4_lt p a)
  --> H : ∀ (a : ℕ), sl (lo (leg n k 0) (Numerics.cls n k I K 0) + xs (dim n k I K) i j 0) (lo (leg n k 1) (Numerics.cls n k I K 1) + xs (dim n k I K) i j 1) (lo (leg n k 2) (Numerics.cls n k I K 2) + xs (dim n k I K) i j 2) (lo (leg n k 3) (Numerics.cls n k I K 3) + xs (dim n k I K) i j 3) (q4 p a) = lo (leg n k (q4 p a)) (Numerics.cls n k I K (q4 p a)) + xs (dim n k I K) i j (q4 p a)
  refine Eq.trans ?_ congr(($(H _), $(H _))).symm
  --> ⊢ … = (lo (leg n k (q4 p a✝)) (Numerics.cls n k I K (q4 p a✝)) + xs (dim n k I K) i j (q4 p a✝), lo (leg n k (q4 p (a✝ + 1))) (Numerics.cls n k I K (q4 p (a✝ + 1))) + xs (dim n k I K) i j (q4 p (a✝ + 1)))
  simp only [px, Numerics.oc, ocl, e, ← dim.eq_1, ps, dm (xs_lt (a.trans_eq h.hr) (b.trans_eq h.hc) (q4_lt ..))]
end Ix
lemma Ix.rc (h : Ix n k I K) : rows (pk n k I K) = pd (leg n k 0) (leg n k 1) I ∧ cols (pk n k I K) = pd (leg n k 2) (leg n k 3) K :=
  ⟨h.hr, h.hc⟩
def c4 (n k : ℕ) (x y : ℕ × ℕ) := sl (LC (leg n k 0) x.1) (LC (leg n k 1) x.2) (LC (leg n k 2) y.1) (LC (leg n k 3) y.2)
section
variable (h : Ix n k I K) (a : i < rows (pk n k I K)) (b : j < cols (pk n k I K))
def Ix.inv := And.intro ((pr_leg ..).inv h.hI (a.trans_eq h.rc.1)) ((pr_leg ..).inv h.hK (b.trans_eq h.rc.2))
include h a b
lemma Ix.c4 : c4 n k (px (leg n k 0) (leg n k 1) I i) (px (leg n k 2) (leg n k 3) K j) = Numerics.cls n k I K := by simp only [IS.c4, h.inv a b]; /-> ⊢ sl (p1 (leg n k 0) (leg n k 1) I) (p2 (leg n k 0) (leg n k 1) I) (p1 (leg n k 2) (leg n k 3) K) (p2 (leg n k 2) (leg n k 3) K) = Numerics.cls n k I K -/ rfl
end
def msk (n : ℕ) : R →+ R := .mk' (fun x => if n % 2 = 0 then ⟨x.c, 0, 0, x.e⟩ else ⟨0, x.p, x.m, 0⟩) (by split <;> jring)
lemma gt_msk (l : c < 4) (n x) : gt c (msk n x) = if (n + (c + 1) / 2) % 2 = 1 then 0 else gt c x := by
  obtain h | h := n.mod_two_eq_zero_or_one <;> interval_cases c <;> simp [msk, h, Nat.add_mod]
def pty (n k : ℕ) (f : ℕ → ℕ) := LQ (leg n k 0) (f 0) + LQ (leg n k 1) (f 1) + LQ (leg n k 2) (f 2) + LQ (leg n k 3) (f 3)
def mt4 (n k : ℕ) (T : T4) : T4 := if JB n 10 = 1 then fun x y => msk (pty n k (c4 n k x y)) (T x y) else T

end
end IS
end

section -- A.Hyp


/-! Hypercontractivity of the chain of layers in a weighted Fourier norm, from Callen's identity. -/
open Finset Matrix 
set_option maxHeartbeats 300000
set_option maxRecDepth 1000
namespace IS
noncomputable section
open Numerics (th df dn cc)
def df_eq := Numerics.df.eq_1
section
variable {V : Type} [Fintype V] [DecidableEq V] {A B s : Cf V} {f g : Cf V → ℝ} {ω : ℕ → ℝ}
def chi (A s : Cf V) := ∏ x, sv (A x * s x)
def deg (A : Cf V) := #{x | A x ≠ 0}
lemma chi_comm : chi A s = chi s A := by simp [chi, mul_comm]
lemma chi_add : chi (A + B) = chi A * chi B := by ext; /-> ⊢ chi (A + B) x✝ = (chi A * chi B) x✝ -/ simp [chi, add_mul, sv_add, prod_mul_distrib]
lemma chi_zero : chi (0 : Cf V) = 1 := by ext; /-> x✝ : Cf V  ⊢ chi 0 x✝ = 1 x✝ -/ simp [chi]
lemma chi_one (x) : chi (Pi.single x 1) s = sv (s x) := by simp [chi, Pi.single_apply, apply_ite sv]
@[simp] lemma deg_one (x : V) : deg (Pi.single x 1) = 1 := by simp [deg, Pi.single_apply, filter_eq']
lemma deg_zero : deg A = 0 ↔ A = 0 := by simp [deg, funext_iff]
def fc (A : Cf V) : (Cf V → ℝ) →ₗ[ℝ] ℝ := (2⁻¹ ^ Fintype.card V : ℝ) • dotProductBilin ℝ ℝ (chi A)
lemma fc_eq : fc A f = 2⁻¹ ^ Fintype.card V * ∑ s, chi A s * f s := rfl
lemma fc_chi : fc A (chi B) = if A = B then 1 else 0 := by
  have : ∀ a b, 2⁻¹ * ∑ s, sv (a * s) * sv (b * s) = if a = b then 1 else 0 := by norm_num
  trans ∏ x, if A x = B x then 1 else 0
  --> ⊢ (fc A) (chi B) = ∏ x, if A x = B x then 1 else 0
  · simp only [← this, prod_mul_distrib, Fintype.prod_sum, prod_const]; /-> ⊢ (fc A) (chi B) = 2⁻¹ ^ #univ * ∑ x, (∏ x_1, sv (A x_1 * x x_1)) * ∏ x_1, sv (B x_1 * x x_1) -/ rfl
  --> ⊢ (∏ x, if A x = B x then 1 else 0) = if A = B then 1 else 0
  · simp [Fintype.prod_boole, funext_iff]
lemma fc_inv (f : Cf V → ℝ) : ∑ A, fc A f • chi A = f := funext fun s => by
  --> ⊢ (∑ A, (fc A) f • chi A) s = f s
  trans ∑ t, fc s (chi t) * f t
  --> ⊢ (∑ A, (fc A) f • chi A) s = ∑ t, (fc s) (chi t) * f t
  · simp only [Finset.sum_apply, Pi.smul_apply, smul_eq_mul, fc_eq, mul_sum, sum_mul]; rw [sum_comm]; congr! 2 with t _ A; simp only [chi_comm (A := A)]; /-> t : Cf V;  a✝¹ : t ∈ univ;  A : Cf V;  a✝ : A ∈ univ  ⊢ 2⁻¹ ^ Fintype.card V * (chi t A * f t) * chi s A = 2⁻¹ ^ Fintype.card V * (chi s A * chi t A) * f t -/ ring
  --> ⊢ ∑ t, (fc s) (chi t) * f t = f s
  · simp [fc_chi]
def nw (ω : ℕ → ℝ) : Seminorm ℝ (Cf V → ℝ) := .of (fun f => ∑ A, |ω (deg A)| * |fc A f|)
  (fun _ _ => by simp only [map_add]; grw [abs_add_le]; simp [mul_add, sum_add_distrib]) (by simp [mul_sum, mul_left_comm])
lemma nw_eq : nw ω f = ∑ A, |ω (deg A)| * |fc A f| := rfl
lemma nw_chi : nw ω (chi A) = |ω (deg A)| := by simp [nw_eq, fc_chi, apply_ite]
lemma nw_zero (h : nw 1 f ≤ 0) : f = 0 := by
  have := (sum_eq_zero_iff_of_nonneg fun _ _ => by positivity).1 (h.antisymm (apply_nonneg ..))
  --> this : ∀ i ∈ univ, |1 (deg i)| * |(fc i) f| = 0
  simp at this; rw [← fc_inv f]; /-> this : ∀ (i : Cf V), (fc i) f = 0  ⊢ ∑ A, (fc A) f • chi A = 0 -/ simp [this]
lemma nw_le (p : Seminorm ℝ (Cf V → ℝ)) {m} (h : ∀ A, p (chi A) ≤ m * nw ω (chi A)) (f) : p f ≤ m * nw ω f := by
  nth_rw 1 [← fc_inv f]; grw [le_sum_of_subadditive p (by simp) (map_add_le_add p), nw_eq, mul_sum]
  --> ⊢ ∑ i, p ((fc i) f • chi i) ≤ ∑ i, m * (|ω (deg i)| * |(fc i) f|)
  gcongr; grw [map_smul_eq_mul, h, nw_chi, Real.norm_eq_abs]; /-> i : Cf V;  a✝ : i ∈ univ  ⊢ |(fc i) f| * (m * |ω (deg i)|) ≤ m * (|ω (deg i)| * |(fc i) f|) -/ linarith
lemma nw_mul {v : ℝ} (h : 1 ≤ v) (f g : Cf V → ℝ) : nw (v ^ ·) (f * g) ≤ nw (v ^ ·) f * nw (v ^ ·) g := by
  have H (f m) := nw_le (V := V) (ω := (v ^ ·)) (m := m) ((nw (v ^ ·)).comp (.mulLeft ℝ f))
  --> H : ∀ (f : Cf V → ℝ) (m : ℝ), (∀ (A : Cf V), ((nw fun x => v ^ x).comp (LinearMap.mulLeft ℝ f)) (chi A) ≤ m * (nw fun x => v ^ x) (chi A)) → ∀ (f_1 : Cf V → ℝ), ((nw fun x => v ^ x).comp (LinearMap.mulLeft ℝ f)) f_1 ≤ m * (nw fun x => v ^ x) f_1
  simp only [Seminorm.comp_apply, LinearMap.mulLeft_apply] at H
  --> H : ∀ (f : Cf V → ℝ) (m : ℝ), (∀ (A : Cf V), (nw fun x => v ^ x) (f * chi A) ≤ m * (nw fun x => v ^ x) (chi A)) → ∀ (f_1 : Cf V → ℝ), (nw fun x => v ^ x) (f * f_1) ≤ m * (nw fun x => v ^ x) f_1
  refine H _ _ (fun A => ?_) g; rw [mul_comm, mul_comm (nw _ f)]; refine H _ _ (fun B => ?_) f
  --> A B : Cf V
  --> ⊢ (nw fun x => v ^ x) (chi A * chi B) ≤ (nw fun x => v ^ x) (chi A) * (nw fun x => v ^ x) (chi B)
  simp [← chi_add, nw_chi, ← pow_add]
  --> ⊢ |v| ^ deg (A + B) ≤ |v| ^ (deg A + deg B)
  exact pow_le_pow_right₀ (h.trans (le_abs_self _)) ((card_le_card fun x => by by_cases h : A x = 0 <;> simp [h]).trans (card_union_le ..))
lemma n1_mul (f g : Cf V → ℝ) : nw 1 (f * g) ≤ nw 1 f * nw 1 g := by simpa [Pi.one_def] using nw_mul le_rfl f g
lemma fc_par {p} (h : ∀ s, f (s + 1) = sv p * f s) : fc A f = 0 ∨ deg A % 2 = p := by
  have : fc A f = chi 1 A * sv p * fc A f := by
    rw [fc_eq]; nth_rw 1 [← shift 1]; simp only [h, chi_comm (A := A), chi_add, mul_sum, Pi.mul_apply]; congr! 1; /-> a✝ : x✝ ∈ univ  ⊢ 2⁻¹ ^ Fintype.card V * (chi x✝ A * chi 1 A * (sv p * f x✝)) = chi 1 A * sv p * (2⁻¹ ^ Fintype.card V * (chi x✝ A * f x✝)) -/ ring
  rw [show chi 1 A = (-1) ^ deg A by simp [chi, sv, prod_ite, deg], neg_one_pow_eq_pow_mod_two] at this
  --> this : (fc A) f = (-1) ^ (deg A % 2) * sv p * (fc A) f
  obtain e | e := (deg A).mod_two_eq_zero_or_one <;> fin_cases p <;> simp_all [CharZero.eq_neg_self_iff]
lemma n1_df (l : List V) (d a j) : nw 1 (fun s : Cf V => df d a j (l.map (sv <| s ·)).sum) ≤ dn l.length d a j := by
  induction l generalizing d a <;> rw [dn]
  --> ⊢ ((nw 1) fun s => df d a j (List.map (fun x => sv (s x)) []).sum) ≤ if [].length = 0 then |df d a j 0| else dn ([].length - 1) (d + 1) (a * 2) j + dn ([].length - 1) (d + 1) (a * 2 + 1) j
  · simpa [nw_chi, ↓Pi.smul_def, chi] using (map_smul_eq_mul (nw 1) (df d a j 0) (chi (0 : Cf V))).le
  --> head✝ : V
  --> tail_ih✝ : ∀ (d a : ℕ), ((nw 1) fun s => df d a j (List.map (fun x => sv (s x)) tail✝).sum) ≤ dn tail✝.length d a j
  --> ⊢ ((nw 1) fun s => df d a j (List.map (fun x => sv (s x)) (head✝ :: tail✝)).sum) ≤ if (head✝ :: tail✝).length = 0 then |df d a j 0| else dn ((head✝ :: tail✝).length - 1) (d + 1) (a * 2) j + dn ((head✝ :: tail✝).length - 1) (d + 1) (a * 2 + 1) j
  next x l ih =>
  --> x : V
  --> ih : ∀ (d a : ℕ), ((nw 1) fun s => df d a j (List.map (fun x => sv (s x)) l).sum) ≤ dn l.length d a j
  --> ⊢ ((nw 1) fun s => df d a j (List.map (fun x => sv (s x)) (x :: l)).sum) ≤ if (x :: l).length = 0 then |df d a j 0| else dn ((x :: l).length - 1) (d + 1) (a * 2) j + dn ((x :: l).length - 1) (d + 1) (a * 2 + 1) j
  refine (congrArg _ (funext fun s => ?_)).trans_le ((map_add_le_add ..).trans (add_le_add (ih (d + 1) (a * 2))
    ((n1_mul (chi (Pi.single x 1)) _).trans ((mul_le_of_le_one_left (apply_nonneg ..) (by simp [nw_chi])).trans (ih (d + 1) (a * 2 + 1))))))
  --> s : Cf V
  --> ⊢ … = ((fun s => df (d + 1) (a * 2) j (List.map (fun x => sv (s x)) l).sum) + chi (Pi.single x 1) * fun s => df (d + 1) (a * 2 + 1) j (List.map (fun x => sv (s x)) l).sum) s
  simp [df.eq_1 (d + 1), show (a * 2 + 1) / 2 = a by omega, chi_one]; generalize s x = c; /-> c : Z2  ⊢ df d a j (sv c + …) = (df d a j (… + 1) + df d a j ((List.map (fun x => sv (s x)) l).sum - 1)) / 2 + sv c * ((df d a j ((List.map (fun x => sv (s x)) l).sum + 1) + (1 - 2) * df d a j ((List.map (fun x => sv (s x)) l).sum - 1)) / 2) -/ fin_cases c <;> simp <;> ring_nf
def ud (x : V) (w : Cf V → ℝ) (s : Cf V) := sv (s x) * ((w s - w (s + Pi.single x 1)) / (w s + w (s + Pi.single x 1)))
lemma callen {w : Cf V → ℝ} {x} (p : ∀ s, 0 < w s) (h : A x ≠ 0) : w ⬝ᵥ chi A = w ⬝ᵥ (chi (A - Pi.single x 1) * ud x w) := by
  have a : A x = 1 := Fin.eq_one_of_ne_zero _ h
  have b : (Pi.single x 1 + Pi.single x 1 : Cf V) = 0 := by simp [← Pi.single_add]
  obtain ⟨A, rfl⟩ := add_right_surjective (Pi.single x 1) A
  --> A : V → Z2;  h : (fun x_1 => x_1 + Pi.single x 1) A x ≠ 0
  --> a : (fun x_1 => x_1 + Pi.single x 1) A x = 1
  --> ⊢ w ⬝ᵥ chi ((fun x_1 => x_1 + Pi.single x 1) A) = w ⬝ᵥ (chi ((fun x_1 => x_1 + Pi.single x 1) A - Pi.single x 1) * ud x w)
  have c (s) : chi A (s + Pi.single x 1) = chi A s := by simp at a; /-> a : A x = 0 -/ simp [chi_comm (A := A), chi_add, chi_one, a]
  rw [← sub_eq_zero, ← dotProduct_sub, ← add_self_eq_zero, dotProduct]; nth_rw 1 [← shift (Pi.single x 1)]
  --> ⊢ ∑ s, w (s + Pi.single x 1) * (… - … * ud x w) (s + Pi.single x 1) + ∑ i, w i * (chi ((fun x_1 => x_1 + Pi.single x 1) A) - chi ((fun x_1 => x_1 + Pi.single x 1) A - Pi.single x 1) * ud x w) i = 0
  rw [← sum_add_distrib]; refine sum_eq_zero fun s _ => ?_
  --> s : V → Z2;  x✝ : s ∈ univ  ⊢ … + w s * … s = 0
  have := p s; have := p (s + Pi.single x 1)
  --> this✝ : 0 < w s;  this : 0 < w (s + Pi.single x 1)
  simp [ud, chi_add, chi_one, c, add_assoc, b, sv_add]; field_simp; /-> ⊢ chi A s * sv (s x) * (w (s + Pi.single x 1) * (-(w (s + Pi.single x 1) + w s) + (w (s + Pi.single x 1) - w s)) * (w s + w (s + Pi.single x 1)) + w s * (w (s + Pi.single x 1) + w s) * (w s + w (s + Pi.single x 1) - (w s - w (s + Pi.single x 1)))) = (w (s + Pi.single x 1) + w s) * (w s + w (s + Pi.single x 1)) * 0 -/ ring
def mag : Cf V → ℝ := ∑ x, chi (Pi.single x 1)
end
class Lat (G : Type) extends AddCommGroup G, Fintype G where
  [dec : DecidableEq G]
  (e1 e2 : G)
  ne : e1 ≠ 0 ∧ e2 ≠ 0
attribute [reducible, instance low] Lat.dec
open Lat (e1 e2)
variable {G : Type} [Lat G] {ψ f g : Cf G → ℝ} {A : Cf G}
def Kr (h : G → ℝ) (t : Cf G) := eb (∑ y, (h y * sv (t y) + (bond (y, y + e1) t + bond (y, y + e2) t))) / (2 * ch ^ 3) ^ Fintype.card G
lemma Kr0 (h : G → ℝ) (t) : 0 < Kr h t := div_pos (eb0 _) (by have := ch0; /-> this : 0 < ch  ⊢ 0 < (2 * ch ^ 3) ^ Fintype.card G -/ positivity)
def nbs (x : G) (s : Cf G) := ([x + e1, x - e1, x + e2, x - e2].map (sv <| s ·)).sum
lemma ud_Kr (h x) (t : Cf G) : ud x (Kr h) t = th (nbs x t + h x) := by
  have a (y) : sv ((t + Pi.single x 1 : Cf G) y) = sv (t y) - if y = x then 2 * sv (t x) else 0 := by split <;> simp [sv_add, *]; /-> h✝ : y = x  ⊢ -sv (t x) = sv (t x) - 2 * sv (t x) -/ ring
  have : Kr h (t + Pi.single x 1) = Kr h t * Real.exp (-sv (t x) * (0.3 * (nbs x t + h x))) := by
    simp only [Kr, bond, a, eb, div_mul_eq_mul_div, ← Real.exp_add]; congr 2
    simp [mul_sub, sub_mul, sum_add_distrib, ← eq_sub_iff_add_eq (b := x), Lat.ne, nbs]; ring
  rw [ud, this, th]; have := Kr0 h t; generalize t x = c; /-> this : 0 < Kr h t;  c : Z2  ⊢ sv c * ((Kr h t - Kr h t * Real.exp (-sv c * (0.3 * (nbs x t + h x)))) / (Kr h t + Kr h t * Real.exp (-sv c * (0.3 * (nbs x t + h x))))) = (Real.exp (0.3 * (nbs x t + h x)) - 1) / (Real.exp (0.3 * (nbs x t + h x)) + 1) -/ fin_cases c <;> simp [Real.exp_neg] <;> field_simp <;> ring
variable [FF]
def Gd (ψ : Cf G → ℝ) := (∀ s, 0 < ψ s) ∧ ∀ x, nw 1 (ud x ψ) ≤ 0.045
lemma Gd.cd (H : Gd ψ) (x) (k : Z2) : ∃ c d, nw 1 c ≤ cc k 0 ∧ nw 1 d ≤ k * cc 1 1 ∧ ∀ h a, h x = k * sv a → ud x (Kr h * ψ) = c + sv a • d := by
  have U := H.2 x
  --> U : (nw 1) (ud x ψ) ≤ 45e-3
  let F (j y) (s) := df 0 0 j (nbs x s + y); set u := ud x ψ
  let E (y) := ud x (Kr (fun _ => y) * ψ) - (F 0 y + u * F 1 y)
  have K (h s) : 0 < 1 + th (nbs x s + h x) * u s ∧ ud x (Kr h * ψ) s * (1 + th (nbs x s + h x) * u s) = th (nbs x s + h x) + u s := by
    simp only [← ud_Kr, u, ud, Pi.mul_apply, mul_mul_mul_comm _ _ (sv _), sv_sq]; generalize s + _ = t
    --> t : Cf G
    --> ⊢ 0 < 1 + 1 * ((Kr h s - Kr h t) / (Kr h s + Kr h t) * ((ψ s - ψ t) / (ψ s + ψ t))) ∧ sv (s x) * ((Kr h s * ψ s - Kr h t * ψ t) / (Kr h s * ψ s + Kr h t * ψ t)) * (1 + 1 * ((Kr h s - Kr h t) / (Kr h s + Kr h t) * ((ψ s - ψ t) / (ψ s + ψ t)))) = sv (s x) * ((Kr h s - Kr h t) / (Kr h s + Kr h t)) + sv (s x) * ((ψ s - ψ t) / (ψ s + ψ t))
    have := H.1 s; have := H.1 t; have := Kr0 h s; have := Kr0 h t
    --> this✝² : 0 < ψ s;  this✝¹ : 0 < ψ t;  this✝ : 0 < Kr h s;  this : 0 < Kr h t
    constructor <;> field_simp <;> ring_nf; /-> ⊢ 0 < Kr h s * ψ s * 2 + Kr h t * ψ t * 2 -/ positivity
  have a (h) : ud x (Kr h * ψ) = F 0 (h x) + u * F 1 (h x) + E (h x) :=
    (funext fun s => mul_right_cancel₀ (K h s).1.ne' ((K h s).2.trans (K (fun _ => h x) s).2.symm)).trans (add_sub_cancel ..).symm
  have b (y) (h : ∀ j, nw 1 (F j y) ≤ max (dn 4 0 0 j) (dn 4 1 0 j + dn 4 1 1 j)) : nw 1 (E y) ≤ 0.002 := by
    have := congr(nw 1 $(show -E y = F 0 y * u * (u * F 1 y + E y) from funext fun s => by
      simp [E, F, df.eq_1 0]; linear_combination -(K (fun _ => y) s).2)).le
    --> this : (nw 1) (-E y) ≤ (nw 1) (F 0 y * u * (u * F 1 y + E y))
    replace h (j l) := (h j).trans (fact20.2.2.2 j l)
    --> h : ∀ j < 2, (nw 1) (F j y) ≤ 0.741 + 0.53 * ↑j
    grw [n1_mul, n1_mul, map_add_le_add, n1_mul, U, h 0 two_pos, h 1 one_lt_two] at this; norm_num at this; /-> this : (nw 1) (E y) ≤ 6669 / 200000 * ((nw 1) u * (1271 / 1000) + (nw 1) (E y)) -/ linarith
  have N (d a j) : nw 1 (fun s => df d a j (nbs x s)) ≤ dn 4 d a j := n1_df ..
  have c (d a) {e} (h : nw 1 e ≤ 0.002) : nw 1 ((df d a 0 <| nbs x ·) + u * (df d a 1 <| nbs x ·) + e) ≤ cc d a := by
    grw [map_add_le_add, map_add_le_add, n1_mul, U, N, N, h, cc]
  fin_cases k
  --> ⊢ ∃ c d, (nw 1) c ≤ cc (↑((fun i => i) ⟨0, ⋯⟩)) 0 ∧ (nw 1) d ≤ ↑↑((fun i => i) ⟨0, ⋯⟩) * cc 1 1 ∧ ∀ (h : G → ℝ) (a : Z2), h x = ↑↑((fun i => i) ⟨0, ⋯⟩) * sv a → ud x (Kr h * ψ) = c + sv a • d
  · exact ⟨_, 0, c 0 0 (b 0 (by simp [F, N])), by simp, fun h _ e => by simp [a, e, F]⟩
  --> ⊢ ∃ c d, (nw 1) c ≤ cc (↑((fun i => i) ⟨1, ⋯⟩)) 0 ∧ (nw 1) d ≤ ↑↑((fun i => i) ⟨1, ⋯⟩) * cc 1 1 ∧ ∀ (h : G → ℝ) (a : Z2), h x = ↑↑((fun i => i) ⟨1, ⋯⟩) * sv a → ud x (Kr h * ψ) = c + sv a • d
  replace b (a) := b (sv a) fun j => le_max_of_le_right (by
    --> a : Z2;  j : ℕ  ⊢ (nw 1) (F j (sv a)) ≤ dn 4 1 0 j + dn 4 1 1 j
    grw [show F j (sv a) = (df 1 0 j <| nbs x ·) + sv a • (df 1 1 j <| nbs x ·) by ext; /-> x✝ : Cf G  ⊢ F j (sv a) x✝ = ((fun x_1 => df 1 0 j (nbs x x_1)) + sv a • fun x_1 => df 1 1 j (nbs x x_1)) x✝ -/ fin_cases a <;> simp [F, df.eq_1 1] <;> ring_nf,
      map_add_le_add, map_smul_eq_mul, N, N]; /-> ⊢ dn 4 1 0 j + ‖sv a‖ * dn 4 1 1 j ≤ dn 4 1 0 j + dn 4 1 1 j -/ fin_cases a <;> simp)
  --> b : ∀ (a : Z2), (nw 1) (E (sv a)) ≤ 2e-3
  replace b (a) : nw 1 ((2⁻¹ : ℝ) • (E (sv 0) + sv a • E (sv 1))) ≤ 0.002 := by
    grw [map_smul_eq_mul, map_add_le_add, map_smul_eq_mul, b, b]; /-> ⊢ ‖2⁻¹‖ * (2e-3 + ‖sv a‖ * 2e-3) ≤ 2e-3 -/ fin_cases a <;> norm_num
  exact ⟨_, _, c 1 0 (b 0), (c 1 1 (b 1)).trans (by simp), fun h k e => by ext; /-> h : G → ℝ;  e : h x = ↑↑((fun i => i) ⟨1, ⋯⟩) * sv k;  x✝ : Cf G  ⊢ ud x (Kr h * ψ) x✝ = (((fun x_1 => df 1 0 0 (nbs x x_1)) + u * fun x_1 => df 1 0 1 (nbs x x_1)) + 2⁻¹ • (E (sv 0) + sv 0 • E (sv 1)) + sv k • (((fun x_1 => df 1 1 0 (nbs x x_1)) + u * fun x_1 => df 1 1 1 (nbs x x_1)) + 2⁻¹ • (E (sv 0) + sv 1 • E (sv 1)))) x✝ -/ fin_cases k <;> simp [a, e, F, df.eq_1 1] <;> ring_nf⟩
def PP (ψ : Cf G → ℝ) (k : Cf G) := mulVecLin (of fun s : Cf G => (Kr (fun x => k x * sv (s x)) ⬝ᵥ ψ)⁻¹ • (Kr (fun x => k x * sv (s x)) * ψ))
lemma PP_eq (k s) : PP ψ k f s = (Kr (fun x => k x * sv (s x)) ⬝ᵥ ψ)⁻¹ * (Kr (fun x => k x * sv (s x)) * ψ) ⬝ᵥ f := by
  rw [← smul_eq_mul, ← smul_dotProduct]; /-> ⊢ (PP ψ k) f s = ((Kr fun x => ↑↑(k x) * sv (s x)) ⬝ᵥ ψ)⁻¹ • ((Kr fun x => ↑↑(k x) * sv (s x)) * ψ) ⬝ᵥ f -/ rfl
lemma Gd.pos (H : Gd ψ) (h) : 0 < Kr h ⬝ᵥ ψ := sum_pos (fun _ _ => mul_pos (Kr0 ..) (H.1 _)) univ_nonempty
lemma Gd.one (H : Gd ψ) (k) : PP ψ k 1 = 1 := funext fun s => by rw [PP_eq, dotProduct_one]; /-> ⊢ ((Kr fun x => ↑↑(k x) * sv (s x)) ⬝ᵥ ψ)⁻¹ * ∑ i, ((Kr fun x => ↑↑(k x) * sv (s x)) * ψ) i = 1 s -/ exact inv_mul_cancel₀ (H.pos _).ne'
lemma Gd.max (H : Gd ψ) (k) (p : Seminorm ℝ (Cf G → ℝ)) {M} (o : p (chi 0) ≤ M)
    (h : ∀ m > M, ∀ f x, p (PP ψ k f) ≤ m * nw 1 f → p (chi (Pi.single x 1) * PP ψ k f) ≤ 2.105 * m * nw 1 f) (f) : p (PP ψ k f) ≤ M * nw 1 f := by
  obtain ⟨A, a⟩ := Finite.exists_max fun A => p (PP ψ k (chi A))
  --> A : Cf G;  a : ∀ (x : Cf G), p ((PP ψ k) (chi x)) ≤ p ((PP ψ k) (chi A))
  generalize e : p (PP ψ k (chi A)) = m at a
  --> m : ℝ;  e : p ((PP ψ k) (chi A)) = m;  a : ∀ (x : Cf G), p ((PP ψ k) (chi x)) ≤ m
  replace a (f) : p (PP ψ k f) ≤ m * nw 1 f := nw_le (p.comp _) (by simpa [nw_chi]) f
  grw [a]; gcongr; by_contra! l
  --> l : M < m  ⊢ False
  obtain ⟨x, n⟩ := Function.ne_iff.1 (show A ≠ 0 by rintro rfl; rw [chi_zero] at *; rw [H.one] at e; /-> o : p 1 ≤ M;  e : p 1 = m  ⊢ False -/ linarith)
  --> x : G;  n : A x ≠ 0 x
  obtain ⟨c, d, C, D, E⟩ := H.cd x (k x)
  --> c d : Cf G → ℝ;  C : (nw 1) c ≤ cc (↑(k x)) 0;  D : (nw 1) d ≤ ↑↑(k x) * cc 1 1
  --> E : ∀ (h : G → ℝ) (a : Z2), h x = ↑↑(k x) * sv a → ud x (Kr h * ψ) = c + sv a • d
  rw [show PP ψ k (chi A) = PP ψ k (chi (A - Pi.single x 1) * c) + chi (Pi.single x 1) * PP ψ k (chi (A - Pi.single x 1) * d) by
    ext s; rw [PP_eq, callen (w := _ * _) (fun _ => mul_pos (Kr0 ..) (H.1 _)) n, E _ _ rfl]; simp [PP_eq, mul_add, chi_one]; ring] at e
  --> e : p ((PP ψ k) (chi (A - Pi.single x 1) * c) + chi (Pi.single x 1) * (PP ψ k) (chi (A - Pi.single x 1) * d)) = m
  have q := ((apply_nonneg ..).trans o).trans_lt l; replace e := e.ge
  --> q : 0 < m
  --> e : m ≤ p ((PP ψ k) (chi (A - Pi.single x 1) * c) + chi (Pi.single x 1) * (PP ψ k) (chi (A - Pi.single x 1) * d))
  grw [map_add_le_add, a, h m l _ _ (a _), n1_mul, n1_mul, C, D] at e
  --> e : m ≤ m * ((nw 1) (chi (A - Pi.single x 1)) * cc (↑(k x)) 0) + 2.105 * m * ((nw 1) (chi (A - Pi.single x 1)) * (↑↑(k x) * cc 1 1))
  generalize k x = j at e; /-> j : Z2;  e : m ≤ m * ((nw 1) (chi (A - Pi.single x 1)) * cc (↑j) 0) + 2.105 * m * ((nw 1) (chi (A - Pi.single x 1)) * (↑↑j * cc 1 1)) -/ fin_cases j <;> simp [nw_chi] at e <;> nlinarith only [e, q, fact20.1, fact20.2.1]
lemma Gd.hyp (H : Gd ψ) (k f) : nw (2.105 ^ ·) (PP ψ k f) ≤ nw 1 f := (H.max k _ (by simp [nw_chi, deg_zero.2]) (fun m _ f x h => by
  --> ⊢ (nw fun x => 2.105 ^ x) (chi (Pi.single x 1) * (PP ψ k) f) ≤ 2.105 * m * (nw 1) f
  grw [nw_mul (by norm_num), h]; norm_num [nw_chi, mul_assoc]) f).trans_eq (one_mul _)
def TK (G) [Lat G] := of fun s : Cf G => Kr (sv <| s ·)
lemma Gd.step (H : Gd ψ) (e : ∀ s, (TK G *ᵥ ψ) (s + 1) = (TK G *ᵥ ψ) s) : Gd (TK G *ᵥ ψ) := ⟨fun _ => H.pos _, fun x => by
  --> ⊢ (nw 1) (ud x (TK G *ᵥ ψ)) ≤ 45e-3
  let k : Cf G := 1 - Pi.single x 1
  have a (f : Cf G → ℝ) : nw (fun n => (n % 2 : ℕ)) f ≤ nw 1 f := by simp only [nw_eq]; gcongr 2; simp; /-> A : Cf G;  a✝ : A ∈ univ  ⊢ deg A % 2 ≤ 1 -/ omega
  have b (f : Cf G → ℝ) : nw 1 f ≤ nw (2.105 ^ ·) f := by simp only [nw_eq]; gcongr 2; /-> A : Cf G;  a✝ : A ∈ univ  ⊢ |1 (deg A)| ≤ |2.105 ^ deg A| -/ norm_num [one_le_pow₀]
  have c := H.max k (nw fun n => (n % 2 : ℕ)) (M := 2.105⁻¹) (by norm_num [nw_chi, deg_zero.2]) (fun m l f x _ => by
    --> m : ℝ;  l : m > 2.105⁻¹;  f : Cf G → ℝ;  x✝ : (nw fun n => ↑(n % 2)) ((PP ψ k) f) ≤ m * (nw 1) f
    --> ⊢ (nw fun n => ↑(n % 2)) (chi (Pi.single x 1) * (PP ψ k) f) ≤ 2.105 * m * (nw 1) f
    grw [a, n1_mul, b (PP ψ k f), H.hyp, ← l.le]; /-> ⊢ (nw 1) (chi (Pi.single x 1)) * (nw 1) f ≤ 2.105 * 2.105⁻¹ * (nw 1) f -/ norm_num [nw_chi])
  --> c : ∀ (f : Cf G → ℝ), (nw fun n => ↑(n % 2)) ((PP ψ k) f) ≤ 2.105⁻¹ * (nw 1) f
  trans nw (fun n => (n % 2 : ℕ)) (ud x (TK G *ᵥ ψ))
  --> ⊢ (nw 1) (ud x (TK G *ᵥ ψ)) ≤ (nw fun n => ↑(n % 2)) (ud x (TK G *ᵥ ψ))
  · refine sum_le_sum fun A _ => ?_
    --> A : Cf G;  x✝ : A ∈ univ
    --> ⊢ |1 (deg A)| * |(fc A) (ud x (TK G *ᵥ ψ))| ≤ |(fun n => ↑(n % 2)) (deg A)| * |(fc A) (ud x (TK G *ᵥ ψ))|
    obtain h | h := fc_par (A := A) (p := 1) (f := ud x (TK G *ᵥ ψ)) (by simp [ud, add_right_comm _ (1 : Cf G), e, sv_add]) <;> simp [h]
  --> ⊢ (nw fun n => ↑(n % 2)) (ud x (TK G *ᵥ ψ)) ≤ 45e-3
  have K (s : Cf G) (a) : (TK G *ᵥ ψ) (s + Pi.single x a) = letI w := Kr fun x => k x * sv (s x); ch * (w ⬝ᵥ ψ + tau * sv (s x + a) * (w * ψ) ⬝ᵥ chi (Pi.single x 1)) := by
    simp only [mulVec, dotProduct, mul_sum, ← sum_add_distrib]; congr! 1 with t
    --> t : Cf G;  a✝ : t ∈ univ
    --> ⊢ TK G (s + Pi.single x a) t * ψ t = ch * (Kr (fun x => ↑↑(k x) * sv (s x)) t * ψ t + tau * sv (s x + a) * (… t * chi (Pi.single x 1) t))
    trans eb (sv (s x + a + t x)) * Kr (fun x => k x * sv (s x)) t * ψ t
    --> ⊢ TK G (s + Pi.single x a) t * ψ t = eb (sv (s x + a + t x)) * Kr (fun x => ↑↑(k x) * sv (s x)) t * ψ t
    · rw [TK, of_apply, Kr, Kr, ← mul_div_assoc, ← eb_add, ← Fintype.sum_ite_eq' x fun _ => sv _, ← sum_add_distrib]
      --> ⊢ eb (∑ y, (sv ((s + Pi.single x a) y) * sv (t y) + (bond (y, y + e1) t + bond (y, y + e2) t))) / (2 * ch ^ 3) ^ Fintype.card G * ψ t = eb (∑ x_1, ((if x_1 = x then sv (s x + a + t x) else 0) + (↑↑(k x_1) * sv (s x_1) * sv (t x_1) + (bond (x_1, x_1 + e1) t + bond (x_1, x_1 + e2) t)))) / (2 * ch ^ 3) ^ Fintype.card G * ψ t
      congr! 4 with y; /-> y : G;  a✝ : y ∈ univ  ⊢ … + … = (if y = x then sv (s x + a + t x) else 0) + (↑↑(k y) * sv (s y) * sv (t y) + (bond (y, y + e1) t + bond (y, y + e2) t)) -/ split <;> simp [k, sv_add, *]
    --> ⊢ eb (sv (s x + a + t x)) * Kr (fun x => ↑↑(k x) * sv (s x)) t * ψ t = …
    rw [eb_eq (sv_sq _), sv_add, chi_one, Pi.mul_apply]; /-> ⊢ ch * (1 + tau * (sv (s x + a) * sv (t x))) * Kr (fun x => ↑↑(k x) * sv (s x)) t * ψ t = ch * (… + tau * sv (s x + a) * (Kr (fun x => ↑↑(k x) * sv (s x)) t * ψ t * sv (t x))) -/ ring
  obtain ⟨u, d, C, D, E⟩ := H.cd x 0
  --> u d : Cf G → ℝ;  C : (nw 1) u ≤ cc (↑0) 0;  D : (nw 1) d ≤ ↑↑0 * cc 1 1
  --> E : ∀ (h : G → ℝ) (a : Z2), h x = ↑↑0 * sv a → ud x (Kr h * ψ) = u + sv a • d
  obtain rfl := nw_zero (D.trans (by simp))
  --> D : (nw 1) 0 ≤ ↑↑0 * cc 1 1
  --> E : ∀ (h : G → ℝ) (a : Z2), h x = ↑↑0 * sv a → ud x (Kr h * ψ) = u + sv a • 0
  grw [show ud x (TK G *ᵥ ψ) = tau • PP ψ k u from funext fun s => ?_, map_smul_eq_mul, c, C]
  --> ⊢ ‖tau‖ * (2.105⁻¹ * cc (↑0) 0) ≤ 45e-3
  · have : tau * _ ≤ _ := fact20.2.2.1; simp [abs_of_pos tau0]; /-> this : tau * cc 0 0 ≤ 45e-3 * 2.105  ⊢ tau * (2.105⁻¹ * cc 0 0) ≤ 45e-3 -/ linarith
  --> s : Cf G  ⊢ ud x (TK G *ᵥ ψ) s = (tau • (PP ψ k) u) s
  have K0 := K s 0; rw [Pi.single_zero, add_zero] at K0
  --> K0 : (TK G *ᵥ ψ) s = ch * ((Kr fun x => ↑↑(k x) * sv (s x)) ⬝ᵥ ψ + tau * sv (s x + 0) * ((Kr fun x => ↑↑(k x) * sv (s x)) * ψ) ⬝ᵥ chi (Pi.single x 1))
  rw [ud, K, K0, callen (w := _ * _) (x := x) (fun _ => mul_pos (Kr0 ..) (H.1 _)) (by simp), E _ 0 (by simp [k])]
  have := H.pos fun x => k x * sv (s x); have := ch0
  --> this✝ : 0 < (Kr fun x => ↑↑(k x) * sv (s x)) ⬝ᵥ ψ;  this : 0 < ch  ⊢ (long)
  simp [PP_eq, chi_zero, sv_add]; generalize s x = a; /-> a : Z2  ⊢ (long) -/ fin_cases a <;> simp <;> field_simp <;> ring_nf <;> field_simp⟩
def Sm (p : Z2) : Submodule ℝ (Cf G → ℝ) where
  carrier := {f | ∀ a e (s : Cf G), f (fun x => s (x + a) + e) = sv (p * e) * f s}
  add_mem' := by simp +contextual [mul_add, -Fin.forall_fin_two]
  zero_mem' := by simp
  smul_mem' c f h a e s := by simp [h a e s, mul_left_comm]
lemma sm_flip {p} (h : f ∈ Sm p) (s) : f (s + 1) = sv p * f s := by simpa [Pi.add_def] using h 0 1 s
lemma mag_sm : mag ∈ Sm (G := G) 1 := fun a e s => by simp [mag, chi_one, sv_add, ← sum_mul, shift a (sv <| s ·), mul_comm (sv e)]
lemma TK_sm {p} (h : f ∈ Sm p) : TK G *ᵥ f ∈ Sm p := fun a e s => by
  --> ⊢ ((TK G *ᵥ f) fun x => s (x + a) + e) = sv (p * e) * (TK G *ᵥ f) s
  simp only [mulVec, dotProduct, mul_sum]; refine (Fintype.sum_equiv ((Equiv.addRight a).symm.arrowCongr (.addRight e)) _ _ fun t => ?_).symm
  --> t : G → Z2
  --> ⊢ sv (p * e) * (TK G s t * f t) = TK G (fun x => s (x + a) + e) (((Equiv.symm (Equiv.addRight a)).arrowCongr (Equiv.addRight e)) t) * f (((Equiv.symm (Equiv.addRight a)).arrowCongr (Equiv.addRight e)) t)
  rw [mul_left_comm, ← h a]; refine congr(eb $(Fintype.sum_equiv (.addRight a) _ _ fun x => ?_) / _ * _).symm
  --> x : G
  --> ⊢ (fun x => sv ((fun x => s (x + a) + e) x)) x * sv (… t x) + (bond (x, x + e1) … + bond (x, x + e2) (((Equiv.symm (Equiv.addRight a)).arrowCongr (Equiv.addRight e)) t)) = (fun x => sv (s x)) ((Equiv.addRight a) x) * sv (t ((Equiv.addRight a) x)) + (bond ((Equiv.addRight a) x, (Equiv.addRight a) x + e1) t + bond ((Equiv.addRight a) x, (Equiv.addRight a) x + e2) t)
  fin_cases e <;> simp [bond, sv_add, add_right_comm]
def a1 : (Cf G → ℝ) →ₗ[ℝ] ℝ := (Fintype.card G : ℝ) • fc (Pi.single 0 1)
def r3 : Module.End ℝ (Cf G → ℝ) := 1 - (fc (Pi.single 0 1)).smulRight mag
lemma nw_r3 (h : f ∈ Sm 1) : nw 1 f = |a1 f| + nw 1 (r3 f) ∧ 2.105 * |a1 f| + 2.105 ^ 3 * nw 1 (r3 f) ≤ nw (2.105 ^ ·) f := by
  have a (x) : fc (Pi.single x 1) f = fc (Pi.single 0 1) f := congrArg _ (Fintype.sum_equiv ((Equiv.addRight x).symm.arrowCongr (.addRight 0)) _ _ fun t =>
    congrArg₂ _ (by simp [chi_one]) ((h x 0 t).trans (by simp)).symm)
  have b : |a1 f| = ∑ A, ∑ x : G, if A = Pi.single x 1 then |fc A f| else 0 := by rw [sum_comm]; /-> ⊢ |a1 f| = ∑ y, ∑ x, if x = Pi.single y 1 then |(fc x) f| else 0 -/ simp [a1, ↓a]
  simp only [nw_eq, b, mul_sum (ι := Cf G), ← sum_add_distrib]
  --> ⊢ ∑ A, |1 (deg A)| * |(fc A) f| = ∑ x, ((∑ x_1, if x = Pi.single x_1 1 then |(fc x) f| else 0) + |1 (deg x)| * |(fc x) (r3 f)|) ∧ ∑ x, ((2.105 * ∑ x_1, if x = Pi.single x_1 1 then |(fc x) f| else 0) + 2.105 ^ 3 * (|1 (deg x)| * |(fc x) (r3 f)|)) ≤ ∑ A, |2.105 ^ deg A| * |(fc A) f|
  suffices ∀ A, _ ∧ _ from ⟨sum_congr rfl fun A _ => (this A).1, sum_le_sum fun A _ => (this A).2⟩
  --> ⊢ ∀ (A : Cf G), |1 (deg A)| * |(fc A) f| = (∑ x, if A = Pi.single x 1 then |(fc A) f| else 0) + |1 (deg A)| * |(fc A) (r3 f)| ∧ (2.105 * ∑ x, if A = Pi.single x 1 then |(fc A) f| else 0) + 2.105 ^ 3 * (|1 (deg A)| * |(fc A) (r3 f)|) ≤ |2.105 ^ deg A| * |(fc A) f|
  intro A; by_cases e : ∃ x, A = Pi.single x 1
  --> A : Cf G;  e : ∃ x, A = Pi.single x 1
  · obtain ⟨x, rfl⟩ := e
    --> x : G
    --> ⊢ |1 (deg (Pi.single x 1))| * |(fc (Pi.single x 1)) f| = (∑ x_1, if Pi.single x 1 = Pi.single x_1 1 then |(fc (Pi.single x 1)) f| else 0) + |1 (deg (Pi.single x 1))| * |(fc (Pi.single x 1)) (r3 f)| ∧ (2.105 * ∑ x_1, if Pi.single x 1 = Pi.single x_1 1 then |(fc (Pi.single x 1)) f| else 0) + 2.105 ^ 3 * (|1 (deg (Pi.single x 1))| * |(fc (Pi.single x 1)) (r3 f)|) ≤ |2.105 ^ deg (Pi.single x 1)| * |(fc (Pi.single x 1)) f|
    have this (y) : (Pi.single x 1 : Cf G) = Pi.single y 1 ↔ x = y := ⟨fun h => by simpa [Pi.single_apply] using congr($h x), by simp +contextual⟩
    simp [r3, mag, fc_chi, this, a x]; /-> ⊢ 2.105 * |(fc (Pi.single 0 1)) f| ≤ |2.105| * |(fc (Pi.single 0 1)) f| -/ norm_num
  --> A : Cf G;  e : ¬∃ x, A = Pi.single x 1
  simp [r3, mag, fc_chi, not_exists.1 e]
  --> ⊢ 2.105 ^ 3 * |(fc A) f| ≤ |2.105| ^ deg A * |(fc A) f|
  obtain h | h := fc_par (A := A) (sm_flip h); /-> h : (fc A) f = 0 -/ simp [h]
  --> h : deg A % 2 = ↑1
  have : deg A ≠ 1 := fun h => e ((card_eq_one.1 h).imp fun x h => funext fun y => by
    --> h✝ : deg A = 1;  x : G;  h : {x | A x ≠ 0} = {x};  y : G  ⊢ A y = Pi.single x 1 y
    have := congr(y ∈ $h); simp [Pi.single_apply] at this ⊢; simp [← this]; generalize A y = a; /-> this : ¬A y = 0 ↔ y = x;  a : Z2  ⊢ a = if a = 0 then 0 else 1 -/ fin_cases a <;> rfl)
  rw [abs_of_pos (a := 2.105) (by norm_num)]; gcongr; norm_num; /-> ⊢ 3 ≤ deg A -/ omega
section
variable {P : Module.End ℝ (Cf G → ℝ)} (H : ∀ f, nw (2.105 ^ ·) (P f) ≤ nw 1 f) {l m : ℝ}
include H
lemma eig1 (o : P 1 = 1) (e : P f = l • f) (h : 1 < l * 2.105 ∨ f ∈ Sm 0 ∧ 1 < l * 2.105 ^ 2) : f = fc 0 f • 1 := by
  rw [← chi_zero] at o ⊢; by_contra n
  --> o : P (chi 0) = chi 0;  n : ¬f = (fc 0) f • chi 0  ⊢ False
  have p : 0 < l := by grind
  have K (A) (a : A ≠ 0) (b : fc A f ≠ 0) : |fc A f| < |2.105| ^ deg A * (|l| * |fc A f|) := by
    rw [← mul_assoc, lt_mul_iff_one_lt_left (by simpa), abs_of_pos p, abs_of_pos (by norm_num), mul_comm]
    --> ⊢ 1 < l * 2.105 ^ deg A
    rw [Ne, ← deg_zero] at a
    --> a : ¬deg A = 0
    obtain h | ⟨s, h⟩ := h
    --> h : 1 < l * 2.105
    · grw [h, ← le_self_pow₀ (by norm_num) a]
    --> s : f ∈ Sm 0;  h : 1 < l * 2.105 ^ 2
    have := (fc_par (sm_flip s)).resolve_left b; refine h.trans_le ?_; gcongr; norm_num; /-> this : deg A % 2 = ↑0  ⊢ 2 ≤ deg A -/ omega
  obtain ⟨A, a, b⟩ : ∃ A ≠ 0, fc A f ≠ 0 := by contrapose! n; /-> n : ∀ (A : Cf G), A ≠ 0 → (fc A) f = 0  ⊢ f = (fc 0) f • chi 0 -/ exact (fc_inv f).symm.trans (Fintype.sum_eq_single 0 (by simp +contextual [n]))
  refine (H (f - fc 0 f • chi 0)).not_gt (sum_lt_sum (fun A _ => ?_) ⟨A, by simpa [e, o, fc_chi, a] using K A a b⟩)
  --> a : A✝ ≠ 0;  b : (fc A✝) f ≠ 0;  x✝ : A ∈ univ
  --> ⊢ |1 (deg A)| * |(fc A) (f - (fc 0) f • chi 0)| ≤ |(fun x => 2.105 ^ x) (deg A)| * |(fc A) (P (f - (fc 0) f • chi 0))|
  by_cases a : A = 0; simp [a, fc_chi]; /-> a : A = 0  ⊢ 0 ≤ |2.105| ^ deg 0 * |(fc 0) (P f) - (fc 0) f * (fc 0) (P (chi 0))| -/ positivity
  --> a : ¬A = 0
  by_cases b : fc A f = 0 <;> simp [e, o, fc_chi, a, b]; /-> b : ¬(fc A) f = 0  ⊢ |(fc A) f| ≤ |2.105| ^ deg A * (|l| * |(fc A) f|) -/ exact (K A a b).le
lemma eig2 (F : f ∈ Sm 1 ∧ f ≠ 0 ∧ P f = m • f) (G' : g ∈ Sm 1 ∧ g ≠ 0 ∧ P g = l • g) (h : 0.3 ≤ m) (k : 1 < l * 2.105 ^ 3) : l = m := by
  have K {f} (a : f ∈ Sm 1) (b : P f ∈ Sm 1) := ((nw_r3 b).2.trans (H f)).trans_eq (nw_r3 a).1
  --> K : ∀ {f : Cf G → ℝ}, f ∈ Sm 1 → P f ∈ Sm 1 → 2.105 * |a1 (P f)| + 2.105 ^ 3 * (nw 1) (r3 (P f)) ≤ |a1 f| + (nw 1) (r3 f)
  have N {f l} (F : f ∈ Sm 1 ∧ f ≠ 0 ∧ P f = l • f) (k : 1 < l * 2.105 ^ 3) : ∃ f ∈ Sm 1, P f = l • f ∧ a1 f = 1 ∧ nw 1 (r3 f) * (l * 2.105 ^ 3 - 1) ≤ 1 - l * 2.105 := by
    obtain ⟨s, n, e⟩ := F
    --> F : f✝ ∈ Sm 1 ∧ f✝ ≠ 0 ∧ P f✝ = m • f✝;  s : f ∈ Sm 1;  n : f ≠ 0;  e : P f = l • f
    have J (c : ℝ) := K (Submodule.smul_mem _ c s) (by simp [e, Submodule.smul_mem, s])
    --> J : ∀ (c : ℝ), 2.105 * |a1 (P (c • f))| + 2.105 ^ 3 * (nw 1) (r3 (P (c • f))) ≤ |a1 (c • f)| + (nw 1) (r3 (c • f))
    simp [e, map_smul_eq_mul, abs_of_pos (show 0 < l by linarith)] at J
    --> J : ∀ (c : ℝ), 2.105 * (|c| * (l * |a1 f|)) + 2.105 ^ 3 * (|c| * (l * (nw 1) (r3 f))) ≤ |c| * |a1 f| + |c| * (nw 1) (r3 f)
    have : a1 f ≠ 0 := fun h => n (nw_zero (by have := J 1; simp [nw_r3 s, h] at this ⊢; /-> h : a1 f = 0;  this : 2.105 ^ 3 * (l * (nw 1) (r3 f)) ≤ (nw 1) (r3 f)  ⊢ (nw 1) (r3 f) ≤ 0 -/ nlinarith only [this, k]))
    refine ⟨(a1 f)⁻¹ • f, Submodule.smul_mem _ _ s, by simp [e, smul_comm l], by simp [this], ?_⟩
    --> ⊢ (nw 1) (r3 ((a1 f)⁻¹ • f)) * (l * 2.105 ^ 3 - 1) ≤ 1 - l * 2.105
    replace J := J (a1 f)⁻¹; simp [map_smul_eq_mul, mul_left_comm _ l, this] at J ⊢; /-> J : 2.105 * l + l * (2.105 ^ 3 * (|a1 f|⁻¹ * (nw 1) (r3 f))) ≤ 1 + |a1 f|⁻¹ * (nw 1) (r3 f)  ⊢ |a1 f|⁻¹ * (nw 1) (r3 f) * (l * 2.105 ^ 3 - 1) ≤ 1 - l * 2.105 -/ linarith only [J]
  obtain ⟨f, s, e, a, b⟩ := N F (by linarith); obtain ⟨g, s', e', a', -⟩ := N G' k
  --> F : f✝ ∈ Sm 1 ∧ f✝ ≠ 0 ∧ P f✝ = m • f✝;  G' : g✝ ∈ Sm 1 ∧ g✝ ≠ 0 ∧ P g✝ = l • g✝;  s : f ∈ Sm 1
  --> e : P f = m • f;  a : a1 f = 1;  b : (nw 1) (r3 f) * (m * 2.105 ^ 3 - 1) ≤ 1 - m * 2.105
  --> s' : g ∈ Sm 1;  e' : P g = l • g;  a' : a1 g = 1
  have E : P (f - g) = l • (f - g) + (m - l) • f := by rw [map_sub, e, e']; /-> ⊢ m • f - l • g = l • (f - g) + (m - l) • f -/ module
  replace K := K (sub_mem s s') (by simp [e, e', sub_mem, Submodule.smul_mem, s, s'])
  --> K : 2.105 * |a1 (P (f - g))| + 2.105 ^ 3 * (nw 1) (r3 (P (f - g))) ≤ |a1 (f - g)| + (nw 1) (r3 (f - g))
  have T := map_sub_le_add (nw 1) (r3 (P (f - g))) ((m - l) • r3 f)
  --> T : (nw 1) (r3 (P (f - g)) - (m - l) • r3 f) ≤ (nw 1) (r3 (P (f - g))) + (nw 1) ((m - l) • r3 f)
  rw [E] at K T; simp [a, a', map_smul_eq_mul, abs_of_pos (show 0 < l by linarith)] at K T
  --> K : 2.105 * |m - l| + 2.105 ^ 3 * (nw 1) (l • (r3 f - r3 g) + (m - l) • r3 f) ≤ (nw 1) (r3 f - r3 g)
  --> T : l * (nw 1) (r3 f - r3 g) ≤ (nw 1) (l • (r3 f - r3 g) + (m - l) • r3 f) + |m - l| * (nw 1) (r3 f)
  have : nw 1 (r3 f) ≤ 0.21 := by nlinarith only [b, h]
  grw [this] at T
  --> T : l * (nw 1) (r3 f - r3 g) ≤ (nw 1) (l • (r3 f - r3 g) + (m - l) • r3 f) + |m - l| * 0.21
  exact (sub_eq_zero.1 (abs_nonpos_iff.1 (by nlinarith only [K, T, k, apply_nonneg (nw (V := G) 1) (r3 f - r3 g)]))).symm
lemma eig3 (S : ∀ f ∈ Sm 1, P f ∈ Sm 1) (φ : (Cf G → ℝ) →ₗ[ℝ] ℝ) (e : ∀ f, φ (P f) = m * φ f) (h : 0.3 ≤ m) (z : φ mag = 0) (s : f ∈ Sm 1) : φ f = 0 := by
  obtain ⟨A, a⟩ := Finite.exists_max fun A => |φ (chi A)|
  --> A : Cf G;  a : ∀ (x : Cf G), |φ (chi x)| ≤ |φ (chi A)|
  have r (f) : φ (r3 f) = φ f := by simp [r3, z]
  have K (n : ℕ) : |φ f| ≤ |φ (chi A)| * 2⁻¹ ^ n * nw 1 f := by
    induction n generalizing f with
    --> ⊢ |φ f| ≤ |φ (chi A)| * 2⁻¹ ^ 0 * (nw 1) f
    | zero => exact nw_le ((normSeminorm ℝ ℝ).comp φ) (by simpa [nw_chi]) f
    | succ n ih =>
      --> ih : ∀ {f : Cf G → ℝ}, f ∈ Sm 1 → |φ f| ≤ |φ (chi A)| * 2⁻¹ ^ n * (nw 1) f
      --> ⊢ |φ f| ≤ |φ (chi A)| * 2⁻¹ ^ (n + 1) * (nw 1) f
      have := @ih (r3 (P f)) (sub_mem (S f s) (Submodule.smul_mem _ _ mag_sm))
      --> this : |φ (r3 (P f))| ≤ |φ (chi A)| * 2⁻¹ ^ n * (nw 1) (r3 (P f))
      grw [r, e, abs_mul, ← le_abs_self m, ← h, show nw 1 (r3 (P f)) ≤ nw 1 f / 9 by linarith [nw_r3 (S f s), H f, abs_nonneg (a1 (P f)), apply_nonneg (nw (V := G) 1) f]] at this
      --> this : 0.3 * |φ f| ≤ |φ (chi A)| * 2⁻¹ ^ n * ((nw 1) f / 9)
      rw [pow_succ]; /-> ⊢ |φ f| ≤ |φ (chi A)| * (2⁻¹ ^ n * 2⁻¹) * (nw 1) f -/ linarith only [this, abs_nonneg (φ f)]
  simpa using ge_of_tendsto' (((tendsto_pow_atTop_nhds_zero_of_lt_one (by norm_num) (by norm_num)).const_mul _).mul_const _) K
end

end
end IS
end

section -- A.Sto

/-! Stored pieces, their norms, and the accumulation of terms into levels of digits. -/
open Finset Matrix Numerics
set_option maxHeartbeats 300000
set_option maxRecDepth 1000
namespace IS
noncomputable section
variable [FF] {n m r c f p d b k I K l : ℕ}
lemma sq_nat (u : ℕ) : ((u * u + 281474976710656 - u * 33554432 : ℕ) : ℝ) = (u - 16777216) ^ 2 := by
  rw [Nat.cast_sub (by zify; linarith [sq_nonneg (u - 16777216 : ℤ)])]; push_cast; /-> ⊢ ↑u * ↑u + 281474976710656 - ↑u * 33554432 = (↑u - 16777216) ^ 2 -/ ring
lemma sqd_eq (u) : (sqd u : ℝ) = (u - 16777216) ^ 2 := by
  unfold sqd; split
  --> h✝ : u < 33554432
  --> ⊢ ↑(u % 67108864 * (u % 67108864) + 281474976710656 - u % 67108864 * 33554432) = (↑u - 16777216) ^ 2
  · rw [Nat.mod_eq_of_lt (by omega), sq_nat]
  --> h✝ : ¬u < 33554432  ⊢ ↑((u - 16777216) * (u - 16777216)) = (↑u - 16777216) ^ 2
  · rw [Nat.cast_mul, Nat.cast_sub (by omega), sq, Nat.cast_ofNat]
def tm (m : ℕ) (T : ℕ → ℕ) : Mx := fun i j => T (i * m + j) - 16777216
lemma tm_sq {T} {p : Prop} [Decidable p] (h : p) : sn 0 n n (tm n T) ^ 2 ≤ (∑ x ∈ range (if p then n * n else 0), sqd (T x) : ℕ) := by
  simp [h, sqd_eq, sn_sq, sum_mul_range, tm]
lemma sn_lg {X : Mx} (h : sn 0 n m X ^ 2 ≤ f) (j) : sn j n m X ≤ dec (lsq (lg f)) := (sn_le j).trans (le_lsq (h.trans (le_lg f)))
def grm (n m q : ℕ) (T : ℕ → ℕ) (x : ℕ) := if x / n < x % n then 0 else
  (∑ l ∈ range m, T (x / n * m + l) * T (x % n * m + l) + m * 281474976710656 + q * 16777216 -
    (∑ l ∈ range m, T (x / n * m + l) + ∑ l ∈ range m, T (x % n * m + l)) * 16777216) / q
lemma gram {T : ℕ → ℕ} (q) (V T' : ℕ → ℕ) {lv j y : ℕ} (h : sn 0 n m (tm m T) ^ 2 ≤ f) (hq : q = f / 8388608 + 1)
    (v : ∀ x, V x = grm n m q T x) (e : ∀ x, T' x = V (max (x / n) (x % n) * n + min (x / n) (x % n)))
    (k : j < lv → sn 1 n n (tm n T') ≤ dec y) : sn 1 n m (tm m T) ≤ dec (lsq (if lv ≤ j then lg f else lmul (lg q) (ladd (lg n) y))) := by
  split
  --> h✝ : lv ≤ j  ⊢ (sn 1 n m) (tm m T) ≤ dec (lsq (lg f))
  · apply sn_lg h
  --> h✝ : ¬lv ≤ j  ⊢ (sn 1 n m) (tm m T) ≤ dec (lsq (lmul (lg q) (ladd (lg n) y)))
  set A := mx n m (tm m T)
  have G : mx n n (mm m (tm m T) (tm m T)) = A * Aᵀ := by ext; /-> i✝ j✝ : Fin n  ⊢ (mx n n) (mm m (tm m T) (tm m T)) i✝ j✝ = (A * Aᵀ) i✝ j✝ -/ apply sum_range
  have E : sn 0 n n (mm m (tm m T) (tm m T) - (q : ℝ) • tm n T') ≤ q * _ := sn_ent (by positivity) fun i a j b => by
    --> k : j✝ < lv → (sn 1 n n) (tm n T') ≤ dec y;  h✝ : ¬lv ≤ j✝;  i : ℕ;  a : i < n;  b : j < n
    --> ⊢ |(mm m (tm m T) (tm m T) - ↑q • tm n T') i j| ≤ ↑q
    simp only [Pi.sub_apply, Pi.smul_apply, tm, e, dm b, smul_eq_mul]
    --> ⊢ |mm m (tm m T) (tm m T) i j - ↑q * (↑(V (max i j * n + min i j)) - 16777216)| ≤ ↑q
    wlog l : j ≤ i generalizing i j
    --> this : ∀ i < n, ∀ j < n, j ≤ i → |mm m (tm m T) (tm m T) i j - ↑q * (↑(V (max i j * n + min i j)) - 16777216)| ≤ ↑q
    --> l : ¬j ≤ i
    · simpa only [mm, mul_comm, max_comm, min_comm] using this j b i a (by omega)
    --> l : j ≤ i
    have R (i) (a : i < n) := single_le_sum (f := fun i => ∑ l ∈ range m, tm m T i l ^ 2) (fun _ _ => by positivity) (mem_range.2 a)
    --> R : ∀ i < n, ∑ l ∈ range m, tm m T i l ^ 2 ≤ ∑ x ∈ range n, ∑ l ∈ range m, tm m T x l ^ 2
    have P : 0 ≤ ∑ l ∈ range m, (tm m T i l + tm m T j l) ^ 2 := by positivity
    simp only [add_sq, sum_add_distrib, mul_assoc, ← mul_sum, ← mm.eq_1] at P
    --> P : 0 ≤ ∑ x ∈ range m, tm m T i x ^ 2 + 2 * mm m (tm m T) (tm m T) i j + ∑ x ∈ range m, tm m T j x ^ 2
    rw [sn_sq] at h
    --> h : ∑ i ∈ range n, ∑ j ∈ range m, tm m T i j ^ 2 ≤ ↑f
    simp only [v, grm, max_eq_left l, min_eq_right l, dm b, if_neg l.not_gt]
    --> ⊢ |mm m (tm m T) (tm m T) i j - ↑q * (↑((∑ x ∈ range m, T (i * m + x) * T (j * m + x) + m * 281474976710656 + q * 16777216 - (∑ x ∈ range m, T (i * m + x) + ∑ x ∈ range m, T (j * m + x)) * 16777216) / q) - 16777216)| ≤ ↑q
    generalize hx : _ + q * 16777216 = x; generalize hy : (_ + _ : ℕ) * 16777216 = y
    --> k : j✝ < lv → (sn 1 n n) (tm n T') ≤ dec y✝;  x : ℕ
    --> hx : ∑ x ∈ range m, T (i * m + x) * T (j * m + x) + m * 281474976710656 + q * 16777216 = x
    --> hy : (∑ x ∈ range m, T (i * m + x) + ∑ x ∈ range m, T (j * m + x)) * 16777216 = y
    --> ⊢ |mm m (tm m T) (tm m T) i j - ↑q * (↑((x - y) / q) - 16777216)| ≤ ↑q
    have : mm m (tm m T) (tm m T) i j = x - y - q * 16777216 := by
      simp [← hx, ← hy, mm, tm, sub_mul, mul_sub, ← sum_mul, ← mul_sum]; /-> ⊢ ∑ x ∈ range m, ↑(T (i * m + x)) * ↑(T (j * m + x)) - 16777216 * ∑ i ∈ range m, ↑(T (j * m + i)) - ((∑ i_1 ∈ range m, ↑(T (i * m + i_1))) * 16777216 - ↑m * (16777216 * 16777216)) = ∑ x ∈ range m, ↑(T (i * m + x)) * ↑(T (j * m + x)) + ↑m * 281474976710656 + ↑q * 16777216 - (∑ x ∈ range m, ↑(T (i * m + x)) + ∑ x ∈ range m, ↑(T (j * m + x))) * 16777216 - ↑q * 16777216 -/ ring
    have u : f ≤ q * 8388608 := by omega
    have s : y ≤ x := by rify at u ⊢; /-> u : ↑f ≤ ↑q * 8388608  ⊢ ↑y ≤ ↑x -/ linarith only [R i a, R j b, P, h, this, u]
    have d := Nat.div_add_mod (x - y) q; have m := Nat.mod_lt (x - y) (show 0 < q by omega)
    --> h : ∑ i ∈ range n, ∑ j ∈ range m✝, tm m✝ T i j ^ 2 ≤ ↑f;  v : ∀ (x : ℕ), V x = grm n m✝ q T x
    --> A : Matrix (Fin n) (Fin m✝) ℝ;  G : (mx n n) (mm m✝ (tm m✝ T) (tm m✝ T)) = A * Aᵀ
    --> R : ∀ i < n, ∑ l ∈ range m✝, tm m✝ T i l ^ 2 ≤ ∑ x ∈ range n, ∑ l ∈ range m✝, tm m✝ T x l ^ 2
    --> P : 0 ≤ ∑ x ∈ range m✝, tm m✝ T i x ^ 2 + 2 * mm m✝ (tm m✝ T) (tm m✝ T) i j + ∑ x ∈ range m✝, tm m✝ T j x ^ 2
    --> hx : ∑ x ∈ range m✝, T (i * m✝ + x) * T (j * m✝ + x) + m✝ * 281474976710656 + q * 16777216 = x
    --> hy : (∑ x ∈ range m✝, T (i * m✝ + x) + ∑ x ∈ range m✝, T (j * m✝ + x)) * 16777216 = y
    --> this : mm m✝ (tm m✝ T) (tm m✝ T) i j = ↑x - ↑y - ↑q * 16777216
    --> d : q * ((x - y) / q) + (x - y) % q = x - y;  m : (x - y) % q < q
    --> ⊢ |mm m✝ (tm m✝ T) (tm m✝ T) i j - ↑q * (↑((x - y) / q) - 16777216)| ≤ ↑q
    generalize _ / q = z at d ⊢; generalize _ % q = w at d m
    --> z w : ℕ;  d : q * z + w = x - y;  m : w < q
    --> ⊢ |mm m✝ (tm m✝ T) (tm m✝ T) i j - ↑q * (↑z - 16777216)| ≤ ↑q
    rify [s] at d m; rw [abs_le]; /-> d : ↑q * ↑z + ↑w = ↑x - ↑y;  m : ↑w < ↑q  ⊢ -↑q ≤ … ∧ mm m✝ (tm m✝ T) (tm m✝ T) i j - ↑q * (↑z - 16777216) ≤ ↑q -/ constructor <;> linarith only [d, m, this, w.cast_nonneg (α := ℝ)]
  --> E : (sn 0 n n) (mm m (tm m T) (tm m T) - ↑q • tm n T') ≤ ↑q * √↑(n * n)
  rw [Nat.cast_mul, Real.sqrt_mul_self (by positivity), ge_iff_le.symm] at E
  --> E : ↑q * ↑n ≥ (sn 0 n n) (mm m (tm m T) (tm m T) - ↑q • tm n T')
  have : opn Aᵀ ≤ √(opn (A * Aᵀ)) := opn_le (by positivity) fun x => le_sq (by
    --> x : Fin n → ℝ  ⊢ nrm (Aᵀ *ᵥ x) ^ 2 ≤ (√(opn (A * Aᵀ)) * nrm x) ^ 2
    grw [vec_sq, le_abs_self (_ ⬝ᵥ _), dot_le, opn_vec, mul_pow, Real.sq_sqrt (by positivity), transpose_transpose]; /-> ⊢ nrm x * (opn (A * Aᵀ) * nrm x) ≤ opn (A * Aᵀ) * nrm x ^ 2 -/ linarith)
  rw [opn_t, Real.le_sqrt (by positivity) (by positivity), ← G] at this
  --> this : opn A ^ 2 ≤ opn ((mx n n) (mm m (tm m T) (tm m T)))
  refine le_lsq (this.trans (le_trans ?_ (lmul' (le_lg q) (ladd' (le_lg n) (k (by omega))))))
  --> ⊢ opn ((mx n n) (mm m (tm m T) (tm m T))) ≤ ↑q * (↑n + (sn 1 n n) (tm n T'))
  refine (le_map_add_map_sub (sn 1 n n) _ ((q : ℝ) • tm n T')).trans ?_
  --> ⊢ (sn 1 n n) (↑q • tm n T') + (sn 1 n n) (mm m (tm m T) (tm m T) - ↑q • tm n T') ≤ ↑q * (↑n + (sn 1 n n) (tm n T'))
  linarith [(sn_le 1).trans E, @sn_smul _ n n (tm n T') q (by positivity) 1]
lemma sum_rle {f : ℕ → ℝ} (h : m ≤ n) (p : ∀ i, 0 ≤ f i := by intro; positivity) : ∑ i ∈ range m, f i ≤ ∑ i ∈ range n, f i :=
  sum_le_sum_of_subset_of_nonneg (range_mono h) fun _ _ _ => p _

lemma seg0 (a : k < 4) (l : c < 4) (b : I < nI n k) (v : r < 4) : seg n k c I r = 0 ↔ PR n k c (PQ (sk n k 0) I) r = 0 := by
  have : PQ (sk n k 0) I < 4 := (pr_leg ..).pq b
  simp [seg, PT]; /-> ⊢ PR (((((n * 4 + k) * 4 + c) * 4 + PQ (sk n k 0) I) * 4 + r) / 256) (((((n * 4 + k) * 4 + c) * 4 + PQ (sk n k 0) I) * 4 + r) / 64 % 4) (((((n * 4 + k) * 4 + c) * 4 + PQ (sk n k 0) I) * 4 + r) / 16 % 4) (((((n * 4 + k) * 4 + c) * 4 + PQ (sk n k 0) I) * 4 + r) / 4 % 4) (r % 4) = 0 ↔ PR n k c (PQ (sk n k 0) I) r = 0 -/ congr! 2 <;> omega
lemma Ix.bi (h : Ix n k I K) (l : c < 4) : bi n k c I K = 0 ↔ PR n k c (PQ (pid (leg n k 0) (leg n k 1)) I) (PQ (pid (leg n k 2) (leg n k 3)) K) = 0 :=
  .trans (by simp +contextual [Numerics.bi, bid, sk]) (seg0 h.k4 l h.hI ((pr_leg ..).pq h.hK))
def okd (h : okp n k I K b l = 1) := by have := h; cln [okp, ite1, and_true] at this; exact this
namespace Sto
variable (S : Sto)
def g (p i j : ℕ) := S.dg (adr p i) j
def dig (p : ℕ) : Mx := fun i j => S.g p (i + 1) j - 16777216
lemma dg_eq (p i j) : S.dg (adr p i) j = S.g p i j := by rw [g]
def pce (p : ℕ) : Mx := pw (pex p) • S.dig p
def rep (b : ℕ) : Mx := ∑ l ∈ range (cnt b), S.pce (fp b + l)
lemma op_le {lv} (h : sn 0 (rows (P0 (p * 4))) (cols (P0 (p * 4))) (S.dig p) ^ 2 ≤ f) :
    sn 1 (rows (P0 (p * 4))) (cols (P0 (p * 4))) (S.dig p) ≤ dec (S.op p lv f) := by
  obtain e | e := S.op_ <;> rw [e] <;> clear e
  --> ⊢ (sn 1 (rows (P0 (p * 4))) (cols (P0 (p * 4)))) (S.dig p) ≤ dec (lsq (lg f))
  · apply sn_lg h
  extract_lets -underBinder r c n m T0 q0 S0 d0 g0 V0 T1 f1 q1 S1 d1 g1 V1 T2 f2 q2 S2 d2 g2 V2 T3 f3
  --> r c n m : ℕ;  T0 : ℕ → ℕ;  q0 : ℕ;  S0 : ℕ → ℕ;  d0 : ℕ → ℕ → ℕ → ℕ;  g0 : ℕ → ℕ → ℕ;  V0 T1 : ℕ → ℕ
  --> f1 q1 : ℕ;  S1 : ℕ → ℕ;  d1 : ℕ → ℕ → ℕ → ℕ;  g1 : ℕ → ℕ → ℕ;  V1 T2 : ℕ → ℕ;  f2 q2 : ℕ;  S2 : ℕ → ℕ
  --> d2 : ℕ → ℕ → ℕ → ℕ;  g2 : ℕ → ℕ → ℕ;  V2 T3 : ℕ → ℕ;  f3 : ℕ
  --> ⊢ … ≤ dec (min (lsq (lg f)) (lsq (if lv ≤ 0 then lg f else lmul (lg q0) (ladd (lg n) (lsq (if lv ≤ 1 then lg f1 else lmul (lg q1) (ladd (lg n) (lsq (if lv ≤ 2 then lg f2 else lmul (lg q2) (ladd (lg n) (lsq (lg f3))))))))))))
  have H (j) : sn j r c (S.dig p) = sn j n m (tm m T0) := by
    by_cases l : r ≤ c
    --> l : r ≤ c
    · rw [show n = r from min_eq_left l, show c = m from (max_eq_right l).symm]
      --> ⊢ (sn j r m) (S.dig p) = (sn j r m) (tm m T0)
      exact sn_congr fun i a j b => by cln [tm, T0, l, dm b, dg_eq, dig]
    --> l : ¬r ≤ c
    trans sn j c r fun i j => S.dig p j i
    --> ⊢ (sn j r c) (S.dig p) = (sn j c r) fun i j => S.dig p j i
    · cases j; /-> ⊢ (sn 0 r c) (S.dig p) = (sn 0 c r) fun i j => S.dig p j i -/ exacts [(fro_t _).symm, (opn_t _).symm]
    --> ⊢ ((sn j c r) fun i j => S.dig p j i) = (sn j n m) (tm m T0)
    rw [show n = c by omega, show r = m by omega]
    --> ⊢ ((sn j c m) fun i j => S.dig p j i) = (sn j c m) (tm m T0)
    exact sn_congr fun i a j b => by cln [tm, T0, l, dm b, dg_eq, dig]
  rw [min_def]; refine iteInduction (motive := (_ ≤ dec ·)) (fun _ => sn_lg h _) fun _ => ?_
  --> x✝ : ¬lsq (lg f) ≤ lsq (if lv ≤ 0 then lg f else lmul (lg q0) (ladd (lg n) (lsq (if lv ≤ 1 then lg f1 else lmul (lg q1) (ladd (lg n) (lsq (if lv ≤ 2 then lg f2 else lmul (lg q2) (ladd (lg n) (lsq (lg f3))))))))))
  --> ⊢ (sn 1 (rows (P0 (p * 4))) (cols (P0 (p * 4)))) (S.dig p) ≤ dec (lsq (if lv ≤ 0 then lg f else lmul (lg q0) (ladd (lg n) (lsq (if lv ≤ 1 then lg f1 else lmul (lg q1) (ladd (lg n) (lsq (if lv ≤ 2 then lg f2 else lmul (lg q2) (ladd (lg n) (lsq (lg f3)))))))))))
  rw [H] at h ⊢
  --> h : (sn 0 n m) (tm m T0) ^ 2 ≤ ↑f  ⊢ (sn 1 n m) (tm m T0) ≤ …
  exact gram q0 V0 T1 h rfl (fun _ => by cln [V0, g0, d0, S0, grm, add_zero]) (fun _ => by cln [T1]) fun l =>
    gram q1 V1 T2 (tm_sq l) rfl (fun _ => by cln [V1, g1, d1, S1, grm, add_zero]) (fun _ => by cln [T2]) fun l =>
    gram q2 V2 T3 (tm_sq l) rfl (fun _ => by cln [V2, g2, d2, S2, grm, add_zero]) (fun _ => by cln [T3]) fun l => sn_lg (tm_sq l) _
lemma W_fm (a) : ∃ u < 33554432, ∃ v < 33554432, S.W a = u + v * 274877906944 :=
  have H (u) : (if u < 33554431 then u else 33554431) < 33554432 := by grind
  ⟨_, H _, _, H _, S.W_ a⟩
lemma dg_lt (a j) : S.dg a j < 33554432 := by have := S.W_fm (a + j / 2); rw [S.dg_, fld]; /-> this : ∃ u < 33554432, ∃ v < 33554432, S.W (a + j / 2) = u + v * 274877906944  ⊢ (long) -/ grind
lemma g_lt (p i j) : S.g p i j < 33554432 := S.dg_lt ..
lemma W_eq (p i w) : S.W (adr p i + w) = S.g p i (w * 2) + S.g p i (w * 2 + 1) * 274877906944 := by
  have := S.W_fm (adr p i + w)
  --> this : ∃ u < 33554432, ∃ v < 33554432, S.W (adr p i + w) = u + v * 274877906944
  simp [g, S.dg_, fld, dm one_lt_two]; /-> ⊢ S.W (adr p i + w) = S.W (adr p i + w) % 33554432 + S.W (adr p i + w) / 274877906944 * 274877906944 -/ omega
structure Pc (p d : ℕ) : Prop where
  dd : P0 (p * 4) = d
  nc : nch d < 1024
  lim : ∀ i ≤ rows d, adr p i ≤ S.lim ∧ S.lim < 4294967296
  val : ∀ i ≤ rows d, ∀ j < nch d * 2 * 2, 0 < S.g p i j ∧ S.g p i j = if 0 < i ∧ j < cols d then S.ent p (XT (BS (p * 4 + 3) + (i - 1)) + XT (BS (p * 4 + 3) + (rows d + j))) else 16777216
  nb : NB (rows d) (cols d) (S.pce p) (S.PN (p - S.po))
lemma cols_le (d) : cols d ≤ nch d * 2 * 2 := by unfold nch; /-> ⊢ cols d ≤ (cols d + 3) / 4 * 2 * 2 -/ omega
lemma pc (e : P0 (p * 4) = d) (h : S.PN (p - S.po) < NO) : S.Pc p d := by
  have P := S.PN_ (p - S.po)
  --> P : S.PN (p - S.po) = let p_1 := p - S.po + S.po; let d := P0 (p_1 * 4); let f := if p - S.po = 0 then 0 else S.ns (adr p_1 0) (words d) p_1; let e := pex p_1 * 1048576 + 1; if 0 < p - S.po ∧ f < 4611686018427387904 ∧ nch d < 1024 ∧ adr p_1 0 + words d ≤ S.lim ∧ S.lim < 4294967296 then mk3 (lmul (lsq (lg f)) e) (lmul (S.op p_1 (plv p_1) f) e) 0 else 9223372036854775808
  obtain ⟨⟨z, s, n, l, l2⟩, P⟩ := (eq_ite_iff.1 P).resolve_right fun e => h.ne e.2
  --> P : S.PN (p - S.po) = mk3 (lmul (lsq (lg (if p - S.po = 0 then 0 else S.ns (adr (p - S.po + S.po) 0) (words (P0 ((p - S.po + S.po) * 4))) (p - S.po + S.po)))) (pex (p - S.po + S.po) * 1048576 + 1)) (lmul (S.op (p - S.po + S.po) (plv (p - S.po + S.po)) (if p - S.po = 0 then 0 else S.ns (adr (p - S.po + S.po) 0) (words (P0 ((p - S.po + S.po) * 4))) (p - S.po + S.po))) (pex (p - S.po + S.po) * 1048576 + 1)) 0
  --> z : 0 < p - S.po
  --> s : (if p - S.po = 0 then 0 else S.ns (adr (p - S.po + S.po) 0) (words (P0 ((p - S.po + S.po) * 4))) (p - S.po + S.po)) < 4611686018427387904
  --> n : nch (P0 ((p - S.po + S.po) * 4)) < 1024
  --> l : adr (p - S.po + S.po) 0 + words (P0 ((p - S.po + S.po) * 4)) ≤ S.lim;  l2 : S.lim < 4294967296
  cln [z.ne', show p - S.po + S.po = p by clear * - z; omega, e] at P s n l
  --> P : S.PN (p - S.po) = mk3 (lmul (lsq (lg (S.ns (adr p 0) (words d) p))) (pex p * 1048576 + 1)) (lmul (S.op p (plv p) (S.ns (adr p 0) (words d) p)) (pex p * 1048576 + 1)) 0
  --> s : S.ns (adr p 0) (words d) p < 4611686018427387904;  n : nch d < 1024
  --> l : adr p 0 + words d ≤ S.lim
  have N := S.ns_ (adr p 0) (words d) p
  have A (i w) : adr p 0 + (i * (nch d * 2) + w) = adr p i + w := by simp [adr, e, add_assoc]
  have B (i j v) : (S.g p i j + v * 274877906944) % 33554432 = S.g p i j ∧ (S.g p i j + v * 274877906944) / 274877906944 = v := by
    have := S.g_lt p i j; /-> this : S.g p i j < 33554432 -/ omega
  generalize S.ns _ _ _ = f at *
  --> f : ℕ
  --> P : S.PN (p - S.po) = mk3 (lmul (lsq (lg f)) (pex p * 1048576 + 1)) (lmul (S.op p (plv p) f) (pex p * 1048576 + 1)) 0
  --> s : f < 4611686018427387904
  cln [words, sum_mul_range (_ + _), add_zero] at N; cln [A, W_eq, B] at N
  have C {i w} (a : i ≤ rows d) (b : w < nch d * 2) := (ite_ne_right_iff.1 (((single_le_sum_of_canonicallyOrdered (mem_range.2 b)).trans
    ((single_le_sum_of_canonicallyOrdered (mem_range_succ_iff.2 a)).trans N.ge)).trans_lt s).ne).1
  --> C : ∀ {i w : ℕ}, i ≤ rows d → w < nch d * 2 → 0 < S.g p i (w * 2) ∧ S.g p i (w * 2) < 33554431 ∧ 0 < S.g p i (w * 2 + 1) ∧ S.g p i (w * 2 + 1) < 33554431 ∧ S.own (adr p i + w) = p
  refine ⟨e, n, fun i a => ⟨by grw [← add_zero (adr p i), ← A, a, ← l, words]; linarith, l2⟩, fun i a j b => ?_, fun j l => ?_⟩
  --> i : ℕ;  a : i ≤ rows d;  j : ℕ;  b : j < nch d * 2 * 2
  --> ⊢ 0 < S.g p i j ∧ S.g p i j = if 0 < i ∧ j < cols d then S.ent p (XT (BS (p * 4 + 3) + (i - 1)) + XT (BS (p * 4 + 3) + (rows d + j))) else 16777216
  · have w : j / 2 < nch d * 2 := by omega
    have W := S.W_ (adr p i + j / 2)
    cln [(C a w).2.2.2.2, e, show adr p i + j / 2 - BS (p * 4) % 4294967296 = i * (nch d * 2) + j / 2 by simp [adr, e, add_assoc], ← cols.eq_1, ← rows.eq_1, ← nch.eq_1, dm w, a, and_true] at W
    rw [W_eq] at W
    have := C a w
    --> this : 0 < S.g p i (j / 2 * 2) ∧ S.g p i (j / 2 * 2) < 33554431 ∧ 0 < S.g p i (j / 2 * 2 + 1) ∧ S.g p i (j / 2 * 2 + 1) < 33554431 ∧ S.own (adr p i + j / 2) = p
    clear * - W this
    have L (x) : x < (if 0 < i then cols d else 0) ↔ 0 < i ∧ x < cols d := by grind
    simp +contextual only [L, and_self, if_true, ← min_def_lt] at W
    obtain h | h : j / 2 * 2 = j ∨ j / 2 * 2 + 1 = j := by omega
    all_goals rw [h] at W this; (try simp +contextual only [fun e : j < cols d => (j.div_mul_le_self 2).trans_lt e, if_true] at W); omega
  --> j : ℕ;  l : j < 2  ⊢ (sn j (rows d) (cols d)) (S.pce p) ≤ dec (fd j (S.PN (p - S.po)))
  have : sn 0 (rows d) (cols d) (S.dig p) ^ 2 ≤ f := by
    grw [N, sum_range_succ', ← Nat.le_add_right _ (Finset.sum ..), sn_sq, Nat.cast_sum]
    refine suml fun i a => (sum_rle (cols_le d)).trans ?_
    --> i : ℕ;  a : i < rows d  ⊢ (long)
    rw [sum_mul_range, Nat.cast_sum]
    refine suml fun w b => ?_
    --> w : ℕ;  b : w < nch d * 2  ⊢ (long)
    rw [if_pos (C a b), Nat.cast_add, sq_nat, sq_nat]
    --> ⊢ ∑ j ∈ range 2, S.dig p i (w * 2 + j) ^ 2 ≤ (↑(S.g p (i + 1) (w * 2)) - 16777216) ^ 2 + (↑(S.g p (i + 1) (w * 2 + 1)) - 16777216) ^ 2
    simp [ sum_range_succ, dig, add_comm]
  subst e
  --> n : nch (P0 (p * 4)) < 1024;  l : adr p 0 + words (P0 (p * 4)) ≤ S.lim
  --> A : ∀ (i w : ℕ), adr p 0 + (i * (nch (P0 (p * 4)) * 2) + w) = adr p i + w
  --> C : ∀ {i w : ℕ}, i ≤ rows (P0 (p * 4)) → w < nch (P0 (p * 4)) * 2 → …
  --> this : (sn 0 (rows (P0 (p * 4))) (cols (P0 (p * 4)))) (S.dig p) ^ 2 ≤ ↑f
  --> ⊢ (sn j (rows (P0 (p * 4))) (cols (P0 (p * 4)))) (S.pce p) ≤ dec (fd j (S.PN (p - S.po)))
  refine (sn_smul (pw0 _).le _).trans ?_
  --> ⊢ (sn j (rows (P0 (p * 4))) (cols (P0 (p * 4)))) (S.dig p) * pw (pex p) ≤ dec (fd j (S.PN (p - S.po)))
  rw [P] at h ⊢; refine le_trans ?_ ((mk3_lt h).2 j (Nat.lt_succ_of_lt ‹_›))
  --> h : mk3 (lmul (lsq (lg f)) (pex p * 1048576 + 1)) (lmul (S.op p (plv p) f) (pex p * 1048576 + 1)) 0 < 9223372036854775808
  --> ⊢ … ≤ dec (sl (lmul (lsq (lg f)) (pex p * 1048576 + 1)) (lmul (S.op p (plv p) f) (pex p * 1048576 + 1)) 0 0 j)
  interval_cases j
  --> l : 0 < 2
  --> ⊢ (sn 0 (rows (P0 (p * 4))) (cols (P0 (p * 4)))) (S.dig p) * pw (pex p) ≤ dec (sl … … 0 0 0)
  exacts [lmul' (sn_lg this 0) (pw_le _) (pw0 _).le, lmul' (S.op_le this) (pw_le _) (pw0 _).le]
structure Bk (b d : ℕ) (f : Mx) : Prop where
  pc : ∀ l < cnt b, S.Pc (fp b + l) d
  er : sn 0 (rows d) (cols d) (f - S.rep b) ≤ dec (fd 2 (S.EB b))
  nr : NB (rows d) (cols d) (S.rep b) (S.EB b)
  nf : NB (rows d) (cols d) f (S.EB b)
def Rep (n k : ℕ) (T : T4) := ∀ ⦃c I K⦄, c < 4 → Ix n k I K → S.EB (bi n k c I K) < NO → S.Bk (bi n k c I K) (pk n k I K) (blk n k c I K T)
@[simp] lemma zero : S.EB 0 = 0 ∧ S.rep 0 = 0 := by simp [S.EB_, rep, cnt]
variable {S} {T U : T4}
lemma Bk.zero : S.Bk 0 d 0 := by constructor <;> simp [NB, cnt]
lemma Bk.eq {f g} (h : S.Bk b d f) (H : ∀ i < rows d, ∀ j < cols d, g i j = f i j) : S.Bk b d g :=
  ⟨h.1, (sn_congr fun i a j b => by simp only [Pi.sub_apply, H i a j b]).trans_le h.2, h.3, fun j l => (sn_congr H).trans_le (h.4 j l)⟩
lemma Rep.eq (h : S.Rep n k T) (e : ∀ a < lN (leg n k 0), ∀ b < lN (leg n k 1), ∀ c < lN (leg n k 2), ∀ d < lN (leg n k 3), U (a, b) (c, d) = T (a, b) (c, d)) :
    S.Rep n k U := fun _ _ _ l x o => (h l x o).eq fun _ a _ b => have ⟨u, v⟩ := x.inv a b; congrArg _ (e _ u.1 _ u.2.1 _ v.1 _ v.2.1)
def Ok (n k c I K b : ℕ) := cnt b = 0 ∨ (JB n 1 ≠ 1 ∨ okl b (oa n k c I K 0) (oa n k c I K 1) = 1) ∧ ∀ l < cnt b, okp n k I K b l = 1
lemma Ok.op (h : Ok n k c I K b) (l) (a : l < cnt b) : okp n k I K b l = 1 := (h.resolve_left a.ne_bot).2 l a
def Zd (n k c I K : ℕ) := letI q (j) := LQ (leg n k j) (cls n k I K j); zd n k c (q 0) (q 1) (q 2) (q 3) = 1
lemma mkRep (Z : ∀ c < 4, ∀ I K, Ix n k I K → Zd n k c I K → bi n k c I K = 0 → ∀ i < rows (pk n k I K), ∀ j < cols (pk n k I K), blk n k c I K T i j = 0)
    (H : ∀ c < 4, ∀ I K b, Ix n k I K → bi n k c I K = b → Ok n k c I K b → (∀ l < cnt b, S.Pc (fp b + l) (pk n k I K)) → S.ef n k c I K b < BAD →
    sn 0 (rows (pk n k I K)) (cols (pk n k I K)) (blk n k c I K T - S.rep b) ≤ dec (S.ef n k c I K b)) : S.Rep n k (mt4 n k T) := by
  intro c I K l h e
  --> c I K : ℕ;  l : c < 4;  h : Ix n k I K;  e : S.EB (bi n k c I K) < 9223372036854775808
  --> ⊢ S.Bk (bi n k c I K) (pk n k I K) (blk n k c I K (mt4 n k T))
  have q (j) (l : j < 4 := by omega) := ((fact5 _ (pr_leg n k j 0).1).2 _ (h.cls l)).1
  --> q : ∀ (j : ℕ), autoParam (j < 4) mkRep._auto_1_1 → LQ (leg n k j) (cls n k I K j) < 4
  have z := fact7 n h.hn k h.k4 c l _ (q 0) _ (q 1) _ (q 2) _ (q 3)
  --> z : zc n (ks n k) c (LQ (leg n k 0) (cls n k I K 0)) (LQ (leg n k 1) (cls n k I K 1)) (LQ (leg n k 2) (cls n k I K 2)) (LQ (leg n k 3) (cls n k I K 3)) = 0
  have B := h.bi l; rw [((pr_leg ..).f h.hI).2.2.2.2, ((pr_leg ..).f h.hK).2.2.2.2] at B
  --> B : bi n k c I K = 0 ↔ PR n k c (xr (LQ (leg n k 0) (p1 (leg n k 0) (leg n k 1) I)) (LQ (leg n k 1) (p2 (leg n k 0) (leg n k 1) I))) (xr (LQ (leg n k 2) (p1 (leg n k 2) (leg n k 3) K)) (LQ (leg n k 3) (p2 (leg n k 2) (leg n k 3) K))) = 0
  cln [h.hk, zc, ← pty.eq_1] at z
  have M (i) (a : i < rows (pk n k I K)) (j) (b : j < cols (pk n k I K)) : blk n k c I K (mt4 n k T) i j = if JB n 10 = 1 ∧ (pty n k (cls n k I K) + (c + 1) / 2) % 2 = 1 then 0 else blk n k c I K T i j := by
    by_cases u : JB n 10 = 1 <;> simp [blk, mt4, u, gt_msk l, h.c4 (i := i) (j := j) a b]
  obtain ⟨u, z⟩ | ⟨u, z⟩ := ite_eq_iff.1 z
  --> u : JB n 10 = 1 ∧ (pty n k (cls n k I K) + (c + 1) / 2) % 2 = 1
  --> z : PR n k c (xr (LQ (leg n k 0) (cls n k I K 0)) (LQ (leg n k 1) (cls n k I K 1))) (xr (LQ (leg n k 2) (cls n k I K 2)) (LQ (leg n k 3) (cls n k I K 3))) = 0
  · rw [B.2 z]; /-> ⊢ S.Bk 0 (pk n k I K) (blk n k c I K (mt4 n k T)) -/ exact Bk.zero.eq fun i a j b => (M i a j b).trans (if_pos u)
  --> u : ¬(JB n 10 = 1 ∧ (pty n k (cls n k I K) + (c + 1) / 2) % 2 = 1)
  --> z : (if PR n k c (xr (LQ (leg n k 0) (cls n k I K 0)) (LQ (leg n k 1) (cls n k I K 1))) (xr (LQ (leg n k 2) (cls n k I K 2)) (LQ (leg n k 3) (cls n k I K 3))) ≠ 0 ∨ zd n k c (LQ (leg n k 0) (cls n k I K 0)) (LQ (leg n k 1) (cls n k I K 1)) (LQ (leg n k 2) (cls n k I K 2)) (LQ (leg n k 3) (cls n k I K 3)) = 1 then 0 else 1) = 0
  refine .eq ?_ fun i a j b => (M i a j b).trans (if_neg u)
  --> ⊢ S.Bk (bi n k c I K) (pk n k I K) (blk n k c I K T)
  by_cases v : bi n k c I K = 0
  --> v : bi n k c I K = 0
  · rw [v]; /-> ⊢ S.Bk 0 (pk n k I K) (blk n k c I K T) -/ exact Bk.zero.eq (Z c l I K h ((ite_lt (z.trans_lt one_pos)).resolve_left (not_not.2 (B.1 v))) v)
  --> v : ¬bi n k c I K = 0
  have o := fact8 (n / 25) (dlt (m := 2) h.hn).1 (n / 5 % 5) (by omega) (n % 5) (by omega)
  --> o : okn (n / 25 * 25 + n / 5 % 5 * 5 + n % 5) = 1
  simp only [show n / 25 * 25 + n / 5 % 5 * 5 + n % 5 = n by omega, okn, ite1] at o
  --> o : (∀ k < 3 + JB n 6 % 2, ∀ I < nI n k, ∀ c < 4, ∀ K < nK n k, bi n (ks n k) c I K = 0 ∨ ok n (ks n k) c I K (bi n (ks n k) c I K) = 1) ∧ True
  replace o := o.1 k (by have := h.hk; unfold ks at this; omega) I h.hI c l K h.hK
  --> o : bi n (ks n k) c I K = 0 ∨ ok n (ks n k) c I K (bi n (ks n k) c I K) = 1
  replace H := H c l I K _ h rfl
  --> H : Ok n k c I K (bi n k c I K) → (∀ l < cnt (bi n k c I K), S.Pc (fp (bi n k c I K) + l) (pk n k I K)) → S.ef n k c I K (bi n k c I K) < 1073741312 → … (blk n k c I K T - S.rep (bi n k c I K)) ≤ dec (S.ef n k c I K (bi n k c I K))
  simp only [h.hk, v, false_or, ok, ite1] at o
  --> o : (binv (bi n k c I K) / 16 % 64 = n ∧ binv (bi n k c I K) / 4 % 4 = k ∧ binv (bi n k c I K) % 4 = c ∧ binv (bi n k c I K) / 67108864 = I ∧ binv (bi n k c I K) / 1024 % 65536 = K ∧ (cnt (bi n k c I K) = 0 ∨ (JB n 1 ≠ 1 ∨ okl (bi n k c I K) (oa n k c I K 0) (oa n k c I K 1) = 1) ∧ ∀ l < cnt (bi n k c I K), okp n k I K (bi n k c I K) l = 1)) ∧ True
  clear * - o H e v h; generalize bi _ _ _ _ _ = b at *
  --> b : ℕ;  e : S.EB b < 9223372036854775808;  v : ¬b = 0
  --> H : Ok n k c I K b → (∀ l < cnt b, S.Pc (fp b + l) (pk n k I K)) → S.ef n k c I K b < 1073741312 → … (blk n k c I K T - S.rep b) ≤ dec (S.ef n k c I K b)
  --> o : (binv b / 16 % 64 = n ∧ binv b / 4 % 4 = k ∧ binv b % 4 = c ∧ binv b / 67108864 = I ∧ binv b / 1024 % 65536 = K ∧ (cnt b = 0 ∨ (JB n 1 ≠ 1 ∨ okl b (oa n k c I K 0) (oa n k c I K 1) = 1) ∧ ∀ l < cnt b, okp n k I K b l = 1)) ∧ True
  --> ⊢ S.Bk b (pk n k I K) (blk n k c I K T)
  have O : Ok n k c I K b := o.1.2.2.2.2.2
  obtain ⟨u, E⟩ := (eq_ite_iff.1 (((S.EB_ b).trans (if_neg v)).trans (S.E0_ _))).resolve_right fun h => e.ne h.2
  have w := ite_lt u; rw [if_pos w] at u E
  --> u : S.ef (binv (min (b - S.bo + S.bo) NBK) / 16 % 64) (binv (min (b - S.bo + S.bo) NBK) / 4 % 4) (binv (min (b - S.bo + S.bo) NBK) % 4) (binv (min (b - S.bo + S.bo) NBK) / 67108864) (binv (min (b - S.bo + S.bo) NBK) / 1024 % 65536) (b - S.bo + S.bo) < 1073741312
  --> w : 0 < b - S.bo ∧ b - S.bo + S.bo ≤ NBK ∧ b - S.bo + S.bo < MS (S.JZ * 256) ∧ pick (binv (min (b - S.bo + S.bo) NBK) / 16 % 64) (binv (min (b - S.bo + S.bo) NBK) / 4 % 4) (binv (min (b - S.bo + S.bo) NBK) / 67108864) (binv (min (b - S.bo + S.bo) NBK) / 1024 % 65536) (binv (min (b - S.bo + S.bo) NBK) / 16 % 64) 0 = 0
  simp only [min_eq_left w.2.1] at u E
  --> u : S.ef (binv (b - S.bo + S.bo) / 16 % 64) (binv (b - S.bo + S.bo) / 4 % 4) (binv (b - S.bo + S.bo) % 4) (binv (b - S.bo + S.bo) / 67108864) (binv (b - S.bo + S.bo) / 1024 % 65536) (b - S.bo + S.bo) < 1073741312
  simp only [show b - S.bo + S.bo = b by clear * - w; omega, o.1.1, o.1.2] at u E
  --> u : S.ef n k c I K b < 1073741312
  --> E : S.EB b = mk3 (S.bf (cnt b) 0 b (S.ef n k c I K b)) (S.bf (cnt b) 1 b (S.ef n k c I K b)) (S.ef n k c I K b)
  obtain ⟨p, q⟩ := mk3_lt (E ▸ e); rw [← E] at q
  --> p : S.bf (cnt b) 0 b (S.ef n k c I K b) < 1073741312
  --> q : ∀ j < 3, dec (sl (S.bf (cnt b) 0 b (S.ef n k c I K b)) (S.bf (cnt b) 1 b (S.ef n k c I K b)) (S.ef n k c I K b) 0 j) ≤ dec (fd j (S.EB b))
  generalize S.ef _ _ _ _ _ _ = x at *
  --> x : ℕ;  H : Ok n k c I K b → … → x < 1073741312 → … ≤ dec x;  u : x < 1073741312
  --> E : S.EB b = mk3 (S.bf (cnt b) 0 b x) (S.bf (cnt b) 1 b x) x;  p : S.bf (cnt b) 0 b x < 1073741312
  --> q : ∀ j < 3, dec (sl (S.bf (cnt b) 0 b x) (S.bf (cnt b) 1 b x) x 0 j) ≤ dec (fd j (S.EB b))
  have N (m) (a : m ≤ cnt b) (p : S.bf m 0 b x < BAD) : (∀ l < m, S.Pc (fp b + l) (pk n k I K)) ∧
      ∀ j < 2, dec x + sn j (rows (pk n k I K)) (cols (pk n k I K)) (∑ l ∈ range m, S.pce (fp b + l)) ≤ dec (S.bf m j b x) := by
    clear * - O a p; induction m with
    --> a : 0 ≤ cnt b;  p : S.bf 0 0 b x < 1073741312
    --> ⊢ (∀ l < 0, S.Pc (fp b + l) (pk n k I K)) ∧ ∀ j < 2, dec x + … (∑ l ∈ range 0, S.pce (fp b + l)) ≤ dec (S.bf 0 j b x)
    | zero => simp [S.bf_ 0 _ _ _ |>.trans (if_pos rfl)]
    | succ m ih =>
      --> ih : m ≤ cnt b → S.bf m 0 b x < 1073741312 → (∀ l < m, S.Pc (fp b + l) (pk n k I K)) ∧ ∀ j < 2, dec x + (sn j (rows (pk n k I K)) (cols (pk n k I K))) (∑ l ∈ range m, S.pce (fp b + l)) ≤ dec (S.bf m j b x)
      --> a : m + 1 ≤ cnt b;  p : S.bf (m + 1) 0 b x < 1073741312
      --> ⊢ (∀ l < m + 1, S.Pc (fp b + l) (pk n k I K)) ∧ ∀ j < 2, dec x + … (∑ l ∈ range (m + 1), S.pce (fp b + l)) ≤ dec (S.bf (m + 1) j b x)
      rw [S.bf_] at p; replace ih := ih (by omega) (ladd_lt p).1
      --> p : (if m + 1 = 0 then x else ladd (S.bf (m + 1 - 1) 0 b x) (fd 0 (S.PN (fp b + (m + 1 - 1) - S.po)))) < 1073741312
      --> ih : (∀ l < m, S.Pc (fp b + l) (pk n k I K)) ∧ ∀ j < 2, dec x + (sn j (rows (pk n k I K)) (cols (pk n k I K))) (∑ l ∈ range m, S.pce (fp b + l)) ≤ dec (S.bf m j b x)
      have P := S.pc (okd (O.op m a)).1 (fd_lt (ladd_lt p).2)
      --> P : S.Pc (fp b + m) (pk n k I K)
      refine ⟨Nat.forall_lt_succ_right.2 ⟨ih.1, P⟩, fun j l => ?_⟩
      --> j : ℕ;  l : j < 2
      grw [S.bf_, sum_range_succ, map_add_le_add, ← add_assoc]; /-> ⊢ dec x + … (∑ x ∈ range m, S.pce (fp b + x)) + (sn j (rows (pk n k I K)) (cols (pk n k I K))) (S.pce (fp b + m)) ≤ dec (if m + 1 = 0 then x else ladd (S.bf (m + 1 - 1) j b x) (fd j (S.PN (fp b + (m + 1 - 1) - S.po)))) -/ exact ladd' (ih.2 j l) (P.nb j l)
  obtain ⟨P, N⟩ := N _ le_rfl p
  --> P : ∀ l < cnt b, S.Pc (fp b + l) (pk n k I K)
  --> N : ∀ j < 2, dec x + … (∑ l ∈ range (cnt b), S.pce (fp b + l)) ≤ dec (S.bf (cnt b) j b x)
  replace H := H O P u
  --> H : (sn 0 (rows (pk n k I K)) (cols (pk n k I K))) (blk n k c I K T - S.rep b) ≤ dec x
  replace N (j) (l : j < 2) := (N j l).trans (le_trans (by interval_cases j <;> rfl) (q j (l.trans (by decide))))
  --> N : ∀ j < 2, … ≤ dec (fd j (S.EB b))
  exact ⟨P, H.trans (q 2 (by decide)), fun j l => (le_add_of_nonneg_left (dec0 _)).trans (N j l), fun j l => by
    --> j : ℕ;  l : j < 2
    --> ⊢ (sn j (rows (pk n k I K)) (cols (pk n k I K))) (blk n k c I K T) ≤ dec (fd j (S.EB b))
    grw [le_map_add_map_sub _ _ (S.rep b), sn_le (f := _ - _), H, add_comm]; /-> ⊢ dec x + (sn j (rows (pk n k I K)) (cols (pk n k I K))) (S.rep b) ≤ dec (fd j (S.EB b)) -/ exact N j l⟩
end Sto

lemma win_eq {q s e} (h : okq q s e = 1) : (q / 2048 % 128 = q / 262144 % 128 → ∀ x, win q x = 0) ∧
    ∀ x < 2 ^ 64, win q x * un e = ((x % 2 ^ (q / 262144 % 128) : ℕ) - (x % 2 ^ (q / 2048 % 128) : ℕ)) * un s := by
  simp only [win, slow, P2, add_zero]
  rw [okq, ite1] at h; unfold P2 at h
  --> h : ((q < 4294967296 ∨ q / 262144 % 128 = 64 ∧ q / 33554432 % 128 = 0 ∧ q / 2048 % 128 ≤ 32 ∧ q / 4294967296 * 2 ^ (q / 2048 % 128) = 4294967296) ∧ q / 262144 % 128 ≤ 64 ∧ (q / 2048 % 128 = q / 262144 % 128 ∨ q / 2048 % 128 < q / 262144 % 128 ∧ s + q / 2048 % 128 = e + q / 33554432 % 128)) ∧ 1 = 1
  --> ⊢ (long)
  generalize q / 2048 % 128 = a, q / 262144 % 128 = b, q / 33554432 % 128 = c, q / 4294967296 = m at *
  --> a b c m : ℕ
  --> h : ((q < 4294967296 ∨ b = 64 ∧ c = 0 ∧ a ≤ 32 ∧ m * 2 ^ a = 4294967296) ∧ b ≤ 64 ∧ (a = b ∨ a < b ∧ s + a = e + c)) ∧ 1 = 1
  --> ⊢ (a = b → ∀ (x : ℕ), (if 4294967296 ≤ q then x / 4294967296 * m + x % 4294967296 * m / 4294967296 else if a = b then 0 else (if b = 64 then x else x % 2 ^ b) / 2 ^ a * 2 ^ c) = 0) ∧ ∀ x < 2 ^ 64, ↑(if 4294967296 ≤ q then x / 4294967296 * m + x % 4294967296 * m / 4294967296 else if a = b then 0 else (if b = 64 then x else x % 2 ^ b) / 2 ^ a * 2 ^ c) * un e = (↑(x % 2 ^ b) - ↑(x % 2 ^ a)) * un s
  obtain ⟨⟨h, l, k⟩, -⟩ := h
  --> h : q < 4294967296 ∨ b = 64 ∧ c = 0 ∧ a ≤ 32 ∧ m * 2 ^ a = 4294967296;  l : b ≤ 64
  --> k : a = b ∨ a < b ∧ s + a = e + c
  refine ⟨fun e x => by rw [if_neg (by omega), if_pos e], fun x u => ?_⟩
  --> x : ℕ;  u : x < 2 ^ 64
  obtain k | ⟨k, w⟩ := k
  --> k : a = b
  · rw [if_neg (by omega)]; /-> ⊢ ↑(if a = b then 0 else …) * un e = … -/ simp [k]
  --> k : a < b;  w : s + a = e + c
  trans (x % 2 ^ b / 2 ^ a * 2 ^ c : ℕ) * un e
  --> ⊢ … = ↑(x % 2 ^ b / 2 ^ a * 2 ^ c) * un e
  · congr 2; split
    --> h✝ : 4294967296 ≤ q
    --> ⊢ x / 4294967296 * m + x % 4294967296 * m / 4294967296 = x % 2 ^ b / 2 ^ a * 2 ^ c
    · obtain ⟨rfl, rfl, -, h⟩ := h.resolve_left (by omega)
      --> l : 64 ≤ 64;  k : a < 64;  w : s + a = e + 0
      --> h✝ : q < 4294967296 ∨ 64 = 64 ∧ 0 = 0 ∧ a ≤ 32 ∧ m * 2 ^ a = 4294967296;  h : m * 2 ^ a = 4294967296
      --> ⊢ x / 4294967296 * m + x % 4294967296 * m / 4294967296 = x % 2 ^ 64 / 2 ^ a * 2 ^ 0
      have : 0 < m := by grind
      rw [Nat.mod_eq_of_lt u, pow_zero, mul_one, ← Nat.mul_div_mul_left x (2 ^ a) this, h]
      --> ⊢ x / 4294967296 * m + x % 4294967296 * m / 4294967296 = m * x / 4294967296
      nth_rw 3 [← Nat.div_add_mod x 4294967296]
      --> ⊢ … = m * (4294967296 * (x / 4294967296) + x % 4294967296) / 4294967296
      rw [mul_add, mul_left_comm, mul_comm m, mul_comm m]; /-> ⊢ … = (4294967296 * (x / 4294967296 * m) + x % 4294967296 * m) / 4294967296 -/ omega
    --> h✝ : ¬4294967296 ≤ q
    --> ⊢ (if a = b then 0 else (if b = 64 then x else x % 2 ^ b) / 2 ^ a * 2 ^ c) = x % 2 ^ b / 2 ^ a * 2 ^ c
    rw [if_neg k.ne, ite_eq_right_iff.2 fun h : b = 64 => (Nat.mod_eq_of_lt (h ▸ u)).symm]
  --> ⊢ ↑(x % 2 ^ b / 2 ^ a * 2 ^ c) * un e = (↑(x % 2 ^ b) - ↑(x % 2 ^ a)) * un s
  have d := Nat.div_add_mod (x % 2 ^ b) (2 ^ a)
  --> d : 2 ^ a * (x % 2 ^ b / 2 ^ a) + x % 2 ^ b % 2 ^ a = x % 2 ^ b
  rw [Nat.mod_mod_of_dvd _ (pow_dvd_pow 2 k.le)] at d
  --> d : 2 ^ a * (x % 2 ^ b / 2 ^ a) + x % 2 ^ a = x % 2 ^ b
  nth_rw 2 [← d]
  --> ⊢ ↑(x % 2 ^ b / 2 ^ a * 2 ^ c) * un e = (↑(2 ^ a * (x % 2 ^ b / 2 ^ a) + x % 2 ^ a) - ↑(x % 2 ^ a)) * un s
  push_cast; rw [mul_assoc, ← un_add, ← w, un_add]; /-> ⊢ ↑(x % 2 ^ b / 2 ^ a) * (2 ^ a * un s) = (2 ^ a * ↑(x % 2 ^ b / 2 ^ a) + ↑(x % 2 ^ a) - ↑(x % 2 ^ a)) * un s -/ ring
lemma un13 (x) : un (x + 512) = 2 ^ 13 * un (x + 499) := un_add (x + 499) 13
def xi (n k I K i j : ℕ) := letI f := xt (JB n 1) (pk n k I K) (if JB n 1 = 1 then pm n k I K 0 else JB n 4) (if JB n 1 = 1 then pm n k I K 1 else 0); f i 0 + f 0 j
def wn (b l : ℕ) (x : ℕ → ℕ) := ∑ t ∈ range (nt b), win (rq (fp b + l) t 1) (x t)
lemma cg (h : okp n k I K b l = 1) {t x y} (a : t < nt b)
    (e : rq (fp b + l) t 0 = pay n (tl b t) → rq (fp b + l) t 1 % 2048 = aux n (tl b t) → x = y) : win (rq (fp b + l) t 1) x = win (rq (fp b + l) t 1) y := by
  have := (okd h).2.2.2.2.2.2.2.2.1 t a
  --> this : okt n b l t = 1
  simp only [okt, okw, ite1] at this
  obtain ⟨⟨q, h | h, -⟩, -⟩ := this
  --> q : okq (rq (fp b + l) t 1) (tex n (tl b t)) (pex (fp b + l) + if l = 0 then 499 else 512) = 1
  --> h : rq (fp b + l) t 1 / 2048 % 128 = rq (fp b + l) t 1 / 262144 % 128
  · simp only [(win_eq q).1 h]
  --> q : okq (rq (fp b + l) t 1) (tex n (tl b t)) (pex (fp b + l) + if l = 0 then 499 else 512) = 1
  --> h : rq (fp b + l) t 0 = pay n (tl b t) ∧ rq (fp b + l) t 1 % 2048 = aux n (tl b t)
  · rw [e h.1 h.2]
lemma nt_pos {t} (h : t < nt b) : 0 < cnt b := by rw [nt] at h; /-> h : t < if cnt b = 0 then 0 else (fun xx yy zz => if yy = zz ∧ xx = yy ∧ xx / 2 = zz then junk xx xx xx xx xx xx xx xx xx xx xx xx xx xx xx xx xx xx xx xx xx xx xx xx xx xx xx xx xx xx xx xx xx xx xx xx xx xx xx xx xx xx xx xx xx xx xx xx xx xx xx xx xx xx xx xx xx xx xx xx xx xx xx xx xx xx xx xx xx xx / 94 else P1 xx) (fp b * 2) 0 1 % 65536 -/ grind
def lv (b l : ℕ) := un (pex (fp b + l) + if l = 0 then 499 else 512)
variable (h : ∀ l < cnt b, okp n k I K b l = 1)
include h
lemma lev {x : ℕ → ℕ} (u : ∀ t < nt b, x t < 2 ^ 64) : |∑ t ∈ range (nt b), x t * un (tex n (tl b t)) -
    ∑ l ∈ range (cnt b), wn b l x * lv b l - ∑ _ ∈ range (nt b), lv b 0 / 2| ≤ ∑ _ ∈ range (nt b), lv b 0 / 2 := by
  simp only [wn, Nat.cast_sum, sum_mul, sum_comm (s := range (cnt b)), ← sum_sub_distrib]
  --> ⊢ |∑ x_1 ∈ range (nt b), (↑(x x_1) * un (tex n (tl b x_1)) - ∑ x_2 ∈ range (cnt b), ↑(win (rq (fp b + x_2) x_1 1) (x x_1)) * lv b x_2 - lv b 0 / 2)| ≤ ∑ x ∈ range (nt b), lv b 0 / 2
  refine (abs_sum_le_sum_abs ..).trans (suml fun t a => ?_)
  --> t : ℕ;  a : t < nt b
  --> ⊢ |↑(x t) * un (tex n (tl b t)) - ∑ x_1 ∈ range (cnt b), ↑(win (rq (fp b + x_1) t 1) (x t)) * lv b x_1 - lv b 0 / 2| ≤ lv b 0 / 2
  have H (l e) := (okd (h l e)).2.2.2.2.2.2.2.2.1 t a
  --> H : ∀ l < cnt b, okt n b l t = 1
  simp only [okt, okw, ite1, and_true] at H
  have p := nt_pos a
  --> p : 0 < cnt b
  let F (l) : ℝ := (x t % 2 ^ ((if l = cnt b then 131072 else rq (fp b + l) t 1) / 2048 % 128) : ℕ) * un (tex n (tl b t))
  rw [sumc (g := fun l => F (l + 1) - F l) fun l e => by
    --> l : ℕ;  e : l < cnt b  ⊢ ↑(win (rq (fp b + l) t 1) (x t)) * lv b l = F (l + 1) - F l
    cln [F, lv, (win_eq (H l e).1).2 _ (u t a), (H l e).2.2.1, e.ne, sub_mul, ← add_assoc], sum_range_sub]
  --> ⊢ |↑(x t) * un (tex n (tl b t)) - (F (cnt b) - F 0) - lv b 0 / 2| ≤ lv b 0 / 2
  cln [F, p.ne, Nat.reduceDiv, Nat.reduceMod, ↓Nat.mod_eq_of_lt (u t a), sub_sub_cancel, lv]
  --> ⊢ |↑(x t % 2 ^ (rq (fp b + 0) t 1 / 2048 % 128)) * un (tex n (tl b t)) - un (pex (fp b + 0) + 499) / 2| ≤ un (pex (fp b + 0) + 499) / 2
  have := (H 0 p).2.2.2
  --> this : 0 < 0 ∨ rq (fp b + 0) t 1 / 2048 % 128 = 0 ∨ tex n (tl b t) + rq (fp b + 0) t 1 / 2048 % 128 ≤ pex (fp b + 0) + 499
  generalize _ % 128 = a, tex n _ = s, _ + 499 = e at this ⊢
  --> a s e : ℕ;  this : 0 < 0 ∨ a = 0 ∨ s + a ≤ e  ⊢ |↑(x t % 2 ^ a) * un s - un e / 2| ≤ un e / 2
  suffices (x t % 2 ^ a : ℕ) * un s ≤ un e by
    --> this : ↑(x t % 2 ^ a) * un s ≤ un e
    rw [abs_le]; /-> ⊢ -(un e / 2) ≤ ↑(x t % 2 ^ a) * un s - un e / 2 ∧ ↑(x t % 2 ^ a) * un s - un e / 2 ≤ un e / 2 -/ constructor <;> linarith [mul_nonneg (x t % 2 ^ a).cast_nonneg (un0 s).le]
  obtain rfl | h := this.resolve_left (by omega)
  --> a : t < nt b;  this : 0 < 0 ∨ 0 = 0 ∨ s + 0 ≤ e  ⊢ ↑(x t % 2 ^ 0) * un s ≤ un e
  · simp [Nat.mod_one, (un0 _).le]
  --> h : s + a ≤ e
  have := un0 s
  --> this : 0 < un s
  grw [Nat.mod_lt _ (by positivity), Nat.cast_pow, Nat.cast_two, ← un_add]; apply ex_le; /-> ⊢ ↑(s + a) - 1024 ≤ ↑e - 1024 -/ gcongr
lemma Sto.err (S : Sto) (e : pk n k I K = d) (P : ∀ l < cnt b, S.Pc (fp b + l) d) (F : ℕ → Mx) (H : ∀ i < rows d, ∀ j < cols d, ∃ x1 x2 y1 y2 : ℕ → ℕ,
    (∀ t < nt b, max (max (x1 t) (x2 t)) (max (y1 t) (y2 t)) < 2 ^ 64 ∧ F t i j = (x1 t + x2 t - y1 t - y2 t) * un (tex n (tl b t))) ∧
    ∀ l < cnt b, S.ent (fp b + l) (xi n k I K i j) = fin l (wn b l x1 + wn b l x2) (wn b l y1 + wn b l y2)) :
    sn 0 (rows d) (cols d) (∑ t ∈ range (nt b), F t - S.rep b) ≤ dec (rnd b) := by
  subst e; obtain p | p := (cnt b).eq_zero_or_pos
  --> P : ∀ l < cnt b, S.Pc (fp b + l) (pk n k I K)
  --> H : ∀ i < rows (pk n k I K), ∀ j < cols (pk n k I K), …;  p : cnt b = 0
  --> ⊢ (sn 0 (rows (pk n k I K)) (cols (pk n k I K))) (∑ t ∈ range (nt b), F t - S.rep b) ≤ dec (rnd b)
  · simp [Sto.rep, nt, p]
  --> P : ∀ l < cnt b, S.Pc (fp b + l) (pk n k I K)
  --> H : ∀ i < rows (pk n k I K), ∀ j < cols (pk n k I K), …;  p : cnt b > 0
  --> ⊢ (sn 0 (rows (pk n k I K)) (cols (pk n k I K))) (∑ t ∈ range (nt b), F t - S.rep b) ≤ dec (rnd b)
  have u : 0 < lv b 0 := un0 _
  refine (sn_ent (e := (4096 + 2 * nt b : ℕ) * lv b 0) (by positivity) fun i a j c => ?_).trans ?_
  --> i : ℕ;  a : i < rows (pk n k I K);  j : ℕ;  c : j < cols (pk n k I K)
  --> ⊢ |(∑ t ∈ range (nt b), F t - S.rep b) i j| ≤ ↑(4096 + 2 * nt b) * lv b 0
  · obtain ⟨x1, x2, y1, y2, f, e⟩ := H i a j c
    --> x1 x2 y1 y2 : ℕ → ℕ
    --> f : ∀ t < nt b, max (max (x1 t) (x2 t)) (max (y1 t) (y2 t)) < 2 ^ 64 ∧ F t i j = (↑(x1 t) + ↑(x2 t) - ↑(y1 t) - ↑(y2 t)) * un (tex n (tl b t))
    --> e : ∀ l < cnt b, S.ent (fp b + l) (xi n k I K i j) = fin l (wn b l x1 + wn b l x2) (wn b l y1 + wn b l y2)
    have L (x : ℕ → ℕ) (m : ∀ t, x t ≤ max (max (x1 t) (x2 t)) (max (y1 t) (y2 t)) := by omega) :=
      abs_le.1 (lev h fun t a => (m t).trans_lt (f t a).1)
    have : |∑ l ∈ range (cnt b), ((wn b l x1 + wn b l x2 - wn b l y1 - wn b l y2) * lv b l - S.pce (fp b + l) i j)| ≤
        ∑ l ∈ range (cnt b), (if l = 0 then 4096 else 0) * lv b l := (abs_sum_le_sum_abs ..).trans (suml fun l k => by
      --> h : ∀ l < cnt b, okp n k✝ I K b l = 1;  P : ∀ l < cnt b, S.Pc (fp b + l) (pk n k✝ I K)
      --> H : ∀ i < rows (pk n k✝ I K), ∀ j < cols (pk n k✝ I K), ∃ x1 x2 y1 y2, … ∧ ∀ l < cnt b, S.ent (fp b + l) (xi n k✝ I K i j) = …
      --> a : i < rows (pk n k✝ I K);  c : j < cols (pk n k✝ I K)
      --> e : ∀ l < cnt b, S.ent (fp b + l) (xi n k✝ I K i j) = fin l (wn b l x1 + wn b l x2) (wn b l y1 + wn b l y2)
      --> l : ℕ;  k : l < cnt b
      --> ⊢ |(↑(wn b l x1) + ↑(wn b l x2) - ↑(wn b l y1) - ↑(wn b l y2)) * lv b l - S.pce (fp b + l) i j| ≤ (if l = 0 then 4096 else 0) * lv b l
      have v := (P l k).val (i + 1) a j (c.trans_le (Sto.cols_le _))
      --> v : 0 < S.g (fp b + l) (i + 1) j ∧ S.g (fp b + l) (i + 1) j = if 0 < i + 1 ∧ j < cols (pk n k✝ I K) then S.ent (fp b + l) (XT (BS ((fp b + l) * 4 + 3) + (i + 1 - 1)) + XT (BS ((fp b + l) * 4 + 3) + (rows (pk n k✝ I K) + j))) else 16777216
      have o := (okd (h l k)).2.2.2.2.2.2.2.2.2
      --> o : (∀ i < rows (pk n k✝ I K), XT (BS ((fp b + l) * 4 + 3) + i) = xt (JB n 1) (pk n k✝ I K) (if JB n 1 = 1 then pm n k✝ I K 0 else JB n 4) (if JB n 1 = 1 then pm n k✝ I K 1 else 0) i 0) ∧ ∀ j < cols (pk n k✝ I K), XT (BS ((fp b + l) * 4 + 3) + (rows (pk n k✝ I K) + j)) = xt (JB n 1) (pk n k✝ I K) (if JB n 1 = 1 then pm n k✝ I K 0 else JB n 4) (if JB n 1 = 1 then pm n k✝ I K 1 else 0) 0 j
      rw [if_pos (by omega), Nat.add_sub_cancel, o.1 i a, o.2 j c, ← xi, e l k, fin] at v
      --> v : 0 < S.g (fp b + l) (i + 1) j ∧ S.g (fp b + l) (i + 1) j = if l = 0 then (wn b l x1 + wn b l x2 + 137438957568 - (wn b l y1 + wn b l y2)) / 8192 else wn b l x1 + wn b l x2 + 16777216 - (wn b l y1 + wn b l y2)
      have u : 0 < lv b l := un0 _
      have : S.pce (fp b + l) i j = (if l = 0 then 8192 else 1) * S.dig (fp b + l) i j * lv b l := by
        simp only [Sto.pce, lv, Pi.smul_apply, pw_un, smul_eq_mul]; split
        --> h✝ : l = 0
        --> ⊢ un (pex (fp b + l) + 512) * S.dig (fp b + l) i j = 8192 * S.dig (fp b + l) i j * un (pex (fp b + l) + 499)
        · rw [un13]; /-> ⊢ 2 ^ 13 * un (pex (fp b + l) + 499) * S.dig (fp b + l) i j = … -/ ring
        --> h✝ : ¬l = 0
        --> ⊢ un (pex (fp b + l) + 512) * S.dig (fp b + l) i j = 1 * S.dig (fp b + l) i j * un (pex (fp b + l) + 512)
        · ring
      rw [this, ← sub_mul, abs_mul, abs_of_pos u, Sto.dig]; gcongr
      --> ⊢ |… - ↑(wn b l y2) - (if l = 0 then 8192 else 1) * (↑(S.g (fp b + l) (i + 1) j) - 16777216)| ≤ if l = 0 then 4096 else 0
      clear * - v; rw [abs_le]; /-> ⊢ (-if l = 0 then 4096 else 0) ≤ … ∧ ↑(wn b l x1) + ↑(wn b l x2) - ↑(wn b l y1) - ↑(wn b l y2) - (if l = 0 then 8192 else 1) * (↑(S.g (fp b + l) (i + 1) j) - 16777216) ≤ if l = 0 then 4096 else 0 -/ split_ifs at * <;> norm_cast <;> simp only [Int.subNatNat_eq_coe] <;> omega)
    simp only [Pi.sub_apply, Sto.rep, Finset.sum_apply, sumc fun t a => (f t a).2]
    --> ⊢ |∑ i ∈ range (nt b), (↑(x1 i) + ↑(x2 i) - ↑(y1 i) - ↑(y2 i)) * un (tex n (tl b i)) - ∑ c ∈ range (cnt b), S.pce (fp b + c) i j| ≤ ↑(4096 + 2 * nt b) * lv b 0
    simp only [sum_const, card_range, nsmul_eq_mul] at L
    --> L : ∀ (x : ℕ → ℕ), autoParam (∀ (t : ℕ), x t ≤ max (max (x1 t) (x2 t)) (max (y1 t) (y2 t))) err._auto_1_3 → -(↑(nt b) * (lv b 0 / 2)) ≤ ∑ t ∈ range (nt b), ↑(x t) * un (tex n (tl b t)) - ∑ l ∈ range (cnt b), ↑(wn b l x) * lv b l - ↑(nt b) * (lv b 0 / 2) ∧ ∑ t ∈ range (nt b), ↑(x t) * un (tex n (tl b t)) - ∑ l ∈ range (cnt b), ↑(wn b l x) * lv b l - ↑(nt b) * (lv b 0 / 2) ≤ ↑(nt b) * (lv b 0 / 2)
    cln [abs_le, sub_mul, add_mul, sum_sub_distrib, sum_add_distrib, ite_mul, zero_mul, sum_ite_eq', mem_range, p] at this ⊢
    push_cast; constructor <;> linarith only [this, L x1, L x2, L y1, L y2]
  --> ⊢ ↑(4096 + 2 * nt b) * lv b 0 * √↑(rows (pk n k I K) * cols (pk n k I K)) ≤ dec (rnd b)
  rw [rnd, if_neg p.ne', show P0 (fp b * 4) = _ from (P 0 p).dd]
  --> ⊢ … ≤ dec (lmul (lmul (pex (fp b) * 1048576 + 1) (lsq (lg (rows (pk n k I K) * cols (pk n k I K))))) (lmul (lg (4096 + 2 * nt b)) 523239424))
  refine le_trans ?_ (lmul' (lmul' (pw_le _) (le_lsq ((Real.sq_sqrt (by positivity)).trans_le (le_lg _)))) (lmul' (le_lg _) (dec_k _ 0 13).ge))
  --> ⊢ … ≤ pw (pex (fp b)) * √↑… * (↑(4096 + 2 * nt b) * (2 ^ 0 / 2 ^ 13))
  cln [lv, add_zero]; rw [pw_un, un13]; /-> ⊢ ↑(4096 + 2 * nt b) * un (pex (fp b) + 499) * … ≤ 2 ^ 13 * un (pex (fp b) + 499) * … * … -/ linarith

end
end IS
end

section -- A.Ops


/-! Free tensors, sums and contractions. -/
open Finset Matrix Numerics
set_option maxHeartbeats 300000
set_option maxRecDepth 1000
namespace IS
noncomputable section
variable [FF] {n c p d b k I K l : ℕ} {A B : Sto} {T TA TB : T4}
lemma Free.sound (S : Free) (k) (h : n < 3) : ∃ T, S.Rep n k (mt4 n k T) := by
  let f (g : ℕ → ℕ → ℕ → ℕ → ℕ) (j) (x : ℕ × ℕ) := g (leg n k j) (leg n k (j + 1)) x.1 x.2
  let v (x y c) := S.rep (bi n k c (f pv1 0 x) (f pv1 2 y)) (f pv2 0 x) (f pv2 2 y)
  let T : T4 := fun x y => ⟨v x y 0, v x y 1, v x y 2, v x y 3⟩
  have H {c I K} (l : c < 4) (h : Ix n k I K) (i) (a : i < rows (pk n k I K)) (j) (b : j < cols (pk n k I K)) : blk n k c I K T i j = S.rep (bi n k c I K) i j := by
    interval_cases c <;> simp [blk, T, h.inv a b, v, f]
  refine ⟨T, S.mkRep (fun c l I K h _ e i a j b => by simp [H l h i a j b, e]) fun c l I K b h e _ _ _ => ?_⟩
  --> c : ℕ;  l : c < 4;  I K b : ℕ;  h : Ix n k I K;  e : bi n k c I K = b;  x✝² : Sto.Ok n k c I K b
  --> x✝¹ : ∀ l < cnt b, S.Pc (fp b + l) (pk n k I K);  x✝ : S.ef n k c I K b < 1073741312
  --> ⊢ (sn 0 (rows (pk n k I K)) (cols (pk n k I K))) (blk n k c I K T - S.rep b) ≤ dec (S.ef n k c I K b)
  exact (sn_congr (g := 0) fun i a j b => by simp [H l h i a j b, e]).trans_le (by simp)
lemma le_code {x} (h : code n x c < c) : x < dec (code n x c) := by
  have H (n c) : code n x c = c ∨ x < dec (code n x c) := by
    induction n generalizing c with
    --> h : code n x c✝ < c✝  ⊢ code 0 x c = c ∨ x < dec (code 0 x c)
    | zero => rw [code]; /-> ⊢ (if 0 = 0 then c else code (0 - 1) x (if x < dec (c - P2 (0 + 11)) then c - P2 (0 + 11) else c)) = c ∨ x < dec (if 0 = 0 then c else code (0 - 1) x (if x < dec (c - P2 (0 + 11)) then c - P2 (0 + 11) else c)) -/ simp
    --> ih : ∀ (c : ℕ), code n x c = c ∨ x < dec (code n x c)
    --> ⊢ code (n + 1) x c = c ∨ x < dec (code (n + 1) x c)
    | succ n ih => rw [code]; /-> ⊢ (if n + 1 = 0 then c else code (n + 1 - 1) x (if x < dec (c - P2 (n + 1 + 11)) then c - P2 (n + 1 + 11) else c)) = c ∨ x < dec (if n + 1 = 0 then c else code (n + 1 - 1) x (if x < dec (c - P2 (n + 1 + 11)) then c - P2 (n + 1 + 11) else c)) -/ grind
  exact (H n c).resolve_left h.ne
lemma Free.leaf (S : Free) (u : ¬n < 3) (H : ∀ c < 4, ∀ I K, Ix n k I K → ∀ i < rows (pk n k I K), ∀ j < cols (pk n k I K),
    blk n k c I K T i j = rv n k c I K i j ∧ (Sto.Zd n k c I K → bi n k c I K = 0 → blk n k c I K T i j = 0)) : S.Rep n k (mt4 n k T) :=
  S.mkRep (fun c l I K h z e i a j b => (H c l I K h i a j b).2 z e) fun c l I K b h _ _ _ e => by
    --> ⊢ (sn 0 (rows (pk n k I K)) (cols (pk n k I K))) (blk n k c I K T - S.rep b) ≤ dec (S.ef n k c I K b)
    have E (m i j) : S.rp m b i j = ∑ l ∈ range m, S.pce (fp b + l) i j := by
      clear * -; induction m <;> rw [S.rp_] <;> simp [sum_range_succ, Sto.pce, Sto.dig, Sto.g, *]
    rw [S.ef_, if_neg u] at e ⊢
    --> e : code 18 (√(∑ i ∈ range (rows (pk n k I K)), ∑ j ∈ range (cols (pk n k I K)), (rv n k c I K i j - S.rp (cnt b) b i j) ^ 2) + tiny) 1073741824 < 1073741312
    --> ⊢ … ≤ dec (code 18 (√(∑ i ∈ range (rows (pk n k I K)), ∑ j ∈ range (cols (pk n k I K)), (rv n k c I K i j - S.rp (cnt b) b i j) ^ 2) + tiny) 1073741824)
    refine le_trans (le_add_of_le_of_nonneg (Real.le_sqrt_of_sq_le ?_) (by norm_num [tiny])) (le_code (e.trans (by decide))).le
    --> ⊢ … ^ 2 ≤ ∑ i ∈ range (rows (pk n k I K)), …
    exact sn_sq.trans_le (suml fun i a => suml fun j b => by simp [H c l I K h i a j b, E, Sto.rep])
lemma Lg.ix {m a} (g : Lg m n p a b) (h : Ix n k I K) : oc n k I K p b < ln (leg m k a) * ln (leg m k (a + 1)) := by
  simpa only [g.eq] using (h.oc p b).1
lemma JB_lt : ∀ n < 50, ∀ i < 2, JB n (2 + i) < 50 := by decide +kernel
abbrev Alt (n k i p : ℕ) := ks (JB n (2 + i)) k = k ∧ Pm p ∧ Lg (JB n (2 + i)) n p 0 0 ∧ Lg (JB n (2 + i)) n p 2 2
def LinH (A : Sto) (n k i : ℕ) (T : T4) := ∃ U, (i ≤ JB n 5 → A.Rep (JB n (2 + i)) k U) ∧ ∀ j < 8, letI p := JB n (16 + 8 * i + j); Alt n k i p ∧ pmt p U = T
def Via (A : Sto) (n k I K p b : ℕ) (X : Mx) := ∃ d f, A.Bk b d f ∧ (rows d = ds p (dim n k I K) 0 ∧ cols d = ds p (dim n k I K) 2) ∧
  ∀ i < rows (pk n k I K), ∀ j < cols (pk n k I K), X i j = pml p (dim n k I K) f i j
lemma LinH.via {i j} (H : LinH A n k i T) (h : Ix n k I K) (l : c < 4) (u : i < 2) (e : j < 8) : letI p := JB n (16 + 8 * i + j)
    letI b := bi (JB n (2 + i)) k c (oc n k I K p 0) (oc n k I K p 2)
    Pm p ∧ (JB n 1 = 1 → Sto.Zd n k c I K → b = 0) ∧ (A.EB b < NO → (_ : i ≤ JB n 5 := by assumption) → Via A n k I K p b (blk n k c I K T)) ∧ Via A n k I K p 0 0 := by
  obtain ⟨U, R, H⟩ := H
  --> U : T4;  R : i ≤ JB n 5 → A.Rep (JB n (2 + i)) k U
  --> H : ∀ j < 8, Alt n k i (JB n (16 + 8 * i + j)) ∧ pmt (JB n (16 + 8 * i + j)) U = T
  obtain ⟨⟨s, m, f, g⟩, rfl⟩ := H j e
  --> s : ks (JB n (2 + i)) k = k;  m : Pm (JB n (16 + 8 * i + j))
  --> f : Lg (JB n (2 + i)) n (JB n (16 + 8 * i + j)) 0 0
  --> g : Lg (JB n (2 + i)) n (JB n (16 + 8 * i + j)) 2 2
  --> H : ∀ j_1 < 8, Alt n k i (JB n (16 + 8 * i + j_1)) ∧ pmt (JB n (16 + 8 * i + j_1)) U = pmt (JB n (16 + 8 * i + j)) U
  --> ⊢ Pm (JB n (16 + 8 * i + j)) ∧ … ∧ (… → autoParam (i ≤ JB n 5) via._auto_1 → Via A n k I K (JB n (16 + 8 * i + j)) … (blk n k c I K (pmt (JB n (16 + 8 * i + j)) U))) ∧ …
  have x : Ix _ k _ _ := ⟨JB_lt n h.hn i u, s, f.ix h, g.ix h⟩
  --> x : Ix (JB n (2 + i)) k (oc n k I K (JB n (16 + 8 * i + j)) 0) (oc n k I K (JB n (16 + 8 * i + j)) 2)
  refine ⟨m, fun v z => ?_, fun o w => ⟨_, _, R w l x o, ?_, fun i a j b => ?_⟩, _, 0, .zero, x.rc.imp (·.trans ?_) (·.trans ?_), fun _ _ _ _ => rfl⟩
  --> v : JB n 1 = 1;  z : Sto.Zd n k c I K
  --> ⊢ bi (JB n (2 + i)) k c (oc n k I K (JB n (16 + 8 * i + j)) 0) (oc n k I K (JB n (16 + 8 * i + j)) 2) = 0
  · cln [Sto.Zd, zd, ite1, v, one_ne_zero] at z
    --> z : (∀ i < 2, ∀ j < 8, PR (JB n (2 + i)) k c (oq (LQ (leg n k 0) (cls n k I K 0)) (LQ (leg n k 1) (cls n k I K 1)) (LQ (leg n k 2) (cls n k I K 2)) (LQ (leg n k 3) (cls n k I K 3)) (JB n (16 + 8 * i + j)) 0) (oq (LQ (leg n k 0) (cls n k I K 0)) (LQ (leg n k 1) (cls n k I K 1)) (LQ (leg n k 2) (cls n k I K 2)) (LQ (leg n k 3) (cls n k I K 3)) (JB n (16 + 8 * i + j)) 2) = 0) ∧ True
    simp only [x.bi l, f.eq, g.eq, h.pq, z.1 i u j e]
  --> o : A.EB (bi (JB n (2 + i)) k c (oc n k I K (JB n (16 + 8 * i + j)) 0) (oc n k I K (JB n (16 + 8 * i + j)) 2)) < 9223372036854775808
  --> w : i ≤ JB n 5
  --> ⊢ rows (pk (JB n (2 + i)) k … …) = ds (JB n (16 + 8 * i + j)) (dim n k I K) 0 ∧ cols (pk (JB n (2 + i)) k … …) = ds (JB n (16 + 8 * i + j)) (dim n k I K) 2
  any_goals simp only [x.rc, f.eq, g.eq, h.oc, and_self]
  --> u : i✝ < 2;  e : j✝ < 8;  R : i✝ ≤ JB n 5 → A.Rep (JB n (2 + i✝)) k U;  s : ks (JB n (2 + i✝)) k = k
  --> m : Pm (JB n (16 + 8 * i✝ + j✝));  f : Lg (JB n (2 + i✝)) n (JB n (16 + 8 * i✝ + j✝)) 0 0
  --> g : Lg (JB n (2 + i✝)) n (JB n (16 + 8 * i✝ + j✝)) 2 2
  --> H : ∀ j < 8, Alt n k i✝ (JB n (16 + 8 * i✝ + j)) ∧ pmt (JB n (16 + 8 * i✝ + j)) U = pmt (JB n (16 + 8 * i✝ + j✝)) U
  --> x : Ix (JB n (2 + i✝)) k (oc n k I K (JB n (16 + 8 * i✝ + j✝)) 0) (oc n k I K (JB n (16 + 8 * i✝ + j✝)) 2)
  --> o : A.EB (bi (JB n (2 + i✝)) k c (oc n k I K (JB n (16 + 8 * i✝ + j✝)) 0) (oc n k I K (JB n (16 + 8 * i✝ + j✝)) 2)) < 9223372036854775808
  --> w : i✝ ≤ JB n 5;  a : i < rows (pk n k I K);  b : j < cols (pk n k I K)
  --> ⊢ blk n k c I K (pmt (JB n (16 + 8 * i✝ + j✝)) U) i j = pml (JB n (16 + 8 * i✝ + j✝)) (dim n k I K) (blk (JB n (2 + i✝)) k c (oc n k I K (JB n (16 + 8 * i✝ + j✝)) 0) (oc n k I K (JB n (16 + 8 * i✝ + j✝)) 2) U) i j
  simp only [blk, pml, pmt, f.eq, g.eq, (h.oc _ _).2.2 i j a b]
lemma gt_k (a x) : gt c (.k a * x) = a * gt c x := k_get ..
lemma Ix.dd (h : Ix n k I K) (e : pk n k I K = d) : d % 1024 = dim n k I K 0 ∧ d / 1024 % 1024 = dim n k I K 1 ∧
    d / 1048576 % 1024 = dim n k I K 2 ∧ d / 1073741824 % 1024 = dim n k I K 3 := by simp [← h.dj, e, Numerics.dj]
lemma q4s (p) : p / 1 % 4 = q4 p 0 ∧ p / 4 % 4 = q4 p 1 ∧ p / 16 % 4 = q4 p 2 ∧ p / 64 % 4 = q4 p 3 := by simp [q4]
macro "sel" "[" t:Lean.Parser.Tactic.simpLemma,* "]" : tactic => `(tactic| cln [q4s, ← sl.eq_1, ← xs.eq_1,
  sl_eq _ (q4_lt _ _), ← ps.eq_1 _ _ _ _ 0, ← ps.eq_1 _ _ _ _ 2, ← fin.eq_1, ← win.eq_1, $t,*])
lemma sn_sg {r} (f : Mx) (p) [Decidable p] : sn 0 r c ((if p then -1 else 1 : ℝ) • f) = sn 0 r c f := by split <;> simp
lemma Ix.ds (h : Ix n k I K) (p a) : dsz (pk n k I K) p a = ds p (dim n k I K) a := by simp [dsz, h.dj, q4_lt, IS.ds]
lemma Ix.xi (h : Ix n k I K) (i j) : letI f (p) := ps p (dim n k I K) i j; letI g (p) := f p 0 * ((IS.ds p (dim n k I K) 2 + 3) / 4 * 2) * 2 + f p 2
    xi n k I K i j = if JB n 1 = 1 then g (pm n k I K 1) * 4294967296 + g (pm n k I K 0) else f (JB n 4) 2 * 4294967296 + f (JB n 4) 0 := by
  have H (d l) : xs d i j l = xs d i 0 l + xs d 0 j l := by unfold xs sl; /-> ⊢ (if l = 0 then i / d 1 else if l = 1 then i % d 1 else if l = 2 then j / d 3 else j % d 3) = (if l = 0 then i / d 1 else if l = 1 then i % d 1 else if l = 2 then 0 / d 3 else 0 % d 3) + if l = 0 then 0 / d 1 else if l = 1 then 0 % d 1 else if l = 2 then j / d 3 else j % d 3 -/ split_ifs <;> simp
  by_cases e : JB n 1 = 1 <;> sel [IS.xi, xt, h.dd rfl, e, ne_eq, not_true, not_false_iff] <;> simp only [ps, H, IS.ds] <;> ring
lemma rq_eq (p t j) : RC ((BS (p * 4 + 1) + t) * 2 + j) = rq p t j := by cln [rq]
def mu' (n k : ℕ) (f : ℕ → ℕ) := mu4 (JB n 8) (min k 2) (f 0) (f 1) (f 2) (f 3)
def wt' (m n k : ℕ) (f : ℕ → ℕ) := letI w (j) : ℝ := WT (q4 m j) (leg n k j) (f j) / 256; w 0 * w 1 * w 2 * w 3
lemma wt_eq (m) : Numerics.wt m n k I K / 4294967296 = wt' m n k (cls n k I K) := by simp [Numerics.wt, wt']; /-> ⊢ ↑(WT (q4 m 0) (leg n k 0) (cls n k I K 0)) * ↑(WT (q4 m 1) (leg n k 1) (cls n k I K 1)) * ↑(WT (q4 m 2) (leg n k 2) (cls n k I K 2)) * ↑(WT (q4 m 3) (leg n k 3) (cls n k I K 3)) / 4294967296 = ↑(WT (q4 m 0) (leg n k 0) (cls n k I K 0)) / 256 * (↑(WT (q4 m 1) (leg n k 1) (cls n k I K 1)) / 256) * (↑(WT (q4 m 2) (leg n k 2) (cls n k I K 2)) / 256) * (↑(WT (q4 m 3) (leg n k 3) (cls n k I K 3)) / 256) -/ ring
theorem Lin.sound (S : Lin A B) (HA : LinH A n k 0 TA) (HB : LinH B n k 1 TB) (J : JB n 1 = 1) : S.Rep n k (mt4 n k fun x y =>
    .k (mu' n k (c4 n k x y) * wt' (JB n 7) n k (c4 n k x y)) * (TA x y + (if JB n 5 = 1 then -1 else 1 : ℤ) • if 1 ≤ JB n 5 then TB x y else 0)) := by
  refine S.mkRep (fun c l I K h z _ i a j b => ?_) fun c hc I K b h _ op P E => ?_
  --> c : ℕ;  l : c < 4;  I K : ℕ;  h : Ix n k I K;  z : Sto.Zd n k c I K;  x✝ : bi n k c I K = 0;  i : ℕ
  --> a : i < rows (pk n k I K);  j : ℕ;  b : j < cols (pk n k I K)  ⊢ blk n k c I K (fun x y => …) i j = 0
  · have H {A s T} (H : LinH A n k s T) (u : s < 2) (w : s ≤ JB n 5) : blk n k c I K T i j = 0 := by
      obtain ⟨-, e, V, -⟩ := H.via (j := 0) h l u (by omega)
      --> e : JB n 1 = 1 → Sto.Zd n k c I K → bi (JB n (2 + s)) k c (oc n k I K (JB n (16 + 8 * s + 0)) 0) (oc n k I K (JB n (16 + 8 * s + 0)) 2) = 0
      --> V : A.EB (bi (JB n (2 + s)) k c (oc n k I K (JB n (16 + 8 * s + 0)) 0) (oc n k I K (JB n (16 + 8 * s + 0)) 2)) < 9223372036854775808 → autoParam (s ≤ JB n 5) LinH.via._auto_1 → Via A n k I K (JB n (16 + 8 * s + 0)) (bi (JB n (2 + s)) k c (oc n k I K (JB n (16 + 8 * s + 0)) 0) (oc n k I K (JB n (16 + 8 * s + 0)) 2)) (blk n k c I K T)
      rw [e J z] at V; obtain ⟨d, f, F, r, e⟩ := V (by simp)
      --> V : A.EB 0 < 9223372036854775808 → … → Via A n k I K (JB n (16 + 8 * s + 0)) 0 (blk n k c I K T)
      --> d : ℕ;  f : Mx;  F : A.Bk 0 d f
      --> r : rows d = ds (JB n (16 + 8 * s + 0)) (dim n k I K) 0 ∧ cols d = ds (JB n (16 + 8 * s + 0)) (dim n k I K) 2
      --> e : ∀ i < rows (pk n k I K), ∀ j < cols (pk n k I K), blk n k c I K T i j = pml (JB n (16 + 8 * s + 0)) (dim n k I K) f i j
      have L := ps_lt (a.trans_eq h.hr) (b.trans_eq h.hc)
      --> L : ∀ (p l : ℕ), ps p (dim n k I K) i j l < ds p (dim n k I K) l
      exact (e i a j b).trans ((A.zero.1 ▸ F.nf).zero (r.1 ▸ L ..) (r.2 ▸ L ..))
    simp +contextual only [blk] at H; simp +contextual only [blk, gt_k, map_add, map_zsmul, apply_ite (gt c), H HA two_pos (by omega), H HB one_lt_two]; /-> H : ∀ {A : Sto} {s : ℕ} {T : T4}, LinH A n k s T → s < 2 → s ≤ JB n 5 → (gt c) (T (px (leg n k 0) (leg n k 1) I i) (px (leg n k 2) (leg n k 3) K j)) = 0  ⊢ ↑(mu' n k (c4 n k (px (leg n k 0) (leg n k 1) I i) (px (leg n k 2) (leg n k 3) K j))) * wt' (JB n 7) n k (c4 n k (px (leg n k 0) (leg n k 1) I i) (px (leg n k 2) (leg n k 3) K j)) * (0 + (if JB n 5 = 1 then -1 else 1) • if 1 ≤ JB n 5 then 0 else (gt c) 0) = 0 -/ simp
  --> c : ℕ;  hc : c < 4;  I K b : ℕ;  h : Ix n k I K;  x✝ : bi n k c I K = b;  op : Sto.Ok n k c I K b
  --> P : ∀ l < cnt b, S.Pc (fp b + l) (pk n k I K);  E : S.ef n k c I K b < 1073741312
  --> ⊢ (sn 0 (rows (pk n k I K)) (cols (pk n k I K))) ((blk n k c I K …) - S.rep b) ≤ dec (S.ef n k c I K b)
  have V {A s T} (H : LinH A n k s T) (u) := H.via h hc u (Nat.mod_lt (pick n k I K (JB n (2 + s)) (16 + 8 * s)) (by omega))
  simp only [← pm.eq_1] at V; simp only [S.ef_] at E ⊢; replace E := ite_lt E; rw [if_pos E]
  --> E : A.EB (oa n k c I K 0) < 9223372036854775808 ∧ B.EB (oa n k c I K 1) < 9223372036854775808
  --> ⊢ … ≤ dec (ladd (rnd b) (lmul (ladd (fd (if cnt b = 0 then 0 else 2) (A.EB (oa n k c I K 0))) (fd (if cnt b = 0 then 0 else 2) (B.EB (oa n k c I K 1)))) (lmul (lg (fac n k I K)) 503316480)))
  obtain ⟨da, f, F, r0, e0⟩ : Via A n k I K (pm n k I K 0) (oa n k c I K 0) (blk n k c I K TA) := by
    cln [oa, zero_le] at E ⊢; /-> E : A.EB (bi (JB n (2 + 0)) k c (oc n k I K (pm n k I K 0) 0) (oc n k I K (pm n k I K 0) 2)) < 9223372036854775808 ∧ B.EB (if 1 ≤ JB n 5 then bi (JB n (2 + 1)) k c (oc n k I K (pm n k I K 1) 0) (oc n k I K (pm n k I K 1) 2) else 0) < 9223372036854775808  ⊢ Via A n k I K (pm n k I K 0) (bi (JB n (2 + 0)) k c (oc n k I K (pm n k I K 0) 0) (oc n k I K (pm n k I K 0) 2)) (blk n k c I K TA) -/ exact (V HA two_pos).2.2.1 E.1 (by omega)
  obtain ⟨db, g, G, r1, e1⟩ : Via B n k I K (pm n k I K 1) (oa n k c I K 1) (if 1 ≤ JB n 5 then blk n k c I K TB else 0) := by
    by_cases u : 1 ≤ JB n 5 <;> cln [oa, u] at E ⊢
    --> u : 1 ≤ JB n 5
    --> E : A.EB (if 0 ≤ JB n 5 then bi (JB n (2 + 0)) k c (oc n k I K (pm n k I K 0) 0) (oc n k I K (pm n k I K 0) 2) else 0) < 9223372036854775808 ∧ B.EB (bi (JB n (2 + 1)) k c (oc n k I K (pm n k I K 1) 0) (oc n k I K (pm n k I K 1) 2)) < 9223372036854775808
    --> ⊢ Via B n k I K (pm n k I K 1) (bi (JB n (2 + 1)) k c (oc n k I K (pm n k I K 1) 0) (oc n k I K (pm n k I K 1) 2)) (blk n k c I K TB)
    exacts [(V HB one_lt_two).2.2.1 E.2, (V HB one_lt_two).2.2.2]
  have m0 := (V HA two_pos).1; have m1 := (V HB one_lt_two).1; have ob := op; have X := h.xi
  --> m0 : Pm (pm n k I K 0);  m1 : Pm (pm n k I K 1);  ob : Sto.Ok n k c I K b
  have O (l a) := okd (op.op l a); clear V HA HB E
  cln [Sto.Ok, J, okl, ite1, ne_eq, not_true, false_or, and_true, pf, one_ne_zero, h.ds] at ob X O
  --> ob : cnt b = 0 ∨ (nt b = cnt (oa n k c I K 0) + cnt (oa n k c I K 1) ∧ ∀ t < nt b, tl b t = if t < cnt (oa n k c I K 0) then (fp (oa n k c I K 0) + t) * 2 + 0 else (fp (oa n k c I K 1) + (t - cnt (oa n k c I K 0))) * 2 + 1) ∧ ∀ l < cnt b, okp n k I K b l = 1
  --> X : ∀ (i j : ℕ), xi n k I K i j = (ps (pm n k I K 1) (dim n k I K) i j 0 * ((ds (pm n k I K 1) (dim n k I K) 2 + 3) / 4 * 2) * 2 + ps (pm n k I K 1) (dim n k I K) i j 2) * 4294967296 + (ps (pm n k I K 0) (dim n k I K) i j 0 * ((ds (pm n k I K 0) (dim n k I K) 2 + 3) / 4 * 2) * 2 + ps (pm n k I K 0) (dim n k I K) i j 2)
  generalize oa n k c I K 0 = a, oa n k c I K 1 = z, pm n k I K 0 = p, pm n k I K 1 = q at *
  --> a z p q : ℕ;  F : A.Bk a da f;  r0 : rows da = ds p (dim n k I K) 0 ∧ cols da = ds p (dim n k I K) 2
  --> e0 : ∀ i < rows (pk n k I K), ∀ j < cols (pk n k I K), blk n k c I K TA i j = pml p (dim n k I K) f i j
  --> G : B.Bk z db g;  r1 : rows db = ds q (dim n k I K) 0 ∧ cols db = ds q (dim n k I K) 2
  --> e1 : ∀ i < rows (pk n k I K), ∀ j < cols (pk n k I K), … = pml q (dim n k I K) g i j;  m0 : Pm p
  --> m1 : Pm q
  --> ob : cnt b = 0 ∨ (nt b = cnt a + cnt z ∧ ∀ t < nt b, tl b t = if t < cnt a then (fp a + t) * 2 + 0 else (fp z + (t - cnt a)) * 2 + 1) ∧ ∀ l < cnt b, okp n k I K b l = 1
  --> X : ∀ (i j : ℕ), xi n k I K i j = (ps q (dim n k I K) i j 0 * ((ds q (dim n k I K) 2 + 3) / 4 * 2) * 2 + ps q (dim n k I K) i j 2) * 4294967296 + (ps p (dim n k I K) i j 0 * ((ds p (dim n k I K) 2 + 3) / 4 * 2) * 2 + ps p (dim n k I K) i j 2)
  --> ⊢ … ≤ dec (ladd (rnd b) (lmul (ladd (fd (if cnt b = 0 then 0 else 2) (A.EB a)) (fd (if cnt b = 0 then 0 else 2) (B.EB z))) (lmul (lg (fac n k I K)) 503316480)))
  let L : Mx × Mx →+ Mx := .mk' (fun f => (fac n k I K / 4294967296 : ℝ) • (pml p (dim n k I K) f.1 + (if JB n 5 = 1 then -1 else 1 : ℝ) • pml q (dim n k I K) f.2))
    (by intros; ext; simp [pml, -ite_smul, -ite_mul]; /-> a✝ b✝ : Mx × Mx  ⊢ (long) -/ ring)
  have N {f g x y} (a : sn 0 (rows da) (cols da) f ≤ dec x) (b : sn 0 (rows db) (cols db) g ≤ dec y) :
      sn 0 (rows (pk n k I K)) (cols (pk n k I K)) (L (f, g)) ≤ dec (lmul (ladd x y) (lmul (lg (fac n k I K)) 503316480)) := by
    simp only [r0, r1, h.hr, h.hc] at a b ⊢
    --> a : (sn 0 (ds p (dim n k I K) 0) (ds p (dim n k I K) 2)) f ≤ dec x
    --> b : (sn 0 (ds q (dim n k I K) 0) (ds q (dim n k I K) 2)) g ≤ dec y
    --> ⊢ (sn 0 (dim n k I K 0 * dim n k I K 1) (dim n k I K 2 * dim n k I K 3)) (L (f, g)) ≤ …
    exact (sn_smul (by positivity) _).trans (lmul' ((map_add_le_add ..).trans (ladd' (m0.le.trans a) ((sn_sg ..).trans_le (m1.le.trans b))))
      (le_trans (by linarith) (lmul' (le_lg _) (dec_k _ 0 32).ge)))
  rw [sn_congr (g := L (f, g) - S.rep b) fun i a j b => by
    --> x✝ : bi n k c I K = b✝;  op : Sto.Ok n k c I K b✝;  P : ∀ l < cnt b✝, S.Pc (fp b✝ + l) (pk n k I K)
    --> F : A.Bk a✝ da f
    --> ob : cnt b✝ = 0 ∨ (nt b✝ = cnt a✝ + cnt z ∧ ∀ t < nt b✝, tl b✝ t = if t < cnt a✝ then (fp a✝ + t) * 2 + 0 else (fp z + (t - cnt a✝)) * 2 + 1) ∧ ∀ l < cnt b✝, okp n k I K b✝ l = 1
    --> i : ℕ;  a : i < rows (pk n k I K);  j : ℕ;  b : j < cols (pk n k I K)
    --> ⊢ (… - S.rep b✝) i j = (L (f, g) - S.rep b✝) i j
    simp only [L, AddMonoidHom.mk'_apply, Pi.add_apply, Pi.sub_apply, Pi.smul_apply, ← e0 i a j b, ← e1 i a j b, ite_apply, blk, gt_k, h.c4 a b, map_add, map_zsmul, apply_ite (gt c)]
    simp [fac, mul_div_assoc, wt_eq, mu, mu']]
  --> ⊢ … (L (f, g) - S.rep b) ≤ …
  split
  --> h✝ : cnt b = 0
  --> ⊢ … ≤ dec (ladd (rnd b) (lmul (ladd (fd 0 (A.EB a)) (fd 0 (B.EB z))) (lmul (lg (fac n k I K)) 503316480)))
  · rw [Sto.rep, ‹cnt b = 0›, sum_range_zero, sub_zero]; /-> ⊢ (sn 0 (rows (pk n k I K)) (cols (pk n k I K))) (L (f, g)) ≤ dec (ladd (rnd b) (lmul (ladd (fd 0 (A.EB a)) (fd 0 (B.EB z))) (lmul (lg (fac n k I K)) 503316480))) -/ exact (zero_add _).ge.trans (ladd' (dec0 _) (N (F.nf 0 two_pos) (G.nf 0 two_pos)))
  --> h✝ : ¬cnt b = 0
  --> ⊢ … ≤ dec (ladd (rnd b) (lmul (ladd (fd 2 (A.EB a)) (fd 2 (B.EB z))) (lmul (lg (fac n k I K)) 503316480)))
  obtain ⟨⟨nt, tl⟩, -⟩ := ob.resolve_left ‹_›
  --> nt : Numerics.nt b = cnt a + cnt z
  --> tl : ∀ t < Numerics.nt b, Numerics.tl b t = if t < cnt a then (fp a + t) * 2 + 0 else (fp z + (t - cnt a)) * 2 + 1
  refine (le_map_add_map_sub _ _ (L (A.rep a, B.rep z) - S.rep b)).trans (ladd' ?_ (by rw [sub_sub_sub_cancel_right, ← map_sub]; /-> ⊢ … (L ((f, g) - (A.rep a, B.rep z))) ≤ dec … -/ exact N F.er G.er))
  --> ⊢ (sn 0 (rows (pk n k I K)) (cols (pk n k I K))) (L (A.rep a, B.rep z) - S.rep b) ≤ dec (rnd b)
  refine le_trans ?_ (S.err op.op rfl P
    (fun t => L (if t < cnt a then (A.pce (fp a + t), 0) else (0, B.pce (fp z + (t - cnt a))))) fun i hi j hj => ?_)
  --> ⊢ … ≤ (sn 0 (rows (pk n k I K)) (cols (pk n k I K))) (∑ t ∈ range (Numerics.nt b), L (if t < cnt a then (A.pce (fp a + t), 0) else (0, B.pce (fp z + (t - cnt a)))) - S.rep b)
  · rw [← map_sum, nt, sum_range_add, sum_ite_of_true (by simp)]; /-> ⊢ … ≤ … (L (∑ x ∈ range (cnt a), (A.pce (fp a + x), 0) + ∑ x ∈ range (cnt z), if cnt a + x < cnt a then (A.pce (fp a + (cnt a + x)), 0) else (0, B.pce (fp z + (cnt a + x - cnt a)))) - S.rep b) -/ simp [← prod_mk_sum, Sto.rep]
  --> i : ℕ;  hi : i < rows (pk n k I K);  j : ℕ;  hj : j < cols (pk n k I K)
  --> ⊢ ∃ x1 x2 y1 y2, (∀ t < Numerics.nt b, max (max (x1 t) (x2 t)) (max (y1 t) (y2 t)) < 2 ^ 64 ∧ L (if t < cnt a then (A.pce (fp a + t), 0) else (0, B.pce (fp z + (t - cnt a)))) i j = (↑(x1 t) + ↑(x2 t) - ↑(y1 t) - ↑(y2 t)) * un (tex n (Numerics.tl b t))) ∧ ∀ l < cnt b, S.ent (fp b + l) (xi n k I K i j) = fin l (wn b l x1 + wn b l x2) (wn b l y1 + wn b l y2)
  let v (A : Sto) (p x) := A.g x (ps p (dim n k I K) i j 0 + 1) (ps p (dim n k I K) i j 2)
  have H (A p x) : v A p x < _ := A.g_lt ..
  --> H : ∀ (A : Sto) (p x : ℕ), v A p x < 33554432
  obtain ⟨-, -, -, -, l1, l2, -⟩ := O 0 (Nat.pos_of_ne_zero ‹_›)
  --> l1 : fac n k I K < 549755813888
  --> l2 : ds p (dim n k I K) 0 * ((ds p (dim n k I K) 2 + 3) / 4 * 4) < 4294967296
  clear ob N e0 e1
  refine ⟨fun t => (if t < cnt a then v A p (fp a + t) else letI u := v B q (fp z + (t - cnt a)); if JB n 5 = 1 then 33554432 - u else u) * fac n k I K,
    fun _ => 0, fun _ => 16777216 * fac n k I K, fun _ => 0, fun t a => ⟨?_, ?_⟩, fun l hl => ?_⟩
  --> F : A.Bk a✝ da f;  nt : Numerics.nt b = cnt a✝ + cnt z
  --> tl : ∀ t < Numerics.nt b, Numerics.tl b t = if t < cnt a✝ then (fp a✝ + t) * 2 + 0 else (fp z + (t - cnt a✝)) * 2 + 1
  --> t : ℕ;  a : t < Numerics.nt b
  --> ⊢ max (max ((fun t => (if t < cnt a✝ then v A p (fp a✝ + t) else if JB n 5 = 1 then 33554432 - v B q (fp z + (t - cnt a✝)) else v B q (fp z + (t - cnt a✝))) * fac n k I K) t) ((fun x => 0) t)) (max ((fun x => 16777216 * fac n k I K) t) ((fun x => 0) t)) < 2 ^ 64
  · have K {x} (h : x ≤ 33554432) : x * fac n k I K < 2 ^ 64 := by grw [h]; /-> ⊢ 33554432 * fac n k I K < 2 ^ 64 -/ linarith only [l1]
    --> ⊢ max (max ((fun t => … * fac n k I K✝) t) ((fun x => 0) t)) (max ((fun x => 16777216 * fac n k I K✝) t) ((fun x => 0) t)) < 2 ^ 64
    exact max_lt (max_lt (K (by clear_value v; clear * - H; grind)) (by simp)) (max_lt (K (by simp)) (by simp))
  --> F : A.Bk a✝ da f;  nt : Numerics.nt b = cnt a✝ + cnt z
  --> tl : ∀ t < Numerics.nt b, Numerics.tl b t = if t < cnt a✝ then (fp a✝ + t) * 2 + 0 else (fp z + (t - cnt a✝)) * 2 + 1
  --> t : ℕ;  a : t < Numerics.nt b
  --> ⊢ L (if t < cnt a✝ then (A.pce (fp a✝ + t), 0) else (0, B.pce (fp z + (t - cnt a✝)))) i j = (↑((fun t => (if t < cnt a✝ then v A p (fp a✝ + t) else if JB n 5 = 1 then 33554432 - v B q (fp z + (t - cnt a✝)) else v B q (fp z + (t - cnt a✝))) * fac n k I K) t) + ↑((fun x => 0) t) - ↑((fun x => 16777216 * fac n k I K) t) - ↑((fun x => 0) t)) * un (tex n (Numerics.tl b t))
  · have U (x) : pw x = 2 ^ 32 * un (x + 480) := by rw [pw_un, ← un_add]
    simp only [L, tl t a, AddMonoidHom.mk'_apply]; split_ifs <;> cln [tex, J, one_ne_zero, dm two_pos, dm one_lt_two, Nat.cast_mul, Nat.cast_sub (H ..).le] <;>
      simp [pml, Sto.pce, Sto.dig, v, U] <;> ring
  --> l : ℕ;  hl : l < cnt b
  --> ⊢ S.ent (fp b + l) (xi n k I K i j) = fin l ((wn b l fun t => (if t < cnt a then v A p (fp a + t) else if JB n 5 = 1 then 33554432 - v B q (fp z + (t - cnt a)) else v B q (fp z + (t - cnt a))) * fac n k I K) + wn b l fun x => 0) ((wn b l fun x => 16777216 * fac n k I K) + wn b l fun x => 0)
  have E (t f d n) : S.la n t f d = ∑ u ∈ range n, S.term (t + u) f d ∧ ez t n = ∑ u ∈ range n, win (rq t u 1) (16777216 * P1 (t * 2 + 1)) := by
    clear * -; induction n <;> rw [S.la_, ez] <;> simp [sum_range_succ, *]
  have Z (q) : win q 0 = 0 := by simp [win, slow]
  obtain ⟨-, o1, o2, o3, -⟩ := O l hl
  --> o1 : P1 ((fp b + l) * 2) % 65536 = Numerics.nt b;  o2 : P1 ((fp b + l) * 2) / 4294967296 = l
  --> o3 : P1 ((fp b + l) * 2 + 1) = fac n k I K
  sel [S.ent_, EZ, (E _ _ _ _).1, (E _ 0 0 _).2, o1, o2, o3, wn, Z, sum_const_zero, add_zero, X]
  refine congr(fin l $(sumc fun t ht => ?_) _)
  --> t : ℕ;  ht : t < Numerics.nt b
  --> ⊢ S.term (BS ((fp b + l) * 4 + 1) + t) (fac n k I K) ((ps q (dim n k I K) i j 0 * ((ds q (dim n k I K) 2 + 3) / 4 * 2) * 2 + ps q (dim n k I K) i j 2) * 4294967296 + (ps p (dim n k I K) i j 0 * ((ds p (dim n k I K) 2 + 3) / 4 * 2) * 2 + ps p (dim n k I K) i j 2)) = win (rq (fp b + l) t 1) (… * fac n k I K)
  have u := ps_lt (hi.trans_eq h.hr) (hj.trans_eq h.hc)
  --> u : ∀ (p l : ℕ), ps p (dim n k I K) i j l < ds p (dim n k I K) l
  have w := (mlt (u p 0) ((u p 2).trans_le (by clear * -; omega))).trans l2
  --> w : ps p (dim n k I K) i j 0 * ((ds p (dim n k I K) 2 + 3) / 4 * 4) + ps p (dim n k I K) i j 2 < 4294967296
  rw [show ∀ x y : ℕ, x * (y * 4) = x * (y * 2) * 2 by intros; ring] at w
  --> w : ps p (dim n k I K) i j 0 * ((ds p (dim n k I K) 2 + 3) / 4 * 2) * 2 + ps p (dim n k I K) i j 2 < 4294967296
  sel [S.term_, dm w, rq_eq]
  refine cg (op.op l hl) ht fun x y => congr($(?_) * _)
  --> x : rq (fp b + l) t 0 = pay n (Numerics.tl b t)
  --> y : rq (fp b + l) t 1 % 2048 = aux n (Numerics.tl b t)  ⊢ (long)
  generalize rq (fp b + l) t 1 = Q at y ⊢
  --> Q : ℕ;  y : Q % 2048 = aux n (Numerics.tl b t)  ⊢ (long)
  have H {s r} (y : Q % 2048 = s * 1024 + r) (l : r < 3) : Q / 1024 % 2 = s ∧ Q % 1024 = r := by clear * - y l; omega
  have K {A : Sto} {x d m} (P : A.Pc x d) (e : cols d = m) (i j) : letI v := i * ((m + 3) / 4 * 2) * 2 + j; fld (A.W (adr x 1 + v / 2)) v = A.g x (i + 1) j := by
    cln [Sto.g, A.dg_, adr, P.dd, nch, e, add_mul, fld, Nat.mul_add_mod_self_right]; clear * -; congr 3 <;> omega
  by_cases u : t < cnt a <;> cln [tl t ht, u, pay, aux, J, dm two_pos, dm one_lt_two, one_ne_zero, zero_mul (JB _ _), one_mul (JB _ _)] at x y
  --> u : t < cnt a;  x : rq (fp b + l) t 0 = adr (fp a + t) 1;  y : Q % 2048 = 0 * 1024 + 1  ⊢ (long)
  · cln [H y (by decide), x, u, v, one_ne_zero, Nat.reduceEqDiff]; apply K (F.pc _ u) r0.2
  --> u : ¬t < cnt a;  x : rq (fp b + l) t 0 = adr (fp z + (t - cnt a)) 1
  --> y : Q % 2048 = 1 * 1024 + if JB n 5 = 1 then 2 else 1  ⊢ (long)
  · by_cases e : JB n 5 = 1 <;> cln [e] at y <;> cln [H y (by decide), x, u, e, v, one_ne_zero, Nat.reduceEqDiff, ← fld.eq_1, K (G.pc (t - cnt a) (by clear * - u ht nt; omega)) r1.2]

lemma ln_pos {s} (h : s < 12) : 0 < ln s := by have := fact2 _ h; have := this.2.2.2.2 0 this.1; /-> this✝ : 0 < ln (s + 12) ∧ lN (s + 12) = lN s ∧ lN (s / 4 * 4) = 1 ∧ lo (s + 12) 1 = 1 ∧ ∀ c < ln (s + 12), LP s c < ln s ∧ lo s (LP s c) ≤ lo (s + 12) c ∧ lo (s + 12) (c + 1) ≤ lo s (LP s c + 1);  this : LP s 0 < ln s ∧ lo s (LP s 0) ≤ lo (s + 12) 0 ∧ lo (s + 12) (0 + 1) ≤ lo s (LP s 0 + 1) -/ omega
namespace Mult
variable (S : Mult A B)
def pj (v : ℕ) := v / 281474976710656 / 8192 % 4
variable (A B) in
def SS (v i j : ℕ) := ∑ w ∈ range (nch (P0 (pa v * 4))), ∑ e ∈ range 2,
  (A.g (pa v) i (w * 4 + e) + B.g (pb v) j (w * 4 + 2 + e)) * (A.g (pa v) i (w * 4 + 2 + e) + B.g (pb v) j (w * 4 + e))
variable (A B) in
def xv (b i j t : ℕ) := letI v := tl b t
  if pj v = 3 then nch (P0 (pa v * 4)) * 9007199254740992 - SS A B v i j else SS A B v i j
variable (A B) in
def Val (b n r c : ℕ) := ∀ t < n, ∃ d e, A.Pc (pa (tl b t)) d ∧ B.Pc (pb (tl b t)) e ∧ cols e = cols d ∧ rows d = r ∧ rows e = c ∧ 0 < nch d
lemma acc_eq {r s i j} (o : okp n k I K b l = 1) (H : Val A B b (nt b) r s) (J : JB n 1 = 0) (u : r + s < 2097152) (hi : i ≤ r) (hj : j ≤ s) :
    S.acc (BS ((fp b + l) * 4 + 1)) (P1 ((fp b + l) * 2)) (i * 2 + j * 8589934592) = wn b l (xv A B b i j) := by
  obtain ⟨-, n, -, -, -, -, l1, l2, -⟩ := okd o
  --> o : okp n✝ k I K b l = 1;  J : JB n✝ 1 = 0;  n : P1 ((fp b + l) * 2) % 65536 = nt b
  --> l1 : BS ((fp b + l) * 4 + 1) < lir;  l2 : lir < 1073741824
  cln [S.acc_, ← win.eq_1, n, l1, wn]
  refine sumc fun t a => ?_
  --> t : ℕ;  a : t < nt b  ⊢ (long)
  have : (t % 65536 % 65536 + BS ((fp b + l) * 4 + 1)) % 2147483648 * 2 % 4294967296 = (BS ((fp b + l) * 4 + 1) + t) * 2 := by
    simp (disch := omega) only [Nat.mod_eq_of_lt, add_comm t]
  cln [add_zero, l1, this, rq_eq, Nat.mod_eq_of_lt (show i * 2 + j * 8589934592 < 18014398509481984 by omega)]
  refine cg o a fun x y => ?_
  --> x : rq (fp b + l) t 0 = pay n✝ (tl b t);  y : rq (fp b + l) t 1 % 2048 = aux n✝ (tl b t)  ⊢ (long)
  obtain ⟨d, e, P, Q, c, rfl, rfl, pos⟩ := H t a
  --> d e : ℕ;  P : A.Pc (pa (tl b t)) d;  Q : B.Pc (pb (tl b t)) e;  c : cols e = cols d;  hi : i ≤ rows d
  --> pos : 0 < nch d;  hj : j ≤ rows e;  H : Val A B b (nt b) (rows d) (rows e)
  --> u : rows d + rows e < 2097152  ⊢ (long)
  cln [← rq_eq _ _ 0, add_zero, pay, aux, J] at x y
  --> x : RC ((BS ((fp b + l) * 4 + 1) + t) * 2) = adr (pb (tl b t)) 0 * 4294967296 + adr (pa (tl b t)) 0
  --> y : rq (fp b + l) t 1 % 2048 = (if tl b t / 281474976710656 / 8192 % 4 = 3 then 1 else 0) * 1024 + nch (P0 (pa (tl b t) * 4))
  --> ⊢ (long)
  rw [x, xv, SS, P.dd] ; rw [P.dd] at y
  --> y : rq (fp b + l) t 1 % 2048 = (if tl b t / 281474976710656 / 8192 % 4 = 3 then 1 else 0) * 1024 + nch d
  --> ⊢ (long)
  generalize rq (fp b + l) t 1 = q, tl b t = v at *
  --> q v : ℕ;  P : A.Pc (pa v) d;  Q : B.Pc (pb v) e
  --> x : RC ((BS ((fp b + l) * 4 + 1) + t) * 2) = adr (pb v) 0 * 4294967296 + adr (pa v) 0
  --> y : q % 2048 = (if v / 281474976710656 / 8192 % 4 = 3 then 1 else 0) * 1024 + nch d  ⊢ (long)
  clear * - y P Q c pos hi hj
  --> n : ℕ  ⊢ (long)
  have : q % 1024 = nch d ∧ (q / 1024 % 2 = 0 ↔ ¬pj v = 3) := by have := P.nc; unfold pj; /-> this : nch d < 1024  ⊢ q % 1024 = nch d ∧ (q / 1024 % 2 = 0 ↔ ¬v / 281474976710656 / 8192 % 4 = 3) -/ split_ifs at y <;> omega
  have la := P.lim i hi; have lb := Q.lim j hj
  --> la : adr (pa v) i ≤ A.lim ∧ A.lim < 4294967296;  lb : adr (pb v) j ≤ B.lim ∧ B.lim < 4294967296
  --> ⊢ (long)
  have E : adr (pb v) 0 * 4294967296 + adr (pa v) 0 + nch d * (i * 2 + j * 8589934592) = adr (pb v) j * 4294967296 + adr (pa v) i := by
    cln [adr, P.dd, Q.dd, nch, c]; /-> ⊢ (BS (pb v * 4) % 4294967296 + 0 * ((cols d + 3) / 4 * 2)) * 4294967296 + (BS (pa v * 4) % 4294967296 + 0 * ((cols d + 3) / 4 * 2)) + (cols d + 3) / 4 * (i * 2 + j * 8589934592) = (BS (pb v * 4) % 4294967296 + j * ((cols d + 3) / 4 * 2)) * 4294967296 + (BS (pa v * 4) % 4294967296 + i * ((cols d + 3) / 4 * 2)) -/ ring
  simp only [this, ite_not, E, dm (la.1.trans_lt la.2), ← min_def_lt, min_eq_left la.1, min_eq_left lb.1]
  refine congrArg (fun x => if pj v = 3 then _ - x else x) ?_
  have M {x l w} (h : x ≤ l ∧ l < 4294967296) (a : w ∈ range (nch d - 1)) : ((w % 65536 % 1024 * 2 + 2) % 4096 + x) % 8589934592 = x + (w + 1) * 2 := by
    have := P.nc; rw [mem_range] at a; clear * - this h a
    --> a : w < nch d - 1;  this : nch d < 1024
    simp (disch := omega) only [Nat.mod_eq_of_lt]; /-> ⊢ w * 2 + 2 + x = x + (w + 1) * 2 -/ ring
  cln [S.mid_, S.tail_, ← min_def_lt, add_zero, min_eq_left la.1, min_eq_left lb.1, Nat.mod_eq_of_lt (Nat.sub_lt_of_lt P.nc)]
  simp +contextual only [M la, M lb]
  have W (A : Sto) (p i) := add_zero (adr p i) ▸ A.W_eq p i 0
  --> W : ∀ (A : Sto) (p i : ℕ), A.W (adr p i) = A.g p i (0 * 2) + A.g p i (0 * 2 + 1) * 274877906944
  --> ⊢ (long)
  have Z {x y : ℕ} (h : x < 67108864) : (x + y * 274877906944) % 268435456 = x ∧ (x + y * 274877906944) / 274877906944 = y := by clear * - h; omega
  have Y (x y z w : ℕ) : x + y * 274877906944 + (z + w * 274877906944) = x + z + (y + w) * 274877906944 := by ring
  simp only [Nat.add_assoc (adr _ _), Sto.W_eq, W, Y, Z (Nat.add_lt_add (A.g_lt ..) (B.g_lt ..))]
  clear * - pos; generalize nch d = n at *
  --> pos : 0 < n  ⊢ (long)
  rcases n with _ | n; /-> pos : 0 < 0  ⊢ (long) -/ omega
  --> pos : 0 < n + 1  ⊢ (long)
  rw [sum_range_succ' _ n]; rcases n with _ | _ | _ | n <;> simp [(Nat.le_add_left 3 _).not_gt, sum_range_succ] <;> ring_nf
variable (A B) in
def tv (v : ℕ) : Mx := (if pj v = 3 then -1 else 1 : ℝ) • mm (cols (P0 (pa v * 4))) (A.pce (pa v)) (B.pce (pb v))
lemma err1 (h : Ix n k I K) (P : ∀ l < cnt b, S.Pc (fp b + l) (pk n k I K)) (op : ∀ l < cnt b, okp n k I K b l = 1)
    (J : JB n 1 = 0) (z : cnt b = 0 ∨ S.ec (cnt b) b (Numerics.ne (pk n k I K) (JB n 4)) = 0)
    (H : Val A B b (nt b) (ds (JB n 4) (dim n k I K) 0) (ds (JB n 4) (dim n k I K) 2)) : sn 0 (rows (pk n k I K)) (cols (pk n k I K))
    (∑ t ∈ range (nt b), pml (JB n 4) (dim n k I K) (tv A B (tl b t)) - S.rep b) ≤ dec (rnd b) := by
  have D (a) : ds (JB n 4) (dim n k I K) a < 1024 * 1024 := by
    apply Nat.mul_lt_mul'' <;> exact ((fact1 _ leg_lt).2.1 _ (h.cls (q4_lt ..))).2
  replace D := Nat.add_lt_add (D 0) (D 2)
  --> D : ds (JB n 4) (dim n k I K) 0 + ds (JB n 4) (dim n k I K) 2 < 1024 * 1024 + 1024 * 1024
  have F (l a) := (okd (op l a)).2.2.2.1
  --> F : ∀ l < cnt b, P1 ((fp b + l) * 2 + 1) = pf n k I K
  cln [Numerics.ne, h.ds, pf, J] at z F
  --> z : cnt b = 0 ∨ S.ec (cnt b) b (ds (JB n 4) (dim n k I K) 0 + ds (JB n 4) (dim n k I K) 2 + 1) = 0
  --> F : ∀ l < cnt b, P1 ((fp b + l) * 2 + 1) = ds (JB n 4) (dim n k I K) 0
  refine S.err op rfl P _ fun i hi j hj => ?_
  --> i : ℕ;  hi : i < rows (pk n k I K);  j : ℕ;  hj : j < cols (pk n k I K)
  --> ⊢ ∃ x1 x2 y1 y2, (∀ t < nt b, max (max (x1 t) (x2 t)) (max (y1 t) (y2 t)) < 2 ^ 64 ∧ pml (JB n 4) (dim n k I K) (tv A B (tl b t)) i j = (↑(x1 t) + ↑(x2 t) - ↑(y1 t) - ↑(y2 t)) * un (tex n (tl b t))) ∧ ∀ l < cnt b, S.ent (fp b + l) (xi n k I K i j) = fin l (wn b l x1 + wn b l x2) (wn b l y1 + wn b l y2)
  have L := ps_lt (hi.trans_eq h.hr) (hj.trans_eq h.hc) (JB n 4)
  --> L : ∀ (l : ℕ), ps (JB n 4) (dim n k I K) i j l < ds (JB n 4) (dim n k I K) l
  sel [S.ent_, h.xi, J, pml]
  have lu := L 0; have lv := L 2
  --> lu : ps (JB n 4) (dim n k I K) i j 0 < ds (JB n 4) (dim n k I K) 0
  --> lv : ps (JB n 4) (dim n k I K) i j 2 < ds (JB n 4) (dim n k I K) 2  ⊢ (long)
  generalize ps _ _ i j 0 = u, ps _ _ i j 2 = v, ds _ _ 0 = r, ds _ _ 2 = s at *
  --> u v r s : ℕ;  H : Val A B b (nt b) r s;  D : r + s < 1024 * 1024 + 1024 * 1024
  --> z : cnt b = 0 ∨ S.ec (cnt b) b (r + s + 1) = 0;  F : ∀ l < cnt b, P1 ((fp b + l) * 2 + 1) = r
  --> lu : u < r;  lv : v < s  ⊢ (long)
  clear * - op H D J z F lu lv
  refine ⟨xv A B b (u + 1) (v + 1), xv A B b 0 0, xv A B b (u + 1) 0, xv A B b 0 (v + 1), fun t a => ?_, fun l a => ?_⟩
  --> t : ℕ;  a : t < nt b
  --> ⊢ max (max (xv A B b (u + 1) (v + 1) t) (xv A B b 0 0 t)) (max (xv A B b (u + 1) 0 t) (xv A B b 0 (v + 1) t)) < 2 ^ 64 ∧ tv A B (tl b t) u v = (↑(xv A B b (u + 1) (v + 1) t) + ↑(xv A B b 0 0 t) - ↑(xv A B b (u + 1) 0 t) - ↑(xv A B b 0 (v + 1) t)) * un (tex n (tl b t))
  · obtain ⟨d, e, P, Q, c, rfl, rfl, pos⟩ := H t a
    --> d e : ℕ;  P : A.Pc (pa (tl b t)) d;  Q : B.Pc (pb (tl b t)) e;  c : cols e = cols d
    --> F : ∀ l < cnt b, P1 ((fp b + l) * 2 + 1) = rows d;  lu : u < rows d;  pos : 0 < nch d
    --> lv : v < rows e;  H : Val A B b (nt b) (rows d) (rows e)
    --> D : rows d + rows e < 1024 * 1024 + 1024 * 1024
    --> z : cnt b = 0 ∨ S.ec (cnt b) b (rows d + rows e + 1) = 0
    cln [xv, tv, tex, J, P.dd]; rw [← pw_pw]
    generalize tl b t = x at *
    --> x : ℕ;  P : A.Pc (pa x) d;  Q : B.Pc (pb x) e  ⊢ (long)
    have U (i j) : SS A B x i j ≤ nch d * 9007199254740992 := by
      grw [SS, A.g_lt, A.g_lt, B.g_lt, B.g_lt, P.dd]; /-> ⊢ ∑ w ∈ range (nch d), ∑ e ∈ range 2, (33554432 + 33554432) * (33554432 + 33554432) ≤ nch d * 9007199254740992 -/ simp
    refine ⟨by have := P.nc; clear * - U this; grind, ?_⟩
    suffices mm (cols d) (A.pce (pa x)) (B.pce (pb x)) u v = (SS A B x (u + 1) (v + 1) + SS A B x 0 0 - SS A B x (u + 1) 0 - SS A B x 0 (v + 1)) *
        (pw (pex (pa x)) * pw (pex (pb x))) by
      --> this : mm (cols d) (A.pce (pa x)) (B.pce (pb x)) u v = (↑(SS A B x (u + 1) (v + 1)) + ↑(SS A B x 0 0) - ↑(SS A B x (u + 1) 0) - ↑(SS A B x 0 (v + 1))) * (pw (pex (pa x)) * pw (pex (pb x)))
      --> ⊢ (long)
      by_cases h : pj x = 3 <;> cln [h, Pi.smul_apply, this, Nat.cast_sub (U ..), smul_eq_mul] <;> ring
    have n : nch e = nch d := by rw [nch, c, nch]
    have p (i a j b) := (P.val i a j b).2; have q (i a j b) := (Q.val i a j b).2
    --> p : ∀ i ≤ rows d, ∀ j < nch d * 2 * 2, A.g (pa x) i j = if 0 < i ∧ j < cols d then A.ent (pa x) (XT (BS (pa x * 4 + 3) + (i - 1)) + XT (BS (pa x * 4 + 3) + (rows d + j))) else 16777216
    --> q : ∀ i ≤ rows e, ∀ j < nch e * 2 * 2, B.g (pb x) i j = if 0 < i ∧ j < cols e then B.ent (pb x) (XT (BS (pb x * 4 + 3) + (i - 1)) + XT (BS (pb x * 4 + 3) + (rows e + j))) else 16777216
    rw [mm, sum_subset (range_mono (Sto.cols_le d)) fun j a b => by
      --> op : ∀ l < cnt b✝, okp n✝ k I K b✝ l = 1;  a✝ : t < nt b✝
      --> F : ∀ l < cnt b✝, P1 ((fp b✝ + l) * 2 + 1) = rows d;  H : Val A B b✝ (nt b✝) (rows d) (rows e)
      --> z : cnt b✝ = 0 ∨ S.ec (cnt b✝) b✝ (rows d + rows e + 1) = 0;  a : j ∈ range (nch d * 2 * 2)
      --> b : j ∉ range (cols d)  ⊢ A.pce (pa x) u j * B.pce (pb x) v j = 0
      rw [mem_range] at a b; simp [Sto.pce, Sto.dig, p (u + 1) lu j a, b], mul_assoc, sum_mul_range]
    --> ⊢ ∑ i ∈ range (nch d), ∑ j ∈ range (2 * 2), A.pce (pa x) u (i * (2 * 2) + j) * B.pce (pb x) v (i * (2 * 2) + j) = …
    simp only [SS, P.dd, sum_range_succ, Nat.cast_sum, ← sum_add_distrib, ← sum_sub_distrib, sum_mul]
    refine sumc fun w a => ?_
    --> w : ℕ;  a : w < nch d  ⊢ (long)
    simp (disch := omega) [sum_range_succ, Sto.pce, Sto.dig, p 0, q 0]; ring
  --> l : ℕ;  a : l < cnt b  ⊢ (long)
  have E (n p) : S.eb n p = 0 ↔ ∀ x < n, S.eg (BS (p * 4 + 2) % 4294967296 + x) = p := by
    clear * -; induction n <;> rw [S.eb_] <;> simp [Nat.forall_lt_succ_right, -Order.lt_add_one_iff]; /-> a✝ : S.eb n✝ p = 0 ↔ ∀ x < n✝, S.eg (BS (p * 4 + 2) % 4294967296 + x) = p  ⊢ (if S.eg (BS (p * 4 + 2) % 4294967296 + n✝) = p then S.eb n✝ p else 1) = 0 ↔ (∀ m < n✝, S.eg (BS (p * 4 + 2) % 4294967296 + m) = p) ∧ S.eg (BS (p * 4 + 2) % 4294967296 + n✝) = p -/ grind
  have K (n m) : S.ec n b m = 0 ↔ ∀ l < n, S.eb m (fp b + l) = 0 := by
    clear * -; induction n <;> rw [S.ec_] <;> simp [Nat.forall_lt_succ_right, -Order.lt_add_one_iff, *]
  have G := (E ..).1 ((K ..).1 (z.resolve_left a.ne_bot) l a)
  --> G : ∀ x < r + s + 1, S.eg (BS ((fp b + l) * 4 + 2) % 4294967296 + x) = fp b + l  ⊢ (long)
  replace E (x) (a : x < r + s + 1) := S.ED_ (BS ((fp b + l) * 4 + 2) % 4294967296 + x)
  cln [] at E; simp +contextual only [G, Nat.add_sub_cancel_left, F l a] at E
  --> E : ∀ x < r + s + 1, S.ED (BS ((fp b + l) * 4 + 2) % 4294967296 + x) = S.acc (BS ((fp b + l) * 4 + 1)) (P1 ((fp b + l) * 2)) ((if x ≤ r then x else (x - r) * 4294967296) * 2)
  --> ⊢ (long)
  have := E 0 (by omega); rw [add_zero] at this
  --> this : S.ED (BS ((fp b + l) * 4 + 2) % 4294967296) = S.acc (BS ((fp b + l) * 4 + 1)) (P1 ((fp b + l) * 2)) ((if 0 ≤ r then 0 else (0 - r) * 4294967296) * 2)
  --> ⊢ (long)
  simp (disch := omega) only [(okd (op l a)).2.2.1, F l a, dm, E, this, ← S.acc_eq (op l a) H J D, if_pos, if_neg, Nat.add_sub_cancel_left]; ring_nf
def jm (bt : ℕ) (x y : R) : R := if bt = 1 then ⟨x.c * y.c, x.p * y.p, x.m * y.m, x.e * y.e⟩ else x * y
lemma gt_jm (h : c < 4) (bt x y) : gt c (jm bt x y) = ∑ j ∈ range (nj bt c), (if j = 3 then -1 else 1) * (gt (ja bt c j) x * gt (jb c j) y) := by
  by_cases e : bt = 1 <;> interval_cases c <;> simp [jm, nj, ja, jb, e, sum_range_succ]
variable {r s t u a z : ℕ}
variable (A B) in
def Ap (z t r s : ℕ) (X : Mx) (e : ℕ) := Val A B z t r s ∧ sn 0 r s (X - ∑ i ∈ range t, tv A B (tl z i)) ≤ dec e
lemma grp {e f g X x} (F : A.Bk a d f) (G : B.Bk b e g) (c : cols e = cols d ∧ 0 < nch d) (l : n ≤ cnt a * cnt b) (m : t < 65536) :
    letI y := S.e1 n t z u a b; letI N := sn 0 (rows d) (rows e)
    letI P (t X x) := Val A B z t (rows d) (rows e) ∧ N (X - ∑ i ∈ range t, tv A B (tl z i)) ≤ x
    P (y % 65536) X x → P t (X + ∑ i ∈ range n, (if u / 8192 % 4 = 3 then -1 else 1 : ℝ) •
      mm (cols d) (A.pce (fp a + i / cnt b)) (B.pce (fp b + i % cnt b))) (x + dec (y / 65536)) := by
  induction n generalizing t with
  --> l : 0 ≤ cnt a * cnt b
  --> ⊢ … (S.e1 0 t z u a b % 65536) X x → … t (X + ∑ i ∈ range 0, …) (x + dec (S.e1 0 t z u a b / 65536))
  | zero => rw [S.e1_]; simp [Nat.mod_eq_of_lt m, Nat.div_eq_of_lt m]
  | succ n ih =>
    --> l : n + 1 ≤ cnt a * cnt b
    --> ⊢ … (S.e1 (n + 1) t z u a b % 65536) X x → … t (X + ∑ i ∈ range (n + 1), …) (x + dec (S.e1 (n + 1) t z u a b / 65536))
    have P := F.pc _ (dlt l).1; have Q := G.pc _ (dlt l).2
    --> P : A.Pc (fp a + n / cnt b) d;  Q : B.Pc (fp b + n % cnt b) e
    rw [S.e1_]; simp only [Nat.add_sub_cancel, if_neg n.succ_ne_zero, sum_range_succ, ← add_assoc X]
    split <;> rename_i h <;> intro H
    --> h : 0 < t ∧ tl z (t - 1) / 281474976710656 = u ∧ pa (tl z (t - 1)) = fp a + n / cnt b ∧ pb (tl z (t - 1)) = fp b + n % cnt b
    --> H : Val A B z (S.e1 n (t - 1) z u a b % 65536) (rows d) (rows e) ∧ (sn 0 (rows d) (rows e)) (X - ∑ x ∈ range (S.e1 n (t - 1) z u a b % 65536), tv A B (tl z x)) ≤ x
    --> ⊢ Val A B z t (rows d) (rows e) ∧ (sn 0 (rows d) (rows e)) (X + ∑ i ∈ range n, … + (if u / 8192 % 4 = 3 then -1 else 1) • mm (cols d) (A.pce (fp a + n / cnt b)) (B.pce (fp b + n % cnt b)) - ∑ x ∈ range t, tv A B (tl z x)) ≤ x + dec (S.e1 n (t - 1) z u a b / 65536)
    · obtain _ | t := t; omega
      --> m : t + 1 < 65536
      --> h : 0 < t + 1 ∧ tl z (t + 1 - 1) / 281474976710656 = u ∧ pa (tl z (t + 1 - 1)) = fp a + n / cnt b ∧ pb (tl z (t + 1 - 1)) = fp b + n % cnt b
      --> H : Val A B z (S.e1 n (t + 1 - 1) z u a b % 65536) (rows d) (rows e) ∧ (sn 0 (rows d) (rows e)) (X - ∑ x ∈ range (S.e1 n (t + 1 - 1) z u a b % 65536), tv A B (tl z x)) ≤ x
      --> ⊢ Val A B z (t + 1) (rows d) (rows e) ∧ (sn 0 (rows d) (rows e)) (… - ∑ x ∈ range (t + 1), tv A B (tl z x)) ≤ x + dec (S.e1 n (t + 1 - 1) z u a b / 65536)
      obtain ⟨V, E⟩ := ih (by omega) (by omega) H
      --> V : Val A B z (t + 1 - 1) (rows d) (rows e)
      --> E : (sn 0 (rows d) (rows e)) (X + ∑ i ∈ range n, (if u / 8192 % 4 = 3 then -1 else 1) • mm (cols d) (A.pce (fp a + i / cnt b)) (B.pce (fp b + i % cnt b)) - ∑ i ∈ range (t + 1 - 1), tv A B (tl z i)) ≤ x + dec (S.e1 n (t + 1 - 1) z u a b / 65536)
      simp only [Nat.add_sub_cancel] at h E V ⊢; rw [← h.2.2.1] at P ⊢; rw [← h.2.2.2] at Q ⊢
      --> Q : B.Pc (pb (tl z t)) e;  P : A.Pc (pa (tl z t)) d
      --> h : 0 < t + 1 ∧ tl z t / 281474976710656 = u ∧ pa (tl z t) = fp a + n / cnt b ∧ pb (tl z t) = fp b + n % cnt b
      --> E : (sn 0 (rows d) (rows e)) (… - ∑ x ∈ range t, tv A B (tl z x)) ≤ x + dec (S.e1 n t z u a b / 65536)
      --> V : Val A B z t (rows d) (rows e)
      --> ⊢ Val A B z (t + 1) (rows d) (rows e) ∧ (sn 0 (rows d) (rows e)) (… + … • mm (cols d) (A.pce (pa (tl z t))) (B.pce (pb (tl z t))) - …) ≤ x + dec (S.e1 n t z u a b / 65536)
      refine ⟨Nat.forall_lt_succ_right.2 ⟨V, _, _, P, Q, c.1, rfl, rfl, c.2⟩, ?_⟩
      --> ⊢ (sn 0 (rows d) (rows e)) (X + ∑ i ∈ range n, (if u / 8192 % 4 = 3 then -1 else 1) • mm (cols d) (A.pce (fp a + i / cnt b)) (B.pce (fp b + i % cnt b)) + (if u / 8192 % 4 = 3 then -1 else 1) • mm (cols d) (A.pce (pa (tl z t))) (B.pce (pb (tl z t))) - ∑ x ∈ range (t + 1), tv A B (tl z x)) ≤ x + dec (S.e1 n t z u a b / 65536)
      rwa [sum_range_succ, tv, pj, h.2.1, P.dd, add_sub_add_right_eq_sub]
    --> h : ¬(0 < t ∧ tl z (t - 1) / 281474976710656 = u ∧ pa (tl z (t - 1)) = fp a + n / cnt b ∧ pb (tl z (t - 1)) = fp b + n % cnt b)
    --> H : Val A B z (sad (S.e1 n t z u a b) (nm (A.PN (fp a + n / cnt b - A.po)) (B.PN (fp b + n % cnt b - B.po))) % 65536) (rows d) (rows e) ∧ (sn 0 (rows d) (rows e)) (X - ∑ x ∈ range (sad (S.e1 n t z u a b) (nm (A.PN (fp a + n / cnt b - A.po)) (B.PN (fp b + n % cnt b - B.po))) % 65536), tv A B (tl z x)) ≤ x
    --> ⊢ Val A B z t (rows d) (rows e) ∧ (sn 0 (rows d) (rows e)) (X + ∑ i ∈ range n, … + (if u / 8192 % 4 = 3 then -1 else 1) • mm (cols d) (A.pce (fp a + n / cnt b)) (B.pce (fp b + n % cnt b)) - ∑ x ∈ range t, tv A B (tl z x)) ≤ x + dec (sad (S.e1 n t z u a b) (nm (A.PN (fp a + n / cnt b - A.po)) (B.PN (fp b + n % cnt b - B.po))) / 65536)
    simp only [sad, dm (Nat.mod_lt _ (Nat.succ_pos 65535))] at H ⊢
    --> H : Val A B z (S.e1 n t z u a b % Nat.succ 65535) (rows d) (rows e) ∧ (sn 0 (rows d) (rows e)) (X - ∑ x ∈ range (S.e1 n t z u a b % Nat.succ 65535), tv A B (tl z x)) ≤ x
    --> ⊢ Val A B z t (rows d) (rows e) ∧ … ≤ x + dec (ladd (S.e1 n t z u a b / 65536) …)
    refine (ih (by omega) m H).imp_right fun E => ?_
    --> E : (sn 0 (rows d) (rows e)) (X + ∑ i ∈ range n, (if u / 8192 % 4 = 3 then -1 else 1) • mm (cols d) (A.pce (fp a + i / cnt b)) (B.pce (fp b + i % cnt b)) - ∑ i ∈ range t, tv A B (tl z i)) ≤ x + dec (S.e1 n t z u a b / 65536)
    --> ⊢ (sn 0 (rows d) (rows e)) (X + ∑ i ∈ range n, (if u / 8192 % 4 = 3 then -1 else 1) • mm (cols d) (A.pce (fp a + i / cnt b)) (B.pce (fp b + i % cnt b)) + (if u / 8192 % 4 = 3 then -1 else 1) • mm (cols d) (A.pce (fp a + n / cnt b)) (B.pce (fp b + n % cnt b)) - ∑ x ∈ range t, tv A B (tl z x)) ≤ x + dec (ladd (S.e1 n t z u a b / 65536) (nm (A.PN (fp a + n / cnt b - A.po)) (B.PN (fp b + n % cnt b - B.po))))
    grw [add_sub_right_comm, map_add_le_add, E, sn_sg, P.nb.mm (c.1 ▸ Q.nb), add_assoc, le_ladd]
variable (A B) in
def Key (r s a b j : ℕ) (X : Mx) := ∃ d e f g, (A.EB a < NO → A.Bk a d f) ∧ (B.EB b < NO → B.Bk b e g) ∧ (cols e = cols d ∧ 0 < nch d) ∧
  rows d = r ∧ rows e = s ∧ X = (if j % 4 = 3 then -1 else 1 : ℝ) • mm (cols d) f g
def ob (n k c I i s : ℕ) (v : ℕ × ℕ) := bid (rw n k c I i v.1 (PQ s v.2)) v.2
lemma walk {h x u t} {D : Finset _} {X : _ → Mx} (H : ∀ v ∈ D, Key A B r s (ob n k c I 0 p v) (ob n k c K 1 p v) v.1 (X v))
    (U : ∀ v < u, v % 8192 < PS p 4 → (v / 8192, v % 8192) ∈ D) (m : t < 65536)
    (e : x = S.ew h t u (∑ v ∈ D, ee (A.EB (ob n k c I 0 p v)) (B.EB (ob n k c K 1 p v)) l) n k c I K p l z) (o : x < BAD) : Ap A B z t r s (∑ v ∈ D, X v) x := by
  rw [S.ew_] at e; extract_lets w a b y at e
  --> w a b y : ℕ
  --> e : x = if t = 0 then fix … l else if 0 < h ∧ w < u ∧ w % 8192 < PS p 4 then ladd (S.ew (h - 1) (y % 65536) w (∑ v ∈ D, ee (A.EB (ob n k c I 0 p v)) (B.EB (ob n k c K 1 p v)) l - ee (A.EB a) (B.EB b) l) n k c I K p l z) (ladd (y / 65536) (pe (A.EB a) (B.EB b))) else 1073741312
  by_cases q : t = 0
  --> q : t = 0
  · rw [if_pos q, fix] at e; have L := ite_lt (e ▸ o); rw [e, if_pos L, q]
    --> e : x = if … < 281474976710656 then lmul (lg (∑ v ∈ D, ee (A.EB (ob n k c I 0 p v)) (B.EB (ob n k c K 1 p v)) l)) (l * 1048576 + 1) else 1073741312
    --> L : ∑ v ∈ D, ee (A.EB (ob n k c I 0 p v)) (B.EB (ob n k c K 1 p v)) l < 281474976710656
    --> ⊢ Ap A B z 0 r s (∑ v ∈ D, X v) (lmul (lg (∑ v ∈ D, ee (A.EB (ob n k c I 0 p v)) (B.EB (ob n k c K 1 p v)) l)) (l * 1048576 + 1))
    refine ⟨nofun, le_trans ?_ (lmul' (le_lg _) (pw_le _) (pw0 _).le)⟩
    --> ⊢ (sn 0 r s) (∑ v ∈ D, X v - ∑ i ∈ range 0, tv A B (tl z i)) ≤ ↑… * pw l
    grw [sum_range_zero, sub_zero, sn_sum, Nat.cast_sum, sum_mul]; refine sum_le_sum fun v i => ?_
    --> v : ℕ × ℕ;  i : v ∈ D
    --> ⊢ (sn 0 r s) (X v) ≤ ↑(ee (A.EB (ob n k c I 0 p v)) (B.EB (ob n k c K 1 p v)) l) * pw l
    obtain ⟨d, e, f, g, F, G, c, rfl, rfl, E⟩ := H v i
    --> e✝ : x = if ∑ v ∈ D, ee (A.EB (ob n k c✝ I 0 p v)) (B.EB (ob n k c✝ K 1 p v)) l < 281474976710656 then lmul (lg (∑ v ∈ D, ee (A.EB (ob n k c✝ I 0 p v)) (B.EB (ob n k c✝ K 1 p v)) l)) (l * 1048576 + 1) else 1073741312
    --> L : ∑ v ∈ D, ee (A.EB (ob n k c✝ I 0 p v)) (B.EB (ob n k c✝ K 1 p v)) l < 281474976710656;  d e : ℕ
    --> f g : Mx;  F : A.EB (ob n k c✝ I 0 p v) < 9223372036854775808 → A.Bk (ob n k c✝ I 0 p v) d f
    --> G : B.EB (ob n k c✝ K 1 p v) < 9223372036854775808 → B.Bk (ob n k c✝ K 1 p v) e g
    --> c : cols e = cols d ∧ 0 < nch d;  E : X v = (if v.1 % 4 = 3 then -1 else 1) • mm (cols d) f g
    --> H : ∀ v ∈ D, Key A B (rows d) (rows e) (ob n k c✝ I 0 p v) (ob n k c✝ K 1 p v) v.1 (X v)
    --> ⊢ (sn 0 (rows d) (rows e)) (X v) ≤ ↑(ee (A.EB (ob n k c✝ I 0 p v)) (B.EB (ob n k c✝ K 1 p v)) l) * pw l
    rw [E, sn_sg]; /-> ⊢ (sn 0 (rows d) (rows e)) (mm (cols d) f g) ≤ … -/ exact le_ee (F · |>.nf) (c.1 ▸ (G · |>.nf)) ((single_le_sum_of_canonicallyOrdered i).trans_lt L)
  --> q : ¬t = 0
  rw [if_neg q] at e; have L := ite_lt (e ▸ o); rw [if_pos L] at e
  --> e : x = ladd (S.ew (h - 1) (y % 65536) w (∑ v ∈ D, ee (A.EB (ob n k c I 0 p v)) (B.EB (ob n k c K 1 p v)) l - ee (A.EB a) (B.EB b) l) n k c I K p l z) (ladd (y / 65536) (pe (A.EB a) (B.EB b)))
  --> L : 0 < h ∧ w < u ∧ w % 8192 < PS p 4
  have i := U w L.2.1 L.2.2
  --> i : (w / 8192, w % 8192) ∈ D
  rw [← sum_erase_add _ _ i] at e ⊢; erw [Nat.add_sub_cancel] at e; subst e
  --> o : ladd (S.ew (h - 1) (y % 65536) w (∑ x ∈ D.erase (w / 8192, w % 8192), ee (A.EB (ob n k c I 0 p x)) (B.EB (ob n k c K 1 p x)) l) n k c I K p l z) (ladd (y / 65536) (pe (A.EB a) (B.EB b))) < 1073741312
  --> ⊢ Ap A B z t r s (∑ x ∈ D.erase (w / 8192, w % 8192), X x + X (w / 8192, w % 8192)) (ladd (S.ew (h - 1) (y % 65536) w (∑ x ∈ D.erase (w / 8192, w % 8192), ee (A.EB (ob n k c I 0 p x)) (B.EB (ob n k c K 1 p x)) l) n k c I K p l z) (ladd (y / 65536) (pe (A.EB a) (B.EB b))))
  have ih := walk (u := w) (t := y % 65536) (D := D.erase (w / 8192, w % 8192)) (fun v i => H v (mem_of_mem_erase i)) (fun v a b => mem_erase.2 ⟨by clear * - a; clear_value w; simp; omega, U v (a.trans L.2.1) b⟩)
    (Nat.mod_lt _ (Nat.succ_pos _)) rfl (ladd_lt o).1
  --> ih : Ap A B z (y % 65536) r s (∑ v ∈ D.erase (w / 8192, w % 8192), X v) (S.ew (h - 1) (y % 65536) w (∑ v ∈ D.erase (w / 8192, w % 8192), ee (A.EB (ob n k c I 0 p v)) (B.EB (ob n k c K 1 p v)) l) n k c I K p l z)
  obtain ⟨d, e, f, g, F, G, c, rfl, rfl, E⟩ := H _ i
  --> o : ladd (S.ew (h - 1) (y % 65536) w (∑ x ∈ D.erase (w / 8192, w % 8192), ee (A.EB (ob n k c✝ I 0 p x)) (B.EB (ob n k c✝ K 1 p x)) l) n k c✝ I K p l z) … < 1073741312
  --> d e : ℕ;  f g : Mx
  --> F : A.EB (ob n k c✝ I 0 p (w / 8192, w % 8192)) < 9223372036854775808 → A.Bk (ob n k c✝ I 0 p (w / 8192, w % 8192)) d f
  --> G : B.EB (ob n k c✝ K 1 p (w / 8192, w % 8192)) < 9223372036854775808 → B.Bk (ob n k c✝ K 1 p (w / 8192, w % 8192)) e g
  --> c : cols e = cols d ∧ 0 < nch d
  --> E : X (w / 8192, w % 8192) = (if (w / 8192, w % 8192).1 % 4 = 3 then -1 else 1) • mm (cols d) f g
  --> H : ∀ v ∈ D, Key A B (rows d) (rows e) (ob n k c✝ I 0 p v) (ob n k c✝ K 1 p v) v.1 (X v)
  --> ih : Ap A B z (y % 65536) (rows d) (rows e) … (S.ew (h - 1) (y % 65536) w (∑ v ∈ D.erase (w / 8192, w % 8192), ee (A.EB (ob n k c✝ I 0 p v)) (B.EB (ob n k c✝ K 1 p v)) l) n k c✝ I K p l z)
  --> ⊢ Ap A B z t (rows d) (rows e) … (ladd (S.ew (h - 1) (y % 65536) w (∑ x ∈ D.erase (w / 8192, w % 8192), ee (A.EB (ob n k c✝ I 0 p x)) (B.EB (ob n k c✝ K 1 p x)) l) n k c✝ I K p l z) …)
  have N := ite_lt (ladd_lt (ladd_lt o).2).2
  --> N : A.EB a < 9223372036854775808 ∧ B.EB b < 9223372036854775808
  replace F : A.Bk a d f := F N.1; replace G : B.Bk b e g := G N.2
  refine (S.grp F G c le_rfl m ih).imp_right fun h => ?_
  --> L : 0 < h✝ ∧ w < u ∧ w % 8192 < PS p 4
  --> o : ladd (S.ew (h✝ - 1) (y % 65536) w … n k c✝ I K p l z) … < 1073741312
  --> ih : Ap A B z (y % 65536) (rows d) (rows e) … (S.ew (h✝ - 1) (y % 65536) w … n k c✝ I K p l z)
  --> ⊢ (sn 0 (rows d) (rows e)) (… + X (w / 8192, w % 8192) - ∑ i ∈ range t, tv A B (tl z i)) ≤ dec (ladd (S.ew (h✝ - 1) (y % 65536) w … n k c✝ I K p l z) …)
  grw [← le_ladd, ← le_ladd, ← add_assoc, pe, if_pos N]
  --> ⊢ … ≤ dec … + dec (y / 65536) + dec (ladd (lmul (fd 2 (A.EB a)) (fd 1 (B.EB b))) (lmul (fd 1 (A.EB a)) (fd 2 (B.EB b))))
  refine (le_map_sub_add_map_sub _ _ _ _).trans ((add_comm ..).trans_le (add_le_add h ?_))
  --> ⊢ (sn 0 (rows d) (rows e)) (… - (∑ v ∈ D.erase (w / 8192, w % 8192), X v + ∑ i ∈ range (cnt a * cnt b), (if w / 8192 % 4 = 3 then -1 else 1) • mm (cols d) (A.pce (fp a + i / cnt b)) (B.pce (fp b + i % cnt b)))) ≤ …
  rw [add_sub_add_left_eq_sub, E, ← smul_sum, ← smul_sub, sn_sg, ← sum_dm _ _ fun i j => mm _ (A.pce (_ + i)) (B.pce (_ + j))]
  --> ⊢ (sn 0 (rows d) (rows e)) (mm (cols d) f g - ∑ i ∈ range (cnt a), ∑ j ∈ range (cnt b), mm (cols d) (A.pce (fp a + i)) (B.pce (fp b + j))) ≤ …
  refine (congrArg _ ?_).trans_le ((map_add_le_add ..).trans (ladd' (sn_mm 0 F.er (c.1 ▸ G.nf 1 one_lt_two)) (sn_mm 1 (F.nr 1 one_lt_two) (c.1 ▸ G.er))))
  --> ⊢ mm (cols d) f g - … = mm (cols d) (f - A.rep a) g + mm (cols d) (A.rep a) (g - B.rep b)
  ext; simp [mm, sub_mul, mul_sub]; simp only [Sto.rep, Finset.sum_apply, sum_mul_sum]; /-> ⊢ ∑ c ∈ range (cnt a), ∑ c_1 ∈ range (cnt b), ∑ l ∈ range (cols d), A.pce (fp a + c) x✝¹ l * B.pce (fp b + c_1) x✝ l = ∑ x ∈ range (cols d), ∑ i ∈ range (cnt a), ∑ j ∈ range (cnt b), A.pce (fp a + i) x✝¹ x * B.pce (fp b + j) x✝ x -/ exact sum_comm_cycle
termination_by h
lemma eo_eq (h : Pr s t) : letI p := pid s t; S.eo (u * 4) n k c I K p l =
    ∑ v ∈ range u ×ˢ range (PS p 4), ee (A.EB (ob n k c I 0 p v)) (B.EB (ob n k c K 1 p v)) l := by
  obtain ⟨z, -, f⟩ := (fact4 s h.1 t (by grind [Pr])).resolve_left (not_not.2 h.2)
  --> z : PS (pid s t) 0 = 0
  --> f : ∀ v < 4, PS (pid s t) v ≤ PS (pid s t) (v + 1) ∧ ∀ i < PS (pid s t) (v + 1) - PS (pid s t) v, PQ (pid s t) (PS (pid s t) v + i) = v
  generalize pid s t = p at *
  --> p : ℕ;  z : PS p 0 = 0
  --> f : ∀ v < 4, PS p v ≤ PS p (v + 1) ∧ ∀ i < PS p (v + 1) - PS p v, PQ p (PS p v + i) = v
  --> ⊢ S.eo (u * 4) n k c I K p l = ∑ v ∈ range u ×ˢ range (PS p 4), ee (A.EB (ob n k c I 0 p v)) (B.EB (ob n k c K 1 p v)) l
  have E {a b} (x : a ≠ 0) (y : b ≠ 0) (m n) : S.es n (a + m) (b + m) l = ∑ i ∈ range n, ee (A.EB (bid a (m + i))) (B.EB (bid b (m + i))) l := by
    induction n with
    --> ⊢ S.es 0 (a + m) (b + m) l = ∑ i ∈ range 0, ee (A.EB (bid a (m + i))) (B.EB (bid b (m + i))) l
    | zero => rw [S.es_]; simp
    --> ih : S.es n (a + m) (b + m) l = ∑ i ∈ range n, ee (A.EB (bid a (m + i))) (B.EB (bid b (m + i))) l
    --> ⊢ S.es (n + 1) (a + m) (b + m) l = ∑ i ∈ range (n + 1), ee (A.EB (bid a (m + i))) (B.EB (bid b (m + i))) l
    | succ n ih => rw [S.es_, sum_range_succ, ← ih]; cln [A.EB_, B.EB_, bid, x, y, Nat.add_eq_zero_iff, one_ne_zero, and_false, Nat.add_sub_cancel, add_assoc, ee]
  have H (h) : S.eo h n k c I K p l = ∑ j ∈ range h, ∑ i ∈ Ico (PS p (j % 4)) (PS p (j % 4 + 1)),
      ee (A.EB (ob n k c I 0 p (j / 4, i))) (B.EB (ob n k c K 1 p (j / 4, i))) l := by
    induction h with
    --> h : Pr s t  ⊢ S.eo 0 n k c I K p l = ∑ j ∈ range 0, …
    | zero => rw [S.eo_]; /-> ⊢ (let v := (0 - 1) % 4; let a := rw n k c I 0 ((0 - 1) / 4) v; let b := if a = 0 then 0 else rw n k c K 1 ((0 - 1) / 4) v; if 0 = 0 then 0 else S.eo (0 - 1) n k c I K p l + if b = 0 then 0 else S.es (PS p (v + 1) - PS p v) (a + PS p v) (b + PS p v) l) = … -/ simp
    | succ h ih =>
      --> ih : S.eo h n k c I K p l = ∑ j ∈ range h, ∑ i ∈ Ico (PS p (j % 4)) (PS p (j % 4 + 1)), ee (A.EB (ob n k c I 0 p (j / 4, i))) (B.EB (ob n k c K 1 p (j / 4, i))) l
      --> ⊢ S.eo (h + 1) n k c I K p l = ∑ j ∈ range (h + 1), …
      rw [S.eo_, sum_range_succ, ← ih, sum_Ico_eq_sum_range, sumc fun i a => by rw [ob, ob, (f _ (h.mod_lt four_pos)).2 i a]]
      cln [h.succ_ne_zero, Nat.add_sub_cancel]; congr 1; generalize rw n k c I _ _ _ = a, rw n k c K _ _ _ = b
      --> a b : ℕ
      --> ⊢ (if (if a = 0 then 0 else b) = 0 then 0 else S.es (PS p (h % 4 + 1) - PS p (h % 4)) (a + PS p (h % 4)) ((if a = 0 then 0 else b) + PS p (h % 4)) l) = ∑ x ∈ range (PS p (h % 4 + 1) - PS p (h % 4)), ee (A.EB (bid a (PS p (h % 4) + x))) (B.EB (bid b (PS p (h % 4) + x))) l
      by_cases x : a = 0; simp [x, bid, ee]; by_cases y : b = 0; simp [y, bid, ee]; /-> x : ¬a = 0;  y : ¬b = 0 -/ simp [x, y, E]
  rw [H, sum_mul_range, sum_product]; refine sumc fun j _ => ?_
  --> j : ℕ;  x✝ : j < u
  --> ⊢ ∑ j_1 ∈ range 4, ∑ i ∈ Ico (PS p ((j * 4 + j_1) % 4)) (PS p ((j * 4 + j_1) % 4 + 1)), ee (A.EB (ob n k c I 0 p ((j * 4 + j_1) / 4, i))) (B.EB (ob n k c K 1 p ((j * 4 + j_1) / 4, i))) l = ∑ y ∈ range (PS p 4), ee (A.EB (ob n k c I 0 p (j, y))) (B.EB (ob n k c K 1 p (j, y))) l
  have F (i) (l : i < 4 := by omega) := (f i l).1; have := F 1; have := F 2; have := F 3
  --> F : ∀ (i : ℕ), autoParam (i < 4) eo_eq._auto_1_6 → PS p i ≤ PS p (i + 1)
  --> this✝¹ : PS p 1 ≤ PS p (1 + 1);  this✝ : PS p 2 ≤ PS p (2 + 1);  this : PS p 3 ≤ PS p (3 + 1)
  simp (disch := omega) only [sum_range_succ, dm, sum_range_zero, zero_add, Nat.reduceAdd, sum_Ico_consecutive]; /-> ⊢ ∑ x ∈ Ico (PS p 0) (PS p 4), ee (A.EB (ob n k c I 0 p (j, x))) (B.EB (ob n k c K 1 p (j, x))) l = ∑ x ∈ range (PS p 4), ee (A.EB (ob n k c I 0 p (j, x))) (B.EB (ob n k c K 1 p (j, x))) l -/ rw [z, range_eq_Ico]
lemma rw_eq {i j} (h : k < 4 ∧ c < 4 ∧ i < 2 ∧ j < 8) (I v) :
    rw n k c I i j v = if j % 4 < nj (JB n 5) c then seg (JB n (2 + i)) (ks (JB n (2 + i)) (k + j / 4)) (jc n c i j) I v else 0 := by
  cln [rw, seg]; generalize e : _ * 2 + i = x
  --> x : ℕ;  e : (((n * 4 + k) * 4 + c) * 8 + j) * 2 + i = x  ⊢ (long)
  have : x / 256 = n ∧ x % 2 = i ∧ x / 64 % 4 = k ∧ x / 2 % 8 = j ∧ x / 16 % 4 = c := by omega
  have a (n k) : ks n k < 4 := by unfold ks; /-> ⊢ min k (2 + JB n 6 % 2) < 4 -/ omega
  have b : jc n c i j < 4 := by grind [jc, ja, jb]
  by_cases u : j % 4 < nj (JB n 5) c <;> simp [LN, this, u, ← Nat.div_div_eq_div_mul (_ + _) 4 4, ↓dm b, ↓dm (a _ _), Nat.mod_eq_of_lt (a _ _)]
abbrev Mu (n : ℕ) := JB n 1 = 0 ∧ Pm (JB n 4) ∧ ∀ i < 2, Lg (JB n (2 + i)) n (JB n 4) 0 (2 * i) ∧ Lg (JB n (2 + i)) (JB n 2) 228 2 2
def opd (n k c I K i j t : ℕ) (T : ℕ → T4) : Mx := fun x y => if j % 4 < nj (JB n 5) c then gt (jc n c i j) (T (j / 4)
  (px (leg n k (q4 (JB n 4) (2 * i))) (leg n k (q4 (JB n 4) (2 * i + 1))) (oc n k I K (JB n 4) (2 * i)) x) (px (leg (JB n 2) k 2) (leg (JB n 2) k 3) t y)) else 0
lemma line {i j} {T : ℕ → T4} (H : Mu n) (h : Ix n k I K) (l : c < 4) (u : i < 2) (v : j < nl n k c) (w : t < nK (JB n 2) k)
    (F : ∀ t ≤ JB n 9 % 2 * (k / 2), A.Rep (JB n (2 + i)) (ks (JB n (2 + i)) (k + t)) (T t)) :
    letI J := oc n k I K (JB n 4) (2 * i); letI b := ob n k c J i (sk (JB n 2) k 2) (j, t)
    letI f := opd n k c I K i j t T
    letI q (j) := LQ (leg n k j) (cls n k I K j)
    ∃ d, (A.EB b < NO → A.Bk b d f) ∧ rows d = ds (JB n 4) (dim n k I K) (2 * i) ∧ cols d = pd (leg (JB n 2) k 2) (leg (JB n 2) k 3) t ∧
      (PR (JB n (2 + i)) (ks (JB n (2 + i)) (k + j / 4)) (jc n c i j) (oq (q 0) (q 1) (q 2) (q 3) (JB n 4) (2 * i)) (PQ (sk (JB n 2) k 2) t) = 0 → b = 0) := by
  have k4 := h.k4
  --> k4 : k < 4
  have : j < 8 ∧ j / 4 ≤ JB n 9 % 2 * (k / 2) ∧ jc n c i j < 4 ∧ j / 4 ≤ k / 2 := by
    clear * - k4 v l; obtain e | e := (JB n 9).mod_two_eq_zero_or_one <;> simp only [nl, e] at v ⊢ <;> grind [jc, ja, jb, nj]
  obtain ⟨f, g⟩ := H.2.2 i u; have M := JB_lt n h.hn i u; replace F := F _ this.2.1
  --> f : Lg (JB n (2 + i)) n (JB n 4) 0 (2 * i);  g : Lg (JB n (2 + i)) (JB n 2) 228 2 2
  --> M : JB n (2 + i) < 50;  F : A.Rep (JB n (2 + i)) (ks (JB n (2 + i)) (k + j / 4)) (T (j / 4))
  unfold opd; rw [ob, rw_eq ⟨k4, l, u, this.1⟩]; generalize JB n (2 + i) = m at *
  --> m : ℕ;  f : Lg m n (JB n 4) 0 (2 * i);  g : Lg m (JB n 2) 228 2 2;  M : m < 50
  --> F : A.Rep m (ks m (k + j / 4)) (T (j / 4))  ⊢ (long)
  have L (a) : leg m (ks m (k + j / 4)) a = leg m k a := by unfold leg ks; /-> ⊢ 4 * min (min (k + j / 4) (2 + JB m 6 % 2)) 2 + q4 (JB m 0) a = 4 * min k 2 + q4 (JB m 0) a -/ omega
  replace g : leg m k 2 = leg _ k 2 ∧ leg m k 3 = leg _ k 3 := g.eq k
  --> g : leg m k 2 = leg (JB n 2) k 2 ∧ leg m k 3 = leg (JB n 2) k 3  ⊢ (long)
  have X : Ix m (ks m (k + j / 4)) (oc n k I K (JB n 4) (2 * i)) t := ⟨M, by simp [ks], by rw [nI, L, L]; exact f.ix h, by rwa [nK, L, L, g.1, g.2]⟩
  refine ⟨_, ?_, X.rc.1.trans (by simp only [L, f.eq, h.oc]), X.rc.2.trans (by simp only [L, g]), fun e => ?_⟩ <;> dsimp only <;> split
  --> h✝ : j % 4 < nj (JB n 5) c  ⊢ (long)
  · have := F this.2.2.1 X; unfold blk at this; simpa only [L, f.eq, g, bi, sk, show min (2 + 1) 3 = 3 from rfl] using this
  --> h✝ : ¬j % 4 < nj (JB n 5) c
  --> ⊢ A.EB (bid 0 t) < 9223372036854775808 → A.Bk (bid 0 t) (pk m (ks m (k + j / 4)) (oc n k I K (JB n 4) (2 * i)) t) fun x y => 0
  · exact fun _ => .zero
  --> e : PR m (ks m (k + j / 4)) (jc n c i j) (oq ((fun j => LQ (leg n k j) (cls n k I K j)) 0) ((fun j => LQ (leg n k j) (cls n k I K j)) 1) ((fun j => LQ (leg n k j) (cls n k I K j)) 2) ((fun j => LQ (leg n k j) (cls n k I K j)) 3) (JB n 4) (2 * i)) (PQ (sk (JB n 2) k 2) t) = 0
  --> h✝ : j % 4 < nj (JB n 5) c
  --> ⊢ bid (seg m (ks m (k + j / 4)) (jc n c i j) (oc n k I K (JB n 4) (2 * i)) (PQ (sk (JB n 2) k 2) t)) t = 0
  · simpa only [L, g, bi, sk, show min (2 + 1) 3 = 3 from rfl] using (X.bi this.2.2.1).2 (by simp only [L, f.eq, g, h.pq]; /-> ⊢ PR m (ks m (k + j / 4)) (jc n c i j) (oq (LQ (leg n k 0) (cls n k I K 0)) (LQ (leg n k 1) (cls n k I K 1)) (LQ (leg n k 2) (cls n k I K 2)) (LQ (leg n k 3) (cls n k I K 3)) (JB n 4) (2 * i)) (PQ (pid (leg (JB n 2) k 2) (leg (JB n 2) k 3)) t) = 0 -/ exact e)
  --> e : PR m (ks m (k + j / 4)) (jc n c i j) (oq ((fun j => LQ (leg n k j) (cls n k I K j)) 0) ((fun j => LQ (leg n k j) (cls n k I K j)) 1) ((fun j => LQ (leg n k j) (cls n k I K j)) 2) ((fun j => LQ (leg n k j) (cls n k I K j)) 3) (JB n 4) (2 * i)) (PQ (sk (JB n 2) k 2) t) = 0
  --> h✝ : ¬j % 4 < nj (JB n 5) c  ⊢ bid 0 t = 0
  · rfl
theorem sound {TA TB : ℕ → T4} (H : Mu n) (F : ∀ t ≤ JB n 9 % 2 * (k / 2), A.Rep (JB n 2) (ks (JB n 2) (k + t)) (TA t))
    (G : ∀ t ≤ JB n 9 % 2 * (k / 2), B.Rep (JB n 3) (ks (JB n 3) (k + t)) (TB t)) : S.Rep n k (mt4 n k (pmt (JB n 4) fun x y =>
    ∑ t ∈ range (JB n 9 % 2 * (k / 2) + 1), ∑ z ∈ S2 (leg (JB n 2) k 2) (leg (JB n 2) k 3), jm (JB n 5) (TA t x z) (TB t y z))) := by
  have R := pr_leg (JB n 2) k 2 3
  --> R : Pr (leg (JB n 2) k 2) (leg (JB n 2) k 3)
  have E {c} (l : c < 4) (f g : ℕ → ℕ × ℕ → IS.R) (s) : gt c (∑ t ∈ range (JB n 9 % 2 * (k / 2) + 1), ∑ z ∈ s, jm (JB n 5) (f t z) (g t z)) =
      ∑ j ∈ range (nl n k c), ∑ z ∈ s, letI e (i x) := if j % 4 < nj (JB n 5) c then gt (jc n c i j) x else 0
      (if j % 4 = 3 then -1 else 1) * (e 0 (f (j / 4) z) * e 1 (g (j / 4) z)) := by
    have : nj (JB n 5) c ≤ 4 := by grind [nj]
    simp only [nl, map_sum, gt_jm l, sum_comm (t := s), jc]; clear * - this; generalize _ * (k / 2) = m, nj _ c = r at *; congr! 1
    --> m r : ℕ;  this : r ≤ 4;  x✝ : ℕ × ℕ;  a✝ : x✝ ∈ s
    --> ⊢ ∑ x ∈ range (m + 1), ∑ j ∈ range r, (if j = 3 then -1 else 1) * ((gt (ja (JB n 5) c j)) (f x x✝) * (gt (jb c j)) (g x x✝)) = ∑ x ∈ range (r + m * 4), (if x % 4 = 3 then -1 else 1) * ((if x % 4 < r then (gt (if True then ja (JB n 5) c (x % 4) else jb c (x % 4))) (f (x / 4) x✝) else 0) * if x % 4 < r then (gt (if 1 = 0 then ja (JB n 5) c (x % 4) else jb c (x % 4))) (g (x / 4) x✝) else 0)
    rw [sum_subset (range_mono (show r + m * 4 ≤ (m + 1) * 4 by omega)) fun j a b => by simp [show ¬j % 4 < r by grind], sum_mul_range]
    --> ⊢ … = ∑ i ∈ range (m + 1), ∑ j ∈ range 4, (if (i * 4 + j) % 4 = 3 then -1 else 1) * ((if (i * 4 + j) % 4 < r then (gt (if True then ja (JB n 5) c ((i * 4 + j) % 4) else jb c ((i * 4 + j) % 4))) (f ((i * 4 + j) / 4) x✝) else 0) * if (i * 4 + j) % 4 < r then (gt (if 1 = 0 then ja (JB n 5) c ((i * 4 + j) % 4) else jb c ((i * 4 + j) % 4))) (g ((i * 4 + j) / 4) x✝) else 0)
    refine sumc fun t _ => sum_subset_zero_on_sdiff (range_mono this) (fun j a => ?_) fun j a => ?_ <;> simp only [dm (show j < 4 by grind)] <;> simp_all
  refine S.mkRep (fun c l I K h z _ i a j b => ?_) fun c l I K b h _ op P o => ?_
  --> c : ℕ;  l : c < 4;  I K : ℕ;  h : Ix n k I K;  z : Sto.Zd n k c I K;  x✝ : bi n k c I K = 0;  i : ℕ
  --> a : i < rows (pk n k I K);  j : ℕ;  b : j < cols (pk n k I K)  ⊢ blk n k c I K … i j = 0
  · cln [Sto.Zd, zd, ite1, H.1] at z
    simp only [blk, pmt, E l, R.sum, ← (h.oc _ 0).2.2 i j a b, ← (h.oc _ 2).2.2 i j a b]
    refine sum_eq_zero fun s u => sum_eq_zero fun t v => sum_eq_zero fun x w => mul_eq_zero_of_right _ (mul_eq_zero.2 ?_)
    --> s : ℕ;  u : s ∈ range (nl n k c);  t : ℕ
    --> v : t ∈ range (ln (leg (JB n 2) k 2) * ln (leg (JB n 2) k 3));  x : ℕ
    --> w : x ∈ range (pd (leg (JB n 2) k 2) (leg (JB n 2) k 3) t)  ⊢ (long)
    rw [mem_range] at u v w
    --> u : s < nl n k c;  v : t < ln (leg (JB n 2) k 2) * ln (leg (JB n 2) k 3)
    --> w : x < pd (leg (JB n 2) k 2) (leg (JB n 2) k 3) t  ⊢ (long)
    have L := ps_lt (a.trans_eq h.hr) (b.trans_eq h.hc) (JB n 4)
    --> L : ∀ (l : ℕ), ps (JB n 4) (dim n k I K) i j l < ds (JB n 4) (dim n k I K) l  ⊢ (long)
    refine (z.1 s u _ (R.pq v)).elim (fun e => .inl (if_neg e.not_gt)) (.imp (fun e => ?_) fun e => ?_) <;>
      [obtain ⟨d, F, r, c, z⟩ := line H h l two_pos u v F; obtain ⟨d, F, r, c, z⟩ := line H h l one_lt_two u v G] <;>
      rw [z e] at F <;> exact ((Sto.zero _).1 ▸ (F (by simp)).nf).zero ((L _).trans_eq r.symm) (c ▸ w)
  --> c : ℕ;  l : c < 4;  I K b : ℕ;  h : Ix n k I K;  x✝ : bi n k c I K = b;  op : Sto.Ok n k c I K b
  --> P : ∀ l < cnt b, S.Pc (fp b + l) (pk n k I K);  o : S.ef n k c I K b < 1073741312
  --> ⊢ (sn 0 (rows (pk n k I K)) (cols (pk n k I K))) (blk n k c I K … - S.rep b) ≤ dec (S.ef n k c I K b)
  simp only [S.ef_] at o ⊢; have z := ite_lt o
  --> z : cnt b = 0 ∨ S.ec (cnt b) b (ne (pk n k I K) (JB n 4)) = 0  ⊢ (long)
  rw [if_pos z, ite_eq_right_iff.2 fun e => by rw [S.ew_]; exact (if_pos e).symm] at o ⊢
  --> o : ladd (rnd b) (S.ew (nt b) (nt b) (nl n k c * 8192) (S.eo (nl n k c * 4) n k c (oc n k I K (JB n 4) 0) (oc n k I K (JB n 4) 2) (sk (JB n 2) k 2) (thr b + 294)) n k c (oc n k I K (JB n 4) 0) (oc n k I K (JB n 4) 2) (sk (JB n 2) k 2) (thr b + 294) b) < 1073741312
  --> ⊢ … ≤ dec (ladd (rnd b) (S.ew (nt b) (nt b) (nl n k c * 8192) (S.eo (nl n k c * 4) n k c (oc n k I K (JB n 4) 0) (oc n k I K (JB n 4) 2) (sk (JB n 2) k 2) (thr b + 294)) n k c (oc n k I K (JB n 4) 0) (oc n k I K (JB n 4) 2) (sk (JB n 2) k 2) (thr b + 294) b))
  have N : PS (sk _ k 2) 4 = nK _ k := ((fact4 _ R.1 _ (pr_leg _ k 3 0).1).resolve_left (not_not.2 R.2)).2.1
  --> N : PS (sk (JB n 2) k 2) 4 = nK (JB n 2) k
  erw [S.eo_eq R, N] at o ⊢
  --> o : ladd (rnd b) (S.ew (nt b) (nt b) (nl n k c * 8192) (∑ v ∈ range (nl n k c) ×ˢ range (nK (JB n 2) k), ee (A.EB (ob n k c (oc n k I K (JB n 4) 0) 0 (pid (leg (JB n 2) k 2) (leg (JB n 2) k 3)) v)) (B.EB (ob n k c (oc n k I K (JB n 4) 2) 1 (pid (leg (JB n 2) k 2) (leg (JB n 2) k 3)) v)) (thr b + 294)) n k c (oc n k I K (JB n 4) 0) (oc n k I K (JB n 4) 2) (sk (JB n 2) k 2) (thr b + 294) b) < 1073741312
  --> ⊢ … ≤ dec (ladd (rnd b) (S.ew (nt b) (nt b) (nl n k c * 8192) (∑ v ∈ range (nl n k c) ×ˢ range (nK (JB n 2) k), ee (A.EB (ob n k c (oc n k I K (JB n 4) 0) 0 (pid (leg (JB n 2) k 2) (leg (JB n 2) k 3)) v)) (B.EB (ob n k c (oc n k I K (JB n 4) 2) 1 (pid (leg (JB n 2) k 2) (leg (JB n 2) k 3)) v)) (thr b + 294)) n k c (oc n k I K (JB n 4) 0) (oc n k I K (JB n 4) 2) (sk (JB n 2) k 2) (thr b + 294) b))
  obtain ⟨V, W⟩ := S.walk (r := ds (JB n 4) (dim n k I K) 0) (s := ds (JB n 4) (dim n k I K) 2) (X := fun v => (if v.1 % 4 = 3 then -1 else 1 : ℝ) • mm (pd (leg (JB n 2) k 2) (leg (JB n 2) k 3) v.2) (opd n k c I K 0 v.1 v.2 TA) (opd n k c I K 1 v.1 v.2 TB)) (fun v m => by
    --> v : ℕ × ℕ;  m : v ∈ range (nl n k c) ×ˢ range (nK (JB n 2) k)
    --> ⊢ Key A B (ds (JB n 4) (dim n k I K) 0) (ds (JB n 4) (dim n k I K) 2) … … v.1 ((if v.1 % 4 = 3 then -1 else 1) • mm (pd (leg (JB n 2) k 2) (leg (JB n 2) k 3) v.2) (opd n k c I K 0 v.1 v.2 TA) (opd n k c I K 1 v.1 v.2 TB))
    simp only [mem_product, mem_range] at m
    --> m : v.1 < nl n k c ∧ v.2 < nK (JB n 2) k
    obtain ⟨d, F, r, c, -⟩ := line H h l two_pos m.1 m.2 F; obtain ⟨e, G, s, t, -⟩ := line H h l one_lt_two m.1 m.2 G
    --> l : c✝ < 4;  x✝ : bi n k c✝ I K = b;  op : Sto.Ok n k c✝ I K b
    --> o : ladd (rnd b) (S.ew (nt b) (nt b) (nl n k c✝ * 8192) (∑ v ∈ range (nl n k c✝) ×ˢ range (nK (JB n 2) k), ee (A.EB (ob n k c✝ (oc n k I K (JB n 4) 0) 0 … v)) (B.EB (ob n k c✝ (oc n k I K (JB n 4) 2) 1 … v)) (thr b + 294)) n k c✝ (oc n k I K (JB n 4) 0) (oc n k I K (JB n 4) 2) (sk (JB n 2) k 2) (thr b + 294) b) < 1073741312
    --> m : v.1 < nl n k c✝ ∧ v.2 < nK (JB n 2) k;  d : ℕ
    --> F : A.EB (ob n k c✝ (oc n k I K (JB n 4) (2 * 0)) 0 (sk (JB n 2) k 2) (v.1, v.2)) < 9223372036854775808 → A.Bk (ob n k c✝ (oc n k I K (JB n 4) (2 * 0)) 0 (sk (JB n 2) k 2) (v.1, v.2)) d (opd n k c✝ I K 0 v.1 v.2 TA)
    --> r : rows d = ds (JB n 4) (dim n k I K) (2 * 0)
    --> c : cols d = pd (leg (JB n 2) k 2) (leg (JB n 2) k 3) v.2;  e : ℕ
    --> G : B.EB (ob n k c✝ (oc n k I K (JB n 4) (2 * 1)) 1 (sk (JB n 2) k 2) (v.1, v.2)) < 9223372036854775808 → B.Bk (ob n k c✝ (oc n k I K (JB n 4) (2 * 1)) 1 (sk (JB n 2) k 2) (v.1, v.2)) e (opd n k c✝ I K 1 v.1 v.2 TB)
    --> s : rows e = ds (JB n 4) (dim n k I K) (2 * 1)
    --> t : cols e = pd (leg (JB n 2) k 2) (leg (JB n 2) k 3) v.2
    --> ⊢ Key A B (ds (JB n 4) (dim n k I K) 0) (ds (JB n 4) (dim n k I K) 2) (ob n k c✝ (oc n k I K (JB n 4) 0) 0 … v) (ob n k c✝ (oc n k I K (JB n 4) 2) 1 … v) v.1 ((if v.1 % 4 = 3 then -1 else 1) • mm … (opd n k c✝ I K 0 v.1 v.2 TA) (opd n k c✝ I K 1 v.1 v.2 TB))
    have p {j c} (h) : 0 < ld (leg (JB n 2) k j) c := Nat.sub_pos_of_lt ((fact1 _ leg_lt).2.1 c h).1
    have : 0 < cols d := c ▸ mul_pos (p (R.lt m.2).1) (p (R.lt m.2).2)
    exact ⟨d, e, _, _, F, G, ⟨t.trans c.symm, by clear * - this; unfold nch; omega⟩, r, s, by rw [c]⟩)
    (fun v a b => mem_product.2 ⟨mem_range.2 (dlt a).1, mem_range.2 (N ▸ b)⟩) (by clear * -; cln [nt]; split <;> omega) rfl (ladd_lt o).2
  --> V : Val A B b (nt b) (ds (JB n 4) (dim n k I K) 0) (ds (JB n 4) (dim n k I K) 2)
  refine (le_map_add_map_sub ..).trans (ladd' (S.err1 h P op.op H.1 z V) (le_trans ?_ (H.2.1.le.trans W)))
  --> ⊢ … (… - S.rep b - (∑ t ∈ range (nt b), pml (JB n 4) (dim n k I K) (tv A B (tl b t)) - S.rep b)) ≤ (sn 0 (dim n k I K 0 * dim n k I K 1) (dim n k I K 2 * dim n k I K 3)) (pml (JB n 4) (dim n k I K) (∑ v ∈ …, (if v.1 % 4 = 3 then -1 else 1) • mm (pd (leg (JB n 2) k 2) (leg (JB n 2) k 3) v.2) (opd n k c I K 0 v.1 v.2 TA) (opd n k c I K 1 v.1 v.2 TB) - ∑ i ∈ range (nt b), tv A B (tl b i)))
  rw [sub_sub_sub_cancel_right, ← h.hr, ← h.hc]
  --> ⊢ … (… - …) ≤ (sn 0 (rows (pk n k I K)) (cols (pk n k I K))) …
  refine (sn_congr fun i a j b => ?_).le
  --> x✝ : bi n k c I K = b✝;  op : Sto.Ok n k c I K b✝;  P : ∀ l < cnt b✝, S.Pc (fp b✝ + l) (pk n k I K)
  --> o : ladd (rnd b✝) (S.ew (nt b✝) (nt b✝) (nl n k c * 8192) (∑ v ∈ …, ee … … (thr b✝ + 294)) n k c (oc n k I K (JB n 4) 0) (oc n k I K (JB n 4) 2) (sk (JB n 2) k 2) (thr b✝ + 294) b✝) < 1073741312
  --> z : cnt b✝ = 0 ∨ S.ec (cnt b✝) b✝ (ne (pk n k I K) (JB n 4)) = 0
  --> V : Val A B b✝ (nt b✝) (ds (JB n 4) (dim n k I K) 0) (ds (JB n 4) (dim n k I K) 2);  i : ℕ
  --> a : i < rows (pk n k I K);  j : ℕ;  b : j < cols (pk n k I K)
  --> ⊢ (… - ∑ t ∈ range (nt b✝), pml (JB n 4) (dim n k I K) (tv A B (tl b✝ t))) i j = pml (JB n 4) (dim n k I K) (… - ∑ i ∈ range (nt b✝), tv A B (tl b✝ i)) i j
  simp only [Pi.sub_apply, pml, Finset.sum_apply, blk, pmt, E l, Pi.smul_apply, mm, (h.oc _ _).2.2 i j a b, R.sum, nK, sum_product (range _), smul_eq_mul, mul_sum, opd, Nat.reduceMul]
end Mult

end
end IS
end

section -- A.Out

/-! Norms, inner products and quadratic forms of stored tensors. -/
open Finset Matrix Numerics
set_option maxHeartbeats 300000
set_option maxRecDepth 1000
namespace IS
noncomputable section
variable [FF] {n r s c p d a b k I K l : ℕ} {A B : Sto} {T U : T4} {f g : Mx}
def tot (n k : ℕ) (F : ℕ × ℕ → ℕ × ℕ → ℝ) := ∑ x ∈ S2 (leg n k 0) (leg n k 1), ∑ y ∈ S2 (leg n k 2) (leg n k 3), mu' n k (c4 n k x y) * F x y
def Os (A : Sto) (n k : ℕ) := (n < 50 ∧ ks n k = k ∧ n ∈ [39, 40, 43, 48, 49, 7, 5, 46, 47, 35, 18, 22, 31, 32]) ∧ ∀ b, EO n b = A.EB b
lemma Os.ix {x} (h : Os A n k) (l : x < nI n k * nK n k) : Ix n k (x / nK n k) (x % nK n k) := ⟨h.1.1, h.1.2.1, (dlt l).1, (dlt l).2⟩
lemma Os.lt (h : Os A n k) (l : c < 4) (x : Ix n k I K) (m : mu n k I K ≠ 0) : A.EB (bi n k c I K) < NO := by
  simpa only [h.2, x.hk, bx, dm x.hK, m, or_false] using fact12 n x.hn k (by rw [if_pos (by simpa using h.1.2.2)]; exact x.k4) c l _ (mlt x.hI x.hK)
lemma tot_eq (h : Os A n k) (F) : tot n k F = ∑ I ∈ range (nI n k), ∑ K ∈ range (nK n k), mu n k I K * ∑ i ∈ range (rows (pk n k I K)),
    ∑ j ∈ range (cols (pk n k I K)), F (px (leg n k 0) (leg n k 1) I i) (px (leg n k 2) (leg n k 3) K j) := by
  simp only [tot, (pr_leg _ _ _ _).sum, mul_sum]
  refine sumc fun I a => sum_comm.trans (sumc fun K b => ?_); have x : Ix n k I K := ⟨h.1.1, h.1.2.1, a, b⟩
  --> I : ℕ;  a : I < ln (leg n k 0) * ln (leg n k 1);  K : ℕ;  b : K < ln (leg n k 2) * ln (leg n k 3)
  --> ⊢ ∑ x ∈ range (pd (leg n k 0) (leg n k 1) I), ∑ i ∈ range (pd (leg n k 2) (leg n k 3) K), ↑(mu' n k (c4 n k (px (leg n k 0) (leg n k 1) I x) (px (leg n k 2) (leg n k 3) K i))) * F (px (leg n k 0) (leg n k 1) I x) (px (leg n k 2) (leg n k 3) K i) = ∑ x ∈ range (rows (pk n k I K)), ∑ i ∈ range (cols (pk n k I K)), ↑(mu n k I K) * F (px (leg n k 0) (leg n k 1) I x) (px (leg n k 2) (leg n k 3) K i)
  rw [← x.rc.1, ← x.rc.2]; /-> ⊢ ∑ x ∈ range (rows (pk n k I K)), ∑ i ∈ range (cols (pk n k I K)), … = … -/ exact sumc fun i a => sumc fun j b => by rw [x.c4 a b, mu', mu]
lemma Os.le (h : Os A n k) (l : c < 4) (j m) {F : ℕ × ℕ → ℕ × ℕ → ℝ} (H : ∀ I K, Ix n k I K → A.EB (bi n k c I K) < NO → sn 0 (rows (pk n k I K)) (cols (pk n k I K))
    (fun i j => F (px (leg n k 0) (leg n k 1) I i) (px (leg n k 2) (leg n k 3) K j)) ≤ dec (fd j (A.EB (bi n k c I K)))) :
    √(tot n k fun x y => (wt' m n k (c4 n k x y) * F x y) ^ 2) ≤ fr j m n k c := by
  rw [fr, tot_eq h]; refine Real.sqrt_le_sqrt (suml fun I a => suml fun K b => ?_); have x : Ix n k I K := ⟨h.1.1, h.1.2.1, a, b⟩
  --> I : ℕ;  a : I < nI n k;  K : ℕ;  b : K < nK n k
  --> ⊢ ↑(mu n k I K) * ∑ i ∈ range (rows (pk n k I K)), ∑ j ∈ range (cols (pk n k I K)), (wt' m n k (c4 n k (px (leg n k 0) (leg n k 1) I i) (px (leg n k 2) (leg n k 3) K j)) * F (px (leg n k 0) (leg n k 1) I i) (px (leg n k 2) (leg n k 3) K j)) ^ 2 ≤ fsq m n k I K (fd j (EO n (bi n k c I K)))
  rw [fsq, ite_eq_right_iff.2 fun e => by simp [e], h.2, wt_eq, sumc fun i a => sumc fun j b => by rw [x.c4 a b]]
  --> ⊢ ↑(mu n k I K) * ∑ i ∈ range (rows (pk n k I K)), ∑ i_1 ∈ range (cols (pk n k I K)), (wt' m n k (cls n k I K) * F (px (leg n k 0) (leg n k 1) I i) (px (leg n k 2) (leg n k 3) K i_1)) ^ 2 ≤ ↑(mu n k I K) * (wt' m n k (cls n k I K) * dec (fd j (A.EB (bi n k c I K)))) ^ 2
  by_cases e : mu n k I K = 0; /-> e : mu n k I K = 0 -/ simp [e]
  --> e : ¬mu n k I K = 0
  simp only [mul_pow, ← mul_sum]; /-> ⊢ ↑(mu n k I K) * (wt' m n k (cls n k I K) ^ 2 * ∑ i ∈ range (rows (pk n k I K)), ∑ i_1 ∈ range (cols (pk n k I K)), … ^ 2) ≤ ↑(mu n k I K) * (wt' m n k (cls n k I K) ^ 2 * dec (fd j (A.EB (bi n k c I K))) ^ 2) -/ grw [← sn_sq, H _ _ x (h.lt l x e)]
def ip (r s : ℕ) (f g : Mx) := ∑ i ∈ range r, ∑ j ∈ range s, f i j * g i j
lemma ip_le : |ip r s f g| ≤ sn 0 r s f * sn 0 r s g := by
  refine le_trans ?_ (dot_le _ _); simp [ip, sum_range, dotProduct, Fintype.sum_prod_type_right]; /-> ⊢ |∑ i, ∑ i_1, f ↑i ↑i_1 * g ↑i ↑i_1| ≤ |∑ y, ∑ x, (AddMonoidHom.mk' vec ⋯) ((mx r s) f) (x, y) * (AddMonoidHom.mk' vec ⋯) ((mx r s) g) (x, y)| -/ rfl
lemma Sca.eq (S : Sca A B) (F : A.Bk a d f) (b) : S.bd a b = ip (rows d) (cols d) (A.rep a) (B.rep b) := by
  have H (a b n) : (S.rd a b n : ℝ) = ∑ j ∈ range n, (A.dg a j - 16777216 : ℝ) * (B.dg b j - 16777216) + (n * 281474976710656 : ℕ) := by
    induction n with
    --> ⊢ ↑(S.rd a b 0) = ∑ j ∈ range 0, (↑(A.dg a j) - 16777216) * (↑(B.dg b j) - 16777216) + ↑(0 * 281474976710656)
    | zero => rw [S.rd_]; /-> ⊢ ↑(if 0 = 0 then 0 else S.rd a b (0 - 1) + (A.dg a (0 - 1) * B.dg b (0 - 1) + 562949953421312 - (A.dg a (0 - 1) + B.dg b (0 - 1)) * 16777216)) = … -/ simp
    | succ n ih =>
      --> ih : ↑(S.rd a b n) = ∑ j ∈ range n, (↑(A.dg a j) - 16777216) * (↑(B.dg b j) - 16777216) + ↑(n * 281474976710656)
      --> ⊢ ↑(S.rd a b (n + 1)) = ∑ j ∈ range (n + 1), … + ↑((n + 1) * 281474976710656)
      have := A.dg_lt a n; have := B.dg_lt b n
      --> this✝ : A.dg a n < 33554432;  this : B.dg b n < 33554432
      rw [S.rd_, if_neg (by omega), Nat.add_sub_cancel, Nat.cast_add, ih, sum_range_succ, Nat.cast_sub (by nlinarith)]; push_cast; /-> ⊢ ∑ j ∈ range n, … + ↑n * 281474976710656 + (↑(A.dg a n) * ↑(B.dg b n) + 562949953421312 - (↑(A.dg a n) + ↑(B.dg b n)) * 16777216) = ∑ j ∈ range n, (↑(A.dg a j) - 16777216) * (↑(B.dg b j) - 16777216) + (↑(A.dg a n) - 16777216) * (↑(B.dg b n) - 16777216) + (↑n + 1) * 281474976710656 -/ ring
  have K (p q c n) : S.pd p q c n = ip n c (A.dig p) (B.dig q) := by
    induction n <;> rw [S.pd_] <;> simp [ip, sum_range_succ, ↓Sto.dg_eq, Sto.dig, *]
  simp only [ip, Sto.rep, Finset.sum_apply, sum_mul_sum, sum_dm (cnt a)]
  --> ⊢ S.bd a b = ∑ x ∈ range (rows d), ∑ x_1 ∈ range (cols d), ∑ x_2 ∈ range (cnt a * cnt b), A.pce (fp a + x_2 / cnt b) x x_1 * B.pce (fp b + x_2 % cnt b) x x_1
  rw [S.bd_, sum_comm_cycle]
  --> ⊢ ∑ x ∈ range (cnt a * cnt b), S.pp (fp a + x / cnt b) (fp b + x % cnt b) = ∑ z ∈ range (cnt a * cnt b), ∑ x ∈ range (rows d), ∑ y ∈ range (cols d), A.pce (fp a + z / cnt b) x y * B.pce (fp b + z % cnt b) x y
  refine sumc fun x l => ?_
  --> x : ℕ;  l : x < cnt a * cnt b
  --> ⊢ … = ∑ x_1 ∈ range (rows d), ∑ y ∈ range (cols d), A.pce (fp a + x / cnt b) x_1 y * B.pce (fp b + x % cnt b) x_1 y
  simp [S.pp_, K, (F.pc _ (dlt l).1).dd, ip, sum_mul, Sto.pce]; congr! 2; /-> a✝¹ : x✝¹ ∈ range (rows d);  a✝ : x✝ ∈ range (cols d)  ⊢ A.dig (fp a + x / cnt b) x✝¹ x✝ * B.dig (fp b + x % cnt b) x✝¹ x✝ * pw (pex (fp a + x / cnt b)) * pw (pex (fp b + x % cnt b)) = pw (pex (fp a + x / cnt b)) * A.dig (fp a + x / cnt b) x✝¹ x✝ * (pw (pex (fp b + x % cnt b)) * B.dig (fp b + x % cnt b) x✝¹ x✝) -/ ring
lemma Sca.sound (S : Sca A B) (h : Os A S.JA k) (o : Os B S.JZ k) (F : A.Rep S.JA k T) (G : B.Rep S.JZ k U) (E : JB S.JZ 0 = JB S.JA 0 ∧ JB S.JZ 8 = JB S.JA 8) (l : c < 4) :
    |(tot S.JA k fun x y => gt c (T x y * U x y)) - S.sc 0 k c| ≤ S.sc 1 k c := by
  have e (j) : leg S.JZ k j = leg S.JA k j := by simp [leg, E]
  have J (x y) : gt c (x * y) = _ := Mult.gt_jm l 0 x y
  --> J : ∀ (x y : R), (gt c) (x * y) = ∑ j ∈ range (nj 0 c), (if j = 3 then -1 else 1) * ((gt (ja 0 c j)) x * (gt (jb c j)) y)
  cln [tot_eq h, J, sum_comm (t := range (nj 0 c)), ← mul_sum _ _ (ite _ _ _), mul_sum (range (nj 0 c)) _ (Nat.cast _ : ℝ), mul_left_comm (Nat.cast _ : ℝ) (ite _ _ _), S.sc_, S.dt_, S.de_, sum_dm (nI _ _), ← sum_sub_distrib, and_true, ← mul_sub, one_ne_zero, and_false, one_mul]
  refine (abs_sum_le_sum_abs ..).trans (suml fun j u => ?_)
  --> j : ℕ;  u : j < nj 0 c  ⊢ (long)
  simp only [abs_mul, abs_ite, abs_neg, abs_one, ite_self, one_mul]
  refine (abs_sum_le_sum_abs ..).trans (suml fun x v => ?_)
  --> x : ℕ;  v : x < nI S.JA k * nK S.JA k  ⊢ (long)
  rw [bx, bx, show nK S.JZ k = nK S.JA k by simp [nK, e]]; replace v := h.ix v
  --> v : Ix S.JA k (x / nK S.JA k) (x % nK S.JA k)  ⊢ (long)
  generalize x / _ = I, x % _ = K at *
  --> I K : ℕ;  v : Ix S.JA k I K  ⊢ (long)
  by_cases m : mu S.JA k I K = 0; /-> m : mu S.JA k I K = 0  ⊢ (long) -/ simp [m]
  --> m : ¬mu S.JA k I K = 0  ⊢ (long)
  replace u : ja 0 c j < 4 ∧ jb c j < 4 := by clear * - l u; grind [nj, ja, jb]
  have f := F u.1 v (h.lt u.1 v m)
  --> f : A.Bk (bi S.JA k (ja 0 c j) I K) (pk S.JA k I K) (blk S.JA k (ja 0 c j) I K T)  ⊢ (long)
  have w : Ix S.JZ k I K := ⟨o.1.1, o.1.2.1, v.hI.trans_eq (by simp [nI, e]), v.hK.trans_eq (by simp [nK, e])⟩
  have g := G u.2 w (o.lt u.2 w (by simpa only [mu, cls, e, E] using m))
  --> g : B.Bk (bi S.JZ k (jb c j) I K) (pk S.JZ k I K) (blk S.JZ k (jb c j) I K U)  ⊢ (long)
  rw [show pk S.JZ k = pk S.JA k by ext; simp only [pk, dim, cls, e], show blk S.JZ k = blk S.JA k by ext; simp only [blk, e]] at g
  --> g : B.Bk (bi S.JZ k (jb c j) I K) (pk S.JA k I K) (blk S.JA k (jb c j) I K U)  ⊢ (long)
  cln [m]; split
  --> h✝ : bi S.JA k (ja 0 c j) I K = 0
  --> ⊢ |↑(mu S.JA k I K) * ∑ i ∈ range (rows (pk S.JA k I K)), ∑ i_1 ∈ range (cols (pk S.JA k I K)), (gt (ja 0 c j)) (T (px (leg S.JA k 0) (leg S.JA k 1) I i) (px (leg S.JA k 2) (leg S.JA k 3) K i_1)) * (gt (jb c j)) (U (px (leg S.JA k 0) (leg S.JA k 1) I i) (px (leg S.JA k 2) (leg S.JA k 3) K i_1)) - 0| ≤ 0
  · rename_i z; have := f.nf; rw [z, A.zero.1] at this
    --> z : bi S.JA k (ja 0 c j) I K = 0
    --> this : NB (rows (pk S.JA k I K)) (cols (pk S.JA k I K)) (blk S.JA k (ja 0 c j) I K T) 0
    rw [sumc fun i a => sumc fun j b => mul_eq_zero_of_left (show gt _ _ = 0 from this.zero a b) _]; /-> ⊢ |↑(mu S.JA k I K) * ∑ i ∈ range (rows (pk S.JA k I K)), ∑ i ∈ range (cols (pk S.JA k I K)), 0 - 0| ≤ 0 -/ simp
  --> h✝ : ¬bi S.JA k (ja 0 c j) I K = 0  ⊢ (long)
  rw [← mul_sub, abs_mul, Nat.abs_cast]; gcongr
  refine le_trans ?_ (ladd' (lmul' f.er (g.nf 0 two_pos)) (lmul' (f.nr 0 two_pos) g.er))
  grw [← ip_le, ← ip_le, ← abs_add_le, S.eq f]
  simp [ip, sub_mul, mul_sub, blk]
lemma lN_unit (h : k < 3) : lN (4 * k) = 1 := by simpa [mul_comm] using (fact2 (k * 4) (by omega)).2.2.1
def lc_lt {s x} (h : s < 12) (l : x < lN s) := ((fact1 s (by omega)).2.2 x l).1
def lc_wt {s x} (h : s < 12) (l : x < lN s) := (fact5 s h).2 _ (lc_lt h l)
lemma Os.psd (o : Os A (46 + n) k) (h : k < 3) (F : A.Rep (46 + n) k T) (e : JB (46 + n) 0 = 136 ∧ JB (46 + n) 8 = 0) (d : dg_18 = A.dg) (l : c < 4)
    (P : psd (lN (4 * k + 2)) (gm n k c)) (v : ℕ → ℝ) : letI u := pv k (20 + 224 * n + c) ^ 2
    letI n := lN (4 * k + 2); ip n n (fun x y => gt c (T (0, x) (0, y))) (fun x y => v x * v y) ≤ u * ∑ x ∈ range n, v x ^ 2 := by
  unfold gm GD at P; generalize pv k _ ^ 2 = u, 46 + n = n at *
  --> u : ℝ;  o : Os A n k;  F : A.Rep n k T;  e : JB n 0 = 136 ∧ JB n 8 = 0
  --> P : Numerics.psd (lN (4 * k + 2)) fun x y => (if x = y then u - fr 2 0 n k c else 0) - gv (bi n k c (pv1 (4 * k) (4 * k + 2) 0 x) (pv1 (4 * k) (4 * k + 2) 0 y)) (pv2 (4 * k) (4 * k + 2) 0 x) (pv2 (4 * k) (4 * k + 2) 0 y)
  --> ⊢ (ip (lN (4 * k + 2)) (lN (4 * k + 2)) (fun x y => (gt c) (T (0, x) (0, y))) fun x y => v x * v y) ≤ u * ∑ x ∈ range (lN (4 * k + 2)), v x ^ 2
  let f (g : ℕ → ℕ → ℕ → ℕ → ℕ) (j) (x : ℕ × ℕ) := g (leg n k j) (leg n k (j + 1)) x.1 x.2
  let w (x y) := A.rep (bi n k c (f pv1 0 x) (f pv1 2 y)) (f pv2 0 x) (f pv2 2 y)
  have N := o.le l 2 0 (F := fun x y => gt c (T x y) - w x y) fun I K x e =>
    (sn_congr fun i a j b => by simp [x.inv a b, blk, w, f]).trans_le (F l x e).er
  --> N : √(tot n k fun x y => (wt' 0 n k (c4 n k x y) * ((gt c) (T x y) - w x y)) ^ 2) ≤ fr 2 0 n k c
  have L (j) : leg n k j = 4 * k + q4 136 j := by rw [leg, e.1]; /-> ⊢ 4 * min k 2 + q4 136 j = 4 * k + q4 136 j -/ omega
  replace N : sn 0 (lN (4 * k + 2)) (lN (4 * k + 2)) (fun x y => gt c (T (0, x) (0, y)) - w (0, x) (0, y)) ≤ fr 2 0 n k c := by
    refine (Real.le_sqrt_of_sq_le ?_).trans N
    --> ⊢ … ^ 2 ≤ tot n k fun x y => (wt' 0 n k (c4 n k x y) * ((gt c) (T x y) - w x y)) ^ 2
    simp [sn_sq, tot, L, e, S2, lN_unit h, q4, mu', mu4, wt', c4, sl]
    --> ⊢ ∑ i ∈ range (lN (4 * k + 2)), ∑ j ∈ range (lN (4 * k + 2)), ((gt c) (T (0, i) (0, j)) - w (0, i) (0, j)) ^ 2 ≤ ∑ x ∈ range (lN (4 * k + 2)), ∑ x_1 ∈ range (lN (4 * k + 2)), (↑(WT 0 (4 * k) (LC (4 * k) 0)) / 256 * (↑(WT 0 (4 * k + 2) (LC (4 * k + 2) x)) / 256) * (↑(WT 0 (4 * k) (LC (4 * k) 0)) / 256) * (↑(WT 0 (4 * k + 2) (LC (4 * k + 2) x_1)) / 256) * ((gt c) (T (0, x) (0, x_1)) - w (0, x) (0, x_1))) ^ 2
    exact suml fun i a => suml fun j b => by simp [lc_wt (by omega) a, lc_wt (by omega) b, lc_wt (x := 0) (by omega) (lN_unit h).ge]
  replace P : Numerics.psd (lN (4 * k + 2)) fun x y => (if x = y then u - fr 2 0 n k c else 0) - w (0, x) (0, y) := by
    simpa [w, f, L, q4, gv, d, Sto.rep, Sto.pce, Sto.dig, Sto.g] using P
  clear_value w; generalize fr _ _ _ _ _ = e at *; have := (apply_nonneg ..).trans N; clear * - N P this
  --> e : ℝ
  --> N : ((sn 0 (lN (4 * k + 2)) (lN (4 * k + 2))) fun x y => (gt c) (T (0, x) (0, y)) - w (0, x) (0, y)) ≤ e
  --> P : Numerics.psd (lN (4 * k + 2)) fun x y => (if x = y then u - e else 0) - w (0, x) (0, y)
  --> this : 0 ≤ e
  generalize lN _ = n at *
  --> N : ((sn 0 n n) fun x y => (gt c) (T (0, x) (0, y)) - w (0, x) (0, y)) ≤ e
  --> P : Numerics.psd n fun x y => (if x = y then u - e else 0) - w (0, x) (0, y)
  --> ⊢ (ip n n (fun x y => (gt c) (T (0, x) (0, y))) fun x y => v x * v y) ≤ u * ∑ x ∈ range n, v x ^ 2
  have V : sn 0 n n (fun x y => v x * v y) ≤ ∑ x ∈ range n, v x ^ 2 := le_sq (by rw [sn_sq, sq, sum_mul_sum]; /-> ⊢ ∑ i ∈ range n, ∑ j ∈ range n, (v i * v j) ^ 2 ≤ ∑ i ∈ range n, ∑ j ∈ range n, v i ^ 2 * v j ^ 2 -/ simp [mul_pow])
  have E := le_of_abs_le (ip_le.trans (mul_le_mul_of_nonneg N V (by positivity) (by positivity)))
  --> E : (ip n n (fun x y => (gt c) (T (0, x) (0, y)) - w (0, x) (0, y)) fun x y => v x * v y) ≤ e * ∑ x ∈ range n, v x ^ 2
  replace P := P v
  simp only [mul_comm (v _) (_ - _), mul_assoc] at P
  --> P : 0 ≤ ∑ x ∈ range n, ∑ x_1 ∈ range n, ((if x = x_1 then u - e else 0) - w (0, x) (0, x_1)) * (v x * v x_1)
  simp +contextual [ip, sub_mul, ← mul_sum, ← sq, -mem_range] at E P ⊢; /-> E : ∑ x ∈ range n, ∑ x_1 ∈ range n, (gt c) (T (0, x) (0, x_1)) * (v x * v x_1) ≤ e * ∑ x ∈ range n, v x ^ 2 + ∑ x ∈ range n, ∑ x_1 ∈ range n, w (0, x) (0, x_1) * (v x * v x_1);  P : ∑ x ∈ range n, ∑ x_1 ∈ range n, w (0, x) (0, x_1) * (v x * v x_1) ≤ u * ∑ i ∈ range n, v i ^ 2 - e * ∑ i ∈ range n, v i ^ 2  ⊢ ∑ x ∈ range n, ∑ x_1 ∈ range n, (gt c) (T (0, x) (0, x_1)) * (v x * v x_1) ≤ u * ∑ x ∈ range n, v x ^ 2 -/ linarith
def sub (d o n : ℕ → ℕ) : Mx →+ Mx :=
  .mk' (fun f i j => f ((o 0 + i / n 1) * d 1 + (o 1 + i % n 1)) ((o 2 + j / n 3) * d 3 + (o 3 + j % n 3))) fun _ _ => rfl
lemma Fine.sound (S : Fine A) (h : Os A S.JA k) (F : A.Rep S.JA k T) (m : JB S.JA 8 = 0) (l : c < 4) (f : ℕ → ℕ) (e : ∀ j < 4, f j < ln (leg S.JA k j + 12)) :
    letI n (j) := range (ld (leg S.JA k j + 12) (f j)); letI o (j) := lo (leg S.JA k j + 12) (f j)
    √(∑ x ∈ n 0, ∑ y ∈ n 1, ∑ z ∈ n 2, ∑ w ∈ n 3, gt c (T (o 0 + x, o 1 + y) (o 2 + z, o 3 + w)) ^ 2) ≤ dec (S.fi k c (f 0) (f 1) (f 2) (f 3)) := by
  let s := leg S.JA k; let p (j) := LP (s j) (f j); let d (j) := ld (s j) (p j)
  let n (j) := ld (s j + 12) (f j); let o (j) := lo (s j + 12) (f j) - lo (s j) (p j)
  have H (j) (l : j < 4 := by omega) := (fact2 (s j) (pr_leg _ _ j 0).1).2.2.2.2 _ (e j l)
  --> H : ∀ (j : ℕ), autoParam (j < 4) sound._auto_1_1 → LP (s j) (f j) < ln (s j) ∧ lo (s j) (LP (s j) (f j)) ≤ lo (s j + 12) (f j) ∧ lo (s j + 12) (f j + 1) ≤ lo (s j) (LP (s j) (f j) + 1)
  have K {j x} (u : x < n j) (l : j < 4 := by omega) : o j + x < d j ∧ lo (s j) (p j) + (o j + x) = lo (s j + 12) (f j) + x := by
    have := H j; simp only [n, o, d, p, ld] at u ⊢; omega
  have a := (pr_leg ..).pc (H 0).1 (H 1).1; have b := (pr_leg ..).pc (H 2).1 (H 3).1
  --> a : pc (leg S.JA k 0) (leg S.JA k 1) (LP (s 0) (f 0)) (LP (s 1) (f 1)) < ln (leg S.JA k 0) * ln (leg S.JA k 1) ∧ p1 (leg S.JA k 0) (leg S.JA k 1) (pc (leg S.JA k 0) (leg S.JA k 1) (LP (s 0) (f 0)) (LP (s 1) (f 1))) = LP (s 0) (f 0) ∧ p2 (leg S.JA k 0) (leg S.JA k 1) (pc (leg S.JA k 0) (leg S.JA k 1) (LP (s 0) (f 0)) (LP (s 1) (f 1))) = LP (s 1) (f 1)
  --> b : pc (leg S.JA k 2) (leg S.JA k 3) (LP (s 2) (f 2)) (LP (s 3) (f 3)) < ln (leg S.JA k 2) * ln (leg S.JA k 3) ∧ p1 (leg S.JA k 2) (leg S.JA k 3) (pc (leg S.JA k 2) (leg S.JA k 3) (LP (s 2) (f 2)) (LP (s 3) (f 3))) = LP (s 2) (f 2) ∧ p2 (leg S.JA k 2) (leg S.JA k 3) (pc (leg S.JA k 2) (leg S.JA k 3) (LP (s 2) (f 2)) (LP (s 3) (f 3))) = LP (s 3) (f 3)
  have X : Ix S.JA k _ _ := ⟨h.1.1, h.1.2.1, a.1, b.1⟩
  --> X : Ix S.JA k (pc (leg S.JA k 0) (leg S.JA k 1) (LP (s 0) (f 0)) (LP (s 1) (f 1))) (pc (leg S.JA k 2) (leg S.JA k 3) (LP (s 2) (f 2)) (LP (s 3) (f 3)))
  have E := (F l X (h.lt l X (by simp [mu, mu4, m]))).er
  simp only [X.rc, pd, a, b] at E
  have N (g) : sn 0 (n 0 * n 1) (n 2 * n 3) (sub d o n g) ≤ sn 0 (d 0 * d 1) (d 2 * d 3) g := by
    clear * - K; clear_value d o n p s
    let e (j) (l : j < 3) (i : Fin (n j * n (j + 1))) : Fin _ := ⟨_, mlt (K (dlt i.2).1).1 (K (dlt i.2).2).1⟩
    have I (j l) : (e j l).Injective := fun x y q => by
      --> j : ℕ;  l : j < 3;  x y : Fin (n j * n (j + 1));  q : e j l x = e j l y  ⊢ x = y
      have := congr(($q.1 / d (j + 1), $q.1 % d (j + 1)))
      --> this : (↑(e j l x) / d (j + 1), ↑(e j l x) % d (j + 1)) = (↑(e j l y) / d (j + 1), ↑(e j l y) % d (j + 1))
      simp only [e, dm (K (dlt x.2).2).1, dm (K (dlt y.2).2).1, Prod.mk.injEq, add_right_inj] at this
      --> this : ↑x / n (j + 1) = ↑y / n (j + 1) ∧ ↑x % n (j + 1) = ↑y % n (j + 1)
      exact Fin.ext (Nat.ext_div_mod this.1 this.2)
    have := nrm_comp (vec (mx (d 0 * d 1) (d 2 * d 3) g)) ((I 2 (by omega)).prodMap (I 0 (by omega)))
    --> this : nrm (((mx (d 0 * d 1) (d 2 * d 3)) g).vec ∘ Prod.map (e 2 ⋯) (e 0 ⋯)) ≤ nrm ((mx (d 0 * d 1) (d 2 * d 3)) g).vec
    exact this
  rw [S.fi_]; dsimp only; generalize bi _ _ _ _ _ = z at E ⊢
  --> z : ℕ
  --> E : (sn 0 (ld (leg S.JA k 0) (LP (s 0) (f 0)) * ld (leg S.JA k 1) (LP (s 1) (f 1))) (ld (leg S.JA k 2) (LP (s 2) (f 2)) * ld (leg S.JA k 3) (LP (s 3) (f 3)))) (blk S.JA k c (pc (leg S.JA k 0) (leg S.JA k 1) (LP (s 0) (f 0)) (LP (s 1) (f 1))) (pc (leg S.JA k 2) (leg S.JA k 3) (LP (s 2) (f 2)) (LP (s 3) (f 3))) T - A.rep z) ≤ dec (fd 2 (A.EB z))
  --> ⊢ √(∑ x ∈ range (ld (leg S.JA k 0 + 12) (f 0)), ∑ y ∈ range (ld (leg S.JA k 1 + 12) (f 1)), ∑ z ∈ range (ld (leg S.JA k 2 + 12) (f 2)), ∑ w ∈ range (ld (leg S.JA k 3 + 12) (f 3)), (gt c) (T (lo (leg S.JA k 0 + 12) (f 0) + x, lo (leg S.JA k 1 + 12) (f 1) + y) (lo (leg S.JA k 2 + 12) (f 2) + z, lo (leg S.JA k 3 + 12) (f 3) + w)) ^ 2) ≤ dec (ladd (fd 2 (A.EB z)) (S.ff k (f 0) (f 1) (f 2) (f 3) (fp z) (cnt z)))
  have M (q m) : sn 0 (n 0 * n 1) (n 2 * n 3) (sub d o n (∑ l ∈ range m, A.pce (q + l))) ≤ dec (S.ff k (f 0) (f 1) (f 2) (f 3) q m) := by
    induction m with
    --> m : JB S.JA 8 = 0
    --> ⊢ (sn 0 (n 0 * n 1) (n 2 * n 3)) ((sub d o n) (∑ l ∈ range 0, A.pce (q + l))) ≤ dec (S.ff k (f 0) (f 1) (f 2) (f 3) q 0)
    | zero => simp
    | succ m ih =>
      --> ih : (sn 0 (n 0 * n 1) (n 2 * n 3)) ((sub d o n) (∑ l ∈ range m, A.pce (q + l))) ≤ dec (S.ff k (f 0) (f 1) (f 2) (f 3) q m)
      --> ⊢ (sn 0 (n 0 * n 1) (n 2 * n 3)) ((sub d o n) (∑ l ∈ range (m + 1), A.pce (q + l))) ≤ dec (S.ff k (f 0) (f 1) (f 2) (f 3) q (m + 1))
      grw [S.ff_, sum_range_succ, map_add, map_add_le_add]
      --> ⊢ (sn 0 (n 0 * n 1) (n 2 * n 3)) ((sub d o n) (∑ x ∈ range m, A.pce (q + x))) + (sn 0 (n 0 * n 1) (n 2 * n 3)) ((sub d o n) (A.pce (q + m))) ≤ dec (if m + 1 = 0 then 0 else ladd (S.ff k (f 0) (f 1) (f 2) (f 3) q (m + 1 - 1)) (lmul (lsq (lg (S.fq k (f 0) (f 1) (f 2) (f 3) (q + (m + 1 - 1))))) (pex (q + (m + 1 - 1)) * 1048576 + 1)))
      refine ladd' ih ((sn_smul (f := sub d o n (A.dig _)) (pw0 _).le 0).trans (lmul' (sn_lg ?_ 0) (pw_le _) (pw0 _).le))
      --> ⊢ (sn 0 (n 0 * n 1) (n 2 * n 3)) ((sub d o n) (A.dig (q + m))) ^ 2 ≤ ↑…
      simp [sn_sq, S.fq_, sqd_eq, sub, ↓Sto.dg_eq, Sto.dig, n, o, d, p, s]
  refine le_trans ?_ (ladd' ((N _).trans E) (M ..))
  --> ⊢ … ≤ (sn 0 (n 0 * n 1) (n 2 * n 3)) ((sub d o n) (blk S.JA k c (pc (leg S.JA k 0) (leg S.JA k 1) (LP (s 0) (f 0)) (LP (s 1) (f 1))) (pc (leg S.JA k 2) (leg S.JA k 3) (LP (s 2) (f 2)) (LP (s 3) (f 3))) T - A.rep z)) + (sn 0 (n 0 * n 1) (n 2 * n 3)) ((sub d o n) (∑ l ∈ range (cnt z), A.pce (fp z + l)))
  grw [← map_add_le_add, ← map_add, Sto.rep, sub_add_cancel, Real.sqrt_le_left (by positivity), sn_sq]
  --> ⊢ ∑ x ∈ …, … ≤ ∑ i ∈ range (n 0 * n 1), ∑ j ∈ range (n 2 * n 3), (sub d o n) (blk S.JA k c … … T) i j ^ 2
  refine (sum_dm ..).trans_le (suml fun i u => (sum_dm ..).trans_le (suml fun j v => ?_))
  --> i : ℕ;  u : i < ld (leg S.JA k 0 + 12) (f 0) * ld (leg S.JA k 1 + 12) (f 1);  j : ℕ
  --> v : j < ld (leg S.JA k 2 + 12) (f 2) * ld (leg S.JA k 3 + 12) (f 3)
  --> ⊢ (gt c) (T (lo (leg S.JA k 0 + 12) (f 0) + i / ld (leg S.JA k 1 + 12) (f 1), lo (leg S.JA k 1 + 12) (f 1) + i % ld (leg S.JA k 1 + 12) (f 1)) (lo (leg S.JA k 2 + 12) (f 2) + j / ld (leg S.JA k 3 + 12) (f 3), lo (leg S.JA k 3 + 12) (f 3) + j % ld (leg S.JA k 3 + 12) (f 3))) ^ 2 ≤ …
  have k0 := K (dlt u).1; have k1 := K (dlt u).2; have k2 := K (dlt v).1; have k3 := K (dlt v).2
  --> k0 : o 0 + i / ld (leg S.JA k 1 + 12) (f 1) < d 0 ∧ lo (s 0) (p 0) + (o 0 + i / ld (leg S.JA k 1 + 12) (f 1)) = lo (s 0 + 12) (f 0) + i / ld (leg S.JA k 1 + 12) (f 1)
  --> k1 : o 1 + i % ld (leg S.JA k 1 + 12) (f 1) < d 1 ∧ lo (s 1) (p 1) + (o 1 + i % ld (leg S.JA k 1 + 12) (f 1)) = lo (s 1 + 12) (f 1) + i % ld (leg S.JA k 1 + 12) (f 1)
  --> k2 : o 2 + j / ld (leg S.JA k 3 + 12) (f 3) < d 2 ∧ lo (s 2) (p 2) + (o 2 + j / ld (leg S.JA k 3 + 12) (f 3)) = lo (s 2 + 12) (f 2) + j / ld (leg S.JA k 3 + 12) (f 3)
  --> k3 : o 3 + j % ld (leg S.JA k 3 + 12) (f 3) < d 3 ∧ lo (s 3) (p 3) + (o 3 + j % ld (leg S.JA k 3 + 12) (f 3)) = lo (s 3 + 12) (f 3) + j % ld (leg S.JA k 3 + 12) (f 3)
  simp only [d, p, s] at k0 k1 k2 k3 a b
  --> a : pc (leg S.JA k 0) (leg S.JA k 1) (LP (leg S.JA k 0) (f 0)) (LP (leg S.JA k 1) (f 1)) < … ∧ p1 (leg S.JA k 0) (leg S.JA k 1) (pc (leg S.JA k 0) (leg S.JA k 1) (LP (leg S.JA k 0) (f 0)) (LP (leg S.JA k 1) (f 1))) = LP (leg S.JA k 0) (f 0) ∧ p2 (leg S.JA k 0) (leg S.JA k 1) (pc (leg S.JA k 0) (leg S.JA k 1) (LP (leg S.JA k 0) (f 0)) (LP (leg S.JA k 1) (f 1))) = LP (leg S.JA k 1) (f 1)
  --> b : pc (leg S.JA k 2) (leg S.JA k 3) (LP (leg S.JA k 2) (f 2)) (LP (leg S.JA k 3) (f 3)) < … ∧ p1 (leg S.JA k 2) (leg S.JA k 3) (pc (leg S.JA k 2) (leg S.JA k 3) (LP (leg S.JA k 2) (f 2)) (LP (leg S.JA k 3) (f 3))) = LP (leg S.JA k 2) (f 2) ∧ p2 (leg S.JA k 2) (leg S.JA k 3) (pc (leg S.JA k 2) (leg S.JA k 3) (LP (leg S.JA k 2) (f 2)) (LP (leg S.JA k 3) (f 3))) = LP (leg S.JA k 3) (f 3)
  --> k0 : … < ld (leg S.JA k 0) (LP (leg S.JA k 0) (f 0)) ∧ lo (leg S.JA k 0) (LP (leg S.JA k 0) (f 0)) + … = lo (leg S.JA k 0 + 12) (f 0) + i / ld (leg S.JA k 1 + 12) (f 1)
  --> k1 : … < ld (leg S.JA k 1) (LP (leg S.JA k 1) (f 1)) ∧ lo (leg S.JA k 1) (LP (leg S.JA k 1) (f 1)) + … = lo (leg S.JA k 1 + 12) (f 1) + i % ld (leg S.JA k 1 + 12) (f 1)
  --> k2 : … < ld (leg S.JA k 2) (LP (leg S.JA k 2) (f 2)) ∧ lo (leg S.JA k 2) (LP (leg S.JA k 2) (f 2)) + … = lo (leg S.JA k 2 + 12) (f 2) + j / ld (leg S.JA k 3 + 12) (f 3)
  --> k3 : … < ld (leg S.JA k 3) (LP (leg S.JA k 3) (f 3)) ∧ lo (leg S.JA k 3) (LP (leg S.JA k 3) (f 3)) + … = lo (leg S.JA k 3 + 12) (f 3) + j % ld (leg S.JA k 3 + 12) (f 3)
  simp only [sub, AddMonoidHom.mk'_apply, blk, px, a, b, n, d, p, s, dm k1.1, dm k3.1, k0, k1, k2, k3, le_refl]

end
end IS
end

section -- A.Leaf


/-! The site tensor of the three networks, as a masked sum of small tensors in the spin basis. -/
open Finset Matrix Numerics
set_option maxHeartbeats 300000
set_option maxRecDepth 1000
namespace IS
noncomputable section
variable [FF] {k c x : ℕ} {α β : Type} [Fintype α] {σ : ℝ}
def tk (g : α → β → ℝ) := tf fun p x => (.k (g p x) : R)
lemma gt_tk (g : α → β → ℝ) (f u d l r) : gt c (tk g f u d l r) = tf g (fun a b e d => gt c (f a b e d)) u d l r := by simp only [tk, tf, map_sum, gt_k]
def Sg (s : α → ℝ) (z : ℝ) (c : ℕ) (f g : Q4 α R) := ∀ u d l r, gt c (f u d l r) = s u * s d * s l * s r * z * gt c (g u d l r)
lemma Sg.tk {g g' : α → β → ℝ} {f f' s t z} (e : α ≃ α) (k : Sg s z c (rs e f') f) (h : ∀ p x, g' (e p) x * s p = t x * g p x) : Sg t z c (tk g' f') (tk g f) :=
  fun u d l r => by
  --> ⊢ (gt c) (IS.tk g' f' u d l r) = t u * t d * t l * t r * z * (gt c) (IS.tk g f u d l r)
  simp only [gt_tk, tf, mul_sum]; symm
  --> ⊢ ∑ x, ∑ x_1, ∑ x_2, ∑ i, t u * t d * t l * t r * z * (g x u * (g x_1 d * (g x_2 l * (g i r * (gt c) (f x x_1 x_2 i))))) = ∑ x, ∑ x_1, ∑ x_2, ∑ i, g' x u * (g' x_1 d * (g' x_2 l * (g' i r * (gt c) (f' x x_1 x_2 i))))
  iterate 4 refine Fintype.sum_equiv e _ _ fun _ => ?_
  --> x✝³ x✝² x✝¹ x✝ : α
  --> ⊢ t u * t d * t l * t r * z * (g x✝³ u * (g x✝² d * (g x✝¹ l * (g x✝ r * (gt c) (f x✝³ x✝² x✝¹ x✝))))) = g' (e x✝³) u * (g' (e x✝²) d * (g' (e x✝¹) l * (g' (e x✝) r * (gt c) (f' (e x✝³) (e x✝²) (e x✝¹) (e x✝)))))
  rename_i a b v w; erw [k]; /-> a b v w : α  ⊢ t u * t d * t l * t r * z * (g a u * (g b d * (g v l * (g w r * (gt c) (f a b v w))))) = g' (e a) u * (g' (e b) d * (g' (e v) l * (g' (e w) r * (s a * s b * s v * s w * z * (gt c) (f a b v w))))) -/ linear_combination -z * gt c (f a b v w) * congr($(h a u) * $(h b d) * $(h v l) * $(h w r))
abbrev F36 := Fin 6 × Fin 6
def h4 (u : ℕ) (y : ℝ) : Q4 (Fin 6) ℝ := fun a b c d => AB u 0 (ix4 a b c d) + y * AB u 1 (ix4 a b c d)
def H4 (σ y : ℝ) : Q4 (Fin 6) R := fun a b c d => hj σ (h4 0 y a b c d) (h4 1 y a b c d)
def AB_sy {u s} (U : u < 2) (S : s < 2) (a b c d : Fin 6) := fact9 u U s S a a.2 b b.2 c c.2 d d.2
def kap (k : ℕ) : R := .k (pv k 54 + pv k 55) * ⟨1, 0, 0, -2 * (pv k 56 + pv k 57)⟩
def raw (k : ℕ) (w y z : ℝ) : Q4 F36 R := fun a b c d => .k w * kap k * (H4 1 y a.1 b.1 c.1 d.1 * H4 (-1) z a.2 b.2 c.2 d.2)
lemma raw_sy (w y z) : D4 (raw k w y z) := fun a b c d => by
  --> ⊢ raw k w y z a b c d = raw k w y z b a c d ∧ raw k w y z a b c d = raw k w y z c d a b
  have H (u) (U : u < 2) (y) : D4 (h4 u y) := fun a b c d => by have := AB_sy U two_pos a b c d; have := AB_sy U one_lt_two a b c d; grind [h4]
  have K (s y) : D4 (H4 s y) := fun a b c d => by have := H 0 two_pos y a b c d; have := H 1 one_lt_two y a b c d; /-> s : ℝ;  a b c d : Fin 6;  this✝ : h4 0 y a b c d = h4 0 y b a c d ∧ h4 0 y a b c d = h4 0 y c d a b;  this : h4 1 y a b c d = h4 1 y b a c d ∧ h4 1 y a b c d = h4 1 y c d a b  ⊢ H4 s y a b c d = H4 s y b a c d ∧ H4 s y a b c d = H4 s y c d a b -/ grind [H4]
  have := K 1 y a.1 b.1 c.1 d.1; have := K (-1) z a.2 b.2 c.2 d.2; /-> this✝ : H4 1 y a.1 b.1 c.1 d.1 = H4 1 y b.1 a.1 c.1 d.1 ∧ H4 1 y a.1 b.1 c.1 d.1 = H4 1 y c.1 d.1 a.1 b.1;  this : H4 (-1) z a.2 b.2 c.2 d.2 = H4 (-1) z b.2 a.2 c.2 d.2 ∧ H4 (-1) z a.2 b.2 c.2 d.2 = H4 (-1) z c.2 d.2 a.2 b.2 -/ grind [raw]
lemma sg_pow (h : σ * σ = 1) {a b : ℕ} (e : a % 2 = b % 2) : σ ^ a = σ ^ b := by rw [← sq] at h; /-> h : σ ^ 2 = 1 -/ rw [pow_eq_pow_mod a h, e, ← pow_eq_pow_mod b h]
lemma raw_flip (h : σ * σ = 1) (l : c < 4) (v w y z) : Sg (fun p : F36 => σ ^ (HP p.1 + HP p.2)) (v * σ ^ ((c + 1) / 2)) c (raw k (v * w) (σ * y) (σ * z)) (raw k w y z) := by
  have H (u) (U : u < 2) (y a b c d) : h4 u (σ * y) a b c d = σ ^ (u + HP a + HP b + HP c + HP d) * h4 u y a b c d := by
    have H (s S) : σ ^ s * AB u s (ix4 a b c d) = σ ^ (u + HP a + HP b + HP c + HP d) * AB u s (ix4 a b c d) :=
      mul_eq_mul_right_iff.2 ((AB_sy U S a b c d).2.2.imp_left fun e => sg_pow h (by omega))
    unfold h4; /-> ⊢ AB u 0 (ix4 ↑a ↑b ↑c ↑d) + σ * y * AB u 1 (ix4 ↑a ↑b ↑c ↑d) = … * (AB u 0 (ix4 ↑a ↑b ↑c ↑d) + y * AB u 1 (ix4 ↑a ↑b ↑c ↑d)) -/ linear_combination H 0 two_pos + y * H 1 one_lt_two
  intro _ _ _ _; /-> u✝ d✝ l✝ r✝ : F36  ⊢ (gt c) (raw k (v * w) (σ * y) (σ * z) u✝ d✝ l✝ r✝) = (fun p => σ ^ (HP ↑p.1 + HP ↑p.2)) u✝ * (fun p => σ ^ (HP ↑p.1 + HP ↑p.2)) d✝ * (fun p => σ ^ (HP ↑p.1 + HP ↑p.2)) l✝ * (fun p => σ ^ (HP ↑p.1 + HP ↑p.2)) r✝ * (v * σ ^ ((c + 1) / 2)) * (gt c) (raw k w y z u✝ d✝ l✝ r✝) -/ interval_cases c <;> simp [raw, H4, hj, kap, H, pow_add] <;> obtain rfl | rfl := mul_self_eq_one_iff.1 h <;> ring
def U2 (p : F36) (i j : ℕ) := (if p.1 = i ∧ p.2 = j then UC i j 0 else 0) + if p.1 = j ∧ p.2 = i then UC i j 1 else 0
def UG (p : F36) (x : ℕ) := U2 p (UX x 0) (UX x 1)
lemma UG_p (p x) : UG p x * σ ^ (HP p.1 + HP p.2) = σ ^ (HP (UX x 0) + HP (UX x 1)) * UG p x := by unfold UG U2; /-> ⊢ ((if ↑p.1 = UX x 0 ∧ ↑p.2 = UX x 1 then UC (UX x 0) (UX x 1) 0 else 0) + if ↑p.1 = UX x 1 ∧ ↑p.2 = UX x 0 then UC (UX x 0) (UX x 1) 1 else 0) * σ ^ (HP ↑p.1 + HP ↑p.2) = σ ^ (HP (UX x 0) + HP (UX x 1)) * ((if ↑p.1 = UX x 0 ∧ ↑p.2 = UX x 1 then UC (UX x 0) (UX x 1) 0 else 0) + if ↑p.1 = UX x 1 ∧ ↑p.2 = UX x 0 then UC (UX x 0) (UX x 1) 1 else 0) -/ grind
def rt (k : ℕ) := if k = 0 then 1 else √tnh
def swt (k : ℕ) := ((1 + tnh * gs k) / 2) ^ (k / 2)
def bb (k : ℕ) := tk UG (raw (min k 2) (swt k) (rt k) (gs k * rt k))
lemma bb_sy : D4 (bb k) := by unfold bb tk; /-> ⊢ D4 (tf (fun p x => Jet.k (UG p x)) (raw (min k 2) (swt k) (rt k) (gs k * rt k))) -/ exact D4.tf (raw_sy _ _ _) _
lemma bb_eq (l : c < 4) {w y z} (W : w < 36) (X : x < 36) (Y : y < 36) (Z : z < 36) : gt c (bb k w x y z) = lb k c w x y z := by
  have G {x} (X : x < 36) (f : F36 → ℝ) : ∑ p, UG p x * f p =
      UC (UX x 0) (UX x 1) 0 * f (.ofNat _ (UX x 0), .ofNat _ (UX x 1)) + UC (UX x 0) (UX x 1) 1 * f (.ofNat _ (UX x 1), .ofNat _ (UX x 0)) := by
    obtain ⟨a, b, -⟩ := (fact10 0 three_pos).2.2.1 x X
    --> a : UX x 0 < 6;  b : UX x 1 < 6
    unfold UG; lift UX x 0 to Fin 6 using a with i; lift UX x 1 to Fin 6 using b with j
    --> i j : Fin 6
    --> ⊢ ∑ x, U2 x ↑i ↑j * f x = UC (↑i) (↑j) 0 * f (Fin.ofNat 6 ↑i, Fin.ofNat 6 ↑j) + UC (↑i) (↑j) 1 * f (Fin.ofNat 6 ↑j, Fin.ofNat 6 ↑i)
    simp [U2, add_mul, sum_add_distrib, Fin.val_inj, Fintype.sum_prod_type, ite_and]
  --> G : ∀ {x : ℕ}, x < 36 → ∀ (f : F36 → ℝ), ∑ p, UG p x * f p = UC (UX x 0) (UX x 1) 0 * f (Fin.ofNat 6 (UX x 0), Fin.ofNat 6 (UX x 1)) + UC (UX x 0) (UX x 1) 1 * f (Fin.ofNat 6 (UX x 1), Fin.ofNat 6 (UX x 0))
  have R (a b e d) : gt c (raw (min k 2) (swt k) (rt k) (gs k * rt k) a b e d) = HC k c 0 (ix4 a.1 b.1 e.1 d.1) * HS k 1 0 (ix4 a.2 b.2 e.2 d.2) +
      HC k c 1 (ix4 a.1 b.1 e.1 d.1) * HS k 1 1 (ix4 a.2 b.2 e.2 d.2) := by
    simp only [HC, HS, ← rt.eq_1, ← swt.eq_1]; interval_cases c <;> simp [raw, kap, H4, h4, hj, cf] <;> ring
  have U {x} (X) := (fact10 0 three_pos).2.2.1 x X
  --> U : ∀ {x : ℕ}, x < 36 → UX x 0 < 6 ∧ UX x 1 < 6 ∧ LQ (4 * 0 + 3) (LC (4 * 0 + 3) x) = uq (UX x 0) (UX x 1) ∧ ∀ y < 36, x = y ∨ UX x 0 ≠ UX y 0 ∨ UX x 1 ≠ UX y 1
  simp (disch := simp only [U W, U X, U Y, U Z]) only [bb, gt_tk, tf, R, G W, G X, G Y, G Z, Fin.val_ofNat, Nat.mod_eq_of_lt, lb]
lemma gs_sq (h : k < 4) : gs k = (-1) ^ (k / 3) ∧ gs k * gs k = 1 := by interval_cases k <;> norm_num [gs]
lemma bb_zero (h : k < 4) (l : c < 4) {w y z} (o : letI q (x) := tw k (uq (UX x 0) (UX x 1)); (q z + q x + q y + q w + tw k (sl 0 1 3 0 c)) % 2 = 1) :
    gt c (bb k w x y z) = 0 := by
  suffices Sg (fun x => (-1) ^ tw k (uq (UX x 0) (UX x 1))) ((-1) ^ tw k (sl 0 1 3 0 c)) c (bb k) (bb k) by
    --> this : Sg (fun x => (-1) ^ tw k (uq (UX x 0) (UX x 1))) ((-1) ^ tw k (sl 0 1 3 0 c)) c (bb k) (bb k)
    replace := this w x y z; simp only [← pow_add] at this o; rw [sg_pow (b := 1) (by simp) (by omega)] at this; /-> o : (tw k (uq (UX z 0) (UX z 1)) + tw k (uq (UX x 0) (UX x 1)) + tw k (uq (UX y 0) (UX y 1)) + tw k (uq (UX w 0) (UX w 1)) + tw k (sl 0 1 3 0 c)) % 2 = 1;  this : (gt c) (bb k w x y z) = (-1) ^ 1 * (gt c) (bb k w x y z) -/ linarith
  obtain ⟨g, G⟩ := gs_sq h
  --> g : gs k = (-1) ^ (k / 3);  G : gs k * gs k = 1
  refine Sg.tk (s := fun p => gs k ^ (HP p.1 + HP p.2)) (.prodComm ..) (fun a b e d => ?_) fun p x => ?_
  --> a b e d : F36
  --> ⊢ (gt c) (rs (⇑(Equiv.prodComm (Fin 6) (Fin 6))) (raw (min k 2) (swt k) (rt k) (gs k * rt k)) a b e d) = (fun p => gs k ^ (HP ↑p.1 + HP ↑p.2)) a * (fun p => gs k ^ (HP ↑p.1 + HP ↑p.2)) b * (fun p => gs k ^ (HP ↑p.1 + HP ↑p.2)) e * (fun p => gs k ^ (HP ↑p.1 + HP ↑p.2)) d * (-1) ^ tw k (sl 0 1 3 0 c) * (gt c) (raw (min k 2) (swt k) (rt k) (gs k * rt k) a b e d)
  · have := raw_flip (k := min k 2) G l 1 (swt k) (rt k) (gs k * rt k) a b e d
    --> this : (gt c) (raw (min k 2) (1 * swt k) (gs k * rt k) (gs k * (gs k * rt k)) a b e d) = (fun p => gs k ^ (HP ↑p.1 + HP ↑p.2)) a * (fun p => gs k ^ (HP ↑p.1 + HP ↑p.2)) b * (fun p => gs k ^ (HP ↑p.1 + HP ↑p.2)) e * (fun p => gs k ^ (HP ↑p.1 + HP ↑p.2)) d * (1 * gs k ^ ((c + 1) / 2)) * (gt c) (raw (min k 2) (swt k) (rt k) (gs k * rt k) a b e d)
    simp only [← mul_assoc, G, one_mul] at this
    --> this : (gt c) (raw (min k 2) (swt k) (gs k * rt k) (rt k) a b e d) = gs k ^ (HP ↑a.1 + HP ↑a.2) * gs k ^ (HP ↑b.1 + HP ↑b.2) * gs k ^ (HP ↑e.1 + HP ↑e.2) * gs k ^ (HP ↑d.1 + HP ↑d.2) * gs k ^ ((c + 1) / 2) * …
    trans (-1) ^ (sl 0 1 3 0 c / 2) * gt c (raw (min k 2) (swt k) (gs k * rt k) (rt k) a b e d)
    --> ⊢ … = (-1) ^ (sl 0 1 3 0 c / 2) * (gt c) (raw (min k 2) (swt k) (gs k * rt k) (rt k) a b e d)
    · clear * - l; interval_cases c <;> simp [rs, raw, H4, hj, kap, sl, -mul_eq_mul_left_iff] <;> ring
    --> ⊢ (-1) ^ (sl 0 1 3 0 c / 2) * (gt c) (raw (min k 2) (swt k) (gs k * rt k) (rt k) a b e d) = …
    rw [this, tw, pow_add (-1), pow_mul, ← g, sg_pow G (a := _ / 2) (b := sl 0 1 3 0 c) (by interval_cases c <;> rfl)]; ring
  --> o : (… + … x✝ + … + … + tw k (sl 0 1 3 0 c)) % 2 = 1;  p : F36
  --> ⊢ UG ((Equiv.prodComm (Fin 6) (Fin 6)) p) x * gs k ^ (HP ↑p.1 + HP ↑p.2) = (-1) ^ tw k (uq (UX x 0) (UX x 1)) * UG p x
  rw [tw, pow_add (-1), pow_mul, ← g, sg_pow G (a := uq _ _) (b := HP (UX x 0) + HP (UX x 1)) (by grind [uq]), mul_assoc, ← UG_p, ← mul_assoc]; congr 1
  --> ⊢ UG ((Equiv.prodComm (Fin 6) (Fin 6)) p) x = (-1) ^ (uq (UX x 0) (UX x 1) / 2) * UG p x
  simp only [UG, U2, UC, show ∀ i j, uq i j / 2 = if j < i then 1 else 0 by grind [uq]]; clear * -; simp; grind
def lq (s x : ℕ) := LQ s (LC s x)
lemma Free.b0 (S : Free) : S.Rep 4 k fun x y => bb k y.2 x.2 y.1 x.1 := by
  have J : JB 4 10 = 0 ∧ JB 4 1 = 3 ∧ JB 4 0 = 255 := by decide +kernel
  have L (j) : leg 4 k j = 4 * min k 2 + 3 := by rw [leg, J.2.2, q4]; /-> ⊢ 4 * min k 2 + (if j = 0 then 255 else if j = 1 then 255 / 4 else if j = 2 then 255 / 16 else 255 / 64) % 4 = 4 * min k 2 + 3 -/ split_ifs <;> rfl
  have F := fact10 (min k 2) (by omega)
  have := @S.leaf _ 4 k; cln [mt4, J] at this
  --> this : ∀ (T : T4), ¬4 < 3 → (∀ c < 4, ∀ (I K : ℕ), Ix 4 k I K → ∀ i < rows (pk 4 k I K), ∀ j < cols (pk 4 k I K), blk 4 k c I K T i j = rv 4 k c I K i j ∧ (Sto.Zd 4 k c I K → bi 4 k c I K = 0 → blk 4 k c I K T i j = 0)) → S.Rep 4 k T
  refine this _ (by omega) fun c l I K h i a j b => ?_
  --> c : ℕ;  l : c < 4;  I K : ℕ;  h : Ix 4 k I K;  i : ℕ;  a : i < rows (pk 4 k I K);  j : ℕ
  --> b : j < cols (pk 4 k I K)
  --> ⊢ blk 4 k c I K (fun x y => bb k y.2 x.2 y.1 x.1) i j = rv 4 k c I K i j ∧ (Sto.Zd 4 k c I K → bi 4 k c I K = 0 → blk 4 k c I K (fun x y => bb k y.2 x.2 y.1 x.1) i j = 0)
  have V := h.inv a b; nth_rw 1 [and_assoc] at V
  simp only [L, F.1] at V; simp only [blk, L]
  refine ⟨?_, fun z _ => bb_zero h.k4 l ?_⟩
  --> ⊢ (gt c) (bb k (px (4 * min k 2 + 3) (4 * min k 2 + 3) K j).2 (px (4 * min k 2 + 3) (4 * min k 2 + 3) I i).2 (px (4 * min k 2 + 3) (4 * min k 2 + 3) K j).1 (px (4 * min k 2 + 3) (4 * min k 2 + 3) I i).1) = rv 4 k c I K i j
  · simp only [bb_eq l, V, rv, h.dd rfl]; /-> ⊢ lb k c … … … … = if True then lb k c (lo (leg 4 k 3) (cls 4 k I K 3) + j % dim 4 k I K 3) (lo (leg 4 k 1) (cls 4 k I K 1) + i % dim 4 k I K 1) (lo (leg 4 k 2) (cls 4 k I K 2) + j / dim 4 k I K 3) (lo (leg 4 k 0) (cls 4 k I K 0) + i / dim 4 k I K 1) else if c = 0 then pie k (lo (leg 4 k 0) (cls 4 k I K 0) + i / dim 4 k I K 1) (lo (leg 4 k 1) (cls 4 k I K 1) + i % dim 4 k I K 1) else 0 -/ simp [px, cls, dim, L]
  --> z : Sto.Zd 4 k c I K;  x✝ : bi 4 k c I K = 0
  --> ⊢ ((fun x => tw k (uq (UX x 0) (UX x 1))) (px (4 * min k 2 + 3) (4 * min k 2 + 3) I i).1 + (fun x => tw k (uq (UX x 0) (UX x 1))) (px (4 * min k 2 + 3) (4 * min k 2 + 3) I i).2 + (fun x => tw k (uq (UX x 0) (UX x 1))) (px (4 * min k 2 + 3) (4 * min k 2 + 3) K j).1 + (fun x => tw k (uq (UX x 0) (UX x 1))) (px (4 * min k 2 + 3) (4 * min k 2 + 3) K j).2 + tw k (sl 0 1 3 0 c)) % 2 = 1
  simp only [← (F.2.2.1 _ _).2.2.1, V]; /-> ⊢ (tw k (LQ (4 * min k 2 + 3) (p1 (4 * min k 2 + 3) (4 * min k 2 + 3) I)) + tw k (LQ (4 * min k 2 + 3) (p2 (4 * min k 2 + 3) (4 * min k 2 + 3) I)) + tw k (LQ (4 * min k 2 + 3) (p1 (4 * min k 2 + 3) (4 * min k 2 + 3) K)) + tw k (LQ (4 * min k 2 + 3) (p2 (4 * min k 2 + 3) (4 * min k 2 + 3) K)) + tw k (sl 0 1 3 0 c)) % 2 = 1 -/ simpa [Sto.Zd, zd, J, cls, L] using z
lemma Free.p0 (S : Free) : S.Rep 3 k fun x _ => .k (pie k x.1 x.2) := by
  have J : JB 3 10 = 0 ∧ JB 3 0 = 7 := by decide +kernel
  have := @S.leaf _ 3 k; cln [mt4, J] at this
  --> this : ∀ (T : T4), ¬3 < 3 → (∀ c < 4, ∀ (I K : ℕ), Ix 3 k I K → ∀ i < rows (pk 3 k I K), ∀ j < cols (pk 3 k I K), blk 3 k c I K T i j = rv 3 k c I K i j ∧ (Sto.Zd 3 k c I K → bi 3 k c I K = 0 → blk 3 k c I K T i j = 0)) → S.Rep 3 k T
  refine this _ (by omega) fun c l I K h i a j b => ⟨?_, fun _ z => ?_⟩
  --> c : ℕ;  l : c < 4;  I K : ℕ;  h : Ix 3 k I K;  i : ℕ;  a : i < rows (pk 3 k I K);  j : ℕ
  --> b : j < cols (pk 3 k I K)
  --> ⊢ blk 3 k c I K (fun x x_1 => Jet.k (pie k x.1 x.2)) i j = rv 3 k c I K i j
  · simp only [rv, h.dd rfl]; /-> ⊢ … = if 3 = 4 then lb k c (lo (leg 3 k 3) (cls 3 k I K 3) + j % dim 3 k I K 3) (lo (leg 3 k 1) (cls 3 k I K 1) + i % dim 3 k I K 1) (lo (leg 3 k 2) (cls 3 k I K 2) + j / dim 3 k I K 3) (lo (leg 3 k 0) (cls 3 k I K 0) + i / dim 3 k I K 1) else if c = 0 then pie k (lo (leg 3 k 0) (cls 3 k I K 0) + i / dim 3 k I K 1) (lo (leg 3 k 1) (cls 3 k I K 1) + i % dim 3 k I K 1) else 0 -/ interval_cases c <;> simp [blk, px, cls, dim]
  --> c : ℕ;  l : c < 4;  I K : ℕ;  h : Ix 3 k I K;  i : ℕ;  a : i < rows (pk 3 k I K);  j : ℕ
  --> b : j < cols (pk 3 k I K);  x✝ : Sto.Zd 3 k c I K;  z : bi 3 k c I K = 0
  --> ⊢ blk 3 k c I K (fun x x_1 => Jet.k (pie k x.1 x.2)) i j = 0
  obtain ⟨⟨u, v, p, q, -⟩, w, x, r, s, -⟩ := h.inv a b
  --> u : (px (leg 3 k 0) (leg 3 k 1) I i).1 < lN (leg 3 k 0)
  --> v : (px (leg 3 k 0) (leg 3 k 1) I i).2 < lN (leg 3 k 1)
  --> p : LC (leg 3 k 0) (px (leg 3 k 0) (leg 3 k 1) I i).1 = p1 (leg 3 k 0) (leg 3 k 1) I
  --> q : LC (leg 3 k 1) (px (leg 3 k 0) (leg 3 k 1) I i).2 = p2 (leg 3 k 0) (leg 3 k 1) I
  --> w : (px (leg 3 k 2) (leg 3 k 3) K j).1 < lN (leg 3 k 2)
  --> x : (px (leg 3 k 2) (leg 3 k 3) K j).2 < lN (leg 3 k 3)
  --> r : LC (leg 3 k 2) (px (leg 3 k 2) (leg 3 k 3) K j).1 = p1 (leg 3 k 2) (leg 3 k 3) K
  --> s : LC (leg 3 k 3) (px (leg 3 k 2) (leg 3 k 3) K j).2 = p2 (leg 3 k 2) (leg 3 k 3) K
  rw [h.bi l, ((pr_leg ..).f h.hI).2.2.2.2, ((pr_leg ..).f h.hK).2.2.2.2, ← p, ← q, ← r, ← s] at z
  --> z : PR 3 k c (xr (LQ (leg 3 k 0) (LC (leg 3 k 0) (px (leg 3 k 0) (leg 3 k 1) I i).1)) (LQ (leg 3 k 1) (LC (leg 3 k 1) (px (leg 3 k 0) (leg 3 k 1) I i).2))) (xr (LQ (leg 3 k 2) (LC (leg 3 k 2) (px (leg 3 k 2) (leg 3 k 3) K j).1)) (LQ (leg 3 k 3) (LC (leg 3 k 3) (px (leg 3 k 2) (leg 3 k 3) K j).2))) = 0
  generalize px _ _ K j = y at w x z
  --> y : ℕ × ℕ;  w : y.1 < lN (leg 3 k 2);  x : y.2 < lN (leg 3 k 3)
  --> z : PR 3 k c … (xr (LQ (leg 3 k 2) (LC (leg 3 k 2) y.1)) (LQ (leg 3 k 3) (LC (leg 3 k 3) y.2))) = 0
  simp [leg, J, q4, lN_unit] at w x
  --> w : y.1 = 0;  x : y.2 = 0
  have := (fact5 (4 * min k 2) (by omega)).1; simp [mul_comm _ 4] at this
  --> this : LQ (4 * min k 2) (LC (4 * min k 2) 0) = 0
  interval_cases c <;> simp [blk]
  --> l : 0 < 4;  x✝ : Sto.Zd 3 k 0 I K;  z : PR 3 k 0 … … = 0
  --> ⊢ pie k (px (leg 3 k 0) (leg 3 k 1) I i).1 (px (leg 3 k 0) (leg 3 k 1) I i).2 = 0
  exact (fact11 k h.k4 _ u _ v).resolve_left (not_not.2 (by simpa [leg, J, q4, w, x, this, xr] using z))
def a2 (k : ℕ) : Q4 ℕ R := ∑ t ∈ range (k / 2 + 1), tk (fun u : Fin (lN (4 * k + 3)) => pie (k + t) u) (rs Fin.val (bb (k + t)))
def aa (k : ℕ) : Q4 ℕ R := fun u s l r => letI q := lq (4 * k + 1); msk (q r + q s + q l + q u) (a2 k u s l r)
lemma aa_sy : D4 (aa k) := fun a b c d => by
  --> ⊢ aa k a b c d = aa k b a c d ∧ aa k a b c d = aa k c d a b
  have H (t n g) := D4.tf (f := rs (@Fin.val n) (bb t)) (fun _ _ _ _ => bb_sy ..) g a b c d
  --> H : ∀ (t n : ℕ) (g : Fin n → ℕ → Jet ℝ (-1)), tf g (rs Fin.val (bb t)) a b c d = tf g (rs Fin.val (bb t)) b a c d ∧ tf g (rs Fin.val (bb t)) a b c d = tf g (rs Fin.val (bb t)) c d a b
  simp only [aa, a2, Finset.sum_apply]; constructor <;> refine congr(msk $(by ring) $(sumc fun t _ => ?_))
  --> t : ℕ;  x✝ : t < k / 2 + 1
  --> ⊢ tk (fun u => pie (k + t) ↑u) (rs Fin.val (bb (k + t))) a b c d = tk (fun u => pie (k + t) ↑u) (rs Fin.val (bb (k + t))) b a c d
  exacts [(H ..).1, (H ..).2]

end
end IS
end

section -- A.Peps


/-! The three networks are moments of the transfer matrix in the trial states. -/
open Finset Matrix 
set_option maxHeartbeats 300000
set_option maxRecDepth 1000
namespace IS
noncomputable section
open Lat (e1 e2)
open Numerics (AB ix4 HP UX LX UC pie vf gs tnh pv lN)
variable {G K K' D E : Type} [Lat G] [CommRing K] [CommRing K'] [Fintype D] [Fintype E] [DecidableEq D] [DecidableEq E]
def net (a : G → Q4 D K) := ∑ v : G → D, ∑ h : G → D, ∏ x, a x (v x) (v (x + e1)) (h x) (h (x + e2))
lemma pshift (e) (f : G → K) : ∏ x, f (x + e) = ∏ x, f x := Equiv.prod_comp (.addRight e) f
section
variable (a : G → Q4 D K)
lemma net_map (f : K →+* K') : f (net a) = net fun x u d l r => f (a x u d l r) := by simp [net]
lemma net_eq (e : E ≃ D) (y) : (net fun x => rs e (a (x + y))) = net a := letI f := (Equiv.addRight y).arrowCongr e
  Fintype.sum_equiv f _ _ fun _ => Fintype.sum_equiv f _ _ fun _ => Fintype.prod_equiv (.addRight y) _ _ (by simp [f, rs, add_right_comm _ y e1, add_right_comm _ y e2])
lemma net_sum (a : G → E → Q4 D K) : (net fun x u d l r => ∑ s, a x s u d l r) = ∑ s : G → E, net fun x => a x (s x) := by
  simp only [net, Fintype.prod_sum]; /-> ⊢ ∑ x, ∑ x_1, ∑ x_2, ∏ i, a i (x_2 i) (x i) (x (i + e1)) (x_1 i) (x_1 (i + e2)) = ∑ s, ∑ x, ∑ x_1, ∏ x_2, a x_2 (s x_2) (x x_2) (x (x_2 + e1)) (x_1 x_2) (x_1 (x_2 + e2)) -/ exact sum_comm_cycle
lemma net_mul (b : G → Q4 E K) : (net fun x (u d l r : D × E) => a x u.1 d.1 l.1 r.1 * b x u.2 d.2 l.2 r.2) = net a * net b := by
  simp [net, sum_mul_sum, ← (Equiv.arrowProdEquivProdArrow _ _ _).symm.sum_comp, Fintype.sum_prod_type, prod_mul_distrib]
lemma net_tg (g : G → D → E → K) (c : G → G → K) (o : ∀ y z p q, ∑ x, g y p x * g z q x = if p = q then c y z else 0) :
    (net fun x => tf (g x) (a x)) = (∏ x, c (x + e2) x) * ((∏ x, c (x + e1) x) * net a) := by
  have H (e) (F : G → D → D → K) : ∑ h : G → E, ∏ x, ∑ a, g x a (h x) * ∑ b, g x b (h (x + e)) * F x a b = (∏ x, c (x + e) x) * ∑ h : G → D, ∏ x, F x (h x) (h (x + e)) := by
    simp only [mul_sum, Fintype.prod_sum]; rw [sum_comm]; congr! 1 with a
    --> a : G → D;  a✝ : a ∈ univ
    --> ⊢ ∑ x, ∑ x_1, ∏ i, g i (a i) (x i) * (g i (x_1 i) (x (i + e)) * F i (a i) (x_1 i)) = (∏ x, c (x + e) x) * ∏ x, F x (a x) (a (x + e))
    trans ∑ b : G → D, (∏ x, ∑ h, g x (a x) h * g (x - e) (b x) h) * ∏ x, F x (a x) (b (x + e))
    --> ⊢ … = ∑ b, (∏ x, ∑ h, g x (a x) h * g (x - e) (b x) h) * ∏ x, F x (a x) (b (x + e))
    · rw [sum_comm, ← Equiv.sum_comp ((Equiv.addRight e).symm.arrowCongr (.refl D))]; simp only [Fintype.prod_sum, sum_mul]; congr! 2 with b _ h
      --> b : G → D;  a✝¹ : b ∈ univ;  h : G → E;  a✝ : h ∈ univ
      --> ⊢ ∏ i, g i (a i) (h i) * (g i (((Equiv.symm (Equiv.addRight e)).arrowCongr (Equiv.refl D)) b i) (h (i + e)) * F i (a i) (((Equiv.symm (Equiv.addRight e)).arrowCongr (Equiv.refl D)) b i)) = (∏ i, g i (a i) (h i) * g (i - e) (b i) (h i)) * ∏ x, F x (a x) (b (x + e))
      simp [prod_mul_distrib, ← pshift e fun x => g (x - e) (b x) (h x), mul_assoc]
    --> ⊢ ∑ b, (∏ x, ∑ h, g x (a x) h * g (x - e) (b x) h) * ∏ x, F x (a x) (b (x + e)) = …
    simp [o, Fintype.prod_ite_zero, ← funext_iff, ← pshift e fun x => c x (x - e)]
  simp only [net, tf]; rw [sum_comm]; simp only [H, ← mul_sum]; rw [sum_comm]; simp only [H, ← mul_sum]; /-> ⊢ (∏ x, c (x + e1) x) * ((∏ x, c (x + e2) x) * ∑ i, ∑ h, ∏ x, a x (i x) (i (x + e1)) (h x) (h (x + e2))) = (∏ x, c (x + e2) x) * ((∏ x, c (x + e1) x) * ∑ i, ∑ h, ∏ x, a x (i x) (i (x + e1)) (h x) (h (x + e2))) -/ ring
lemma net_tf (g : D → E → K) (o : ∀ p q, ∑ x, g p x * g q x = if p = q then 1 else 0) : (net fun x => tf g (a x)) = net a := by
  simpa using net_tg a _ _ fun _ _ => o
lemma net_smul (c : G → K) : (net fun x u d l r => c x * a x u d l r) = (∏ x, c x) * net a := by simp [net, prod_mul_distrib, mul_sum]
end
lemma tr_pr {n} (f : Fin (n + 1) → Matrix D D K) : trace (pr f) = ∑ h : _ → D, ∏ i, f i (h i) (h (i + 1)) := by
  have H (a b) : pr f a b = ∑ h : Fin n → D, ∏ i, f i ((Fin.cons a h : _ → D) i) ((Fin.snoc h b : _ → D) i) := by
    induction n generalizing a with
    --> f : Fin (0 + 1) → Matrix D D K
    | zero => simp [pr, Fin.snoc_zero]
    --> ih : ∀ (f : Fin (n + 1) → Matrix D D K) (a : D), pr f a b = ∑ h, ∏ i, f i (Fin.cons a h i) (Fin.snoc h b i)
    --> f : Fin (n + 1 + 1) → Matrix D D K
    | succ n ih => rw [pr_succ]; /-> ⊢ (f 0 * pr fun i => f i.succ) a b = ∑ h, ∏ i, f i (Fin.cons a h i) (Fin.snoc h b i) -/ simp [Matrix.mul_apply, ih, sum_cons', Fin.prod_univ_succ (n := n + 1), ← Fin.cons_snoc_eq_snoc_cons, mul_sum]
  --> H : ∀ (a b : D), pr f a b = ∑ h, ∏ i, f i (Fin.cons a h i) (Fin.snoc h b i)
  simp [trace, H, sum_cons', Fin.snoc_eq_cons_rotate]
instance {a b : ℕ} [Fact (1 < a)] [Fact (1 < b)] : Lat (ZMod a × ZMod b) := { e1 := (1, 0), e2 := (0, 1), ne := by simp }
@[simp] lemma lat_e {a b : ℕ} [Fact (1 < a)] [Fact (1 < b)] : (e1 : ZMod a × ZMod b) = (1, 0) ∧ (e2 : ZMod a × ZMod b) = (0, 1) := ⟨rfl, rfl⟩
lemma TT_net (a : Q4 D K) (L) [h : Fact (1 < L)] : trace (TT (ten a) L ^ L) = net fun _ : ZMod L × ZMod L => a := by
  obtain _ | n := L; /-> h : Fact (1 < 0)  ⊢ (TT (ten a) 0 ^ 0).trace = net fun x => a -/ simpa using h.1
  --> n : ℕ;  h : Fact (1 < n + 1)  ⊢ (TT (ten a) (n + 1) ^ (n + 1)).trace = net fun x => a
  simp only [pow_pr, tr_pr, TT_apply, Fintype.prod_sum]; symm
  --> ⊢ (net fun x => a) = ∑ x, ∑ x_1, ∏ i, ∏ i_1, ten a (x i i_1) (x (i + 1) i_1) (x_1 i i_1) (x_1 i (i_1 + 1))
  refine Fintype.sum_equiv (.curry ..) _ _ fun v => Fintype.sum_equiv (.curry ..) _ _ fun h => (Fintype.prod_prod_type _).trans ?_
  --> v h : ZMod (n + 1) × ZMod (n + 1) → D
  --> ⊢ ∏ x, ∏ y, (fun x => a) (x, y) (v (x, y)) (v ((x, y) + e1)) (h (x, y)) (h ((x, y) + e2)) = ∏ i, ∏ i_1, ten a ((Equiv.curry (ZMod (n + 1)) (ZMod (n + 1)) D) v i i_1) ((Equiv.curry (ZMod (n + 1)) (ZMod (n + 1)) D) v (i + 1) i_1) ((Equiv.curry (ZMod (n + 1)) (ZMod (n + 1)) D) h i i_1) ((Equiv.curry (ZMod (n + 1)) (ZMod (n + 1)) D) h i (i_1 + 1))
  simp only [lat_e, Prod.mk_add_mk, add_zero]; /-> ⊢ ∏ x, ∏ x_1, a (v (x, x_1)) (v (x + 1, x_1)) (h (x, x_1)) (h (x, x_1 + 1)) = … -/ rfl
variable (G) in
def Ph := of fun s l : Cf G => ∏ x, (√tau * sv (s x)) ^ (l x).1
def Vw (s : Cf G) := ∏ x, 2⁻¹ * ((1 + tau * bond (x, x + e1) s) * (1 + tau * bond (x, x + e2) s))
def TF (F : Cf G → ℝ) := (Ph G)ᵀ * (diagonal (F * Vw) * Ph G)
lemma TF_eq (F) (l m : Cf G) : TF F l m = ∑ s, Ph G s l * (F s * Vw s * Ph G s m) := by rw [TF, Matrix.mul_apply]; /-> ⊢ ∑ j, (Ph G)ᵀ l j * (diagonal (F * Vw) * Ph G) j m = ∑ s, Ph G s l * (F s * Vw s * Ph G s m) -/ simp
lemma TF_t (F : Cf G → ℝ) : (TF F)ᵀ = TF F := by simp [TF, mul_assoc]
lemma Ph_Ph (s t) : (Ph G * (Ph G)ᵀ) s t = ∏ x, (1 + tau * (sv (s x) * sv (t x))) := by
  simp [Matrix.mul_apply, Ph, ← prod_mul_distrib, ← mul_pow, mul_mul_mul_comm _ (sv _), tau0.le, ← Fintype.prod_sum fun x (l : Z2) => (tau * (sv (s x) * sv (t x))) ^ l.1]
variable [FF]
def hjH (a b : Z2) : DualNumber ℝ →+* R where
  toFun x := hj (sv a) x.fst (sv b * x.snd)
  map_one' := by ext <;> simp [hj]
  map_zero' := by ext <;> simp [hj]
  map_add' := by unfold hj; /-> ⊢ ∀ (x y : DualNumber ℝ), { c := TrivSqZeroExt.fst (x + y), p := sv b * TrivSqZeroExt.snd (x + y), m := sv a * (sv b * TrivSqZeroExt.snd (x + y)), e := 0 } = { c := TrivSqZeroExt.fst x, p := sv b * TrivSqZeroExt.snd x, m := sv a * (sv b * TrivSqZeroExt.snd x), e := 0 } + { c := TrivSqZeroExt.fst y, p := sv b * TrivSqZeroExt.snd y, m := sv a * (sv b * TrivSqZeroExt.snd y), e := 0 } -/ jring
  map_mul' := by unfold hj; /-> ⊢ ∀ (x y : DualNumber ℝ), { c := TrivSqZeroExt.fst (x * y), p := sv b * TrivSqZeroExt.snd (x * y), m := sv a * (sv b * TrivSqZeroExt.snd (x * y)), e := 0 } = { c := TrivSqZeroExt.fst x, p := sv b * TrivSqZeroExt.snd x, m := sv a * (sv b * TrivSqZeroExt.snd x), e := 0 } * { c := TrivSqZeroExt.fst y, p := sv b * TrivSqZeroExt.snd y, m := sv a * (sv b * TrivSqZeroExt.snd y), e := 0 } -/ fin_cases a <;> jring
def Ps (s : Cf G) : DualNumber ℝ := net fun x (a b c d : Fin 6) => .inl (AB 0 (s x) (ix4 a b c d)) + .inr (AB 1 (s x) (ix4 a b c d))
variable (G) in
def psi (p : Z2) (s : Cf G) := if p = 0 then (Ps s).fst else (Ps s).snd
lemma psi_sm (p) : Ph G *ᵥ psi G p ∈ Sm p := fun a e s => by
  --> ⊢ ((Ph G *ᵥ psi G p) fun x => s (x + a) + e) = sv (p * e) * (Ph G *ᵥ psi G p) s
  simp only [mulVec, dotProduct, mul_sum]; refine (Fintype.sum_equiv ((Equiv.addRight a).symm.arrowCongr (.refl _)) _ _ fun l => ?_).symm
  --> l : G → Z2
  --> ⊢ sv (p * e) * (Ph G s l * psi G p l) = Ph G (fun x => s (x + a) + e) (((Equiv.symm (Equiv.addRight a)).arrowCongr (Equiv.refl Z2)) l) * psi G p (((Equiv.symm (Equiv.addRight a)).arrowCongr (Equiv.refl Z2)) l)
  have : hjH 0 e (Ps l) = Jet.kH (∏ x, sv e ^ (l x).1) * hjH 0 0 (Ps l) := by
    rw [Ps, net_map, net_map, map_prod, ← net_smul, eq_comm, ← net_tf _ (fun p q : Fin 6 => if p = q then Jet.kH (sv e ^ HP q) else 0)
      (by simp [← map_mul, ← mul_pow, -Jet.kH_apply, -map_pow])]
    --> ⊢ (net fun x => tf (fun p q => if p = q then Jet.kH (sv e ^ HP ↑q) else 0) fun u d l_1 r => Jet.kH (sv e ^ ↑(l x)) * (hjH 0 0) (TrivSqZeroExt.inl (AB 0 (↑(l x)) (ix4 ↑u ↑d ↑l_1 ↑r)) + TrivSqZeroExt.inr (AB 1 (↑(l x)) (ix4 ↑u ↑d ↑l_1 ↑r)))) = net fun x u d l_1 r => (hjH 0 e) (TrivSqZeroExt.inl (AB 0 (↑(l x)) (ix4 ↑u ↑d ↑l_1 ↑r)) + TrivSqZeroExt.inr (AB 1 (↑(l x)) (ix4 ↑u ↑d ↑l_1 ↑r)))
    congr 1; funext x a b c d
    --> x : G;  a b c d : Fin 6
    --> ⊢ tf … (fun u d l_1 r => …) a b c d = (hjH 0 e) (TrivSqZeroExt.inl (AB 0 (↑(l x)) (ix4 ↑a ↑b ↑c ↑d)) + TrivSqZeroExt.inr (AB 1 (↑(l x)) (ix4 ↑a ↑b ↑c ↑d)))
    have H (u U) := (AB_sy (u := u) U (l x).2 a b c d).2.2
    --> H : ∀ u < 2, (u + ↑(l x) + HP ↑a + HP ↑b + HP ↑c + HP ↑d) % 2 = 0 ∨ AB u (↑(l x)) (ix4 ↑a ↑b ↑c ↑d) = 0
    simp [tf, ← mul_assoc, ← map_mul, ← pow_add, -Jet.kH_apply, -map_pow]
    --> ⊢ Jet.kH (sv e ^ (HP ↑a + (HP ↑b + (HP ↑c + (HP ↑d + ↑(l x)))))) * ((hjH 0 0) (TrivSqZeroExt.inl (AB 0 (↑(l x)) (ix4 ↑a ↑b ↑c ↑d))) + (hjH 0 0) (AB 1 (↑(l x)) (ix4 ↑a ↑b ↑c ↑d) • DualNumber.eps)) = (hjH 0 e) (TrivSqZeroExt.inl (AB 0 (↑(l x)) (ix4 ↑a ↑b ↑c ↑d))) + (hjH 0 e) (AB 1 (↑(l x)) (ix4 ↑a ↑b ↑c ↑d) • DualNumber.eps)
    simp only [← add_assoc]; generalize h : _ + (l x).1 = n
    --> n : ℕ;  h : HP ↑a + HP ↑b + HP ↑c + HP ↑d + ↑(l x) = n  ⊢ Jet.kH (sv e ^ n) * … = …
    have J (u) (U : u < 2) : sv e ^ n * AB u (l x) (ix4 a b c d) = sv e ^ u * AB u (l x) (ix4 a b c d) := by
      obtain k | k := H u U; swap; /-> k : AB u (↑(l x)) (ix4 ↑a ↑b ↑c ↑d) = 0 -/ simp [k]
      --> k : (u + ↑(l x) + HP ↑a + HP ↑b + HP ↑c + HP ↑d) % 2 = 0
      rw [pow_eq_pow_mod n ((sq _).trans (sv_sq e))]; congr 2; /-> ⊢ n % 2 = u -/ omega
    ext <;> simp [hjH, hj, J]
  change _ = Ph G _ (l <| · + a) * psi G p (l <| · + a)
  --> ⊢ sv (p * e) * (Ph G s l * psi G p l) = (Ph G (fun x => s (x + a) + e) fun x => l (x + a)) * psi G p fun x => l (x + a)
  simp only [psi, show Ps (l <| · + a) = Ps l by rw [Ps, Ps, eq_comm, ← net_eq _ (.refl _) a]; rfl, Ph, of_apply, pshift a fun x => (√tau * sv (s x + e)) ^ (l x).1]
  --> ⊢ sv (p * e) * ((∏ x, (√tau * sv (s x)) ^ ↑(l x)) * if p = 0 then TrivSqZeroExt.fst (Ps l) else TrivSqZeroExt.snd (Ps l)) = (∏ x, (√tau * sv (s x + e)) ^ ↑(l x)) * if p = 0 then TrivSqZeroExt.fst (Ps l) else TrivSqZeroExt.snd (Ps l)
  simp only [sv_add, ← mul_assoc, mul_pow _ (sv e), prod_mul_distrib]
  --> ⊢ ((sv (p * e) * ∏ x, (√tau * sv (s x)) ^ ↑(l x)) * …) = ((∏ x, (√tau * sv (s x)) ^ ↑(l x)) * ∏ x, sv e ^ ↑(l x)) * …
  generalize ∏ x, sv e ^ (l x).1 = c at this ⊢
  --> c : ℝ;  this : (hjH 0 e) (Ps l) = Jet.kH c * (hjH 0 0) (Ps l)
  --> ⊢ … = (∏ x, (√tau * sv (s x)) ^ ↑(l x)) * c * …
  simp [hjH, hj, Jet.ext_iff] at this; /-> this : TrivSqZeroExt.fst (Ps l) = c * TrivSqZeroExt.fst (Ps l) ∧ (sv e = c ∨ TrivSqZeroExt.snd (Ps l) = 0) -/ fin_cases p <;> simp <;> grind
def Phi (y : G → ℝ) (f : Cf G → ℝ) := ∑ l : Cf G, (∏ x, y x ^ (l x).1) * f l
lemma net_H4 (a) (y : G → ℝ) : (net fun x => H4 (sv a) (y x)) = hj (sv a) (Phi y (psi G 0)) (Phi y (psi G 1)) := by
  trans ∑ l : Cf G, Jet.kH (∏ x, y x ^ (l x).1) * hjH a 0 (Ps l)
  --> ⊢ (net fun x => H4 (sv a) (y x)) = ∑ l, Jet.kH (∏ x, y x ^ ↑(l x)) * (hjH a 0) (Ps l)
  · simp only [Ps, net_map, map_prod, ← net_smul]
    --> ⊢ (net fun x => H4 (sv a) (y x)) = ∑ x, net fun x_1 u d l r => Jet.kH (y x_1 ^ ↑(x x_1)) * (hjH a 0) (TrivSqZeroExt.inl (AB 0 (↑(x x_1)) (ix4 ↑u ↑d ↑l ↑r)) + TrivSqZeroExt.inr (AB 1 (↑(x x_1)) (ix4 ↑u ↑d ↑l ↑r)))
    refine .trans ?_ (net_sum fun x (t : Z2) (u d l r : Fin 6) => Jet.kH (y x ^ t.1) * hjH a 0 (.inl (AB 0 t (ix4 u d l r)) + .inr (AB 1 t (ix4 u d l r))))
    --> ⊢ (net fun x => H4 (sv a) (y x)) = net fun x u d l r => ∑ s, Jet.kH (y x ^ ↑s) * (hjH a 0) (TrivSqZeroExt.inl (AB 0 (↑s) (ix4 ↑u ↑d ↑l ↑r)) + TrivSqZeroExt.inr (AB 1 (↑s) (ix4 ↑u ↑d ↑l ↑r)))
    congr 1; ext <;> simp [H4, h4, hjH, hj]; /-> x✝⁴ : G;  x✝³ x✝² x✝¹ x✝ : Fin 6  ⊢ sv a * (AB 1 0 (ix4 ↑x✝³ ↑x✝² ↑x✝¹ ↑x✝) + y x✝⁴ * AB 1 1 (ix4 ↑x✝³ ↑x✝² ↑x✝¹ ↑x✝)) = sv a * AB 1 0 (ix4 ↑x✝³ ↑x✝² ↑x✝¹ ↑x✝) + y x✝⁴ * (sv a * AB 1 1 (ix4 ↑x✝³ ↑x✝² ↑x✝¹ ↑x✝)) -/ ring
  --> ⊢ ∑ l, Jet.kH (∏ x, y x ^ ↑(l x)) * (hjH a 0) (Ps l) = hj (sv a) (Phi y (psi G 0)) (Phi y (psi G 1))
  ext <;> simp [hjH, hj, Phi, psi, mul_sum, -map_prod, mul_left_comm]
lemma net_tk (a : G → Q4 D R) (g : G → D → E → ℝ) (c : G → G → ℝ) (o : ∀ y z p q, ∑ x, g y p x * g z q x = if p = q then c z y else 0) :
    (net fun x => tk (g x) (a x)) = Jet.kH (∏ x, c x (x + e1) * c x (x + e2)) * net a := by
  refine (net_tg a _ (fun y z => Jet.kH (c z y)) fun y z p q => ?_).trans (by simp only [prod_mul_distrib, map_mul, map_prod]; /-> ⊢ (∏ x, Jet.kH (c x (x + e2))) * ((∏ x, Jet.kH (c x (x + e1))) * net a) = ((∏ x, Jet.kH (c x (x + e1))) * ∏ x, Jet.kH (c x (x + e2))) * net a -/ ring)
  --> y z : G;  p q : D  ⊢ ∑ x, Jet.k (g y p x) * Jet.k (g z q x) = if p = q then Jet.kH (c z y) else 0
  simp only [← Jet.kH_apply, ← map_mul, ← map_sum, o, apply_ite Jet.kH, map_zero]
lemma sum_inj {α} [DecidableEq α] {n} {s : Finset α} (e : ℕ → α) (c : #s = n) (h : ∀ x < n, e x ∈ s ∧ ∀ y < n, x = y ∨ e x ≠ e y) (f : α → ℝ) :
    ∑ x : Fin n, f (e x) = ∑ x ∈ s, f x := by
  have i : Set.InjOn e (range n) := fun x a y b e => ((h x (mem_range.1 a)).2 y (mem_range.1 b)).resolve_right (· e)
  rw [← sum_range (f <| e ·), ← sum_image i, eq_of_subset_of_card_le (image_subset_iff.2 fun x a => (h x (mem_range.1 a)).1) (by simp [card_image_of_injOn i, c])]
lemma UG_o {n} (e : n = 36) (p q) : ∑ x : Fin n, UG p x * UG q x = if p = q then 1 else 0 := by
  subst e; refine (sum_inj (s := range 6 ×ˢ range 6) (fun x => (UX x 0, UX x 1)) rfl (fun x a => ?_) fun x => U2 p x.1 x.2 * U2 q x.1 x.2).trans ?_
  --> x : ℕ;  a : x < #(range 6 ×ˢ range 6)
  --> ⊢ (UX x 0, UX x 1) ∈ range 6 ×ˢ range 6 ∧ ∀ y < #(range 6 ×ˢ range 6), x = y ∨ (UX x 0, UX x 1) ≠ (UX y 0, UX y 1)
  · have := (fact10 0 three_pos).2.2.1 x a; /-> this : UX x 0 < 6 ∧ UX x 1 < 6 ∧ Numerics.LQ (4 * 0 + 3) (Numerics.LC (4 * 0 + 3) x) = Numerics.uq (UX x 0) (UX x 1) ∧ ∀ y < 36, x = y ∨ UX x 0 ≠ UX y 0 ∨ UX x 1 ≠ UX y 1 -/ exact ⟨by simp [this], fun y b => by have := this.2.2.2 y b; simp; /-> y : ℕ;  b : y < #(range 6 ×ˢ range 6);  this : x = y ∨ UX x 0 ≠ UX y 0 ∨ UX x 1 ≠ UX y 1  ⊢ x = y ∨ (UX x 0 = UX y 0 → ¬UX x 1 = UX y 1) -/ omega⟩
  --> ⊢ ∑ x ∈ range 6 ×ˢ range 6, U2 p x.1 x.2 * U2 q x.1 x.2 = if p = q then 1 else 0
  simp [sum_product, sum_range, U2.eq_1 p, add_mul, sum_add_distrib, Fin.val_inj, ite_and]
  --> ⊢ UC (↑p.1) (↑p.2) 0 * U2 q ↑p.1 ↑p.2 + UC (↑p.2) (↑p.1) 1 * U2 q ↑p.2 ↑p.1 = if p = q then 1 else 0
  have := Real.sq_sqrt (x := 0.5) (by norm_num); simp only [U2, UC, Prod.ext_iff, Fin.ext_iff]; /-> this : √0.5 ^ 2 = 0.5  ⊢ (long) -/ grind (splits := 99)
abbrev Sp (k : ℕ) := Fin (k / 2 + 1) × Z2
def bnd (k : ℕ) (s t : Sp k) := (1 + tau * (sv s.2 * sv t.2)) ^ min k 1 * (1 + tau * (sv s.2 * gs (k + s.1) * (sv t.2 * gs (k + t.1)))) ^ (k / 2)
def PG (k : ℕ) (s : Sp k) (u : Fin (lN (4 * k + 3))) (x : Fin (lN (4 * k + 1))) := sv s.2 ^ ((LX k x / 36 + 1) / 2) * pie (k + s.1) u x
lemma PG_o {k} (h : k < 3) (s t p q) : ∑ x, PG k s p x * PG k t q x = if p = q then bnd k t s else 0 := by
  obtain ⟨a, b, -, c⟩ := fact10 k h
  --> a : lN (4 * k + 3) = 36;  b : lN (4 * k + 1) = 36 * 2 ^ k
  --> c : ∀ x < 36 * 2 ^ k, LX k x < 36 * 2 ^ k ∧ Numerics.LQ (4 * k + 1) (Numerics.LC (4 * k + 1) x) % 2 = (HP (UX (LX k x % 36) 0) + HP (UX (LX k x % 36) 1) + (LX k x / 36 + 1) / 2) % 2 ∧ ∀ y < 36 * 2 ^ k, x = y ∨ LX k x ≠ LX k y
  have M (s : Sp k) : min (k + s.1) 2 = k := by omega
  let f (s : Sp k) (p y) := sv s.2 ^ ((y / 36 + 1) / 2) * if y % 36 = p then vf (k + s.1) (y / 36) else 0
  simp only [PG, pie, M]; refine (sum_inj (LX k) (card_range _) (by simp +contextual [b, c]) fun y => f s p y * f t q y).trans ?_
  --> ⊢ ∑ x ∈ range (lN (4 * k + 1)), f s (↑p) x * f t (↑q) x = if p = q then bnd k t s else 0
  rw [b, mul_comm, sum_mul_range]; simp +contextual only [f, dm (mem_range.1 _), mul_ite, mul_zero, sum_ite_eq']
  --> ⊢ (∑ x ∈ range (2 ^ k), if ↑q ∈ range 36 then (if ↑q = ↑p then sv s.2 ^ (((x * 36 + ↑p) / 36 + 1) / 2) * vf (k + ↑s.1) ((x * 36 + ↑p) / 36) else 0) * (sv t.2 ^ ((x + 1) / 2) * vf (k + ↑t.1) x) else 0) = if p = q then bnd k t s else 0
  simp [← a, dm p.2, Fin.val_inj, eq_comm (a := q)]; congr 1
  --> ⊢ ∑ x ∈ range (2 ^ k), sv s.2 ^ ((x + 1) / 2) * vf (k + ↑s.1) x * … = bnd k t s
  have := Real.sq_sqrt tau0.le; have := Real.sq_sqrt zero_le_two; clear M c f a b p q
  --> this✝ : √tau ^ 2 = tau;  this : √2 ^ 2 = 2
  obtain ⟨⟨s, a⟩, x⟩ := s; obtain ⟨⟨t, b⟩, y⟩ := t; simp only [bnd]; generalize sv x = x, sv y = y
  --> x✝ : Z2;  s : ℕ;  a : s < k / 2 + 1;  y✝ : Z2;  t : ℕ;  b : t < k / 2 + 1;  x y : ℝ
  --> ⊢ ∑ x_1 ∈ range (2 ^ k), x ^ ((x_1 + 1) / 2) * vf (k + s) x_1 * (y ^ ((x_1 + 1) / 2) * vf (k + t) x_1) = (1 + tau * (y * x)) ^ min k 1 * (1 + tau * (y * gs (k + t) * (x * gs (k + s)))) ^ (k / 2)
  interval_cases k <;> interval_cases s <;> interval_cases t <;> norm_num [sum_range_succ, vf, gs, show tnh = tau from rfl] <;> grind
lemma aa_sum {k} (h : k < 3) : rs Fin.val (aa k) = fun u d l r => ∑ s : Sp k,
    tk (PG k s) (tk (fun p x => UG p x) (raw k (2⁻¹ * swt (k + s.1)) (sv s.2 * rt (k + s.1)) (sv s.2 * (gs (k + s.1) * rt (k + s.1))))) u d l r := by
  have M (t : Fin (k / 2 + 1)) : min (k + t) 2 = k := by omega
  have E {x y} (h : ∀ c < 4, gt c x = gt c y) : x = y := Jet.ext (h 0 four_pos) (h 1 (by omega)) (h 2 (by omega)) (h 3 (by omega))
  funext u d l r; refine E fun c a => ?_
  --> u d l r : Fin (lN (4 * k + 1));  c : ℕ;  a : c < 4
  --> ⊢ (gt c) (rs Fin.val (aa k) u d l r) = (gt c) (∑ s, …)
  have H (s : Sp k) (w y z) := (Sg.tk (f' := raw k (2⁻¹ * w) (sv s.2 * y) (sv s.2 * z)) (g' := fun p (x : Fin (lN (4 * k + 3))) => UG p x) (.refl _) (raw_flip (k := k) (sv_sq s.2) a 2⁻¹ w y z) fun p x => UG_p p x).tk
    (g := fun u x => pie (k + s.1) (Fin.val u) (Fin.val x)) (g' := PG k s) (f' := tk (fun p x => UG p x.1) (raw k (2⁻¹ * w) (sv s.2 * y) (sv s.2 * z))) (t := fun x => sv s.2 ^ lq (4 * k + 1) x) (.refl _) fun p x => by
      --> s : Sp k;  w y z : ℝ;  p : Fin (lN (4 * k + 3));  x : Fin (lN (4 * k + 1))
      --> ⊢ PG k s ((Equiv.refl (Fin (lN (4 * k + 3)))) p) x * sv s.2 ^ (HP (UX (↑p) 0) + HP (UX (↑p) 1)) = sv s.2 ^ lq (4 * k + 1) ↑x * pie (k + ↑s.1) ↑p ↑x
      have := ((fact10 k h).2.2.2 x (x.2.trans_eq (fact10 k h).2.1)).2.1
      --> this : Numerics.LQ (4 * k + 1) (Numerics.LC (4 * k + 1) ↑x) % 2 = (HP (UX (LX k ↑x % 36) 0) + HP (UX (LX k ↑x % 36) 1) + (LX k ↑x / 36 + 1) / 2) % 2
      simp only [PG, pie, M, lq, sg_pow (sv_sq _) this]; split <;> simp_all [-mul_eq_mul_left_iff]; /-> this : … = (HP (UX (↑p) 0) + HP (UX (↑p) 1) + (LX k ↑x / 36 + 1) / 2) % 2;  h✝ : LX k ↑x % 36 = ↑p  ⊢ sv s.2 ^ ((LX k ↑x / 36 + 1) / 2) * vf (k + ↑s.1) (LX k ↑x / 36) * … = sv s.2 ^ (HP (UX (↑p) 0) + HP (UX (↑p) 1) + (LX k ↑x / 36 + 1) / 2) * vf (k + ↑s.1) (LX k ↑x / 36) -/ ring
  --> H : ∀ (s : Sp k) (w y z : ℝ), Sg (fun x => sv s.2 ^ lq (4 * k + 1) ↑x) (2⁻¹ * sv s.2 ^ ((c + 1) / 2)) c (tk (PG k s) (tk (fun p x => UG p ↑x) (raw k (2⁻¹ * w) (sv s.2 * y) (sv s.2 * z)))) (tk (fun u x => pie (k + ↑s.1) ↑u ↑x) (tk (fun p x => UG p ↑x) (raw k w y z)))
  rw [map_sum, sum_congr rfl fun s _ => H s _ _ _ u d l r, Fintype.sum_prod_type]
  simp only [rs, aa, a2, Finset.sum_apply, map_sum, gt_msk a, sum_range, bb, M, ← sum_mul, ← pow_add, mul_left_comm _ (2⁻¹ : ℝ)]
  refine sum_congr rfl fun t _ => ?_
  --> t : Fin (k / 2 + 1);  x✝ : t ∈ univ  ⊢ (long)
  have (f : Q4 F36 R) : rs (@Fin.val (lN (4 * k + 3))) (tk UG f) = tk (fun p x => UG p x.1) f := by funext _ _ _ _; /-> x✝³ x✝² x✝¹ x✝ : Fin (lN (4 * k + 3))  ⊢ rs Fin.val (tk UG f) x✝³ x✝² x✝¹ x✝ = tk (fun p x => UG p ↑x) f x✝³ x✝² x✝¹ x✝ -/ simp only [rs, tk, tf]
  rw [this]; simp [neg_one_pow_eq_ite, Nat.even_iff]; split_ifs <;> norm_num <;> try omega
  --> h✝¹ : ¬(lq (4 * k + 1) ↑r + lq (4 * k + 1) ↑d + lq (4 * k + 1) ↑l + lq (4 * k + 1) ↑u + (c + 1) / 2) % 2 = 1
  --> h✝ : (lq (4 * k + 1) ↑u + lq (4 * k + 1) ↑d + lq (4 * k + 1) ↑l + lq (4 * k + 1) ↑r + (c + 1) / 2) % 2 = 0
  --> ⊢ (gt c) (tk (fun u => pie (k + ↑t) ↑u) (tk (fun p x => UG p ↑x) (raw k (swt (k + ↑t)) (rt (k + ↑t)) (gs (k + ↑t) * rt (k + ↑t)))) ↑u ↑d ↑l ↑r) = (gt c) (tk (fun u x => pie (k + ↑t) ↑u ↑x) (tk (fun p x => UG p ↑x) (raw k (swt (k + ↑t)) (rt (k + ↑t)) (gs (k + ↑t) * rt (k + ↑t)))) u d l r)
  generalize tk _ (raw _ _ _ _) = f; /-> f : Q4 (Fin (lN (4 * k + 3))) (Jet ℝ (-1))  ⊢ (gt c) (tk (fun u => pie (k + ↑t) ↑u) f ↑u ↑d ↑l ↑r) = (gt c) (tk (fun u x => pie (k + ↑t) ↑u ↑x) f u d l r) -/ rfl
lemma Phi_mo {k} (h : k < 3) (f) : ∑ s : G → Sp k, (∏ x, bnd k (s x) (s (x + e1)) * bnd k (s x) (s (x + e2))) * (∏ x, 2⁻¹ * swt (k + (s x).1)) *
    (Phi (fun x => sv (s x).2 * rt (k + (s x).1)) f * Phi (fun x => sv (s x).2 * (gs (k + (s x).1) * rt (k + (s x).1))) f) = mo (TF 1) f k := by
  have P (s : Cf G) : Phi (fun x => sv (s x) * √tau) f = (Ph G *ᵥ f) s := by simp only [mul_comm (sv _)]; /-> ⊢ Phi (fun x => √tau * sv (s x)) f = (Ph G *ᵥ f) s -/ rfl
  have T : TF 1 *ᵥ f = (Vw * Ph G *ᵥ f) ᵥ* Ph G := by rw [TF, ← mulVec_mulVec, ← mulVec_mulVec, mulVec_transpose, funext (mulVec_diagonal _ _), one_mul]; /-> ⊢ (fun x => Vw x * (Ph G *ᵥ f) x) ᵥ* Ph G = (Vw * Ph G *ᵥ f) ᵥ* Ph G -/ rfl
  have t : tnh = tau := rfl
  rw [← (Equiv.arrowProdEquivProdArrow _ _ _).symm.sum_comp, Fintype.sum_prod_type_right]; interval_cases k
  --> h : 0 < 3  ⊢ (long)
  · simp [bnd, swt, rt, gs, Phi, sum_mul_sum, mo, ← mul_sum _ _ _⁻¹, -mul_sum]
    --> ⊢ (2 ^ Fintype.card G)⁻¹ * ∑ i, ∑ i_1, ∑ j, (∏ x, sv (i x) ^ ↑(i_1 x)) * f i_1 * ((∏ x, sv (i x) ^ ↑(j x)) * f j) = f ⬝ᵥ f
    have H (a b : Z2) : ∑ s, sv s ^ a.1 * sv s ^ b.1 = if a = b then 2 else 0 := by fin_cases a <;> fin_cases b <;> norm_num
    rw [← sum_comm_cycle]; simp only [mul_mul_mul_comm _ (f _), ← sum_mul, ← prod_mul_distrib, fun a b : Cf G => (Fintype.prod_sum fun x s => sv s ^ (a x).1 * sv s ^ (b x).1).symm, H]
    --> ⊢ (2 ^ Fintype.card G)⁻¹ * ∑ x, ∑ x_1, (∏ x_2, if x x_2 = x_1 x_2 then 2 else 0) * (f x * f x_1) = f ⬝ᵥ f
    simp [Fintype.prod_ite_zero, ← funext_iff, ← mul_sum, dotProduct]
  --> h : 1 < 3  ⊢ (long)
  · rw [mo, pow_one, T, dotProduct_comm, ← dotProduct_mulVec]; refine sum_congr rfl fun s _ => ?_
    --> s : G → Z2;  x✝ : s ∈ univ  ⊢ (long)
    simp [bnd, swt, rt, gs, t, P, Vw, bond, prod_mul_distrib]; /-> ⊢ ((∏ x, (1 + tau * (sv (s x) * sv (s (x + e1))))) * ∏ x, (1 + tau * (sv (s x) * sv (s (x + e2))))) * (2 ^ Fintype.card G)⁻¹ * ((Ph G *ᵥ f) s * (Ph G *ᵥ f) s) = (2 ^ Fintype.card G)⁻¹ * ((∏ x, (1 + tau * (sv (s x) * sv (s (x + e1))))) * ∏ x, (1 + tau * (sv (s x) * sv (s (x + e2))))) * (Ph G *ᵥ f) s * (Ph G *ᵥ f) s -/ ring
  --> h : 2 < 3  ⊢ (long)
  rw [← mo_add (TF_t 1) f 1 1, pow_one, T, ← dotProduct_mulVec, ← mulVec_transpose, mulVec_mulVec]; refine sum_congr rfl fun s _ => ?_
  --> s : G → Z2;  x✝ : s ∈ univ  ⊢ (long)
  rw [mulVec, dotProduct, mul_sum]; refine Fintype.sum_equiv (.addLeft s) _ _ fun (u : Cf G) => ?_
  --> u : Cf G  ⊢ (long)
  have H (a : Z2) : gs (2 + a) = sv a ∧ (2 + a.1) / 2 = 1 := by fin_cases a <;> norm_num [gs]
  simp [bnd, swt, rt, ↓H, t, ← P, Vw, bond, prod_mul_distrib, Ph_Ph, sv_add, ← mul_assoc (sv _), sv_sq]; ring
lemma net_aa {k} (h : k < 3) : letI x := net fun _ : G => rs (@Fin.val (lN (4 * k + 1))) (aa k); letI n := Fintype.card G
    x.c = (pv k 54 + pv k 55) ^ n * mo (TF 1) (psi G 0) k ∧ x.e / 2 + n * (pv k 56 + pv k 57) * x.c = (pv k 54 + pv k 55) ^ n * mo (TF 1) (psi G 1) k := by
  have a := net_H4 (G := G) 0; have b := net_H4 (G := G) 1; simp only [sv01] at a b
  --> a : ∀ (y : G → ℝ), (net fun x => H4 1 (y x)) = hj 1 (Phi y (psi G 0)) (Phi y (psi G 1))
  --> b : ∀ (y : G → ℝ), (net fun x => H4 (-1) (y x)) = hj (-1) (Phi y (psi G 0)) (Phi y (psi G 1))
  have N (w y z : G → ℝ) : (net fun x => raw k (w x) (y x) (z x)) = _ := (net_smul _ fun x => Jet.kH (w x) * kap k).trans (congrArg _ ((net_mul ..).trans congr($(a y) * $(b z))))
  --> N : ∀ (w y z : G → ℝ), (net fun x => raw k (w x) (y x) (z x)) = (∏ x, Jet.kH (w x) * kap k) * (hj 1 (Phi y (psi G 0)) (Phi y (psi G 1)) * hj (-1) (Phi z (psi G 0)) (Phi z (psi G 1)))
  rw [aa_sum h, net_sum, sum_congr rfl fun s _ => (net_tk _ _ _ fun _ _ => PG_o h _ _).trans (congrArg _ ((net_tk _ _ _ fun _ _ => UG_o (fact10 k h).1).trans (congrArg _ (N ..)))),
    ← Phi_mo h, ← Phi_mo h]
  simp only [prod_mul_distrib (g := fun _ => kap k), ← map_prod, prod_const, card_univ, mul_one, one_pow]
  rw [kap, mul_pow, ← Jet.kH_apply, ← map_pow]
  have P (x) (n : ℕ) : (⟨1, 0, 0, x⟩ : R) ^ n = ⟨1, 0, 0, n * x⟩ := by change Jet.mk .. = _; simp
  simp [P, hj, -map_prod, mul_sum, sum_div, ← sum_add_distrib]; constructor <;> congr! 1 <;> ring

end
end IS
end

section -- A.Torus


/-! Periodic lattices, and their comparison with the infinite one. -/
open Finset Matrix 
set_option maxHeartbeats 300000
set_option maxRecDepth 1000
namespace IS
noncomputable section
abbrev TV (M : Fin 3 → ℕ+) := ∀ i, ZMod (M i)
variable {M : Fin 3 → ℕ+}
def te (M) (e : TV M × Fin 3) := (e.1, e.1 + Pi.single e.2 1)
abbrev GT (M) (x y : TV M) := cor (te M) univ (x, y)
lemma peelT (E) {a b : TV M} (n : a ≠ b) : letI G (x) := cor (te M) E (x, b); (1 - tau ^ 2) * G a ≤ tau * ∑ i,
    ((if (a, i) ∈ E then G (a + Pi.single i 1) - tau * G a else 0) + if (a - Pi.single i 1, i) ∈ E then G (a - Pi.single i 1) - tau * G a else 0) := by
  refine (peel _ E n).trans_eq ?_
  --> ⊢ tau * ∑ e ∈ E, ((if (te M e).1 = a then cor (te M) E ((te M e).2, b) - tau * cor (te M) E (a, b) else 0) + if (te M e).2 = a then cor (te M) E ((te M e).1, b) - tau * cor (te M) E (a, b) else 0) = …
  rw [← Fintype.sum_ite_mem, Fintype.sum_prod_type_right]; congr! 2 with i
  --> i : Fin 3;  a✝ : i ∈ univ
  --> ⊢ (∑ x, if (x, i) ∈ E then (if (te M (x, i)).1 = a then cor (te M) E ((te M (x, i)).2, b) - tau * cor (te M) E (a, b) else 0) + if (te M (x, i)).2 = a then cor (te M) E ((te M (x, i)).1, b) - tau * cor (te M) E (a, b) else 0 else 0) = … + …
  simp only [te, ite_add_zero, ← eq_sub_iff_add_eq (c := Pi.single i 1), sum_add_distrib]
  rw [Fintype.sum_eq_single a, Fintype.sum_eq_single (a - Pi.single i 1)] <;> simp +contextual
lemma decay {a b : TV M} (i) (n : ℕ) (h : ∀ j : ℤ, j.natAbs < n → a i + j ≠ b i) : GT M a b ≤ 2 / 2 ^ n := by
  let w (j : ℤ) : ℝ := (2 ^ j + 2 ^ (-j)) / 2 ^ n
  have H (m : ℕ) (j : ℤ) (l : j.natAbs ≤ n) (x : TV M) (e : x i = a i + j) : GT M x b ≤ w j + 0.9 ^ m := by
    induction m generalizing j x with
    --> ⊢ GT M x b ≤ w j + 0.9 ^ 0
    | zero => exact (cor1 ..).trans (by simp; /-> ⊢ 0 ≤ w j -/ positivity)
    | succ m ih =>
      --> ih : ∀ (j : ℤ), j.natAbs ≤ n → ∀ (x : TV M), x i = a i + ↑j → GT M x b ≤ w j + 0.9 ^ m
      --> ⊢ GT M x b ≤ w j + 0.9 ^ (m + 1)
      obtain l | l := l.eq_or_lt
      --> l : j.natAbs = n
      · refine (cor1 ..).trans (le_add_of_le_of_nonneg ((one_le_div (by simp)).2 ?_) (by positivity))
        --> ⊢ 2 ^ n ≤ 2 ^ j + 2 ^ (-j)
        obtain rfl | rfl := Int.natAbs_eq_iff.1 l <;> simp
      --> l : j.natAbs < n
      have := peelT univ (a := x) (b := b) fun k => h j l (k ▸ e.symm)
      --> this : (1 - tau ^ 2) * (fun x => cor (te M) univ (x, b)) x ≤ tau * ∑ i, ((if (x, i) ∈ univ then (fun x => cor (te M) univ (x, b)) (x + Pi.single i 1) - tau * (fun x => cor (te M) univ (x, b)) x else 0) + if (x - Pi.single i 1, i) ∈ univ then (fun x => cor (te M) univ (x, b)) (x - Pi.single i 1) - tau * (fun x => cor (te M) univ (x, b)) x else 0)
      have A (k) := ih (j + if i = k then 1 else 0) (by omega) (x + Pi.single k 1) (by split <;> aesop (add simp add_assoc))
      --> A : ∀ (k : Fin 3), GT M (x + Pi.single k 1) b ≤ w (j + if i = k then 1 else 0) + 0.9 ^ m
      have B (k) := ih (j - if i = k then 1 else 0) (by omega) (x - Pi.single k 1) (by split <;> aesop (add simp add_sub_assoc))
      --> B : ∀ (k : Fin 3), GT M (x - Pi.single k 1) b ≤ w (j - if i = k then 1 else 0) + 0.9 ^ m
      have t := tau0; simp only [mem_univ, if_true, GT] at this A B; grw [A, B] at this
      --> A : ∀ (k : Fin 3), cor (te M) univ (x + Pi.single k 1, b) ≤ w (j + if i = k then 1 else 0) + 0.9 ^ m
      --> B : ∀ (k : Fin 3), cor (te M) univ (x - Pi.single k 1, b) ≤ w (j - if i = k then 1 else 0) + 0.9 ^ m
      --> t : 0 < tau
      --> this : (1 - tau ^ 2) * cor (te M) univ (x, b) ≤ tau * ∑ x_1, (w (j + if i = x_1 then 1 else 0) + 0.9 ^ m - tau * cor (te M) univ (x, b) + (w (j - if i = x_1 then 1 else 0) + 0.9 ^ m - tau * cor (te M) univ (x, b)))
      have W : w (j + 1) = 2.5 * w j - w (j - 1) := by simp [w, zpow_add₀, zpow_sub₀]; /-> ⊢ (2 ^ j * 2 + 2⁻¹ * (2 ^ j)⁻¹) / 2 ^ n = 2.5 * ((2 ^ j + (2 ^ j)⁻¹) / 2 ^ n) - (2 ^ j / 2 + 2 / 2 ^ j) / 2 ^ n -/ ring
      replace : (1 + 5 * tau ^ 2) * GT M x b ≤ tau * (6.5 * w j + 6 * 0.9 ^ m) := by
        clear * - this W; rw [Fin.sum_univ_three] at this; fin_cases i <;> simp [W] at this <;> linarith
      have p : 0 ≤ w j ∧ 0 ≤ (0.9 : ℝ) ^ m := by constructor <;> positivity
      nth_grw 2 [tau_bd.2] at this; rw [pow_succ]; /-> this : (1 + 5 * tau ^ 2) * GT M x b ≤ 0.14889 * (6.5 * w j + 6 * 0.9 ^ m)  ⊢ GT M x b ≤ w j + 0.9 ^ m * 0.9 -/ linarith only [this, p, mul_nonneg (sq_nonneg tau) (cor0 (te M) univ (x, b))]
  refine le_of_forall_pos_le_add fun e p => ?_
  --> e : ℝ;  p : 0 < e  ⊢ GT M a b ≤ 2 / 2 ^ n + e
  obtain ⟨m, l⟩ := exists_pow_lt_of_lt_one p (y := 0.9) (by norm_num)
  --> m : ℕ;  l : 0.9 ^ m < e
  grw [H m 0 (by simp) a (by simp), l]; /-> ⊢ w 0 + e ≤ 2 / 2 ^ n + e -/ norm_num [w]
lemma GT_sym (s : Fin 3 → Bool) (a x y : TV M) : GT M x y = GT M (fun i => a i + bif s i then -x i else x i) fun i => a i + bif s i then -y i else y i := by
  let f (x : TV M) : TV M := fun i => a i + bif s i then -x i else x i
  have I : f.Injective := fun x y e => funext fun i => by cases h : s i <;> simpa [f, h] using congr($e i)
  let h (e : TV M × Fin 3) := (f (e.1 + bif s e.2 then Pi.single e.2 1 else 0), e.2)
  have J : h.Injective := fun ⟨x, i⟩ ⟨y, j⟩ e => by obtain rfl : i = j := congr($e.2); /-> x✝¹ x✝ : TV M × Fin 3;  i : Fin 3  ⊢ (x, i) = (y, i) -/ simpa [h, I.eq_iff] using e
  rw [GT, cor_map _ (te M) f h I J fun ⟨x, i⟩ _ => by
    --> x✝¹ : TV M × Fin 3;  i : Fin 3;  x✝ : (x, i) ∈ univ
    --> ⊢ te M (h (x, i)) = Prod.map f f (te M (x, i)) ∨ te M (h (x, i)) = Prod.map f f (te M (x, i)).swap
    cases e : s i <;> [left; right] <;> simp [te, h, e] <;> ext j <;> obtain rfl | n := eq_or_ne j i <;> simp [f, add_assoc, *], image_univ_of_surjective (Finite.surjective_of_injective J)] 
lemma GT_add (a x y : TV M) : GT M (a + x) (a + y) = GT M x y := (GT_sym (fun _ => false) ..).symm
def pl (M) (r : ℕ) := ∑ y : TV M, if y 0 = r then GT M 0 y else 0
lemma le_pl {r : ℕ} (y : TV M) (e : y 0 = r) : GT M 0 y ≤ pl M r := (if_pos e).ge.trans
  (single_le_sum (f := fun y : TV M => if y 0 = r then GT M 0 y else 0) (fun _ _ => ite_nonneg (cor0 ..) le_rfl) (mem_univ y))
lemma pl0 (M r) : 0 ≤ pl M r := (cor0 ..).trans (le_pl r rfl)
lemma card_TV : Fintype.card (TV M) = M 0 * M 1 * M 2 := by simp [Fin.prod_univ_three]
lemma dbl (M N : Fin 3 → ℕ+) (i) (r) (h : i ≠ 0 ∧ ∀ j, (N j : ℕ) = M j * if j = i then 2 else 1 := by simp [Fin.forall_fin_succ]) :
    pl M r ≤ pl N r ∧ pl N r ≤ pl M r * Real.exp (12 * M 0 * M 1 * M 2 / 2 ^ (M i : ℕ)) := by
  obtain ⟨i0, h⟩ := h
  --> i0 : i ≠ 0;  h : ∀ (j : Fin 3), ↑(N j) = ↑(M j) * if j = i then 2 else 1
  let z : TV N := Pi.single i (M i)
  let f (p : TV M × Z2) : TV N := (fun j => ((p.1 j).val : ZMod (N j))) + p.2.1 • z
  let π : TV N →+* TV M := RingHom.pi fun j => (ZMod.castHom ⟨_, h j⟩ _).comp (Pi.evalRingHom _ j)
  have S (j) (n : ℕ) : π (Pi.single j n) = Pi.single j (n : ZMod _) := by ext k; /-> k : Fin 3  ⊢ π (Pi.single j ↑n) k = Pi.single j (↑n) k -/ obtain rfl | n := eq_or_ne k j <;> simp [π, -ZMod.castHom_apply, *]
  --> S : ∀ (j : Fin 3) (n : ℕ), π (Pi.single j ↑n) = Pi.single j ↑n
  have P (p) : π (f p) = p.1 := by simp only [f, z, map_add, map_nsmul, S]; ext; /-> ⊢ ((π fun j => ↑(p.1 j).val) + ↑p.2 • Pi.single i ↑↑(M i)) x✝ = p.1 x✝ -/ simp [π, -ZMod.castHom_apply, -ZMod.natCast_val, ZMod.natCast_zmod_val]
  have n := h i; rw [if_pos rfl] at n; have m := (M i).pos
  --> n : ↑(N i) = ↑(M i) * 2;  m : 0 < ↑(M i)
  have Z : z + z = 0 := by simp [z, ← Pi.single_add, ← Nat.cast_add, ← Nat.mul_two, ← n]
  have K (k : ℤ) (l : 0 < k ∧ k < M i * 2) : (k : ZMod (N i)) ≠ 0 := fun e => by
    --> k : ℤ;  l : 0 < k ∧ k < ↑↑(M i) * 2;  e : ↑k = 0  ⊢ False
    have := Int.le_of_dvd l.1 ((ZMod.intCast_zmod_eq_zero_iff_dvd ..).1 e); /-> this : ↑↑(N i) ≤ k -/ omega
  have z0 : z ≠ 0 := by simpa [z] using K (M i) (by omega)
  have I : f.Bijective := (Fintype.bijective_iff_injective_and_card f).2 ⟨fun ⟨x, c⟩ ⟨y, d⟩ e => by
    --> x✝¹ x✝ : TV M × Z2;  x : TV M;  c : Z2;  y : TV M;  d : Z2;  e : f (x, c) = f (y, d)
    --> ⊢ (x, c) = (y, d)
    obtain rfl : x = y := by simpa only [P] using congr(π $e)
    --> ⊢ (x, c) = (x, d)
    revert e; fin_cases c <;> fin_cases d <;> simp [f, z0], by simp [h, prod_mul_distrib, -mul_ite]⟩
  have (e : TV M × Fin 3) : ∃ a, ∀ c, f ((te M e).2, c + a) = f (e.1, c) + Pi.single e.2 1 := by
    obtain ⟨⟨x, a⟩, k⟩ := I.2 (f (e.1, 0) + Pi.single e.2 (1 : ℕ))
    --> x : TV M;  a : Z2;  k : f (x, a) = f (e.1, 0) + Pi.single e.2 ↑1
    have := congr(π $k); rw [map_add π (f _), P, P, S] at this; subst this
    --> k : f ((e.1, 0).1 + Pi.single e.2 ↑1, a) = f (e.1, 0) + Pi.single e.2 ↑1
    exact ⟨a, fun c => by clear * - k Z; /-> c : Z2  ⊢ f ((te M e).2, c + a) = f (e.1, c) + Pi.single e.2 1 -/ fin_cases a <;> fin_cases c <;> simp [f, te] at k ⊢ <;> grind⟩
  choose ε e using this
  --> ε : TV M × Fin 3 → Z2
  --> e : ∀ (e : TV M × Fin 3) (c : Z2), f ((te M e).2, c + ε e) = f (e.1, c) + Pi.single e.2 1
  have J := (I.prodMap (Function.bijective_id (α := Fin 3))).comp (f := fun p : (TV M × Fin 3) × Z2 => ((p.1.1, p.2), p.1.2)) ⟨by inj, fun _ => by simp [Prod.ext_iff]⟩
  --> J : Function.Bijective (Prod.map f id ∘ fun p => ((p.1.1, p.2), p.1.2))
  have G (a b) := cor_map (cov (te M) ε) (E := univ) (te N) f _ I.1 J.1 (fun _ _ => .inl (Prod.ext rfl (e ..).symm)) a b
  --> G : ∀ (a b : TV M × Z2), cor (cov (te M) ε) univ (a, b) = cor (te N) (image (Prod.map f id ∘ fun p => ((p.1.1, p.2), p.1.2)) univ) (f a, f b)
  rw [image_univ_of_surjective J.2] at G
  --> G : ∀ (a b : TV M × Z2), cor (cov (te M) ε) univ (a, b) = cor (te N) univ (f a, f b)
  rw [show pl N r = ∑ y : TV M, if y 0 = r then cv2 (te M) univ ε (0, y) else 0 by
    rw [pl, ← I.sum_comp, Fintype.sum_prod_type]; congr! 1 with y
    --> y : TV M;  a✝ : y ∈ univ  ⊢ (∑ y_1, if f (y, y_1) 0 = ↑r then GT N 0 (f (y, y_1)) else 0) = …
    have (c : Z2) : f (y, c) 0 = r ↔ y 0 = r := by
      rw [← (y 0).natCast_zmod_val]; /-> ⊢ f (y, c) 0 = ↑r ↔ ↑(y 0).val = ↑r -/ simp [f, z, i0.symm, -ZMod.natCast_val, ZMod.natCast_eq_natCast_iff, h]
    simp [cv2, G, this, show f (0, 0) = 0 by ext; simp [f], -Fin.sum_univ_two], pl, sum_mul]
  --> ⊢ ((∑ y, if y 0 = ↑r then GT M 0 y else 0) ≤ ∑ y, if y 0 = ↑r then cv2 (te M) univ ε (0, y) else 0) ∧ (∑ y, if y 0 = ↑r then cv2 (te M) univ ε (0, y) else 0) ≤ ∑ i_1, (if i_1 0 = ↑r then GT M 0 i_1 else 0) * …
  simp only [ite_mul, zero_mul]; constructor <;> refine sum_le_sum fun y _ => ?_ <;> split <;> try rfl
  --> y : TV M;  x✝ : y ∈ univ;  h✝ : y 0 = ↑r  ⊢ GT M 0 y ≤ cv2 (te M) univ ε (0, y)
  · exact (cover ..).1
  --> y : TV M;  x✝ : y ∈ univ;  h✝ : y 0 = ↑r
  --> ⊢ cv2 (te M) univ ε (0, y) ≤ GT M 0 y * Real.exp (12 * ↑↑(M 0) * ↑↑(M 1) * ↑↑(M 2) / 2 ^ ↑(M i))
  refine (cover2 _ _ _ (η := 2 / 2 ^ (M i - 1 : ℕ)) (fun d => ?_) _).trans_eq (by simp [Fin.prod_univ_three, pow_sub₀ (2 : ℝ) two_ne_zero m]; left; /-> ⊢ ↑↑(M 0) * ↑↑(M 1) * ↑↑(M 2) * 3 * (2 / (2 ^ ↑(M i) * 2⁻¹)) = 12 * ↑↑(M 0) * ↑↑(M 1) * ↑↑(M 2) / 2 ^ ↑(M i) -/ ring)
  --> d : TV M × Fin 3
  --> ⊢ cor (cov (te M) ε) (univ ×ˢ univ) (((te M d).1, 0), (te M d).2, 1 + ε d) ≤ 2 / 2 ^ (↑(M i) - 1)
  rw [univ_product_univ, G, e]; refine decay i _ fun j l e => K (M i - j + if d.2 = i then 1 else 0) (by omega) ?_
  --> j : ℤ;  l : j.natAbs < ↑(M i) - 1;  e : f ((te M d).1, 0) i + ↑j = (f (d.1, 1) + Pi.single d.2 1) i
  --> ⊢ ↑(↑↑(M i) - j + if d.2 = i then 1 else 0) = 0
  obtain ⟨x, k⟩ := d; clear * - e; /-> x : TV M;  k : Fin 3;  e : f ((te M (x, k)).1, 0) i + ↑j = (f ((x, k).1, 1) + Pi.single (x, k).2 1) i  ⊢ ↑(↑↑(M i) - j + if (x, k).2 = i then 1 else 0) = 0 -/ obtain rfl | n := eq_or_ne k i <;> simp_all [f, te, z, add_assoc]
lemma dbls (X r) (j : ℕ) (L : ℕ+) (l : 4 ≤ L.1) : pl ![X, L, L] r ≤ pl ![X, L * 2 ^ j, L * 2 ^ j] r ∧
    pl ![X, L * 2 ^ j, L * 2 ^ j] r ≤ pl ![X, L, L] r * Real.exp (72 * X * (L ^ 2 / 2 ^ (L : ℕ))) := by
  induction j generalizing L with
  --> ⊢ pl ![X, L, L] r ≤ pl ![X, L * 2 ^ 0, L * 2 ^ 0] r ∧ pl ![X, L * 2 ^ 0, L * 2 ^ 0] r ≤ …
  | zero => simpa using le_mul_of_one_le_right (pl0 ..) (Real.one_le_exp (by positivity))
  | succ j ih =>
    --> ih : ∀ (L : ℕ+), 4 ≤ ↑L → pl ![X, L, L] r ≤ pl ![X, L * 2 ^ j, L * 2 ^ j] r ∧ pl ![X, L * 2 ^ j, L * 2 ^ j] r ≤ pl ![X, L, L] r * Real.exp (72 * ↑↑X * (↑↑L ^ 2 / 2 ^ ↑L))
    --> ⊢ pl ![X, L, L] r ≤ pl ![X, L * 2 ^ (j + 1), L * 2 ^ (j + 1)] r ∧ pl ![X, L * 2 ^ (j + 1), L * 2 ^ (j + 1)] r ≤ …
    have a := dbl ![X, L, L] ![X, L * 2, L] 1 r; have b := dbl ![X, L * 2, L] ![X, L * 2, L * 2] 2 r
    --> a : pl ![X, L, L] r ≤ pl ![X, L * 2, L] r ∧ pl ![X, L * 2, L] r ≤ pl ![X, L, L] r * Real.exp (12 * ↑↑(![X, L, L] 0) * ↑↑(![X, L, L] 1) * ↑↑(![X, L, L] 2) / 2 ^ ↑(![X, L, L] 1))
    --> b : pl ![X, L * 2, L] r ≤ pl ![X, L * 2, L * 2] r ∧ pl ![X, L * 2, L * 2] r ≤ pl ![X, L * 2, L] r * Real.exp (12 * ↑↑(![X, L * 2, L] 0) * ↑↑(![X, L * 2, L] 1) * ↑↑(![X, L * 2, L] 2) / 2 ^ ↑(![X, L * 2, L] 2))
    have c := ih (L * 2) (by change 4 ≤ L.1 * 2; omega); have := pl0 ![X, L, L] r
    --> c : pl ![X, L * 2, L * 2] r ≤ pl ![X, L * 2 * 2 ^ j, L * 2 * 2 ^ j] r ∧ pl ![X, L * 2 * 2 ^ j, L * 2 * 2 ^ j] r ≤ pl ![X, L * 2, L * 2] r * Real.exp (72 * ↑↑X * (↑↑(L * 2) ^ 2 / 2 ^ ↑(L * 2)))
    --> this : 0 ≤ pl ![X, L, L] r
    rw [pow_succ', ← mul_assoc]; refine ⟨a.1.trans (b.1.trans c.1), ?_⟩
    --> ⊢ pl ![X, L * 2 * 2 ^ j, L * 2 * 2 ^ j] r ≤ pl ![X, L, L] r * Real.exp (72 * ↑↑X * (↑↑L ^ 2 / 2 ^ ↑L))
    grw [c.2, b.2, a.2, mul_assoc, mul_assoc, ← Real.exp_add, ← Real.exp_add]; gcongr
    --> ⊢ 12 * ↑↑(![X, L, L] 0) * ↑↑(![X, L, L] 1) * ↑↑(![X, L, L] 2) / 2 ^ ↑(![X, L, L] 1) + (12 * ↑↑(![X, L * 2, L] 0) * ↑↑(![X, L * 2, L] 1) * ↑↑(![X, L * 2, L] 2) / 2 ^ ↑(![X, L * 2, L] 2) + 72 * ↑↑X * (↑↑(L * 2) ^ 2 / 2 ^ ↑(L * 2))) ≤ 72 * ↑↑X * (↑↑L ^ 2 / 2 ^ ↑L)
    have : (2 : ℝ) ^ 4 ≤ 2 ^ (L : ℕ) := pow_le_pow_right₀ one_le_two l
    simp [pow_mul]; field_simp; /-> ⊢ 12 * 2 ^ ↑L + 2 * (12 * 2 ^ ↑L + 2 * 72) ≤ 2 ^ ↑L * 72 -/ linarith

open Problem
def pj (M) (x : Site) : TV M := fun i => x i
@[simp] lemma pj_single (i r) : pj M (Pi.single i r) = Pi.single i (r : ZMod _) := by ext j; /-> j : Fin 3  ⊢ pj M (Pi.single i r) j = Pi.single i (↑r) j -/ obtain rfl | n := eq_or_ne j i <;> simp [pj, *]
lemma in_box {n x} : x ∈ Problem.box n ↔ ∀ i, (x i).natAbs ≤ n := by simp [Problem.box]; /-> ⊢ (∀ (a : Fin 3), -↑n ≤ x a ∧ x a ≤ ↑n) ↔ ∀ (i : Fin 3), (x i).natAbs ≤ n -/ grind
lemma box_GT {n r : ℕ} (h : r ≤ n) (l : ∀ i, 2 * n < M i) : letI B := boxCorrelation n (Pi.single 0 r); letI G := GT M 0 (Pi.single 0 r)
    0 < B ∧ B ≤ G ∧ G ≤ B + 12 * M 0 * M 1 * M 2 / 2 ^ n := by
  have m {r : ℕ} (h : r ≤ n) : Pi.single 0 (r : ℤ) ∈ Problem.box n := by simpa [in_box, Fin.forall_fin_succ]
  let E := {e : Problem.box n × Fin 3 // e.1.1 + Pi.single e.2 1 ∈ Problem.box n}; let g (e : E) : _ × Problem.box n := (e.1.1, ⟨_, e.2⟩)
  let c (S : Finset Site) : Cf (Problem.box n) := fun x => if x.1 ∈ S then 1 else 0
  have s (S x) : spin n S x = if h : x ∈ Problem.box n then sv (c S ⟨x, h⟩) else 0 := by simp [spin, c, apply_ite sv]
  have Z (F) : ∑ S ∈ (Problem.box n).powerset, F (c S) * weight n S = PZ g univ F := by
    refine sum_nbij' c (fun s => image Subtype.val {x | s x = 1}) (by simp) (by grind) (fun S h => by ext; simp [c]; /-> S : Finset Site;  h : S ∈ (Problem.box n).powerset;  a✝ : Site  ⊢ a✝ ∈ S → a✝ ∈ Problem.box n -/ apply mem_powerset.1 h)
      (fun s _ => by ext1 x; simp [c]; generalize s x = a; fin_cases a <;> rfl) fun S _ => ?_
    --> S : Finset Site;  x✝ : S ∈ (Problem.box n).powerset
    --> ⊢ F (c S) * weight n S = F (c S) * wt g univ (c S)
    simp only [weight, wt, eb, ← Real.exp_sum, ← mul_sum (a := 3 / (20 : ℝ))]; congr 3
    --> ⊢ ∑ x ∈ Problem.box n, ∑ i, spin n S x * spin n S (x + Pi.single i 1) = ∑ i, bond (g i) (c S)
    rw [← sum_coe_sort, ← Fintype.sum_prod_type']
    --> ⊢ ∑ x, spin n S ↑x.1 * spin n S (↑x.1 + Pi.single x.2 1) = ∑ i, bond (g i) (c S)
    refine (Fintype.sum_of_injective _ Subtype.val_injective _ _ (fun e h => ?_) fun e => by simp [s, g, bond, e.2]).symm
    --> e : ↥(Problem.box n) × Fin 3;  h : e ∉ Set.range Subtype.val
    --> ⊢ spin n S ↑e.1 * spin n S (↑e.1 + Pi.single e.2 1) = 0
    rw [s _ (_ + _), dif_neg fun k => h ⟨⟨e, k⟩, rfl⟩, mul_zero]
  have B : boxCorrelation n (Pi.single 0 r) = cor g univ (⟨_, m n.zero_le⟩, ⟨_, m h⟩) := by
    simp [boxCorrelation, cor, ← Z, s, bond, ↓m h, in_box]
  --> B : boxCorrelation n (Pi.single 0 ↑r) = cor g univ (⟨Pi.single 0 ↑0, ⋯⟩, ⟨Pi.single 0 ↑r, ⋯⟩)
  rw [B]; clear B Z s; constructor
  --> ⊢ 0 < cor g univ (⟨Pi.single 0 ↑0, ⋯⟩, ⟨Pi.single 0 ↑r, ⋯⟩)
  · induction r with
    --> h : 0 ≤ n  ⊢ 0 < cor g univ (⟨Pi.single 0 ↑0, ⋯⟩, ⟨Pi.single 0 ↑0, ⋯⟩)
    | zero => simp only [cor_self, one_pos]
    | succ r ih =>
      --> ih : ∀ (h : r ≤ n), 0 < cor g univ (⟨Pi.single 0 ↑0, ⋯⟩, ⟨Pi.single 0 ↑r, ⋯⟩);  h : r + 1 ≤ n
      --> ⊢ 0 < cor g univ (⟨Pi.single 0 ↑0, ⋯⟩, ⟨Pi.single 0 ↑(r + 1), ⋯⟩)
      refine (mul_pos (ih (by omega)) ?_).trans_le (cor_mul ..)
      --> ⊢ 0 < cor g univ (⟨Pi.single 0 ↑r, ⋯⟩, ⟨Pi.single 0 ↑(r + 1), ⋯⟩)
      simpa [g, Pi.single_add] using cor_pos g (mem_univ ⟨(⟨_, @m r (by omega)⟩, 0), by simpa [Pi.single_add] using m h⟩)
  --> ⊢ cor g univ (⟨Pi.single 0 ↑0, ⋯⟩, ⟨Pi.single 0 ↑r, ⋯⟩) ≤ GT M 0 (Pi.single 0 ↑r) ∧ GT M 0 (Pi.single 0 ↑r) ≤ cor g univ (⟨Pi.single 0 ↑0, ⋯⟩, ⟨Pi.single 0 ↑r, ⋯⟩) + …
  have I : (fun x : Problem.box n => pj M x).Injective := fun x y e => by
    --> x y : ↥(Problem.box n);  e : (fun x => pj M ↑x) x = (fun x => pj M ↑x) y  ⊢ x = y
    ext i; have := in_box.1 x.2 i; have := in_box.1 y.2 i; have := l i
    --> i : Fin 3;  this✝¹ : (↑x i).natAbs ≤ n;  this✝ : (↑y i).natAbs ≤ n;  this : 2 * n < ↑(M i)
    --> ⊢ ↑x i = ↑y i
    have := Int.eq_zero_of_dvd_of_natAbs_lt_natAbs ((ZMod.intCast_eq_intCast_iff_dvd_sub ..).1 congr($e i)); /-> this : (↑y i - ↑x i).natAbs < (↑↑(M i)).natAbs → ↑y i - ↑x i = 0 -/ omega
  have A (x y) : pj M (x + y) = pj M x + pj M y := by ext; /-> x✝ : Fin 3  ⊢ pj M (x + y) x✝ = (pj M x + pj M y) x✝ -/ simp [pj]
  rw [cor_map g (te M) _ _ I ((I.prodMap Function.injective_id).comp Subtype.val_injective) (by simp [te, g, A])]
  --> ⊢ cor (te M) (image (Prod.map (fun x => pj M ↑x) id ∘ Subtype.val) univ) (pj M ↑⟨Pi.single 0 ↑0, ⋯⟩, pj M ↑⟨Pi.single 0 ↑r, ⋯⟩) ≤ GT M 0 (Pi.single 0 ↑r) ∧ GT M 0 (Pi.single 0 ↑r) ≤ cor (te M) (image (Prod.map (fun x => pj M ↑x) id ∘ Subtype.val) univ) (pj M ↑⟨Pi.single 0 ↑0, ⋯⟩, pj M ↑⟨Pi.single 0 ↑r, ⋯⟩) + …
  simp only [pj_single, Int.cast_natCast]; simp only [Nat.cast_zero, Pi.single_zero]
  --> ⊢ cor (te M) … (0, Pi.single 0 ↑r) ≤ GT M 0 (Pi.single 0 ↑r) ∧ GT M 0 (Pi.single 0 ↑r) ≤ cor (te M) … (0, Pi.single 0 ↑r) + …
  refine ⟨cor_mono _ (subset_univ _) _, (cor_out _ _ (c := 2 / 2 ^ n + 2 / 2 ^ n) (by positivity) fun ⟨x, i⟩ e => ?_).trans_eq (congrArg _ (by simp [Fin.prod_univ_three]; /-> ⊢ ↑↑(M 0) * ↑↑(M 1) * ↑↑(M 2) * 3 * (2 / 2 ^ n + 2 / 2 ^ n) = 12 * ↑↑(M 0) * ↑↑(M 1) * ↑↑(M 2) / 2 ^ n -/ ring))⟩
  --> x✝ : TV M × Fin 3;  x : TV M;  i : Fin 3
  --> e : (x, i) ∉ image (Prod.map (fun x => pj M ↑x) id ∘ Subtype.val) univ
  --> ⊢ cor (te M) univ ((0, Pi.single 0 ↑r).1, (te M (x, i)).1) + cor (te M) univ ((0, Pi.single 0 ↑r).1, (te M (x, i)).2) ≤ 2 / 2 ^ n + 2 / 2 ^ n
  have H (a : ℕ) (u : a < 2) : GT M 0 (x + Pi.single i (a : ZMod _)) ≤ 2 / 2 ^ n := by
    by_contra k
    --> k : ¬GT M 0 (x + Pi.single i ↑a) ≤ 2 / 2 ^ n  ⊢ False
    have := fun i => mt (decay i n) k; push Not at this; choose y b k using this
    --> y : Fin 3 → ℤ;  b : ∀ (i : Fin 3), (y i).natAbs < n
    --> k : ∀ (i_1 : Fin 3), 0 i_1 + ↑(y i_1) = (x + Pi.single i ↑a) i_1
    refine e (mem_image.2 ⟨⟨(⟨y - Pi.single i (a : ℤ), ?_⟩, i), ?_⟩, mem_univ _, ?_⟩)
    --> ⊢ y - Pi.single i ↑a ∈ Problem.box n
    iterate 2 exact in_box.2 fun j => by have := b j; simp [Pi.single_apply]; omega
    --> ⊢ (Prod.map (fun x => pj M ↑x) id ∘ Subtype.val) ⟨(⟨y - Pi.single i ↑a, ⋯⟩, i), ⋯⟩ = (x, i)
    simp [sub_eq_add_neg, A, ← Pi.single_neg, show pj M y = _ from funext fun i => (zero_add _).symm.trans (k i), add_assoc, ← Pi.single_add]
  --> H : ∀ a < 2, GT M 0 (x + Pi.single i ↑a) ≤ 2 / 2 ^ n
  simpa [te] using add_le_add (H 0 two_pos) (H 1 one_lt_two)
lemma box_cases (n r : ℕ) : (n < r → boxCorrelation n (Pi.single 0 r) = 0) ∧ boxCorrelation n (Pi.single 0 r) ≤ 1 := by
  obtain h | h := le_or_gt r n
  --> h : r ≤ n
  · exact ⟨by omega, (box_GT (M := fun _ => (2 * n).succPNat) h (by simp)).2.1.trans (cor1 ..)⟩
  --> h : n < r
  · simp [boxCorrelation, spin, in_box, Fin.forall_fin_succ, h.not_ge]
lemma box_le (n r : ℕ) : boxCorrelation n (Pi.single 0 r) ≤ correlation r := le_ciSup ⟨1, Set.forall_mem_range.2 fun n => (box_cases n r).2⟩ n
lemma corr0 (r) : 0 < correlation r := (box_GT (M := fun _ => (2 * r).succPNat) le_rfl (by simp)).1.trans_le (box_le r r)
open Filter in
lemma asym {x y : ℝ} (C : ℝ) (p : ℕ) (q : 0 < y) (h : ∀ j : ℕ, ∃ k ≥ j, x ^ k ≤ C * k ^ p * y ^ k) : x ≤ y := by
  by_contra! l
  --> l : y < x  ⊢ False
  have := (tendsto_pow_const_div_const_pow_of_one_lt p ((one_lt_div q).2 l)).const_mul C
  --> this : Tendsto (fun x_1 => C * (↑x_1 ^ p / (x / y) ^ x_1)) atTop (nhds (C * 0))
  obtain ⟨k, a, b⟩ := ((frequently_atTop.2 h).and_eventually (this.eventually_lt_const (u := 1) (by simp))).exists
  --> k : ℕ;  a : x ^ k ≤ C * ↑k ^ p * y ^ k;  b : C * (↑k ^ p / (x / y) ^ k) < 1
  have := q.trans l; rw [div_pow] at b; field_simp at b; /-> this : 0 < x;  b : C * ↑k ^ p * y ^ k < x ^ k -/ linarith
variable {L : ℕ+} {b C : ℝ}
theorem lowerT (l : 84 ≤ (L : ℕ)) (h : ∀ a : ℕ+, pl ![2 * a, L, L] a ≤ C * Real.exp (-b - 1e-18) ^ (a : ℕ)) : Lower b := le_ciInf fun r => by
  --> ⊢ b ≤ -Real.log (correlation (r + 1)) / (↑r + 1)
  rw [le_div_iff₀ (by positivity), le_neg, Real.log_le_iff_le_exp (corr0 _)]
  --> ⊢ correlation (r + 1) ≤ Real.exp (-(b * (↑r + 1)))
  refine ciSup_le fun n => ?_
  --> n : ℕ  ⊢ boxCorrelation n (Pi.single 0 ↑(r + 1)) ≤ Real.exp (-(b * (↑r + 1)))
  obtain u | u := lt_or_ge n (r + 1)
  --> u : n < r + 1
  · rw [(box_cases ..).1 u]; /-> ⊢ 0 ≤ Real.exp (-(b * (↑r + 1))) -/ positivity
  --> u : r + 1 ≤ n
  refine asym C 0 (by positivity) fun j => ⟨j + n + 1, by omega, ?_⟩
  --> j : ℕ  ⊢ … ^ (j + n + 1) ≤ C * ↑(j + n + 1) ^ 0 * Real.exp (-(b * (↑r + 1))) ^ (j + n + 1)
  let a := (j + n).succPNat * r.succPNat; let M := ![2 * a, L * 2 ^ n, L * 2 ^ n]
  obtain ⟨p, q, -⟩ := box_GT (M := M) u (by have := n.lt_two_pow_self; simp [Fin.forall_fin_succ, M, a]; /-> this : n < 2 ^ n  ⊢ n < (j + n + 1) * (r + 1) ∧ 2 * n < ↑L * 2 ^ n -/ constructor <;> nlinarith)
  --> p : 0 < boxCorrelation n (Pi.single 0 ↑(r + 1))
  --> q : boxCorrelation n (Pi.single 0 ↑(r + 1)) ≤ GT M 0 (Pi.single 0 ↑(r + 1))
  have H (k : ℕ) : GT M 0 (Pi.single 0 (r + 1 : ℕ)) ^ k ≤ GT M 0 (Pi.single 0 (k * (r + 1) : ℕ)) := by
    induction k with
    --> ⊢ GT M 0 (Pi.single 0 ↑(r + 1)) ^ 0 ≤ GT M 0 (Pi.single 0 ↑(0 * (r + 1)))
    | zero => simp [cor_self]
    | succ k ih =>
      --> ih : GT M 0 (Pi.single 0 ↑(r + 1)) ^ k ≤ GT M 0 (Pi.single 0 ↑(k * (r + 1)))
      --> ⊢ GT M 0 (Pi.single 0 ↑(r + 1)) ^ (k + 1) ≤ GT M 0 (Pi.single 0 ↑((k + 1) * (r + 1)))
      refine le_trans ?_ (cor_mul _ _ _ (Pi.single 0 (k * (r + 1) : ℕ) + 0) _)
      --> ⊢ … ≤ cor (te M) univ (0, Pi.single 0 ↑(k * (r + 1)) + 0) * cor (te M) univ (Pi.single 0 ↑(k * (r + 1)) + 0, Pi.single 0 ↑((k + 1) * (r + 1)))
      rw [add_one_mul, Nat.cast_add (_ * _), Pi.single_add, ← GT, ← GT, GT_add, add_zero, pow_succ]; gcongr; /-> ⊢ 0 ≤ GT M 0 (Pi.single 0 ↑(r + 1)) -/ apply cor0
  have d : (L : ℝ) ^ 2 / 2 ^ (L : ℕ) ≤ 1e-18 / 144 := by
    clear * - l; rw [div_le_iff₀ (by simp)]; generalize (L : ℕ) = n at *
    --> l : 84 ≤ n  ⊢ ↑n ^ 2 ≤ 1e-18 / 144 * 2 ^ n
    induction n, l using Nat.le_induction with | base => norm_num | succ n l ih => rw [pow_succ _ n]; rify at l ⊢; /-> ih : ↑n ^ 2 ≤ 1e-18 / 144 * 2 ^ n;  l : 84 ≤ ↑n  ⊢ (↑n + 1) ^ 2 ≤ 1e-18 / 144 * (2 ^ n * 2) -/ nlinarith
  have := pl0 ![2 * a, L, L] a
  --> this : 0 ≤ pl ![2 * a, L, L] ↑a
  grw [q, H, le_pl (r := a) _ (by simp [a]), (dbls _ _ n L (le_trans (by decide) l)).2, d, h]
  --> ⊢ C * Real.exp (-b - 1e-18) ^ ↑a * Real.exp (72 * ↑↑(2 * a) * (1e-18 / 144)) ≤ …
  simp [← Real.exp_nat_mul, mul_assoc C, ← Real.exp_add, a]; ring_nf; /-> ⊢ C * Real.exp (-(↑j * ↑r * b) - ↑j * b - ↑n * ↑r * b - ↑n * b - ↑r * b - b) ≤ C * Real.exp (-(↑j * ↑r * b) - ↑j * b - ↑n * ↑r * b - ↑n * b - ↑r * b - b) -/ rfl
theorem upperT (l : 84 ≤ (L : ℕ)) (u : b < 1.2) (p : 0 ≤ C) (h : ∀ (X : ℕ+) (r : ℕ), 0 < r → r < X → Real.exp (-b) ^ r ≤ C * pl ![X, L, L] r) : Upper b := by
  have v (r : ℕ) (p : 0 < r) : correlation r ≤ Real.exp (-min value 1.2) ^ r := by
    obtain _ | r := r; /-> p : 0 < 0  ⊢ correlation 0 ≤ Real.exp (-min value 1.2) ^ 0 -/ omega
    --> p : 0 < r + 1  ⊢ correlation (r + 1) ≤ Real.exp (-min value 1.2) ^ (r + 1)
    have : value ≤ _ := ciInf_le ⟨0, Set.forall_mem_range.2 fun r =>
      div_nonneg (neg_nonneg.2 (Real.log_nonpos (corr0 _).le (ciSup_le fun _ => (box_cases ..).2))) (by positivity)⟩ r
    --> this : value ≤ -Real.log (correlation (r + 1)) / (↑r + 1)
    grw [← Real.exp_nat_mul, ← Real.log_le_iff_le_exp (corr0 _), min_le_left, this]; push_cast; field_simp; /-> ⊢ Real.log (correlation (r + 1)) ≤ Real.log (correlation (r + 1)) -/ rfl
  set y := Real.exp (-min value 1.2)
  suffices Real.exp (-b) ^ 2 ≤ y ^ 2 by have := le_sq this; simp [y] at this; /-> this✝ : Real.exp (-b) ^ 2 ≤ y ^ 2;  this : value ≤ b ∨ 1.2 ≤ b -/ exact this.resolve_right u.not_ge
  refine asym (C ^ 2 * L ^ 9 * 13) 9 (by positivity) fun j => ⟨2 ^ j, j.lt_two_pow_self.le, ?_⟩
  --> j : ℕ  ⊢ (Real.exp (-b) ^ 2) ^ 2 ^ j ≤ C ^ 2 * ↑↑L ^ 9 * 13 * ↑(2 ^ j) ^ 9 * (y ^ 2) ^ 2 ^ j
  let X := L * 2 ^ j; let M := ![X, X, X]; set r : ℕ := 2 ^ j
  --> ⊢ (Real.exp (-b) ^ 2) ^ r ≤ C ^ 2 * ↑↑L ^ 9 * 13 * ↑r ^ 9 * (y ^ 2) ^ r
  have r0 : 0 < r := by positivity
  have x : (X : ℕ) = L * r := by simp [X, r]
  have q : 1 / 4 ≤ y := by
    have := Real.log_two_gt_d9; grw [← Real.log_le_iff_le_exp (by simp), min_le_right, show (4 : ℝ) = 2 ^ 2 by norm_num]; simp; /-> this : 0.6931471803 < Real.log 2  ⊢ 1.2 ≤ 2 * Real.log 2 -/ linarith
  have G : GT M 0 (Pi.single 0 (2 * r : ℕ)) ≤ 13 * X ^ 3 * (y ^ 2) ^ r := by
    have q : 1 / 2 ^ (4 * r) ≤ (y ^ 2) ^ r := by grw [← q, ← _root_.one_div_pow, pow_mul]; /-> ⊢ ((1 / 2) ^ 4) ^ r ≤ ((1 / 4) ^ 2) ^ r -/ norm_num
    grw [(box_GT (n := 4 * r) (by omega) (by simp [Fin.forall_fin_succ, M, x]; nlinarith)).2.2, box_le, v _ (by omega), div_eq_mul_one_div, q, pow_mul]
    --> ⊢ (y ^ 2) ^ r + 12 * ↑↑(M 0) * ↑↑(M 1) * ↑↑(M 2) * (y ^ 2) ^ r ≤ 13 * ↑↑X ^ 3 * (y ^ 2) ^ r
    have : (1 : ℝ) ≤ X ^ 3 := mod_cast (X ^ 3).pos
    simp [M]; /-> ⊢ (y ^ 2) ^ r + 12 * ↑↑X * ↑↑X * ↑↑X * (y ^ 2) ^ r ≤ 13 * ↑↑X ^ 3 * (y ^ 2) ^ r -/ nlinarith only [this, show 0 < (y ^ 2) ^ r by positivity]
  have P : pl M r ≤ ∑ _ : TV M, √(13 * X ^ 3 * (y ^ 2) ^ r) := sum_le_sum fun z _ => by
    --> z : TV M;  x✝ : z ∈ univ  ⊢ (if z 0 = ↑r then GT M 0 z else 0) ≤ √(13 * ↑↑X ^ 3 * (y ^ 2) ^ r)
    split; swap; /-> h✝ : ¬z 0 = ↑r  ⊢ 0 ≤ √(13 * ↑↑X ^ 3 * (y ^ 2) ^ r) -/ positivity
    --> h✝ : z 0 = ↑r  ⊢ GT M 0 z ≤ √(13 * ↑↑X ^ 3 * (y ^ 2) ^ r)
    refine Real.le_sqrt_of_sq_le (le_trans (le_of_eq ?_) ((cor_mul _ _ _ z _).trans G))
    --> ⊢ GT M 0 z ^ 2 = cor (te M) univ (0, z) * cor (te M) univ (z, Pi.single 0 ↑(2 * r))
    rw [sq, cor_sy _ _ z]; congr 1; rw [GT_sym (· = 0) (Pi.single 0 (2 * r : ℕ))]
    --> ⊢ (GT M (fun i => Pi.single 0 (↑(2 * r)) i + bif decide (i = 0) then -0 i else 0 i) fun i => Pi.single 0 (↑(2 * r)) i + bif decide (i = 0) then -z i else z i) = cor (te M) univ (Pi.single 0 ↑(2 * r), z)
    congr <;> ext i <;> obtain rfl | n := eq_or_ne i 0 <;> simp [two_mul, *]
  --> P : pl M r ≤ ∑ x, √(13 * ↑↑X ^ 3 * (y ^ 2) ^ r)
  grw [pow_right_comm, h X r r0 (by nlinarith), (dbls _ _ j L (le_trans (by decide) l)).1, P, sum_const, nsmul_eq_mul, mul_pow, mul_pow, Real.sq_sqrt (by positivity), card_univ, card_TV]
  --> ⊢ C ^ 2 * (↑(↑(M 0) * ↑(M 1) * ↑(M 2)) ^ 2 * (13 * ↑↑X ^ 3 * (y ^ 2) ^ r)) ≤ …
  · simp [M, x]; ring_nf; /-> ⊢ C ^ 2 * ↑↑L ^ 9 * ↑r ^ 9 * y ^ (r * 2) * 13 ≤ C ^ 2 * ↑↑L ^ 9 * ↑r ^ 9 * y ^ (r * 2) * 13 -/ rfl
  --> ⊢ 0 ≤ C * pl ![X, L * 2 ^ j, L * 2 ^ j] r
  all_goals exact mul_nonneg p (pl0 ..)

end
end IS
end

section -- A.Eig


/-! From the moments to the top of the spectrum, and from there to the bounds. -/
open Finset Matrix 
set_option maxHeartbeats 300000
set_option maxRecDepth 1000
namespace IS
noncomputable section
open Numerics (pv mi rad lw qq crude top low upp LL kN UW st6)
namespace Spec
variable {ι : Type} [Fintype ι] [DecidableEq ι] {A V : Matrix ι ι ℝ} {l x y : ι → ℝ} (h : Spec A l V) {U : Submodule ℝ (ι → ℝ)}
include h
lemma mv (x i) : (V *ᵥ A *ᵥ x) i = l i * (V *ᵥ x) i := by rw [← mulVec_diagonal]; /-> ⊢ (V *ᵥ A *ᵥ x) i = (diagonal l *ᵥ V *ᵥ x) i -/ simp [h.e, mul_assoc, h.oo]
lemma ext (e : ∀ i, (V *ᵥ x) i = (V *ᵥ y) i) : x = y := by simpa [h.o'] using congr(Vᵀ *ᵥ $(funext e))
lemma row (i) : V i ≠ 0 ∧ A *ᵥ V i = l i • V i := by
  have H (j) : (V *ᵥ V i) j = if j = i then 1 else 0 := congrFun₂ h.o j i
  exact ⟨fun e => by simpa [e] using H i, h.ext fun j => by simp +contextual [↓h.mv, mulVec_smul, H]⟩
lemma dot (e : x ⬝ᵥ y ≠ 0) {m} (k : A *ᵥ x = m • x) : ∃ i, l i = m ∧ V i ⬝ᵥ y ≠ 0 := by
  rw [← one_mulVec y, ← h.o', ← mulVec_mulVec, dotProduct_mulVec, vecMul_transpose] at e
  --> e : V *ᵥ x ⬝ᵥ V *ᵥ y ≠ 0
  obtain ⟨i, -, e⟩ := exists_ne_zero_of_sum_ne_zero e
  --> i : ι;  e : (V *ᵥ x) i * (V *ᵥ y) i ≠ 0
  exact ⟨i, mul_right_cancel₀ (left_ne_zero_of_mul e) (by rw [← h.mv, k, mulVec_smul]; rfl), right_ne_zero_of_mul e⟩
lemma proj (u : ∀ x ∈ U, A *ᵥ x ∈ U) (e : x ∈ U) {j} (n : (V *ᵥ x) j ≠ 0) :
    ∃ y, (y ∈ U ∧ y ≠ 0 ∧ A *ᵥ y = l j • y) ∧ ∀ i, (V *ᵥ y) i = if l i = l j then (V *ᵥ x) i else 0 := by
  have H (s : Finset ι) : ∃ y ∈ U, ∀ i, (V *ᵥ y) i = (∏ k ∈ s, (l j - l k)⁻¹ * (l i - l k)) * (V *ᵥ x) i := s.induction ⟨x, by simpa⟩
    fun k s n ⟨y, a, b⟩ => ⟨_, U.smul_mem (l j - l k)⁻¹ (sub_mem (u y a) (U.smul_mem (l k) a)), fun i => by simp [mulVec_smul, mulVec_sub, h.mv, b, n, -mulVec_mulVec]; ring⟩
  obtain ⟨y, a, b⟩ := H {k | l j - l k ≠ 0}
  --> y : ι → ℝ;  a : y ∈ U
  --> b : ∀ (i : ι), (V *ᵥ y) i = (∏ k with l j - l k ≠ 0, (l j - l k)⁻¹ * (l i - l k)) * (V *ᵥ x) i
  replace b (i) : (V *ᵥ y) i = if l i = l j then (V *ᵥ x) i else 0 := by
    rw [b]; split
    --> h✝ : l i = l j  ⊢ (∏ k with l j - l k ≠ 0, (l j - l k)⁻¹ * (l i - l k)) * (V *ᵥ x) i = (V *ᵥ x) i
    · rw [prod_eq_one (by simp +contextual [*]), one_mul]
    --> h✝ : ¬l i = l j  ⊢ (∏ k with l j - l k ≠ 0, (l j - l k)⁻¹ * (l i - l k)) * (V *ᵥ x) i = 0
    · rw [prod_eq_zero (i := i) (by grind) (by simp), zero_mul]
  exact ⟨y, ⟨a, fun e => by simpa [e, n.symm] using b j, h.ext fun i => by simp +contextual [↓h.mv, mulVec_smul, b]⟩, b⟩
end Spec
variable [FF]
section
variable {G : Type} [Lat G] {x y z : Cf G → ℝ} {Λ l m : ℝ} {p : Z2}
local notation "𝐓" => TF (G := G) 1
lemma TK_eq (s t) : TK G s t = (Ph G * (Ph G)ᵀ) s t * Vw t := by
  have := ch0; rw [Ph_Ph, Vw, TK, of_apply, Kr, eb, mul_sum, Real.exp_sum, ← card_univ, ← prod_const, ← prod_div_distrib, ← prod_mul_distrib]
  --> this : 0 < ch
  --> ⊢ ∏ x, Real.exp (3 / 20 * (sv (s x) * sv (t x) + (bond (x, x + Lat.e1) t + bond (x, x + Lat.e2) t))) / (2 * ch ^ 3) = ∏ x, (1 + tau * (sv (s x) * sv (t x))) * (2⁻¹ * ((1 + tau * bond (x, x + Lat.e1) t) * (1 + tau * bond (x, x + Lat.e2) t)))
  congr! 1; simp only [← eb.eq_1, eb_add, eb_eq (bond_sq _ _), ← sv_add, eb_eq (sv_sq _)]; /-> x✝ : G;  a✝ : x✝ ∈ univ  ⊢ ch * (1 + tau * sv (s x✝ + t x✝)) * (ch * (1 + tau * bond (x✝, x✝ + Lat.e1) t) * (ch * (1 + tau * bond (x✝, x✝ + Lat.e2) t))) / (2 * ch ^ 3) = (1 + tau * sv (s x✝ + t x✝)) * (2⁻¹ * ((1 + tau * bond (x✝, x✝ + Lat.e1) t) * (1 + tau * bond (x✝, x✝ + Lat.e2) t))) -/ field_simp
lemma Ph_F (F x) : Ph G *ᵥ TF F *ᵥ x = TK G *ᵥ (Ph G *ᵥ x * F) := by
  rw [TF, ← mulVec_mulVec, ← mulVec_mulVec, mulVec_mulVec, funext (mulVec_diagonal _ _)]
  --> ⊢ ((Ph G * (Ph G)ᵀ) *ᵥ fun x_1 => (F * Vw) x_1 * (Ph G *ᵥ x) x_1) = TK G *ᵥ (Ph G *ᵥ x * F)
  exact funext fun s => sum_congr rfl fun t _ => by simp [TK_eq]; /-> s t : Cf G;  x✝ : t ∈ univ  ⊢ (Ph G * (Ph G)ᵀ) s t * (F t * Vw t * (Ph G *ᵥ x) t) = (Ph G * (Ph G)ᵀ) s t * Vw t * ((Ph G *ᵥ x) t * F t) -/ ring
lemma Ph_T (x) : Ph G *ᵥ 𝐓 *ᵥ x = TK G *ᵥ Ph G *ᵥ x := by rw [Ph_F, mul_one]
def UU (p : Z2) := (Sm p).comap (Ph G).mulVecLin
lemma UU_T (x) (h : x ∈ UU p) : 𝐓 *ᵥ x ∈ UU p := (Ph_T x ▸ TK_sm h : Ph G *ᵥ 𝐓 *ᵥ x ∈ Sm p)
def Ev (p : Z2) (l : ℝ) (y : Cf G → ℝ) := y ∈ UU p ∧ y ≠ 0 ∧ 𝐓 *ᵥ y = l • y
lemma TF_mv (F) : TF F *ᵥ y = (F * Vw * Ph G *ᵥ y) ᵥ* Ph G := by
  rw [TF, ← mulVec_mulVec, ← mulVec_mulVec, mulVec_transpose, funext (mulVec_diagonal _ _)]; /-> ⊢ (fun x => (F * Vw) x * (Ph G *ᵥ y) x) ᵥ* Ph G = (F * Vw * Ph G *ᵥ y) ᵥ* Ph G -/ rfl
lemma TF_dot (F) : x ⬝ᵥ TF F *ᵥ y = ∑ s, F s * Vw s * (Ph G *ᵥ y) s * (Ph G *ᵥ x) s := by rw [TF_mv, dotProduct_comm, ← dotProduct_mulVec]; /-> ⊢ (F * Vw * Ph G *ᵥ y) ⬝ᵥ Ph G *ᵥ x = ∑ s, F s * Vw s * (Ph G *ᵥ y) s * (Ph G *ᵥ x) s -/ rfl
lemma ev0 (h : y ≠ 0 ∧ 𝐓 *ᵥ y = l • y) : 0 ≤ l := by
  have H (x) (s : Cf G) : 0 ≤ 1 + tau * bond x s := (pos_of_mul_pos_right (eb_eq (bond_sq x s) ▸ eb0 _) ch0.le).le
  have : 0 ≤ y ⬝ᵥ 𝐓 *ᵥ y := by
    simp only [TF_dot, mul_assoc, Pi.one_apply, one_mul]
    --> ⊢ 0 ≤ ∑ x, Vw x * ((Ph G *ᵥ y) x * (Ph G *ᵥ y) x)
    exact sum_nonneg fun _ _ => mul_nonneg (prod_nonneg fun _ _ => mul_nonneg (by simp) (mul_nonneg (H ..) (H ..))) (mul_self_nonneg _)
  simpa [h, show 0 < y ⬝ᵥ y from dotProduct_self_star_pos_iff.2 h.1] using this
structure Top (Λ : ℝ) (y : Cf G → ℝ) : Prop where
  p : 0 < Λ
  e : Ev 0 Λ y
  g : Gd (Ph G *ᵥ y)
variable (G) in
lemma ex_top : ∃ Λ y, Top (G := G) Λ y := by
  obtain ⟨l, V, h⟩ := spec (TF_t (G := G) 1)
  --> l : Cf G → ℝ;  V : Matrix (Cf G) (Cf G) ℝ;  h : Spec (TF 1) l V
  obtain ⟨x, e⟩ : ∃ x, Ph G *ᵥ x = 1 := ⟨Pi.single 0 1, by ext; /-> x✝ : Cf G  ⊢ (Ph G *ᵥ Pi.single 0 1) x✝ = 1 x✝ -/ simp [Ph]⟩
  have H (n : ℕ) : 𝐓 ^ n *ᵥ x ∈ UU 0 ∧ Gd (Ph G *ᵥ 𝐓 ^ n *ᵥ x) := by
    induction n with
    --> ⊢ TF 1 ^ 0 *ᵥ x ∈ UU 0 ∧ Gd (Ph G *ᵥ TF 1 ^ 0 *ᵥ x)
    | zero => simp [UU, e, Sm, Gd, funext (ud.eq_1 (V := G) _ _), ← Pi.zero_def]; /-> ⊢ 0 ≤ 45e-3 -/ norm_num
    --> ih : TF 1 ^ n *ᵥ x ∈ UU 0 ∧ Gd (Ph G *ᵥ TF 1 ^ n *ᵥ x)
    --> ⊢ TF 1 ^ (n + 1) *ᵥ x ∈ UU 0 ∧ Gd (Ph G *ᵥ TF 1 ^ (n + 1) *ᵥ x)
    | succ n ih => rw [pow_succ', ← mulVec_mulVec _ 𝐓, Ph_T]; /-> ⊢ TF 1 *ᵥ TF 1 ^ n *ᵥ x ∈ UU 0 ∧ Gd (TK G *ᵥ Ph G *ᵥ TF 1 ^ n *ᵥ x) -/ exact ⟨UU_T _ ih.1, ih.2.step fun s => (sm_flip (TK_sm ih.1) s).trans (one_mul _)⟩
  obtain ⟨j, a, b⟩ := exists_max_image {i | l i * (V *ᵥ x) i ≠ 0} l (by
    --> ⊢ {i | l i * (V *ᵥ x) i ≠ 0}.Nonempty
    by_contra k; have := (H 1).2.1 0
    --> k : ¬{i | l i * (V *ᵥ x) i ≠ 0}.Nonempty;  this : 0 < (Ph G *ᵥ TF 1 ^ 1 *ᵥ x) 0  ⊢ False
    simp [show 𝐓 *ᵥ x = 0 from h.ext (by simpa [↓h.mv, -mul_eq_zero] using k)] at this)
  --> j : Cf G;  a : j ∈ {i | l i * (V *ᵥ x) i ≠ 0};  b : ∀ x' ∈ {i | l i * (V *ᵥ x) i ≠ 0}, l x' ≤ l j
  simp at a b; have p := (ev0 (h.row j)).lt_of_ne' a.1
  --> a : ¬l j = 0 ∧ ¬(V *ᵥ x) j = 0;  b : ∀ (x' : Cf G), ¬l x' = 0 → ¬(V *ᵥ x) x' = 0 → l x' ≤ l j
  --> p : 0 < l j
  obtain ⟨y, E, k⟩ := h.proj UU_T (x := x) (by simpa using (H 0).1) a.2
  --> y : Cf G → ℝ;  E : y ∈ UU 0 ∧ y ≠ 0 ∧ TF 1 *ᵥ y = l j • y
  --> k : ∀ (i : Cf G), (V *ᵥ y) i = if l i = l j then (V *ᵥ x) i else 0
  have T : Filter.Tendsto (fun n : ℕ => V *ᵥ ((l j ^ n)⁻¹ • 𝐓 ^ n *ᵥ x)) .atTop (nhds (V *ᵥ y)) := tendsto_pi_nhds.2 fun i => by
    --> i : Cf G
    --> ⊢ Filter.Tendsto (fun i_1 => (V *ᵥ (l j ^ i_1)⁻¹ • TF 1 ^ i_1 *ᵥ x) i) Filter.atTop (nhds ((V *ᵥ y) i))
    simp only [mulVec_smul, Pi.smul_apply, (h.pow _).mv, k, smul_eq_mul, ← mul_assoc]; simp only [Pi.pow_apply, inv_mul_eq_div, ← div_pow]
    --> ⊢ Filter.Tendsto (fun i_1 => (l i / l j) ^ i_1 * (V *ᵥ x) i) Filter.atTop (nhds (if l i = l j then (V *ᵥ x) i else 0))
    split; /-> h✝ : l i = l j  ⊢ Filter.Tendsto (fun i_1 => (l i / l j) ^ i_1 * (V *ᵥ x) i) Filter.atTop (nhds ((V *ᵥ x) i)) -/ simp [*]
    --> h✝ : ¬l i = l j  ⊢ Filter.Tendsto (fun i_1 => (l i / l j) ^ i_1 * (V *ᵥ x) i) Filter.atTop (nhds 0)
    by_cases e : (V *ᵥ x) i = 0; /-> e : (V *ᵥ x) i = 0 -/ simp [e]
    --> e : ¬(V *ᵥ x) i = 0
    simpa using (tendsto_pow_atTop_nhds_zero_of_lt_one (div_nonneg (ev0 (h.row i)) p.le) ((div_lt_one p).2 (by grind))).mul_const _
  replace T := ((Ph G * Vᵀ).mulVecLin.continuous_on_pi.tendsto _).comp T
  --> T : Filter.Tendsto (⇑(Ph G * Vᵀ).mulVecLin ∘ fun n => V *ᵥ (l j ^ n)⁻¹ • TF 1 ^ n *ᵥ x) Filter.atTop (nhds ((Ph G * Vᵀ).mulVecLin (V *ᵥ y)))
  simp only [Function.comp_def, mulVecLin_apply, mulVec_mulVec _ _ V, mul_assoc, h.o', mul_one, mulVec_smul] at T
  --> T : Filter.Tendsto (fun x_1 => (l j ^ x_1)⁻¹ • Ph G *ᵥ TF 1 ^ x_1 *ᵥ x) Filter.atTop (nhds (Ph G *ᵥ y))
  have N : 0 ≤ Ph G *ᵥ y := ge_of_tendsto' T fun n s => mul_nonneg (by positivity) ((H n).2.1 s).le
  obtain ⟨t, n⟩ := Function.ne_iff.1 (show Ph G *ᵥ y ≠ 0 from fun e => by simpa [TF_mv, e, a, E.2.1] using E.2.2.symm)
  --> t : Cf G;  n : (Ph G *ᵥ y) t ≠ 0 t
  replace N (s) : 0 < (Ph G *ᵥ y) s := by
    have : 0 < (TK G *ᵥ Ph G *ᵥ y) s := sum_pos' (fun _ _ => mul_nonneg (Kr0 ..).le (N _)) ⟨t, by simp, mul_pos (Kr0 ..) ((N t).lt_of_ne' n)⟩
    rw [← Ph_T, E.2.2, mulVec_smul] at this; /-> this : 0 < (l j • Ph G *ᵥ y) s -/ exact pos_of_mul_pos_right this p.le
  refine ⟨_, y, p, E, N, fun u => le_of_tendsto' ((ContinuousAt.tendsto (f := (nw 1 <| ud u ·)) ?_).comp T) fun n => le_trans ?_ ((H n).2.2 u)⟩
  --> u : G  ⊢ ContinuousAt (fun x => (nw 1) (ud u x)) (Ph G *ᵥ y)
  · refine (show Continuous fun f : Cf G → ℝ => nw 1 f by simp only [nw_eq, fc_eq]; fun_prop).continuousAt.comp (continuousAt_pi.2 fun s => ?_)
    --> s : Cf G  ⊢ ContinuousAt (fun y => ud u y s) (Ph G *ᵥ y)
    exact continuousAt_const.mul (.div (by fun_prop) (by fun_prop) (add_pos (N _) (N _)).ne')
  --> u : G;  n : ℕ
  --> ⊢ ((fun x => (nw 1) (ud u x)) ∘ fun x_1 => (l j ^ x_1)⁻¹ • Ph G *ᵥ TF 1 ^ x_1 *ᵥ x) n ≤ (nw 1) (ud u (Ph G *ᵥ TF 1 ^ n *ᵥ x))
  · exact (congrArg (nw 1) (funext fun s => by simp [ud, ← mul_sub, ← mul_add, mul_div_mul_left, a])).le
namespace Top
variable (H : Top Λ y)
include H
lemma pp (x) : PP (Ph G *ᵥ y) 1 x = Λ⁻¹ • (TK G *ᵥ (Ph G *ᵥ y * x) / Ph G *ᵥ y) := funext fun s => by
  --> ⊢ (PP (Ph G *ᵥ y) 1) x s = (Λ⁻¹ • (TK G *ᵥ (Ph G *ᵥ y * x) / Ph G *ᵥ y)) s
  have : Kr (sv <| s ·) ⬝ᵥ Ph G *ᵥ y = _ := congrFun (Ph_T y).symm s
  --> this : (Kr fun x => sv (s x)) ⬝ᵥ Ph G *ᵥ y = (Ph G *ᵥ TF 1 *ᵥ y) s
  simp [PP_eq, this, H.e.2.2, mulVec_smul]; generalize Ph G *ᵥ y = f; simp only [mulVec, dotProduct, TK, of_apply, Pi.mul_apply, mul_assoc]; /-> f : Cf G → ℝ  ⊢ (f s)⁻¹ * (Λ⁻¹ * ∑ x_1, Kr (fun x => sv (s x)) x_1 * (f x_1 * x x_1)) = Λ⁻¹ * ((∑ i, Kr (fun x => sv (s x)) i * (f i * x i)) / f s) -/ ring
lemma can (x) : Ph G *ᵥ y * (x / Ph G *ᵥ y) = x := funext fun s => mul_div_cancel₀ _ (H.g.1 s).ne'
lemma dv (h : x ∈ Sm p) : x / Ph G *ᵥ y ∈ Sm p ∧ Ph G *ᵥ y * x ∈ Sm p := by
  have : Ph G *ᵥ y ∈ Sm 0 := H.e.1
  constructor <;> intro a e s <;> simp [h a e s, this a e s] <;> ring
lemma pe (e : 𝐓 *ᵥ x = l • x) : PP (Ph G *ᵥ y) 1 (Ph G *ᵥ x / Ph G *ᵥ y) = (l / Λ) • (Ph G *ᵥ x / Ph G *ᵥ y) := by
  rw [H.pp, H.can, ← Ph_T, e, mulVec_smul]; ext; simp; /-> x✝ : Cf G  ⊢ Λ⁻¹ * (l * (Ph G *ᵥ x) x✝ / (Ph G *ᵥ y) x✝) = l / Λ * ((Ph G *ᵥ x) x✝ / (Ph G *ᵥ y) x✝) -/ ring
lemma gap (e : x ≠ 0 ∧ 𝐓 *ᵥ x = l • x) (h : Λ < l * 2.105 ∨ x ∈ UU 0 ∧ Λ < l * 2.105 ^ 2) : l = Λ ∧ ∃ c : ℝ, x = c • y := by
  have p := H.p
  --> p : 0 < Λ
  have := eig1 (H.g.hyp 1) (H.g.one 1) (H.pe e.2) (by simp only [div_mul_eq_mul_div, one_lt_div p]; /-> ⊢ Λ < l * 2.105 ∨ Ph G *ᵥ x / Ph G *ᵥ y ∈ Sm 0 ∧ Λ < l * 2.105 ^ 2 -/ exact h.imp_right (.imp_left fun h => (H.dv h).1))
  --> this : Ph G *ᵥ x / Ph G *ᵥ y = (fc 0) (Ph G *ᵥ x / Ph G *ᵥ y) • 1
  generalize fc (V := G) 0 _ = c at this
  --> c : ℝ;  this : Ph G *ᵥ x / Ph G *ᵥ y = c • 1
  replace := congr(Ph G *ᵥ y * $this); rw [H.can, mul_smul_one, ← mulVec_smul] at this
  --> this : Ph G *ᵥ x = Ph G *ᵥ c • y
  replace : l • x = 𝐓 *ᵥ (c • y) := by rw [← e.2, TF_mv, TF_mv, this]
  rw [mulVec_smul, H.e.2.2, ← eq_inv_smul_iff₀ (by grind), smul_smul, smul_smul] at this
  --> this : x = (l⁻¹ * c * Λ) • y
  exact ⟨smul_left_injective ℝ e.1 (e.2.symm.trans (by rw [this, mulVec_smul, H.e.2.2, smul_comm])), _, this⟩
lemma tr (n : ℕ) : Λ ^ n ≤ trace (𝐓 ^ n) ∧ trace (𝐓 ^ n) ≤ Fintype.card (Cf G) * Λ ^ n := by
  obtain ⟨l, V, h⟩ := spec (TF_t (G := G) 1)
  --> l : Cf G → ℝ;  V : Matrix (Cf G) (Cf G) ℝ;  h : Spec (TF 1) l V
  obtain ⟨i, rfl, -⟩ := h.dot (mt dotProduct_self_eq_zero.1 H.e.2.1) H.e.2.2
  --> i : Cf G;  H : Top (l i) y
  --> ⊢ l i ^ n ≤ (TF 1 ^ n).trace ∧ (TF 1 ^ n).trace ≤ ↑(Fintype.card (Cf G)) * l i ^ n
  rw [h.tr, ← nsmul_eq_mul]
  --> ⊢ l i ^ n ≤ ∑ i, l i ^ n ∧ ∑ i, l i ^ n ≤ Fintype.card (Cf G) • l i ^ n
  exact ⟨single_le_sum (fun i _ => pow_nonneg (ev0 (h.row i)) n) (mem_univ i),
    sum_le_card_nsmul _ _ _ fun i _ => pow_le_pow_left₀ (ev0 (h.row i)) (by grind [H.p, H.gap (h.row i)]) n⟩
variable (E : Ev 1 m z) (k : 0.3 * Λ ≤ m)
include E k
lemma uniq (e : Ev 1 l x) (h : Λ < l * 2.105 ^ 3) : l = m := by
  have K {l x} (e : Ev 1 l x) := And.intro (H.dv (x := Ph G *ᵥ x) e.1).1 (H.pe e.2.2); have p := H.p
  --> K : ∀ {l : ℝ} {x : Cf G → ℝ}, Ev 1 l x → Ph G *ᵥ x / Ph G *ᵥ y ∈ Sm 1 ∧ (PP (Ph G *ᵥ y) 1) (Ph G *ᵥ x / Ph G *ᵥ y) = (l / Λ) • (Ph G *ᵥ x / Ph G *ᵥ y)
  --> p : 0 < Λ
  have N {l x} (e : Ev 1 l x) (p : 0 < l := by linarith) : Ph G *ᵥ x / Ph G *ᵥ y ≠ 0 := fun h => by
    --> e✝ : Ev 1 l✝ x✝;  h✝ : Λ < l✝ * 2.105 ^ 3;  p : 0 < l;  h : Ph G *ᵥ x / Ph G *ᵥ y = 0  ⊢ False
    have := e.2.2.symm; rw [TF_mv, ← H.can (_ *ᵥ x), h] at this; /-> this : l • x = (1 * Vw * (Ph G *ᵥ y * 0)) ᵥ* Ph G -/ simp [p.ne', e.2.1] at this
  exact (div_left_inj' p.ne').1 (eig2 (H.g.hyp 1) ⟨(K E).1, N E, (K E).2⟩ ⟨(K e).1, N e, (K e).2⟩ (by rwa [le_div_iff₀ p]) (by rwa [div_mul_eq_mul_div, one_lt_div p]))
lemma two : letI f (a b : ℕ) := trace (TF mag * 𝐓 ^ a * TF mag * 𝐓 ^ b); (∃ c > 0, ∀ a b, c * m ^ a * Λ ^ b ≤ f a b) ∧ ∃ c ≥ 0, ∀ a, f a a ≤ c * (m * Λ) ^ a := by
  obtain ⟨l, V, h⟩ := spec (TF_t (G := G) 1)
  --> l : Cf G → ℝ;  V : Matrix (Cf G) (Cf G) ℝ;  h : Spec (TF 1) l V
  have p := H.p; have P (i) := ev0 (h.row i)
  --> p : 0 < Λ;  P : ∀ (i : Cf G), 0 ≤ l i
  have S (F x y : Cf G → ℝ) : x ⬝ᵥ TF F *ᵥ y = y ⬝ᵥ TF F *ᵥ x := by rw [dotProduct_mulVec, ← mulVec_transpose, TF_t, dotProduct_comm]
  have F (a b : ℕ) : trace (TF mag * 𝐓 ^ a * TF mag * 𝐓 ^ b) = ∑ i : _ × _, (V i.1 ⬝ᵥ TF mag *ᵥ V i.2) ^ 2 * l i.2 ^ a * l i.1 ^ b := by
    trans trace (diagonal (l ^ b) * (V * (TF mag * Vᵀ) * (diagonal (l ^ a) * (V * (TF mag * Vᵀ)))))
    --> ⊢ … = (diagonal (l ^ b) * (V * (TF mag * Vᵀ) * (diagonal (l ^ a) * (V * (TF mag * Vᵀ))))).trace
    · rw [(h.pow a).e, (h.pow b).e, mul_assoc V, ← mul_assoc (diagonal _), trace_mul_comm (diagonal _ * V)]; /-> ⊢ (TF mag * (Vᵀ * diagonal (l ^ a) * V) * TF mag * (Vᵀ * diagonal (l ^ b) * V)).trace = (TF mag * Vᵀ * … * (diagonal (l ^ b) * V)).trace -/ simp only [mul_assoc]
    --> ⊢ (diagonal (l ^ b) * (V * (TF mag * Vᵀ) * (diagonal (l ^ a) * (V * (TF mag * Vᵀ))))).trace = …
    rw [Fintype.sum_prod_type, trace]; congr! 1 with i; rw [diag_apply, diagonal_mul, Matrix.mul_apply, mul_sum]; congr! 1 with j
    --> i : Cf G;  a✝¹ : i ∈ univ;  j : Cf G;  a✝ : j ∈ univ
    --> ⊢ (l ^ b) i * ((V * (TF mag * Vᵀ)) i j * … j i) = (V (i, j).1 ⬝ᵥ TF mag *ᵥ V (i, j).2) ^ 2 * l (i, j).2 ^ a * l (i, j).1 ^ b
    rw [diagonal_mul]; change l i ^ b * (V i ⬝ᵥ TF mag *ᵥ V j * (l j ^ a * V j ⬝ᵥ TF mag *ᵥ V i)) = _; rw [S _ (V j)]; /-> ⊢ l i ^ b * (V i ⬝ᵥ TF mag *ᵥ V j * (l j ^ a * V i ⬝ᵥ TF mag *ᵥ V j)) = … -/ ring
  --> F : ∀ (a b : ℕ), (TF mag * TF 1 ^ a * TF mag * TF 1 ^ b).trace = ∑ i, (V i.1 ⬝ᵥ TF mag *ᵥ V i.2) ^ 2 * l i.2 ^ a * l i.1 ^ b
  simp only [F]; constructor
  --> ⊢ ∃ c > 0, ∀ (a b : ℕ), c * m ^ a * Λ ^ b ≤ ∑ i, (V i.1 ⬝ᵥ TF mag *ᵥ V i.2) ^ 2 * l i.2 ^ a * l i.1 ^ b
  · let φ := dotProductBilin ℝ ℝ (Vw * Ph G *ᵥ y * Ph G *ᵥ z)
    have e (f) : φ f = z ⬝ᵥ TF f *ᵥ y := by rw [TF_dot]; /-> ⊢ φ f = ∑ s, f s * Vw s * (Ph G *ᵥ y) s * (Ph G *ᵥ z) s -/ exact sum_congr rfl fun _ _ => by simp; /-> x✝¹ : Cf G;  x✝ : x✝¹ ∈ univ  ⊢ Vw x✝¹ * (Ph G *ᵥ y) x✝¹ * (Ph G *ᵥ z) x✝¹ * f x✝¹ = f x✝¹ * Vw x✝¹ * (Ph G *ᵥ y) x✝¹ * (Ph G *ᵥ z) x✝¹ -/ ring
    have T (f) : TK G *ᵥ (Ph G *ᵥ y * f) = Ph G *ᵥ TF f *ᵥ y := (Ph_F ..).symm
    have B (f) : φ (Ph G *ᵥ f / Ph G *ᵥ y) = m * z ⬝ᵥ f := by
      rw [e, TF_mv, mul_comm, ← mul_assoc, H.can, mul_comm, ← one_mul Vw, ← TF_mv, S, E.2.2, dotProduct_smul, dotProduct_comm]; /-> ⊢ m • (z ⬝ᵥ f) = m * z ⬝ᵥ f -/ rfl
    obtain ⟨j, rfl, n⟩ := h.dot (y := TF mag *ᵥ y) (fun n => by
      --> n : z ⬝ᵥ TF mag *ᵥ y = 0  ⊢ False
      have := eig3 (H.g.hyp 1) (fun f s => H.pp f ▸ Submodule.smul_mem _ _ (H.dv (TK_sm (H.dv s).2)).1) φ
        (fun f => by rw [H.pp, map_smul, T, B, e, smul_eq_mul]; ring) ((le_div_iff₀ p).2 k) ((e _).trans n) (H.dv (x := Ph G *ᵥ z) E.1).1
      --> this : φ (Ph G *ᵥ z / Ph G *ᵥ y) = 0
      simp [B, E.2.1] at this; linarith) E.2.2
    --> j : Cf G;  n : V j ⬝ᵥ TF mag *ᵥ y ≠ 0;  E : Ev 1 (l j) z;  k : 0.3 * Λ ≤ l j
    --> B : ∀ (f : Cf G → ℝ), φ (Ph G *ᵥ f / Ph G *ᵥ y) = l j * z ⬝ᵥ f
    --> ⊢ ∃ c > 0, ∀ (a b : ℕ), c * l j ^ a * Λ ^ b ≤ ∑ i, (V i.1 ⬝ᵥ TF mag *ᵥ V i.2) ^ 2 * l i.2 ^ a * l i.1 ^ b
    obtain ⟨i, rfl, n⟩ := h.dot (S .. ▸ n) H.e.2.2
    --> i : Cf G;  n : V i ⬝ᵥ TF mag *ᵥ V j ≠ 0;  H : Top (l i) y;  p : 0 < l i;  k : 0.3 * l i ≤ l j
    --> ⊢ ∃ c > 0, ∀ (a b : ℕ), c * l j ^ a * l i ^ b ≤ ∑ i, (V i.1 ⬝ᵥ TF mag *ᵥ V i.2) ^ 2 * l i.2 ^ a * l i.1 ^ b
    refine ⟨_, sq_pos_iff.2 n, fun a b => le_trans (by rfl) (single_le_sum (fun i _ => ?_) (mem_univ (i, j)))⟩
    --> n : V i✝ ⬝ᵥ TF mag *ᵥ V j ≠ 0;  H : Top (l i✝) y;  p : 0 < l i✝;  k : 0.3 * l i✝ ≤ l j;  a b : ℕ
    --> i : Cf G × Cf G;  x✝ : i ∈ univ  ⊢ 0 ≤ (V i.1 ⬝ᵥ TF mag *ᵥ V i.2) ^ 2 * l i.2 ^ a * l i.1 ^ b
    have := P i.1; have := P i.2; /-> this✝ : 0 ≤ l i.1;  this : 0 ≤ l i.2 -/ positivity
  --> ⊢ ∃ c ≥ 0, ∀ (a : ℕ), ∑ i, (V i.1 ⬝ᵥ TF mag *ᵥ V i.2) ^ 2 * l i.2 ^ a * l i.1 ^ a ≤ c * (m * Λ) ^ a
  refine ⟨∑ i : _ × _, (V i.1 ⬝ᵥ TF mag *ᵥ V i.2) ^ 2, by positivity, fun a => ?_⟩
  --> a : ℕ  ⊢ … ≤ (∑ i, (V i.1 ⬝ᵥ TF mag *ᵥ V i.2) ^ 2) * (m * Λ) ^ a
  rw [sum_mul]; refine sum_le_sum fun ⟨i, j⟩ _ => ?_
  --> x✝¹ : Cf G × Cf G;  i j : Cf G;  x✝ : (i, j) ∈ univ
  --> ⊢ (V (i, j).1 ⬝ᵥ TF mag *ᵥ V (i, j).2) ^ 2 * l (i, j).2 ^ a * l (i, j).1 ^ a ≤ (V (i, j).1 ⬝ᵥ TF mag *ᵥ V (i, j).2) ^ 2 * (m * Λ) ^ a
  by_cases n : V i ⬝ᵥ TF mag *ᵥ V j = 0; /-> n : V i ⬝ᵥ TF mag *ᵥ V j = 0 -/ simp [n]
  --> n : ¬V i ⬝ᵥ TF mag *ᵥ V j = 0
  have K {i j} (n : V i ⬝ᵥ TF mag *ᵥ V j ≠ 0) (b : Λ < l j * 2.105) : l j * l i ≤ m * Λ := by
    obtain ⟨a, c, e⟩ := H.gap (h.row j) (.inl b)
    --> a : l j = Λ;  c : ℝ;  e : V j = c • y
    obtain ⟨x, e, -⟩ := h.proj (UU_T (p := 1)) (by rw [e, mulVec_smul]; exact Submodule.smul_mem _ _ (Ph_F mag y ▸ TK_sm (H.dv mag_sm).2 : Ph G *ᵥ TF mag *ᵥ y ∈ Sm 1)) n
    --> x : Cf G → ℝ;  e : x ∈ UU 1 ∧ x ≠ 0 ∧ TF 1 *ᵥ x = l i • x
    rw [a, mul_comm]; gcongr; have := H.uniq E k e; clear * - this k p; /-> this : Λ < l i * 2.105 ^ 3 → l i = m  ⊢ l i ≤ m -/ grind
  rw [mul_assoc, ← mul_pow]; have := P i; have := P j; gcongr _ * ?_ ^ _; by_contra c
  --> this✝ : 0 ≤ l i;  this : 0 ≤ l j;  c : ¬l (i, j).2 * l (i, j).1 ≤ m * Λ  ⊢ False
  have a := mt (K n) c; have b := mt (K (S .. ▸ n)) (by rwa [mul_comm]); push Not at a b c
  --> a : l j * 2.105 ≤ Λ;  b : l i * 2.105 ≤ Λ;  c : m * Λ < l (i, j).2 * l (i, j).1
  nlinarith only [mul_le_mul a b (by positivity) p.le, c, k, p]
end Top
variable (G) in
def Nets := ∀ k < 3, ∃ x, (net fun _ : G => rs (@Fin.val (Numerics.lN (4 * k + 1))) (aa k)) = x ∧ |x.c - 1| ≤ pv k 58 ∧ |x.e| ≤ pv k 59 ∧ pv k 58 < 1
variable (n : Fintype.card G = LL * LL) (h : Nets G)
include n h
lemma mom_ev (p : Z2) {a c} (q : 0 < qq p a c) : ∃ l, (∃ x, Ev (G := G) p l x) ∧ 0 ≤ l ∧ 0 < (l - a) * (1 + c * l) := by
  have P (k i) : 0 ≤ pv k i := by unfold pv Numerics.bv; /-> ⊢ 0 ≤ ↑(Numerics.BV (k * 256 + i) / 64) / 10 ^ (Numerics.BV (k * 256 + i) % 64) -/ positivity
  have H (k a) (l : k < 3 := by omega) : lw p k a ≤ a * mo 𝐓 (psi G p) k := by
    suffices |mi p k - mo 𝐓 (psi G p) k| ≤ rad p k by grw [lw, ← this, ← abs_mul, ← le_abs_self]; /-> this : |mi (↑p) k - mo (TF 1) (psi G p) k| ≤ rad (↑p) k  ⊢ a * mi (↑p) k - a * (mi (↑p) k - mo (TF 1) (psi G p) k) ≤ a * mo (TF 1) (psi G p) k -/ linarith
    have a := net_aa (G := G) l; obtain ⟨x, e, b, c, d⟩ := h k l
    --> q : 0 < qq (↑p) a✝¹ c✝
    --> a : (net fun x => rs Fin.val (aa k)).c = (pv k 54 + pv k 55) ^ Fintype.card G * mo (TF 1) (psi G 0) k ∧ (net fun x => rs Fin.val (aa k)).e / 2 + ↑(Fintype.card G) * (pv k 56 + pv k 57) * (net fun x => rs Fin.val (aa k)).c = (pv k 54 + pv k 55) ^ Fintype.card G * mo (TF 1) (psi G 1) k
    --> x : R;  e : (net fun x => rs Fin.val (aa k)) = x;  b : |x.c - 1| ≤ pv k 58;  c : |x.e| ≤ pv k 59
    --> d : pv k 58 < 1
    rw [e, n, ← Numerics.kN, Nat.cast_mul] at a
    --> a : x.c = kN k * mo (TF 1) (psi G 0) k ∧ x.e / 2 + ↑LL * ↑LL * (pv k 56 + pv k 57) * x.c = kN k * mo (TF 1) (psi G 1) k
    have u : 0 < kN k := (pow_nonneg (add_nonneg (P ..) (P ..)) _).lt_of_ne' fun e : kN k = 0 => by simp [a.1, e] at b; /-> e : kN k = 0;  b : 1 ≤ pv k 58  ⊢ False -/ linarith
    have v : 0 ≤ LL * LL * (pv k 56 + pv k 57) := mul_nonneg (by positivity) (add_nonneg (P ..) (P ..))
    rw [Numerics.rad, Numerics.mi, Nat.cast_mul]; generalize (LL * LL * _ : ℝ) = χ at a v ⊢
    --> χ : ℝ;  a : x.c = kN k * mo (TF 1) (psi G 0) k ∧ x.e / 2 + χ * x.c = kN k * mo (TF 1) (psi G 1) k
    --> v : 0 ≤ χ
    --> ⊢ |χ ^ ↑p / kN k - mo (TF 1) (psi G p) k| ≤ χ ^ ↑p / kN k * pv k 58 + ↑↑p * pv k 59 / 2 / kN k
    grw [← b, ← c, ← mul_div_cancel_left₀ (mo ..) u.ne', ← sub_div, abs_div, abs_of_pos u]; field_simp
    --> ⊢ |χ ^ ↑p - kN k * mo (TF 1) (psi G p) k| * 2 ≤ χ ^ ↑p * |x.c - 1| * 2 + ↑↑p * |x.e|
    fin_cases p <;> simp [← a.1, ← a.2, abs_sub_comm (1 : ℝ)]
    --> q : 0 < qq (↑((fun i => i) ⟨1, ⋯⟩)) a✝¹ c✝
    --> ⊢ |χ - (x.e / 2 + χ * x.c)| * 2 ≤ χ * |x.c - 1| * 2 + |x.e|
    grw [show χ - _ = -(χ * (x.c - 1) + x.e / 2) by ring, abs_neg, abs_add_le]; simp [abs_of_nonneg v, abs_div]; /-> ⊢ (χ * |x.c - 1| + |x.e| / 2) * 2 ≤ χ * |x.c - 1| * 2 + |x.e| -/ linarith
  obtain ⟨l, V, h⟩ := spec (TF_t (G := G) 1)
  --> l : Cf G → ℝ;  V : Matrix (Cf G) (Cf G) ℝ;  h : Spec (TF 1) l V
  grw [qq, H 0 _, H 1 _, H 2 _] at q; simp only [h.mom, mul_sum, ← sum_add_distrib] at q
  --> q : 0 < ∑ x, (-a * (l x ^ 0 * (V *ᵥ psi G p) x ^ 2) + (1 - c * a) * (l x ^ 1 * (V *ᵥ psi G p) x ^ 2) + c * (l x ^ 2 * (V *ᵥ psi G p) x ^ 2))
  obtain ⟨i, -, q⟩ := exists_lt_of_sum_lt (sum_const_zero.trans_lt q)
  --> i : Cf G
  --> q : 0 < -a * (l i ^ 0 * (V *ᵥ psi G p) i ^ 2) + (1 - c * a) * (l i ^ 1 * (V *ᵥ psi G p) i ^ 2) + c * (l i ^ 2 * (V *ᵥ psi G p) i ^ 2)
  exact ⟨l i, (h.proj UU_T (psi_sm p) fun e => by simp [e] at q).imp fun _ h => h.1, ev0 (h.row i), pos_of_mul_pos_left (by linarith) (sq_nonneg ((V *ᵥ psi G p) i))⟩
lemma Top.mass (H : Top Λ y) (c : Λ ≤ crude) : ∃ m z, Ev (G := G) 1 m z ∧ 0.3 * Λ ≤ m ∧ Real.exp (-pv 2 60) * Λ ≤ m ∧ m ≤ Real.exp (-pv 2 61 - 1e-18) * Λ := by
  obtain ⟨q, r, f, u, v, -⟩ := fact21
  --> q : 0 < qq 0 (crude / 2.105 ^ 2) (-1 / top 0);  r : crude / 2.105 ^ 2 < top 0
  --> f : ∀ p < 2, 0 < qq p (low p) (pv p 60 / Numerics.ray p) ∧ 0 < qq p (top (p + 2)) (-1 / upp p (top (p + 2))) ∧ top (p + 2) < upp p (top (p + 2)) ∧ 0.3 * top 0 < low p
  --> u : Real.exp (-pv 2 60) * upp 0 (top 2) ≤ low 1
  --> v : upp 1 (top 3) ≤ Real.exp (-pv 2 61 - 1e-18) * low 0
  obtain ⟨a0, b0, c0, d0⟩ := f 0 two_pos; obtain ⟨a1, b1, c1, d1⟩ := f 1 one_lt_two
  --> a0 : 0 < qq 0 (low 0) (pv 0 60 / Numerics.ray 0)
  --> b0 : 0 < qq 0 (top (0 + 2)) (-1 / upp 0 (top (0 + 2)));  c0 : top (0 + 2) < upp 0 (top (0 + 2))
  --> d0 : 0.3 * top 0 < low 0;  a1 : 0 < qq 1 (low 1) (pv 1 60 / Numerics.ray 1)
  --> b1 : 0 < qq 1 (top (1 + 2)) (-1 / upp 1 (top (1 + 2)));  c1 : top (1 + 2) < upp 1 (top (1 + 2))
  --> d1 : 0.3 * top 0 < low 1
  have P (k i) : 0 ≤ pv k i := by unfold pv Numerics.bv; positivity
  have R (p) : 0 ≤ Numerics.ray p := by unfold Numerics.ray mi kN pv Numerics.bv; positivity
  have A (p : Z2) {a} (q : 0 < qq p a (pv p 60 / Numerics.ray p)) : ∃ l x, Ev (G := G) p l x ∧ a < l :=
    have ⟨l, ⟨x, e⟩, a, b⟩ := mom_ev n h p q; ⟨l, x, e, sub_pos.1 (pos_of_mul_pos_left b (by have := P p 60; have := R p; /-> p : Z2;  q : 0 < qq (↑p) a✝ (pv (↑p) 60 / Numerics.ray ↑p);  l : ℝ;  x : Cf G → ℝ;  e : Ev p l x;  a : 0 ≤ l;  b : 0 < (l - a✝) * (1 + pv (↑p) 60 / Numerics.ray ↑p * l);  this✝ : 0 ≤ pv (↑p) 60;  this : 0 ≤ Numerics.ray ↑p  ⊢ 0 ≤ 1 + pv (↑p) 60 / Numerics.ray ↑p * l -/ positivity))⟩
  have B (p : Z2) {a b} (q : 0 < qq p a (-1 / b)) (u : a < b) (v : 0 ≤ a) : ∃ l x, Ev (G := G) p l x ∧ a < l ∧ l < b := by
    obtain ⟨l, ⟨x, e⟩, -, k⟩ := mom_ev n h p q; have := v.trans_lt u; field_simp at k
    --> l : ℝ;  x : Cf G → ℝ;  e : Ev p l x;  this : 0 < b;  k : 0 * b < (l - a) * (b + -l)
    exact ⟨l, x, e, by constructor <;> nlinarith only [k, u]⟩
  have T (n) : 0 ≤ top n ∧ top n * 2.105 ^ n = top 0 := by have := R 0; unfold top; /-> this : 0 ≤ Numerics.ray 0  ⊢ 0 ≤ 1.001 * Numerics.ray 0 / 2.105 ^ n ∧ 1.001 * Numerics.ray 0 / 2.105 ^ n * 2.105 ^ n = 1.001 * Numerics.ray 0 / 2.105 ^ 0 -/ exact ⟨by positivity, by field_simp⟩
  have C {a b} (h : ∃ l x, Ev (G := G) 0 l x ∧ a < l ∧ l < b) (k : Λ ≤ a * 2.105 ^ 2) : Λ < b :=
    have ⟨l, x, e, u, v⟩ := h; (H.gap e.2 (.inr ⟨e.1, by grw [k]; gcongr⟩)).1 ▸ v
  have t := C (B 0 q r (by unfold crude; positivity)) (by field_simp; exact c); have s := C (B 0 b0 c0 (T _).1) (by linarith [T 2])
  --> t : Λ < top 0;  s : Λ < upp 0 (top (0 + 2))
  obtain ⟨m, z, E, k⟩ := A 1 a1; obtain ⟨l, x, e, i, j⟩ := B 1 b1 c1 (T _).1
  --> m : ℝ;  z : Cf G → ℝ;  E : Ev 1 m z;  k : low 1 < m;  l : ℝ;  x : Cf G → ℝ;  e : Ev 1 l x
  --> i : top (1 + 2) < l;  j : l < upp 1 (top (1 + 2))
  obtain rfl := H.uniq E (by linarith) e (by linarith [T 3])
  --> E : Ev 1 l z;  k : low 1 < l
  refine ⟨l, z, E, by linarith, by grw [s, u, k], ?_⟩
  --> ⊢ l ≤ Real.exp (-pv 2 61 - 1e-18) * Λ
  obtain ⟨l, x, e, i⟩ := A 0 a0; grw [j, v, i]; gcongr; have := H.gap e.2; have p := H.p; clear * - this p; /-> this : Λ < l * 2.105 ∨ x ∈ UU 0 ∧ Λ < l * 2.105 ^ 2 → l = Λ ∧ ∃ c, x = c • y;  p : 0 < Λ  ⊢ l ≤ Λ -/ grind
end

end
end IS
end

section -- A.Fin

/-! The transfer matrix formula, a crude bound on the free energy, and the conclusion. -/
open Finset Matrix 
set_option maxHeartbeats 300000
set_option maxRecDepth 1000
namespace IS
noncomputable section
open Numerics (pv crude LL UW st6)
section
variable {ι : Type} [Fintype ι] [DecidableEq ι] {n : ℕ} (P : Matrix ι ι ℝ)
lemma tr_conj (f : Fin n → Matrix ι ι ℝ) : trace (pr (P * f ·)) = trace (pr (f · * P)) := by
  have H (n) (f : Fin n → _) : pr (P * f ·) * P = P * pr (f · * P) := by induction n <;> simp [pr_succ, mul_assoc, *]
  cases n; simp; /-> f : Fin (n✝ + 1) → Matrix ι ι ℝ -/ rw [pr_last, pr_last, ← mul_assoc, H, mul_assoc, trace_mul_comm, mul_assoc]
lemma pr_two (f : ℕ → Matrix ι ι ℝ) {a b} (e : n = 1 + a + 1 + b) (h : ∀ i ≠ 0, i ≠ 1 + a → f i = P) : (pr fun i : Fin n => f i) = f 0 * P ^ a * f (1 + a) * P ^ b := by
  have H (m k) (h : ∀ i < k, f (m + i) = P) : (pr fun i : Fin (m + k) => f i) = (pr fun i : Fin m => f i) * P ^ k := by simp [pr, List.ofFn_add, h]
  subst e; rw [H _ _ (by grind), pr_last]; simp only [Fin.val_castSucc]; rw [H _ _ (by grind)]; /-> ⊢ (pr fun i => f ↑i) * P ^ a * f ↑(Fin.last (1 + a)) * P ^ b = f 0 * P ^ a * f (1 + a) * P ^ b -/ simp [pr]
end
abbrev LY (A B : ℕ+) := ZMod A × ZMod B
variable (X A B : ℕ+)
def ev3 : TV ![X, A, B] ≃+ ZMod X × LY A B :=
  ⟨⟨fun x => (x 0, x 1, x 2), fun p i => match i with | 0 => p.1 | 1 => p.2.1 | 2 => p.2.2, fun x => by ext i; fin_cases i <;> rfl, fun _ => rfl⟩, fun _ _ => rfl⟩
lemma PZ3 (F) : PZ (te ![X, A, B]) univ F = ∑ s : Cf (ZMod X × LY A B), F (s ∘ ev3 X A B) *
    eb (∑ p, (bond (p, p + (1, 0)) s + (bond (p, p + (0, 1, 0)) s + bond (p, p + (0, 0, 1)) s))) := by
  symm; refine Fintype.sum_equiv ((ev3 X A B).symm.toEquiv.arrowCongr (.refl _)) _ _ fun s => congrArg _ (Eq.symm ?_)
  --> s : ZMod ↑X × LY A B → Z2
  --> ⊢ wt (te ![X, A, B]) univ (((ev3 X A B).symm.arrowCongr (Equiv.refl Z2)) s) = …
  rw [wt, Fintype.prod_prod_type, eb, mul_sum, Real.exp_sum, ← (ev3 X A B).prod_comp]
  --> ⊢ ∏ x, ∏ y, eb (bond (te ![X, A, B] (x, y)) …) = ∏ i, Real.exp (3 / 20 * (bond ((ev3 X A B).toEquiv i, (ev3 X A B).toEquiv i + (1, 0)) s + (bond ((ev3 X A B).toEquiv i, (ev3 X A B).toEquiv i + (0, 1, 0)) s + bond ((ev3 X A B).toEquiv i, (ev3 X A B).toEquiv i + (0, 0, 1)) s)))
  simp only [← eb.eq_1, eb_add, Fin.prod_univ_three, mul_assoc]; rfl
def Z3 := PZ (te ![X, A, B]) univ 1 / (2 * ch ^ 3) ^ (A * B * X : ℕ)
lemma Z3_pos : 0 < Z3 X A B := div_pos (PZ0 ..) (by have := ch0; /-> this : 0 < ch  ⊢ 0 < (2 * ch ^ 3) ^ (↑A * ↑B * ↑X) -/ positivity)
lemma Z3_rot : Z3 X A B = Z3 A B X := by
  rw [Z3, Z3, PZ3, PZ3, mul_rotate]; let e := (Equiv.prodComm (ZMod X) (LY A B)).trans (.prodAssoc ..)
  --> ⊢ (∑ s, 1 (s ∘ ⇑(ev3 X A B)) * eb (∑ p, (bond (p, p + (1, 0)) s + (bond (p, p + (0, 1, 0)) s + bond (p, p + (0, 0, 1)) s)))) / (2 * ch ^ 3) ^ (↑B * ↑X * ↑A) = (∑ s, 1 (s ∘ ⇑(ev3 A B X)) * eb (∑ p, (bond (p, p + (1, 0)) s + (bond (p, p + (0, 1, 0)) s + bond (p, p + (0, 0, 1)) s)))) / (2 * ch ^ 3) ^ (↑B * ↑X * ↑A)
  refine congrArg (· / _) (Fintype.sum_equiv (e.arrowCongr (.refl _)) _ _ fun s => congrArg (1 * eb ·) (Fintype.sum_equiv e _ _ fun ⟨x, y, z⟩ => ?_))
  --> s : ZMod ↑X × LY A B → Z2;  x✝ : ZMod ↑X × LY A B;  x : ZMod ↑X;  y : ZMod ↑A;  z : ZMod ↑B
  --> ⊢ bond ((x, y, z), (x, y, z) + (1, 0)) s + (bond ((x, y, z), (x, y, z) + (0, 1, 0)) s + bond ((x, y, z), (x, y, z) + (0, 0, 1)) s) = bond (e (x, y, z), e (x, y, z) + (1, 0)) ((e.arrowCongr (Equiv.refl Z2)) s) + (bond (e (x, y, z), e (x, y, z) + (0, 1, 0)) ((e.arrowCongr (Equiv.refl Z2)) s) + bond (e (x, y, z), e (x, y, z) + (0, 0, 1)) ((e.arrowCongr (Equiv.refl Z2)) s))
  simp [e, bond]; /-> ⊢ sv (s (x, y, z)) * sv (s (x + 1, y, z)) + (sv (s (x, y, z)) * sv (s (x, y + 1, z)) + sv (s (x, y, z)) * sv (s (x, y, z + 1))) = sv (s (x, y, z)) * sv (s (x, y + 1, z)) + (sv (s (x, y, z)) * sv (s (x, y, z + 1)) + sv (s (x, y, z)) * sv (s (x + 1, y, z))) -/ ring
variable [FF] [Fact (1 < (A : ℕ))] [Fact (1 < (B : ℕ))]
lemma tm3 (F : ℕ → Cf (LY A B) → ℝ) : PZ (te ![X, A, B]) univ (fun s => ∏ i : ZMod X, F i.val fun y => s ((ev3 X A B).symm (i, y))) / (2 * ch ^ 3) ^ (A * B * X : ℕ) =
    trace (pr fun i : Fin X => TF (F i)) := by
  trans ∑ s : ZMod X → _, ∏ i, F i.val (s i) * TK _ (s (i + 1)) (s i)
  --> ⊢ … = ∑ s, ∏ i, F i.val (s i) * TK (LY A B) (s (i + 1)) (s i)
  · rw [PZ3, sum_div]; refine Fintype.sum_equiv (.curry ..) _ _ fun s => ?_
    --> s : ZMod ↑X × LY A B → Z2
    --> ⊢ (∏ i, F i.val fun y => (s ∘ ⇑(ev3 X A B)) ((ev3 X A B).symm (i, y))) * eb (∑ p, (bond (p, p + (1, 0)) s + (bond (p, p + (0, 1, 0)) s + bond (p, p + (0, 0, 1)) s))) / (2 * ch ^ 3) ^ (↑A * ↑B * ↑X) = ∏ i, F i.val ((Equiv.curry (ZMod ↑X) (LY A B) Z2) s i) * TK (LY A B) ((Equiv.curry (ZMod ↑X) (LY A B) Z2) s (i + 1)) ((Equiv.curry (ZMod ↑X) (LY A B) Z2) s i)
    rw [Fintype.sum_prod_type, eb, mul_sum, Real.exp_sum]
    --> ⊢ (… * ∏ x, Real.exp (3 / 20 * ∑ y, (bond ((x, y), (x, y) + (1, 0)) s + (bond ((x, y), (x, y) + (0, 1, 0)) s + bond ((x, y), (x, y) + (0, 0, 1)) s)))) / (2 * ch ^ 3) ^ (↑A * ↑B * ↑X) = …
    simp [prod_mul_distrib, TK, Kr, eb, bond, pow_mul, mul_div_assoc, mul_comm (sv (s (_ + 1, _)))]; left; /-> ⊢ (∏ x, F x.val fun y => s (x, y)) = ∏ x, F x.val (Function.curry s x) -/ rfl
  --> ⊢ ∑ s, ∏ i, F i.val (s i) * TK (LY A B) (s (i + 1)) (s i) = (pr fun i => TF (F ↑i)).trace
  simp only [TF, tr_conj, mul_assoc]; obtain ⟨_ | n, h⟩ := X; /-> h : 0 < 0  ⊢ … = (pr fun x => diagonal (F ↑x * Vw) * (Ph (LY A B) * (Ph (LY A B))ᵀ)).trace -/ omega
  --> n : ℕ;  h : 0 < n + 1
  --> ⊢ … = (pr fun x => diagonal (F ↑x * Vw) * (Ph (LY A B) * (Ph (LY A B))ᵀ)).trace
  refine .trans ?_ (tr_pr _).symm
  --> ⊢ … = ∑ h_1, ∏ i, (diagonal (F ↑i * Vw) * (Ph (LY A B) * (Ph (LY A B))ᵀ)) (h_1 i) (h_1 (i + 1))
  exact sum_congr rfl fun s _ => prod_congr rfl fun i _ => by simp only [diagonal_mul, TK_eq, Ph_Ph, mul_comm (sv (s (i + 1) _)), mul_comm (Finset.prod _ _), ← mul_assoc (F _ _)]; /-> s : ZMod ↑⟨n + 1, h⟩ → Cf (LY A B);  x✝¹ : s ∈ univ;  i : ZMod ↑⟨n + 1, h⟩;  x✝ : i ∈ univ  ⊢ F i.val (s i) * Vw (s i) * ∏ x, (1 + tau * (sv (s i x) * sv (s (i + 1) x))) = (F ↑i * Vw) (s i) * ∏ x, (1 + tau * (sv (s i x) * sv (s (i + 1) x))) -/ rfl
lemma Z3_eq : Z3 X A B = trace (TF (G := LY A B) 1 ^ (X : ℕ)) := by rw [pow_pr, ← tm3 X A B fun _ => 1]; simp [Z3]; /-> ⊢ PZ (te ![X, A, B]) univ 1 / (2 * ch ^ 3) ^ (↑A * ↑B * ↑X) = (PZ (te ![X, A, B]) univ fun s => 1) / (2 * ch ^ 3) ^ (↑A * ↑B * ↑X) -/ rfl
lemma Z3_le (n) : Z3 (X * n) A B ≤ Z3 A B X ^ (n : ℕ) := by
  obtain ⟨l, V, h⟩ := spec (TF_t (G := LY A B) 1)
  --> l : Cf (LY A B) → ℝ;  V : Matrix (Cf (LY A B)) (Cf (LY A B)) ℝ;  h : Spec (TF 1) l V
  have P (i) := pow_nonneg (ev0 (h.row i)) X
  --> P : ∀ (i : Cf (LY A B)), 0 ≤ l i ^ ↑X
  rw [← Z3_rot X]; simp only [Z3_eq, h.tr]; simp only [PNat.mul_coe, pow_mul, ← n.natPred_add_one, pow_succ, mul_sum]
  --> ⊢ ∑ x, (l x ^ ↑X) ^ n.natPred * l x ^ ↑X ≤ ∑ i, (∑ i, l i ^ ↑X) ^ n.natPred * l i ^ ↑X
  gcongr with i k; /-> i : Cf (LY A B);  k : i ∈ univ  ⊢ 0 ≤ l i ^ ↑X -/ exacts [P i, P i, single_le_sum (fun i _ => P i) k]
lemma pl_eq {a b} (e : (X : ℕ) = 1 + a + 1 + b) : letI T := TF (G := LY A B); A * B * pl ![X, A, B] (1 + a) * Z3 X A B = trace (T mag * T 1 ^ a * T mag * T 1 ^ b) := by
  let F (i) : Cf (LY A B) → ℝ := (if i = 0 then mag else 1) * if i = 1 + a then mag else 1
  refine .trans ?_ ((tm3 X A B F).trans (by rw [pr_two (TF 1) (TF <| F ·) e] <;> simp +contextual [F, eq_comm (a := 0)]))
  --> ⊢ … = (PZ (te ![X, A, B]) univ fun s => ∏ i, F i.val fun y => s ((ev3 X A B).symm (i, y))) / (2 * ch ^ 3) ^ (↑A * ↑B * ↑X)
  have H (i : ZMod X) (n : ℕ) (h : n < X := by omega) : i.val = (n : ℕ) ↔ i = (n : ℕ) := by rw [← (ZMod.val_injective X).eq_iff, ZMod.val_cast_of_lt h]
  let v := (ev3 X A B).symm
  rw [Z3, ← mul_div_assoc]; congr 1; trans ∑ x, ∑ y, PZ (te _) univ (bond (v (0, x), v ((1 + a : ℕ), y)))
  --> ⊢ ↑↑A * ↑↑B * pl ![X, A, B] (1 + a) * PZ (te ![X, A, B]) univ 1 = ∑ x, ∑ y, PZ (te ![X, A, B]) univ (bond (v (0, x), v (↑(1 + a), y)))
  · refine .trans ?_ (sum_eq_card_nsmul (b := pl ![X, A, B] (1 + a) * PZ (te ![X, A, B]) univ 1) fun x _ => ?_).symm; /-> ⊢ … = #univ • (pl ![X, A, B] (1 + a) * PZ (te ![X, A, B]) univ 1) -/ simp [mul_assoc]
    --> x : LY A B;  x✝ : x ∈ univ  ⊢ … = pl ![X, A, B] (1 + a) * PZ (te ![X, A, B]) univ 1
    rw [pl, ← v.sum_comp, Fintype.sum_prod_type_right (α₂ := LY A B), sum_mul, ← shift x]; congr! 1 with y
    --> y : LY A B;  a✝ : y ∈ univ
    --> ⊢ PZ (te ![X, A, B]) univ (bond (v (0, x), v (↑(1 + a), y + x))) = (∑ x, if v.toEquiv (x, y) 0 = ↑(1 + a) then GT ![X, A, B] 0 (v.toEquiv (x, y)) else 0) * PZ (te ![X, A, B]) univ 1
    rw [PZ_cor, Fintype.sum_eq_single ((1 + a : ℕ) : ZMod X) fun _ h => by exact if_neg h, if_pos (by rfl), ← GT_add (v (0, x)) 0]; /-> ⊢ cor (te ![X, A, B]) univ (v (0, x), v (↑(1 + a), y + x)) * PZ (te ![X, A, B]) univ 1 = GT ![X, A, B] (v (0, x) + 0) (v (0, x) + v.toEquiv (↑(1 + a), y)) * PZ (te ![X, A, B]) univ 1 -/ simp [← map_add, add_comm]
  --> ⊢ ∑ x, ∑ y, PZ (te ![X, A, B]) univ (bond (v (0, x), v (↑(1 + a), y))) = PZ (te ![X, A, B]) univ …
  simp only [PZ, ← sum_mul, sum_comm (γ := LY A B) (α := Cf _)]; congr! 2
  --> x✝ : Cf (TV ![X, A, B]);  a✝ : x✝ ∈ univ
  --> ⊢ ∑ i, ∑ i_1, bond (v (0, i), v (↑(1 + a), i_1)) x✝ = ∏ i, F i.val fun y => x✝ ((ev3 X A B).symm (i, y))
  simp only [F, Pi.mul_apply, ite_apply, H _ 0, H _ (1 + a), prod_mul_distrib]; /-> ⊢ … = (∏ x, if x = ↑0 then mag fun y => x✝ ((ev3 X A B).symm (x, y)) else 1 fun y => x✝ ((ev3 X A B).symm (x, y))) * ∏ x, if x = ↑(1 + a) then mag fun y => x✝ ((ev3 X A B).symm (x, y)) else 1 fun y => x✝ ((ev3 X A B).symm (x, y)) -/ simp [mag, chi_one, bond, sum_mul_sum, v]
section
variable {M : Fin 3 → ℕ+}
def cd6 (x : TV M) := (x 0).val + 6 * (x 1).val + 36 * (x 2).val
def ce6 (e : TV M × Fin 3) := cd6 e.1 * 3 + e.2
abbrev Six (M) := ∀ (x : TV M) (i : Fin 3), st6 (cd6 x) i 1 = cd6 (x + Pi.single i 1) ∧ st6 (cd6 x) i 5 = cd6 (x - Pi.single i 1) ∧
    ce6 (x, i) < 648 ∧ (cd6 x / 6 ^ i.1 : ℕ) = x i
variable (S : Six M)
include S
lemma cd6_inj : (@cd6 M).Injective := fun x y e => funext fun i => by rw [← (S x i).2.2.2, e, (S y i).2.2.2]
lemma ce6_inj : (@ce6 M).Injective := fun x y e => by unfold ce6 at e; /-> e : cd6 x.1 * 3 + ↑x.2 = cd6 y.1 * 3 + ↑y.2  ⊢ x = y -/ exact Prod.ext (cd6_inj S (by omega)) (by omega)
lemma le_UW (e n x) : cor (te M) {d | ce6 d < ce6 e} (x, e.1) ≤ UW n (ce6 e) (cd6 x) / 2 ^ 30 := by
  rw [UW]; refine iteInduction (motive := fun n : ℕ => _ ≤ (n : ℝ) / _) (fun _ => (cor1 ..).trans (by norm_num)) fun h => ?_
  --> h : ¬(n = 0 ∨ cd6 x = ce6 e / 3)  ⊢ (long)
  have := peelT {d | ce6 d < ce6 e} (a := x) (b := e.1) (by rintro rfl; unfold ce6 at h; /-> h : ¬(n = 0 ∨ cd6 e.1 = (cd6 e.1 * 3 + ↑e.2) / 3)  ⊢ False -/ omega)
  have ih := le_UW e (n - 1); have p := cor0 (te _) {d | ce6 d < ce6 e} (x, e.1)
  --> ih : ∀ (x : TV M), cor (te M) {d | ce6 d < ce6 e} (x, e.1) ≤ ↑(UW (n - 1) (ce6 e) (cd6 x)) / 2 ^ 30
  --> p : 0 ≤ cor (te M) {d | ce6 d < ce6 e} (x, e.1)  ⊢ (long)
  beta_reduce at this; generalize cor _ _ (x, e.1) = g at *; generalize ce6 e = c at *
  --> g : ℝ;  p : 0 ≤ g;  c : ℕ;  h : ¬(n = 0 ∨ cd6 x = c / 3)
  --> ih : ∀ (x : TV M), cor (te M) {d | ce6 d < c} (x, e.1) ≤ ↑(UW (n - 1) c (cd6 x)) / 2 ^ 30
  --> this : (1 - tau ^ 2) * g ≤ tau * ∑ i, ((if (x, i) ∈ {d | ce6 d < c} then cor (te M) {d | ce6 d < c} (x + Pi.single i 1, e.1) - tau * g else 0) + if (x - Pi.single i 1, i) ∈ {d | ce6 d < c} then cor (te M) {d | ce6 d < c} (x - Pi.single i 1, e.1) - tau * g else 0)
  --> ⊢ (long)
  have K (P) [Decidable P] (y) : tau * (if P then cor (te _) {d | ce6 d < c} (y, e.1) - tau * g else 0) ≤
      0.14889 * ((if P then UW (n - 1) c (cd6 y) else 0 : ℕ) / 2 ^ 30) - 0.02216 * (if P then 1 else 0 : ℕ) * g := by
    have := tau0; split <;> simp; grw [ih, mul_sub, ← mul_assoc]; /-> this : 0 < tau;  h✝ : P  ⊢ tau * (↑(UW (n - 1) c (cd6 y)) / 2 ^ 30) - tau * tau * g ≤ 0.14889 * (↑(UW (n - 1) c (cd6 y)) / 2 ^ 30) - 2216e-5 * g -/ gcongr <;> nlinarith only [tau_bd]
  --> K : ∀ (P : Prop) [inst : Decidable P] (y : TV M), (tau * if P then cor (te M) {d | ce6 d < c} (y, e.1) - tau * g else 0) ≤ 0.14889 * (↑(if P then UW (n - 1) c (cd6 y) else 0) / 2 ^ 30) - 2216e-5 * ↑(if P then 1 else 0) * g
  --> ⊢ (long)
  have D (a b : ℕ) (p : 0 < b) (h : g * 2 ^ 30 * b ≤ a) : g ≤ (a / b + 1 : ℕ) / 2 ^ 30 := by
    have := Nat.lt_mul_div_succ a p; generalize a / b + 1 = c at *; rify at this p; nlinarith only [this, p, h]
  have I (P d) (a : ℕ) : @ite _ P d a 0 = Set.indicator {p | p} (fun _ => a) P := by by_cases P <;> simp [*]
  --> I : ∀ (P : Prop) (d : Decidable P) (a : ℕ), (if P then a else 0) = {p | p}.indicator (fun x => a) P
  --> ⊢ (long)
  simp only [I] at K; refine D _ _ (by omega) ?_
  --> K : ∀ (P : Prop) [inst : Decidable P] (y : TV M), … ≤ 0.14889 * (↑({p | p}.indicator (fun x => UW (n - 1) c (cd6 y)) P) / 2 ^ 30) - 2216e-5 * ↑({p | p}.indicator (fun x => 1) P) * g
  --> ⊢ (long)
  grw [mul_sum] at this; simp only [mul_add] at this; grw [K, K, ← show 0.97783 ≤ 1 - tau ^ 2 by nlinarith only [tau_bd]] at this
  have e0 := S x 0; have e1 := S x 1; have e2 := S x 2
  --> e0 : st6 (cd6 x) (↑0) 1 = cd6 (x + Pi.single 0 1) ∧ st6 (cd6 x) (↑0) 5 = cd6 (x - Pi.single 0 1) ∧ ce6 (x, 0) < 648 ∧ ↑(cd6 x / 6 ^ ↑0) = x 0
  --> e1 : st6 (cd6 x) (↑1) 1 = cd6 (x + Pi.single 1 1) ∧ st6 (cd6 x) (↑1) 5 = cd6 (x - Pi.single 1 1) ∧ ce6 (x, 1) < 648 ∧ ↑(cd6 x / 6 ^ ↑1) = x 1
  --> e2 : st6 (cd6 x) (↑2) 1 = cd6 (x + Pi.single 2 1) ∧ st6 (cd6 x) (↑2) 5 = cd6 (x - Pi.single 2 1) ∧ ce6 (x, 2) < 648 ∧ ↑(cd6 x / 6 ^ ↑2) = x 2
  --> ⊢ (long)
  simp only [mem_filter, mem_univ, true_and] at this
  simp +instances only [Fin.sum_univ_three, sum_range, ce6, Fin.val_zero, Fin.val_one, Fin.val_two] at this e0 e1 e2 ⊢
  --> e0 : st6 (cd6 x) 0 1 = cd6 (x + Pi.single 0 1) ∧ st6 (cd6 x) 0 5 = cd6 (x - Pi.single 0 1) ∧ cd6 x * 3 + 0 < 648 ∧ ↑(cd6 x / 6 ^ 0) = x 0
  --> e1 : st6 (cd6 x) 1 1 = cd6 (x + Pi.single 1 1) ∧ st6 (cd6 x) 1 5 = cd6 (x - Pi.single 1 1) ∧ cd6 x * 3 + 1 < 648 ∧ ↑(cd6 x / 6 ^ 1) = x 1
  --> e2 : st6 (cd6 x) 2 1 = cd6 (x + Pi.single 2 1) ∧ st6 (cd6 x) 2 5 = cd6 (x - Pi.single 2 1) ∧ cd6 x * 3 + 2 < 648 ∧ ↑(cd6 x / 6 ^ 2) = x 2
  --> ⊢ (long)
  simp only [e0, e1, e2, Nat.cast_add, Nat.cast_mul, Nat.cast_ofNat]
  simp only [I]; linear_combination 100000 * 2 ^ 30 * this
termination_by n
lemma Z6 : PZ (te M) univ 1 / (2 * ch ^ 3) ^ (M 1 * M 2 * M 0 : ℕ) ≤ Real.exp (0.14889 * (∑ e ∈ range 648, UW 32 e (st6 (e / 3) (e % 3) 1) : ℕ) / 2 ^ 30) := by
  have := ch0; have := tau0; generalize 32 = n; let f (e) := UW n e (st6 (e / 3) (e % 3) 1)
  --> this✝ : 0 < ch;  this : 0 < tau;  n : ℕ
  --> ⊢ … ≤ Real.exp (0.14889 * ↑(∑ e ∈ range 648, UW n e (st6 (e / 3) (e % 3) 1)) / 2 ^ 30)
  have H (E) : PZ (te M) E 1 ≤ 2 ^ Fintype.card (TV M) * ch ^ #E * Real.exp (0.14889 * (∑ e ∈ E, f (ce6 e) : ℕ) / 2 ^ 30) := by
    refine E.induction_on_max_value ce6 (by simp [PZ, wt, ↓Fintype.card_fun (β := Z2), -Fintype.card_pi]) fun e E k m ih => ?_
    --> e : TV M × Fin 3;  k : e ∉ E;  m : ∀ x ∈ E, ce6 x ≤ ce6 e
    --> ih : PZ (te M) E 1 ≤ 2 ^ Fintype.card (TV M) * ch ^ #E * Real.exp (0.14889 * ↑(∑ e ∈ E, f (ce6 e)) / 2 ^ 30)
    --> ⊢ PZ (te M) (insert e E) 1 ≤ 2 ^ Fintype.card (TV M) * ch ^ #(insert e E) * Real.exp (0.14889 * ↑(∑ e ∈ insert e E, f (ce6 e)) / 2 ^ 30)
    have := PZ0 (te _) E
    --> this : 0 < PZ (te M) E 1
    grw [PZ_one _ k, cor_mono _ (D := {d | ce6 d < ce6 e}) fun d h => by simpa using (m d h).lt_of_ne ((ce6_inj S).ne (by grind)), te, cor_sy, le_UW S e n, ih, tau_bd.2, add_comm 1, Real.add_one_le_exp]
    --> ⊢ ch * Real.exp (0.14889 * (↑(UW n (ce6 e) (cd6 (e.1 + Pi.single e.2 1))) / 2 ^ 30)) * (2 ^ Fintype.card (TV M) * ch ^ #E * Real.exp (0.14889 * ↑(∑ e ∈ E, f (ce6 e)) / 2 ^ 30)) ≤ …
    rw [sum_insert k, Nat.cast_add, mul_add, add_div, Real.exp_add, card_insert_of_notMem k]; simp only [f, ce6.eq_1 e, dm e.2.2, S e.1, te]; ring_nf; rfl
  grw [H, ← sum_image (f := f) (ce6_inj S).injOn, show image ce6 univ ⊆ range 648 from image_subset_iff.2 fun e _ => mem_range.2 (S e.1 e.2).2.2.1, card_univ, Fintype.card_prod, card_TV, mul_rotate (M 0 : ℕ), mul_pow, ← pow_mul']
  --> ⊢ 2 ^ (↑(M 1) * ↑(M 2) * ↑(M 0)) * ch ^ (↑(M 1) * ↑(M 2) * ↑(M 0) * Fintype.card (Fin 3)) * Real.exp (0.14889 * ↑(∑ x ∈ range 648, f x) / 2 ^ 30) / (2 ^ (↑(M 1) * ↑(M 2) * ↑(M 0)) * ch ^ (↑(M 1) * ↑(M 2) * ↑(M 0) * 3)) ≤ …
  exact (mul_div_cancel_left₀ _ (by positivity)).le
end
lemma Z66 {X} (S : Six ![X, X, X]) : Z3 X X X ≤ Real.exp (0.14889 * (∑ e ∈ range 648, UW 32 e (st6 (e / 3) (e % 3) 1) : ℕ) / 2 ^ 30) := Z6 S
theorem both (n : ℕ+) (e : LL = 6 * n) (h : ∀ L [Fact (1 < L)], L = 6 * (n : ℕ) → Nets (ZMod L × ZMod L)) : Upper (pv 2 60) ∧ Lower (pv 2 61) := by
  obtain ⟨l, u⟩ := fact21.2.2.2.2.2; rw [e] at l
  --> l : 84 ≤ 6 * ↑n;  u : max (pv 2 60) (pv 2 61) < 1.2
  have : Fact (1 < ((6 : ℕ+) : ℕ)) := ⟨by decide⟩; have i : Fact (1 < ((6 * n : ℕ+) : ℕ)) := ⟨le_trans (by decide) l⟩
  have : Fact (1 < 6 * (n : ℕ)) := i
  obtain ⟨Λ, y, H⟩ := ex_top (LY (6 * n) (6 * n))
  --> Λ : ℝ;  y : Cf (LY (6 * n) (6 * n)) → ℝ;  H : Top Λ y
  obtain ⟨m, z, E, k, a, b⟩ := H.mass (by simp [e]) (h _ rfl) (le_of_pow_le_pow_left₀ (6 : ℕ+).ne_zero (Real.exp_pos _).le (by
    --> ⊢ Λ ^ ↑6 ≤ crude ^ ↑6
    have := Z3_pos 6 6 6; have := Z3_pos (6 * n) 6 6; have := Z3_pos (6 * n) (6 * n) 6
    --> this✝¹ : 0 < Z3 6 6 6;  this✝ : 0 < Z3 (6 * n) 6 6;  this : 0 < Z3 (6 * n) (6 * n) 6
    grw [(H.tr _).1, ← Z3_eq, Z3_rot, Z3_le, Z3_le, Z66 (by decide +kernel)]; simp only [crude, ← Real.exp_nat_mul, e]; generalize Finset.sum (M := ℕ) _ _ = s; simp; /-> s : ℕ  ⊢ ↑↑n * (↑↑n * (0.14889 * ↑s / 2 ^ 30)) ≤ 6 * (6 * ↑↑n * (6 * ↑↑n) * (0.14889 * ↑s / 231928233984)) -/ linarith))
  --> m : ℝ;  z : Cf (ZMod (6 * ↑n) × ZMod (6 * ↑n)) → ℝ;  E : Ev 1 m z;  k : 0.3 * Λ ≤ m
  --> a : Real.exp (-pv 2 60) * Λ ≤ m;  b : m ≤ Real.exp (-pv 2 61 - 1e-18) * Λ
  obtain ⟨⟨c, c0, lo⟩, d, d0, up⟩ := H.two E k; beta_reduce at lo up
  --> c : ℝ;  c0 : c > 0
  --> lo : ∀ (a b : ℕ), c * m ^ a * Λ ^ b ≤ (TF mag * TF 1 ^ a * TF mag * TF 1 ^ b).trace;  d : ℝ
  --> d0 : d ≥ 0;  up : ∀ (a : ℕ), (TF mag * TF 1 ^ a * TF mag * TF 1 ^ a).trace ≤ d * (m * Λ) ^ a
  change 84 ≤ ((6 * n : ℕ+) : ℕ) at l; have p := H.p; have : 0 < m := by linarith
  --> p : 0 < Λ
  have P (X r) := pl0 ![X, 6 * n, 6 * n] r; set L := 6 * n
  constructor
  --> ⊢ Upper (pv 2 60)
  · refine upperT (C := L * L * Fintype.card (Cf (LY L L)) * m * Λ / c) l (max_lt_iff.1 u).1 (by positivity) fun X r h k => ?_
    --> X : ℕ+;  r : ℕ;  h : 0 < r;  k : r < ↑X
    --> ⊢ Real.exp (-pv 2 60) ^ r ≤ ↑↑L * ↑↑L * ↑(Fintype.card (Cf (LY L L))) * m * Λ / c * pl ![X, L, L] r
    obtain ⟨r, rfl⟩ := Nat.exists_eq_add_of_le (m := 1) h; obtain ⟨s, e⟩ := Nat.exists_eq_add_of_le k
    --> h : 0 < 1 + r;  k : 1 + r < ↑X;  s : ℕ;  e : ↑X = (1 + r).succ + s
    --> ⊢ Real.exp (-pv 2 60) ^ (1 + r) ≤ ↑↑L * ↑↑L * ↑(Fintype.card (Cf (LY L L))) * m * Λ / c * pl ![X, L, L] (1 + r)
    have := P X (1 + r); replace lo := lo r s
    --> this : 0 ≤ pl ![X, L, L] (1 + r)
    --> lo : c * m ^ r * Λ ^ s ≤ (TF mag * TF 1 ^ r * TF mag * TF 1 ^ s).trace
    grw [← pl_eq X L L e, Z3_eq, (H.tr _).2, e, ← a] at lo; grw [← a]
    --> lo : c * (Real.exp (-pv 2 60) * Λ) ^ r * Λ ^ s ≤ ↑↑L * ↑↑L * pl ![X, L, L] (1 + r) * (↑(Fintype.card (Cf (LY (6 * n) (6 * n)))) * Λ ^ ((1 + r).succ + s))
    --> ⊢ Real.exp (-pv 2 60) ^ (1 + r) ≤ … * (Real.exp (-pv 2 60) * Λ) * Λ / c * pl ![X, L, L] (1 + r)
    refine le_of_mul_le_mul_right ?_ (show 0 < c * Λ ^ (r + s) / Real.exp (-pv 2 60) by positivity)
    --> ⊢ Real.exp (-pv 2 60) ^ (1 + r) * (c * Λ ^ (r + s) / Real.exp (-pv 2 60)) ≤ … * (c * Λ ^ (r + s) / Real.exp (-pv 2 60))
    refine le_trans ?_ (lo.trans ?_) <;> apply le_of_eq <;> (try simp only [Nat.succ_eq_add_one]) <;> field_simp <;> ring
  --> ⊢ Lower (pv 2 61)
  refine lowerT (C := d / (L * L * m * Λ)) l fun X => ?_
  --> X : ℕ+  ⊢ pl ![2 * X, L, L] ↑X ≤ d / (↑↑L * ↑↑L * m * Λ) * Real.exp (-pv 2 61 - 1e-18) ^ ↑X
  obtain ⟨r, e⟩ := Nat.exists_eq_add_of_le (m := 1) X.pos
  --> r : ℕ;  e : ↑X = 1 + r
  have := P (2 * X) (1 + r); replace up := up r
  --> this : 0 ≤ pl ![2 * X, L, L] (1 + r)
  --> up : (TF mag * TF 1 ^ r * TF mag * TF 1 ^ r).trace ≤ d * (m * Λ) ^ r
  grw [← pl_eq (2 * X) L L (by simp; omega), Z3_eq, ← (H.tr _).1] at up; grw [← (div_le_iff₀ p).2 b, e]
  --> up : ↑↑L * ↑↑L * pl ![2 * X, L, L] (1 + r) * Λ ^ ↑(2 * X) ≤ d * (m * Λ) ^ r
  --> ⊢ pl ![2 * X, L, L] (1 + r) ≤ d / (↑↑L * ↑↑L * m * Λ) * (m / Λ) ^ (1 + r)
  refine le_of_mul_le_mul_right (le_trans (by linarith) (up.trans_eq ?_)) (show 0 < L * L * Λ ^ ((2 * X : ℕ+) : ℕ) by positivity)
  --> ⊢ d * (m * Λ) ^ r = d / (↑↑L * ↑↑L * m * Λ) * (m / Λ) ^ (1 + r) * (↑↑L * ↑↑L * Λ ^ ↑(2 * X))
  simp [e, div_pow]; field_simp; /-> ⊢ d * m * Λ * (m * Λ) ^ r * Λ ^ (1 + r) = d * m ^ (1 + r) * Λ ^ (2 * (1 + r)) -/ ring

end
end IS
end

section -- A.Inst

namespace IS
noncomputable section
variable [FF]
def n_0 : Free  where
  W := Numerics.W_0
  own := Numerics.own_0
  ND := 9
  ent := Numerics.ent_0
  dg := Numerics.dg_0
  ns := Numerics.ns_0
  op := Numerics.op_0
  PN := Numerics.PN_0
  po := Numerics.po_0
  lim := Numerics.lim_0
  bf := Numerics.bf_0
  E0 := Numerics.E0_0
  bo := Numerics.bo_0
  JZ := 5
  ef := Numerics.ef_0
  EB := Numerics.EB_0
  W_ := Numerics.W_0.eq_def
  dg_ := Numerics.dg_0.eq_def
  ns_ := Numerics.ns_0.eq_def
  op_ := .inl Numerics.op_0.eq_def
  PN_ := Numerics.PN_0.eq_def
  bf_ := Numerics.bf_0.eq_def
  E0_ := Numerics.E0_0.eq_def
  EB_ := Numerics.EB_0.eq_def
  rp := Numerics.rp_0
  rp_ := Numerics.rp_0.eq_def
  ef_ := Numerics.ef_0.eq_def
def n_1 : Lin n_0.toSto n_0.toSto where
  W := Numerics.W_1
  own := Numerics.own_1
  ND := 10
  ent := Numerics.ent_1
  dg := Numerics.dg_1
  ns := Numerics.ns_1
  op := Numerics.op_1
  PN := Numerics.PN_1
  po := Numerics.po_1
  lim := Numerics.lim_1
  bf := Numerics.bf_1
  E0 := Numerics.E0_1
  bo := Numerics.bo_1
  JZ := 14
  ef := Numerics.ef_1
  EB := Numerics.EB_1
  W_ := Numerics.W_1.eq_def
  dg_ := Numerics.dg_1.eq_def
  ns_ := Numerics.ns_1.eq_def
  op_ := .inr Numerics.op_1.eq_def
  PN_ := Numerics.PN_1.eq_def
  bf_ := Numerics.bf_1.eq_def
  E0_ := Numerics.E0_1.eq_def
  EB_ := Numerics.EB_1.eq_def
  term := Numerics.term_1
  la := Numerics.la_1
  term_ := Numerics.term_1.eq_def
  la_ := Numerics.la_1.eq_def
  ent_ := Numerics.ent_1.eq_def
  ef_ := Numerics.ef_1.eq_def
def n_2 : Mult n_1.toSto n_1.toSto where
  W := Numerics.W_2
  own := Numerics.own_2
  ND := 11
  ent := Numerics.ent_2
  dg := Numerics.dg_2
  ns := Numerics.ns_2
  op := Numerics.op_2
  PN := Numerics.PN_2
  po := Numerics.po_2
  lim := Numerics.lim_2
  bf := Numerics.bf_2
  E0 := Numerics.E0_2
  bo := Numerics.bo_2
  JZ := 19
  ef := Numerics.ef_2
  EB := Numerics.EB_2
  W_ := Numerics.W_2.eq_def
  dg_ := Numerics.dg_2.eq_def
  ns_ := Numerics.ns_2.eq_def
  op_ := .inr Numerics.op_2.eq_def
  PN_ := Numerics.PN_2.eq_def
  bf_ := Numerics.bf_2.eq_def
  E0_ := Numerics.E0_2.eq_def
  EB_ := Numerics.EB_2.eq_def
  tail := Numerics.tail_2
  mid := Numerics.mid_2
  acc := Numerics.acc_2
  ED := Numerics.ED_2
  eg := Numerics.eg_2
  es := Numerics.es_2
  eo := Numerics.eo_2
  e1 := Numerics.e1_2
  ew := Numerics.ew_2
  eb := Numerics.eb_2
  ec := Numerics.ec_2
  tail_ := Numerics.tail_2.eq_def
  mid_ := Numerics.mid_2.eq_def
  acc_ := Numerics.acc_2.eq_def
  ED_ := Numerics.ED_2.eq_def
  ent_ := Numerics.ent_2.eq_def
  es_ := Numerics.es_2.eq_def
  eo_ := Numerics.eo_2.eq_def
  e1_ := Numerics.e1_2.eq_def
  ew_ := Numerics.ew_2.eq_def
  eb_ := Numerics.eb_2.eq_def
  ec_ := Numerics.ec_2.eq_def
  ef_ := Numerics.ef_2.eq_def

-- Left out here: 17 repetitive declarations (n_3, n_4, n_5, …, n_19).
def n_sz : Sca n_2.toSto n_2.toSto where
  rd := Numerics.rd_sz
  pd := Numerics.pd_sz
  pp := Numerics.pp_sz
  bd := Numerics.bd_sz
  de := Numerics.de_sz
  dt := Numerics.dt_sz
  JA := 18
  JZ := 18
  sc := Numerics.sc_sz
  rd_ := Numerics.rd_sz.eq_def
  pd_ := Numerics.pd_sz.eq_def
  pp_ := Numerics.pp_sz.eq_def
  bd_ := Numerics.bd_sz.eq_def
  de_ := Numerics.de_sz.eq_def
  dt_ := Numerics.dt_sz.eq_def
  sc_ := Numerics.sc_sz.eq_def
def n_s0 : Sca n_3.toSto n_3.toSto where
  rd := Numerics.rd_s0
  pd := Numerics.pd_s0
  pp := Numerics.pp_s0
  bd := Numerics.bd_s0
  de := Numerics.de_s0
  dt := Numerics.dt_s0
  JA := 22
  JZ := 22
  sc := Numerics.sc_s0
  rd_ := Numerics.rd_s0.eq_def
  pd_ := Numerics.pd_s0.eq_def
  pp_ := Numerics.pp_s0.eq_def
  bd_ := Numerics.bd_s0.eq_def
  de_ := Numerics.de_s0.eq_def
  dt_ := Numerics.dt_s0.eq_def
  sc_ := Numerics.sc_s0.eq_def
def n_s1 : Sca n_7.toSto n_8.toSto where
  rd := Numerics.rd_s1
  pd := Numerics.pd_s1
  pp := Numerics.pp_s1
  bd := Numerics.bd_s1
  de := Numerics.de_s1
  dt := Numerics.dt_s1
  JA := 31
  JZ := 32
  sc := Numerics.sc_s1
  rd_ := Numerics.rd_s1.eq_def
  pd_ := Numerics.pd_s1.eq_def
  pp_ := Numerics.pp_s1.eq_def
  bd_ := Numerics.bd_s1.eq_def
  de_ := Numerics.de_s1.eq_def
  dt_ := Numerics.dt_s1.eq_def
  sc_ := Numerics.sc_s1.eq_def
def n_fa : Fine n_10.toSto where
  fq := Numerics.fq_fa
  JA := 35
  ff := Numerics.ff_fa
  fi := Numerics.fi_fa
  fq_ := Numerics.fq_fa.eq_def
  ff_ := Numerics.ff_fa.eq_def
  fi_ := Numerics.fi_fa.eq_def
def n_fM : Fine n_1.toSto where
  fq := Numerics.fq_fM
  JA := 5
  ff := Numerics.ff_fM
  fi := Numerics.fi_fM
  fq_ := Numerics.fq_fM.eq_def
  ff_ := Numerics.ff_fM.eq_def
  fi_ := Numerics.fi_fM.eq_def
set_option maxRecDepth 9999 in
theorem nps : n_sz.JA = 18 ∧ n_sz.JZ = 18 ∧ n_s0.JA = 22 ∧ n_s0.JZ = 22 ∧ n_s1.JA = 31 ∧ n_s1.JZ = 32 ∧ n_fa.JA = 35 ∧ n_fM.JA = 5 := ⟨rfl,rfl,rfl,rfl,rfl,rfl,rfl,rfl⟩

end
end IS
end

section -- A.Two

/-! A corner transfer matrix certificate bounds the partition function of a torus, to second order in its residuals. -/
open Finset Matrix Kronecker
set_option maxHeartbeats 300000
namespace IS
structure GP where
  (m k : ℕ) (α ε θ B : ℚ)
structure CP where
  (u y y1 dl : Q) (r s : ℕ → Q)
def CP.tt (P : CP) (ν : Q) (k : ℕ) := if k = 0 then P.y * P.y else if k = 1 then P.y * P.y1 else P.y1 * (ν ^ (k - 2) * P.y1)
abbrev CP.OK (P : CP) (ν μ : Q) (n : ℕ) := P.r 1 + P.r 0 * P.u ≤ P.s 0 ∧
  ∀ j < n, P.u * P.s j + (P.tt ν j + P.dl * (μ ^ j * P.dl)) ≤ P.s (j + 1) ∧ P.r (j + 1) * P.u + P.s (j + 1) ≤ P.r (j + 2)
structure Par extends CP where
  (d : CP) (z s0 s1 n1 w m a na nm nn ta ρ sE rE eE sT rT out : Q)
  (e eb ea φ : ℕ → Q) (θ : ℕ → ℚ)
  (α ε α' ε' θ0 θ2 F0 G cE cT : ℚ)
  (g0 g1 g2 gL : GP) (n : ℕ)
abbrev Tem (α ε θ : ℚ) := 0 ≤ θ ∧ θ + 2 * ε < 1 ∧ 2 * α ≤ ε ∧ 4 * α ≤ ε * (1 - θ - 2 * α)
abbrev trb (ε θ B : ℚ) (k n : ℕ) := (1 + ε) ^ n + θ ^ (n - k) * (B - (1 - ε) ^ k)
abbrev GP.Next (g h : GP) := h.k = g.m ∧ g.k ≤ h.m ∧ trb g.ε g.θ g.B g.k h.m ≤ h.B ∧ h.B ≤ (1 - 2 * h.α) ^ g.m + h.θ ^ g.m
def GP.cyl (g : GP) (j : ℕ) := (1 + g.ε) ^ j * (1 + g.α)
abbrev LinC (n : ℕ) (α B c : ℚ) (W x v a b s r e : Q) :=
  (0 < n ∧ 0 ≤ c ∧ 2 * α ≤ 1 ∧ B ^ 2 - (1 - 2 * α) ^ (2 * n * 2) ≤ 2 * (c * (W ^ n).c) ^ 2) ∧
  (Small s ∧ ∀ k < 6 * n + 1, a + k * (b + k * r) ≤ s ∧ (1 + s + s) * (db W x v (6 * n + k) + (s + s) ^ 2) ≤ r) ∧
  (1 + s + s) * (db W x (.k c) (6 * n) + (6 * n : ℕ) * ((6 * n : ℕ) * r + a * b)) ≤ e
namespace Par
variable (P : Par)
abbrev L := 6 * P.n
abbrev V := (P.r 0).c ^ 2 + 2 * (P.r 1).c ^ 2 + (P.r 2).c ^ 2
def c0 (m : ℕ) := trb P.ε P.θ0 P.F0 2 m
def c1 (m : ℕ) := (1 - 2 * P.α) ^ m
def c2 (m : ℕ) := trb P.ε P.θ2 ((P.na.c ^ 2) ^ 2 * P.F0) 2 m
abbrev Ring (g : GP) := Even g.m ∧ 2 ≤ g.m ∧ P.c0 g.m ≤ 1 + g.α ∧ 1 - g.α ≤ P.c1 g.m ∧ P.c2 g.m ≤ 1 + g.α ∧
  0 ≤ g.θ ∧ g.θ + 2 * g.ε < 1 ∧ 2 * g.α ≤ g.ε ∧ P.c2 g.m - g.θ * P.c1 g.m ≤ (1 + g.ε) * (P.c1 g.m - g.θ * P.c0 g.m)
def νm := P.nm.set (1 + 1 / 2 ^ 16)
def xb (j : ℕ) := (P.w * (P.νm ^ j * P.w)).set (1 + P.α')
def vb := (P.m ^ 3 * P.νm ^ (P.L - 3)).set (1 + P.gL.α)
def Wb (j : ℕ) := wb (P.ea j) P.ε' (P.θ j)
def σ := (2 * (P.L + 2) ^ 2 : ℕ) * P.ρ
def xr (i j : ℕ) := if i = 0 then P.xb j * P.r j else P.e j
def Rb (n j : ℕ) := (1 + P.σ + P.σ) * (.k (9801 / 9800) * P.Wb j ^ (n - 2) * (P.xr n j * P.xr (n - 1) j) + (P.σ + P.σ) ^ 2)
structure OK : Prop where
  r : P.toCP.OK P.nn P.nm 2
  s : P.d.OK P.nn P.nm P.L
  x : ∀ j < P.L + 2, .k (99 / 70) * ((P.ea j).set (1 + P.ε') * P.xb j) * (P.eb j * P.d.r j) ≤ .k (99 / 70) * P.e j
  a : 4 * (P.z.c + P.s0.c + P.s1.c) + P.V ≤ P.α ∧ P.α ≤ P.α' ∧ 2 * P.α ≤ 1 ∧ P.ε ≤ 1 / 2 ^ 15
  t : Tem P.α P.ε P.θ0 ∧ Tem P.α P.ε P.θ2
  g0 : P.Ring P.g0 ∧ 3 ≤ P.g0.m ∧ P.g0.k = 2 ∧ (P.a ^ 3 * P.na ^ (P.g0.m - 3)).c ^ 2 ≤ P.g0.B
  g1 : P.Ring P.g1 ∧ P.g0.Next P.g1
  g2 : P.Ring P.g2 ∧ P.g0.Next P.g2
  gL : P.Ring P.gL ∧ P.g1.Next P.gL
  m : P.g2.m = 2 * P.n ∧ P.gL.m = P.L ∧ 0 < P.n
  e : ∀ j < P.L + 2, Tem P.α' P.ε' (P.θ j) ∧ P.g1.cyl j ≤ (1 - 2 * P.α') ^ P.g1.m + P.θ j ^ P.g1.m
  θ : ∀ j < 3, P.θ j = P.θ 0
  G : P.V / (1 - P.θ 0) + P.L * (4 * ((1 + P.ε') ^ P.L * P.ε' ^ 2 * (1 + P.α))) ≤ P.G ∧
    P.α + P.L * (2 * P.α + P.G) ≤ P.α' ∧ 0 ≤ P.G ∧ P.θ 0 < 1
  d0 : P.z ≤ P.ρ ∧ P.s0 ≤ P.ρ ∧ P.s1 + P.s0 ≤ P.φ 0 ∧ Small P.σ
  φ : ∀ n < P.L + 1, P.φ n ≤ P.ρ
  d : ∀ n < P.L, P.Rb n n ≤ P.ρ ∧ P.Rb n (n + 1) ≤ P.ρ ∧ P.φ n + P.Rb n (n + 2) + P.Rb n n ≤ P.φ (n + 1)
  lE : ∀ k < 2, LinC P.n P.α' (P.g2.cyl (P.L + k)) P.cE (P.Wb (P.L + k)) (P.xb (P.L + k)) ((P.ea (P.L + k) * P.xb (P.L + k) + P.xb (P.L + k)).set (1 / 1000)) P.σ
    ((2 * P.L + 2 : ℕ) * P.ρ) P.sE P.rE P.eE
  lT : LinC P.n P.gL.α (trb P.g2.ε P.g2.θ P.g2.B P.g2.k P.L) P.cT (wb P.ta P.gL.ε P.gL.θ) P.vb
    ((P.ta * P.vb + P.vb).set (1 / 1000)) (P.eE + P.L * ((2 * P.L + 2 : ℕ) * P.ρ)) (P.eE + P.eE + P.L * P.φ P.L) P.sT P.rT
    (P.out - P.L * (P.eE + P.eE + P.L * P.φ P.L))
  f : 4 * P.gL.α ≤ (1 / 1000) ^ 2 ∧ P.g2.k ≤ P.L ∧ 4 * P.α' ≤ (1 / 1000) ^ 2
end Par

noncomputable section
lemma Bd.set {E F : Type} [AddCommGroup E] [AddCommGroup F] [JM E F] {p : AddGroupSeminorm F} {X : E} {a : Q} {c : ℚ}
    (h : Bd p X a) (k : p (co 0 X) ≤ (c : ℝ)) : Bd p X (a.set c) := all4.2 ⟨k, (all4.1 h).2⟩
lemma qle {a b : ℚ} (h : a ≤ b) : (a : ℝ) ≤ b := mod_cast h
lemma sum_d2 {s : ℕ → ℝ} {θ V τ G : ℝ} {L : ℕ} (t0 : 0 ≤ θ) (t1 : θ < 1) (v : 0 ≤ V) (t : 0 ≤ τ)
    (g : V / (1 - θ) + L * τ ≤ G) (h : ∀ n ≤ L, |d2 s n| ≤ θ ^ n * V + τ) (j : ℕ) (l : j ≤ L) :
    |s (j + 1) - s 1 - j * (s 1 - s 0)| ≤ j * G := by
  have t1 := sub_pos.2 t1
  --> t1 : 0 < 1 - θ
  obtain ⟨V, w, rfl⟩ : ∃ W ≥ 0, V = W * (1 - θ) := ⟨V / (1 - θ), by positivity, by field_simp⟩
  rw [mul_div_cancel_right₀ _ t1.ne'] at g
  --> g : V + ↑L * τ ≤ G
  refine And.left (b := |s (j + 1) - s j - (s 1 - s 0)| ≤ V * (1 - θ ^ j) + j * τ) ?_
  --> ⊢ |s (j + 1) - s 1 - ↑j * (s 1 - s 0)| ≤ ↑j * G ∧ |s (j + 1) - s j - (s 1 - s 0)| ≤ V * (1 - θ ^ j) + ↑j * τ
  induction j with
  --> l : 0 ≤ L
  --> ⊢ |s (0 + 1) - s 1 - ↑0 * (s 1 - s 0)| ≤ ↑0 * G ∧ |s (0 + 1) - s 0 - (s 1 - s 0)| ≤ V * (1 - θ ^ 0) + ↑0 * τ
  | zero => simp
  | succ j ih =>
    --> ih : j ≤ L → |s (j + 1) - s 1 - ↑j * (s 1 - s 0)| ≤ ↑j * G ∧ |s (j + 1) - s j - (s 1 - s 0)| ≤ V * (1 - θ ^ j) + ↑j * τ
    --> l : j + 1 ≤ L
    --> ⊢ |s (j + 1 + 1) - s 1 - ↑(j + 1) * (s 1 - s 0)| ≤ ↑(j + 1) * G ∧ |s (j + 1 + 1) - s (j + 1) - (s 1 - s 0)| ≤ V * (1 - θ ^ (j + 1)) + ↑(j + 1) * τ
    have a := ih (by omega); have b := h j (by omega)
    --> a : |s (j + 1) - s 1 - ↑j * (s 1 - s 0)| ≤ ↑j * G ∧ |s (j + 1) - s j - (s 1 - s 0)| ≤ V * (1 - θ ^ j) + ↑j * τ
    --> b : |d2 s j| ≤ θ ^ j * (V * (1 - θ)) + τ
    have : 0 ≤ V * θ ^ (j + 1) := by positivity
    grw [← l] at g
    --> g : V + ↑(j + 1) * τ ≤ G
    simp only [abs_le, d2, pow_succ, add_assoc, Nat.reduceAdd] at a b this ⊢; push_cast at g ⊢
    --> a : (-(↑j * G) ≤ s (j + 1) - s 1 - ↑j * (s 1 - s 0) ∧ s (j + 1) - s 1 - ↑j * (s 1 - s 0) ≤ ↑j * G) ∧ -(V * (1 - θ ^ j) + ↑j * τ) ≤ s (j + 1) - s j - (s 1 - s 0) ∧ s (j + 1) - s j - (s 1 - s 0) ≤ V * (1 - θ ^ j) + ↑j * τ
    --> b : -(θ ^ j * (V * (1 - θ)) + τ) ≤ s (j + 2) - 2 * s (j + 1) + s j ∧ s (j + 2) - 2 * s (j + 1) + s j ≤ θ ^ j * (V * (1 - θ)) + τ
    --> this : 0 ≤ V * (θ ^ j * θ);  g : V + (↑j + 1) * τ ≤ G
    --> ⊢ (-((↑j + 1) * G) ≤ s (j + 2) - s 1 - (↑j + 1) * (s 1 - s 0) ∧ s (j + 2) - s 1 - (↑j + 1) * (s 1 - s 0) ≤ (↑j + 1) * G) ∧ -(V * (1 - θ ^ j * θ) + (↑j + 1) * τ) ≤ s (j + 2) - s (j + 1) - (s 1 - s 0) ∧ s (j + 2) - s (j + 1) - (s 1 - s 0) ≤ V * (1 - θ ^ j * θ) + (↑j + 1) * τ
    refine ⟨⟨?_, ?_⟩, ?_, ?_⟩ <;> grind
variable {ι D : Type} [Fintype ι] [DecidableEq ι] [Fintype D] [DecidableEq D]
lemma Mom.mono {A : Matrix ι ι ℝ} {x α β} (h : Mom A x α) (l : α ≤ β) : Mom A x β :=
  ⟨h.s, by linarith [h.m0], by linarith [h.m1], by linarith [h.m2]⟩
lemma Mom.nrm {A : Matrix ι ι ℝ} {x} {α : ℚ} (h : Mom A x α) : nrm x ≤ (1 + α : ℚ) := by
  have := h.m0; rw [mo_zero] at this; push_cast; /-> this : IS.nrm x ^ 2 ≤ 1 + ↑α  ⊢ IS.nrm x ≤ 1 + ↑α -/ nlinarith [h.pos]
lemma Mom.tem {A : Matrix ι ι ℝ} {x} {α ε θ : ℚ} (h : Mom A x α) (t : Tem α ε θ) : Temple A x α ε θ := by
  rw [Tem] at t; rify at t
  --> t : 0 ≤ ↑θ ∧ ↑θ + 2 * ↑ε < 1 ∧ 2 * ↑α ≤ ↑ε ∧ 4 * ↑α ≤ ↑ε * (1 - ↑θ - 2 * ↑α)
  obtain ⟨a, b, c, d⟩ := t
  --> a : 0 ≤ ↑θ;  b : ↑θ + 2 * ↑ε < 1;  c : 2 * ↑α ≤ ↑ε;  d : 4 * ↑α ≤ ↑ε * (1 - ↑θ - 2 * ↑α)
  have p := h.pos
  --> p : 0 ≤ ↑α
  have : (0 : ℝ) ≤ ε := by linarith
  refine ⟨a, b, c, ?_⟩
  --> ⊢ mo A x 2 - ↑θ * mo A x 1 ≤ (1 + ↑ε) * (mo A x 1 - ↑θ * mo A x 0)
  grw [h.m0, ← h.m1, h.m2]
  --> ⊢ 1 + ↑α - ↑θ * (1 - ↑α) ≤ (1 + ↑ε) * (1 - ↑α - ↑θ * (1 + ↑α))
  have : (α * θ : ℝ) ≤ α := by nlinarith
  nlinarith
lemma Bd.lin {A : Matrix ι ι R} {x n W' u v a b s r e c} {α B : ℚ} (h : Bd opn (W A) W') (k : LinC n α B c W' u ((v * u + u).set (1 / 1000)) a b s r e)
    (sy : Aᵀ = A) (hx : Bd nrm x u) (hr : Bd opn A v) (f : 4 * α ≤ (1 / 1000) ^ 2) (g : Mom (co 0 A) (co 0 x) α)
    (t : (A ^ (2 * n)).trace.c ≤ B) (h0 : Sb (mo A x (6 * n) - 1) a) (h1 : Sb (mo A x (6 * n + 1) - mo A x (6 * n)) b) :
    Sb ((A ^ (6 * n)).trace - 1 - (6 * n : ℕ) * (mo A x (6 * n + 1) - mo A x (6 * n))) e :=
  have hr := ((hr.mv hx).sub hx).set (c := 1 / 1000) (le_sq (by
    --> ⊢ nrm ((co 0) (A *ᵥ x - x)) ^ 2 ≤ ↑(1 / 1000) ^ 2
    grw [← Rat.cast_pow, ← f]; push_cast; grw [← g.res]; apply le_of_eq; congr 2; ext; /-> x✝ : ι  ⊢ (co 0) (A *ᵥ x - x) x✝ = ((co 0) A *ᵥ (co 0) x - (co 0) x) x✝ -/ simp [mulVec, dotProduct]))
  (linear (h.hankel sy hx hr) (h.trace sy hx g (by simpa [← c_pow, Matrix.trace] using t) k.1) h0 h1 k.2.1).le k.2.2
lemma c_tr (A : Matrix ι ι R) (n : ℕ) : (trace (A ^ n)).c = trace (R := ℝ) (n := ι) (co 0 A ^ n) := by
  simp [← c_pow, trace]
lemma c_EE (N : D → Matrix ι ι R) : co (F := Matrix _ _ ℝ) 0 (EE N) = EE fun s => co 0 (N s) := by
  ext; /-> i✝ j✝ : ι × ι  ⊢ (co 0) (EE N) i✝ j✝ = EE (fun s => (co 0) (N s)) i✝ j✝ -/ simp [EE, Matrix.sum_apply]
lemma Nu.set {N : D → Matrix ι ι R} {ν ε θ} (h : Nu N ν) (g : Gap (co 0 (EE N)) ε θ) (e : ε ≤ 1 / 2 ^ 15) :
    Nu N (ν.set (1 + 1 / 2 ^ 16)) :=
  all4.2 ⟨by grw [← c_EE, g.op, e, Real.sqrt_le_iff]; norm_num, (all4.1 h).2⟩
lemma opn_sub (A : Matrix ι ι ℝ) (e : D ≃ ι) : opn (A.submatrix e e) ≤ opn A := opn_le (by positivity) fun x => by
  --> ⊢ nrm (A.submatrix ⇑e ⇑e *ᵥ x) ≤ opn A * nrm x
  grw [submatrix_mulVec_equiv, nrm_comp _ e.injective, opn_vec, nrm_comp _ e.symm.injective]
structure Chain {κ} [Fintype κ] [DecidableEq κ] (N : D → Matrix κ κ R) (Z : Matrix κ ι R) (M V : D → Matrix ι ι R) (w : Matrix ι ι R) (r0 r1 u y dl : Q) : Prop where
  sn : ∀ s, (N s)ᵀ = N s
  sm : ∀ s, (M s)ᵀ = M s
  r0 : FB (mps N Z 0 - mps M w 0) r0
  r1 : FB (mps N Z 1 - mps M w 1) r1
  u : Bd opn (hc V) u
  y : Bd s4 (hc (YY N Z V)) y
  dl : FB (YY M w V) dl
lemma Chain.res {κ} [Fintype κ] [DecidableEq κ] {N M V : D → _} {Z : Matrix κ ι R} {w r0 r1 u y dl ν μ n} {P : CP} (C : Chain N Z M V w r0 r1 u y dl)
    (o : P.OK ν μ n) (e : r0 ≤ P.r 0 ∧ r1 ≤ P.r 1 ∧ u ≤ P.u ∧ y ≤ P.y ∧ dl ≤ P.dl) (nn : Nu N ν) (nm : Nu M μ)
    (y1 : Bd s4 (hc fun p : D × D => N p.1 * YY N Z V p.2) P.y1) : ∀ j < n + 2, FB (mps N Z j - mps M w j) (P.r j) := by
  have u := C.u.le e.2.2.1; have y := C.y.le e.2.2.2.1; have r0 := Bd.le C.r0 e.1; have r1 : FB _ _ := Bd.le C.r1 e.2.1
  --> C : Chain N Z M V w r0✝ r1✝ u✝ y✝ dl;  e : r0✝ ≤ P.r 0 ∧ r1✝ ≤ P.r 1 ∧ u✝ ≤ P.u ∧ y✝ ≤ P.y ∧ dl ≤ P.dl
  --> u : Bd opn (hc V) P.u;  y : Bd s4 (hc (YY N Z V)) P.y
  --> r0 : Bd nrm (fv (mps N Z 0 - mps M w 0)) (P.r 0);  r1 : FB (mps N Z 1 - mps M w 1) (P.r 1)
  have T : ∀ k, FB (mid N (YY N Z V) k) (P.tt ν k)
    | 0 => by simpa [CP.tt] using nn.mid y 0
    | 1 => ((y.s4t.pair y1 s4_s4).comp _ ((Equiv.refl D).prodCongr ((Equiv.funUnique (Fin 1) D).prodCongr (.refl D))).injective :).eq fun _ => by simp [mid, word, pr]
    | k + 2 => ((nn.mid y1 k).comp (fun p : D × D × (_ × D) × D => ((p.2.1, p.1), p.2.2.1.1, p.2.2.1.2, p.2.2.2))
        (by inj) |>.comp _ ((Equiv.refl D).prodCongr ((hd2 D D _).trans ((Equiv.refl D).prodCongr ((lst D k).prodCongr (.refl D))))).injective :).eq fun _ => by
      --> k : ℕ;  x✝ : D × (Fin (k + 1 + 1) → D) × D
      --> ⊢ mid N (YY N Z V) (k + 2) x✝ = ((mid N (fun p => N p.1 * YY N Z V p.2) k ∘ fun p => ((p.2.1, p.1), p.2.2.1.1, p.2.2.1.2, p.2.2.2)) ∘ ⇑((Equiv.refl D).prodCongr ((hd2 D D (k + 1)).trans ((Equiv.refl D).prodCongr ((lst D k).prodCongr (Equiv.refl D)))))) x✝
      rw [mid, word_succ, word_last]; /-> ⊢ (YY N Z V x✝.1)ᵀ * (N (x✝.2.1 0) * (word N (Fin.init (Fin.tail x✝.2.1)) * N (Fin.tail x✝.2.1 (Fin.last k))) * YY N Z V x✝.2.2) = … -/ simp [mid, C.sn, Matrix.mul_assoc]
  --> T : ∀ (k : ℕ), FB (mid N (YY N Z V) k) (P.tt ν k)
  rintro (_ | j) l; /-> l : 0 < n + 2  ⊢ FB (mps N Z 0 - mps M w 0) (P.r 0) -/ exact r0
  --> j : ℕ;  l : j + 1 < n + 2  ⊢ FB (mps N Z (j + 1) - mps M w (j + 1)) (P.r (j + 1))
  refine And.right (a := FB (side N Z V j - side M w V j) (P.s j)) ?_
  --> ⊢ FB (side N Z V j - side M w V j) (P.s j) ∧ FB (mps N Z (j + 1) - mps M w (j + 1)) (P.r (j + 1))
  induction j with
  --> l : 0 + 1 < n + 2
  --> ⊢ FB (side N Z V 0 - side M w V 0) (P.s 0) ∧ FB (mps N Z (0 + 1) - mps M w (0 + 1)) (P.r (0 + 1))
  | zero => exact ⟨Bd.le (((r1.sub (res_step u r0)).comp _ (lst ..).symm.injective).eq fun i => by
      --> i : (Fin 0 → D) × D
      --> ⊢ (side N Z V 0 - side M w V 0) i = ((mps N Z 1 - mps M w 1 - fun s => (mps N Z (0 + 1) - mps M w (0 + 1)) s - (side N Z V 0 - side M w V 0) ((lst D 0) s)) ∘ ⇑(lst D 0).symm) i
      simp only [Function.comp, Pi.sub_apply, sub_sub_cancel, Equiv.apply_symm_apply]) o.1, r1⟩
  | succ j ih =>
    --> ih : j + 1 < n + 2 → FB (side N Z V j - side M w V j) (P.s j) ∧ FB (mps N Z (j + 1) - mps M w (j + 1)) (P.r (j + 1))
    --> l : j + 1 + 1 < n + 2
    --> ⊢ FB (side N Z V (j + 1) - side M w V (j + 1)) (P.s (j + 1)) ∧ FB (mps N Z (j + 1 + 1) - mps M w (j + 1 + 1)) (P.r (j + 1 + 1))
    obtain ⟨s, r⟩ := ih (by omega); obtain ⟨a, b⟩ := o.2 j (by omega)
    --> s : FB (side N Z V j - side M w V j) (P.s j)
    --> r : FB (mps N Z (j + 1) - mps M w (j + 1)) (P.r (j + 1))
    --> a : P.u * P.s j + (P.tt ν j + P.dl * (μ ^ j * P.dl)) ≤ P.s (j + 1)
    --> b : P.r (j + 1) * P.u + P.s (j + 1) ≤ P.r (j + 2)
    replace s : FB _ _ := Bd.le (side_step C.sn C.sm u s ((T j).sub (nm.mid (C.dl.hc.fs.le e.2.2.2.2) j))) a
    --> s : FB (side N Z V (j + 1) - side M w V (j + 1)) (P.s (j + 1))
    exact ⟨s, Bd.le (((res_step u r).add (s.comp _ (lst ..).injective)).eq fun _ => (sub_add_cancel _ _).symm) b⟩
def zz (a : Ten D R) (M : D → Matrix ι ι R) (w : Matrix ι ι R) (j : ℕ) := mo (ET a M j) (fv (mps M w j))
def res (a : Ten D R) (M : D → Matrix ι ι R) (w : Matrix ι ι R) (j : ℕ) := mps (st a M) (ZZ M w) j - mps M w j
structure Gaps (P : Par) (a : Ten D R) (M : D → Matrix ι ι R) : Prop where
  fm : FB M P.m
  fa : FB (unc a) P.a
  na : Nu (unc a) P.na
  nm : Nu M P.nm
  nn : Nu (st a M) P.nn
  e0 : Gap0 (co 0 (EE M)) P.θ0
  e2 : Gap0 (co 0 (EE (st a M))) P.θ2
  t0 : Gap0 (co 0 (TT a P.g0.m)) P.g0.θ
  f0 : nrm (co 0 (ringv M 2)) ^ 2 ≤ (P.F0 : ℝ)
  ea : ∀ j < P.L + 2, Bd opn (ET a M j) (P.ea j)
  ta : Bd opn (TT a P.L) P.ta
structure Cert (P : Par) (a : Ten D R) (M : D → Matrix ι ι R) (w : Matrix ι ι R) : Prop extends Gaps P a M where
  ok : P.OK
  sa : Sy a
  sm : ∀ s, (M s)ᵀ = M s
  sw : wᵀ = w
  z : Sb (zz a M w 0 0 - 1) P.z
  s0 : Sb (zz a M w 1 0 - zz a M w 0 0) P.s0
  s1 : Sb (zz a M w 1 1 - zz a M w 1 0) P.s1
  r (j) (l : j < 4 := by omega) : FB (res a M w j) (P.r j)
  e : ∀ j < P.L + 2, Bd nrm (ET a M j *ᵥ fv (res a M w j)) (P.eb j * P.d.r j)
  fw : Bd fro w P.w
namespace Cert
variable {P : Par} {a : Ten D R} {M : D → Matrix ι ι R} {w : Matrix ι ι R} (C : Cert P a M w)
local notation "Z" => zz a M w
include C
lemma zs (i j) : Z i j = Z j i := ET_flip C.sa C.sm C.sw ..
lemma rs (j) : fv (res a M w j) = ET a M j *ᵥ fv (mps M w j) - fv (mps M w j) := by rw [ET_mps C.sm C.sw]; /-> ⊢ fv (res a M w j) = fv (mps (st a M) (ZZ M w) j) - fv (mps M w j) -/ rfl
lemma st' (j) : (co 0 (ET a M j) : Matrix _ _ ℝ)ᵀ = co 0 (ET a M j) := congr(co 0 $(ET_t C.sa C.sm))
lemma rn (j) : nrm (co 0 (fv (res a M w j))) ^ 2 = d2 (fun i => (Z j i).c) 0 := by
  simp only [zz, c_mo]; rw [← mo_res (C.st' j), mo_zero, C.rs]; congr 2; ext; /-> x✝ : (Fin j → D) × ι × ι  ⊢ (co 0) (ET a M j *ᵥ fv (mps M w j) - fv (mps M w j)) x✝ = ((co 0) (ET a M j) *ᵥ (co 0) (fv (mps M w j)) - (co 0) (fv (mps M w j))) x✝ -/ simp [mulVec, dotProduct]
lemma rq {j q} (h : FB (res a M w j) q) : 0 ≤ d2 (fun i => (Z j i).c) 0 ∧ d2 (fun i => (Z j i).c) 0 ≤ q.c ^ 2 :=
  C.rn j ▸ ⟨sq_nonneg _, pow_le_pow_left₀ (by positivity) (h 0) 2⟩
lemma L6 : 6 ≤ P.L := by have := C.ok.m; rw [Par.L]; /-> this : P.g2.m = 2 * P.n ∧ P.gL.m = P.L ∧ 0 < P.n  ⊢ 6 ≤ 6 * P.n -/ omega
lemma base (j i) (k : j < 3 := by omega) (l : i < 3 := by omega) : 1 - P.α ≤ (Z j i).c ∧ (Z j i).c ≤ 1 + P.α := by
  have z := abs_le.1 (C.z 0); have s0 := abs_le.1 (C.s0 0); have s1 := abs_le.1 (C.s1 0)
  --> z : -↑(Jet.get P.z 0) ≤ (co 0) (Z 0 0 - 1) ∧ (co 0) (Z 0 0 - 1) ≤ ↑(Jet.get P.z 0)
  --> s0 : -↑(Jet.get P.s0 0) ≤ (co 0) (Z 1 0 - Z 0 0) ∧ (co 0) (Z 1 0 - Z 0 0) ≤ ↑(Jet.get P.s0 0)
  --> s1 : -↑(Jet.get P.s1 0) ≤ (co 0) (Z 1 1 - Z 1 0) ∧ (co 0) (Z 1 1 - Z 1 0) ≤ ↑(Jet.get P.s1 0)
  have r0 := C.rq (C.r 0); have r1 := C.rq (C.r 1); have r2 := C.rq (C.r 2); have o := qle C.ok.a.1
  --> r0 : 0 ≤ d2 (fun i => (Z 0 i).c) 0 ∧ d2 (fun i => (Z 0 i).c) 0 ≤ ↑(P.r 0).c ^ 2
  --> r1 : 0 ≤ d2 (fun i => (Z 1 i).c) 0 ∧ d2 (fun i => (Z 1 i).c) 0 ≤ ↑(P.r 1).c ^ 2
  --> r2 : 0 ≤ d2 (fun i => (Z 2 i).c) 0 ∧ d2 (fun i => (Z 2 i).c) 0 ≤ ↑(P.r 2).c ^ 2
  --> o : ↑(4 * (P.z.c + P.s0.c + P.s1.c) + P.V) ≤ ↑P.α
  have e (i j) := congr($(C.zs i j).c)
  --> e : ∀ (i j : ℕ), (Z i j).c = (Z j i).c
  simp [d2] at z s0 s1 r0 r1 r2 o
  --> z : 1 ≤ (Z 0 0).c + ↑P.z.c ∧ (Z 0 0).c ≤ ↑P.z.c + 1
  --> s0 : (Z 0 0).c ≤ (Z 1 0).c + ↑P.s0.c ∧ (Z 1 0).c ≤ ↑P.s0.c + (Z 0 0).c
  --> s1 : (Z 1 0).c ≤ (Z 1 1).c + ↑P.s1.c ∧ (Z 1 1).c ≤ ↑P.s1.c + (Z 1 0).c
  --> r0 : 0 ≤ (Z 0 2).c - 2 * (Z 0 1).c + (Z 0 0).c ∧ (Z 0 2).c - 2 * (Z 0 1).c + (Z 0 0).c ≤ ↑(P.r 0).c ^ 2
  --> r1 : 0 ≤ (Z 1 2).c - 2 * (Z 1 1).c + (Z 1 0).c ∧ (Z 1 2).c - 2 * (Z 1 1).c + (Z 1 0).c ≤ ↑(P.r 1).c ^ 2
  --> r2 : 0 ≤ (Z 2 2).c - 2 * (Z 2 1).c + (Z 2 0).c ∧ (Z 2 2).c - 2 * (Z 2 1).c + (Z 2 0).c ≤ ↑(P.r 2).c ^ 2
  --> o : 4 * (↑P.z.c + ↑P.s0.c + ↑P.s1.c) + (↑(P.r 0).c ^ 2 + 2 * ↑(P.r 1).c ^ 2 + ↑(P.r 2).c ^ 2) ≤ ↑P.α
  interval_cases i <;> interval_cases j <;> constructor <;> linarith [e 0 1, e 0 2, e 1 2]
lemma mom3 (j) (k : j < 3 := by omega) : Mom (co 0 (ET a M j)) (co 0 (fv (mps M w j))) P.α :=
  ⟨C.st' j, c_mo (ET a M _) _ _ ▸ (C.base j 0).2, c_mo (ET a M _) _ _ ▸ (C.base j 1).1, c_mo (ET a M _) _ _ ▸ (C.base j 2).2⟩
lemma gapN {κ} [Fintype κ] [DecidableEq κ] {N : D → Matrix κ κ R} {Y : Matrix κ ι R} {θ : ℚ} (k) (l : k < 2)
    (g : Gap0 (co 0 (EE N)) θ) (t : Tem P.α P.ε θ) (s : ∀ s, (N s)ᵀ = N s)
    (e : ∀ n, ET a M n ^ k *ᵥ fv (mps M w n) = fv (mps N Y n)) : Gap (co 0 (EE N)) P.ε θ := by
  have H (n) : mo (co 0 (EE N)) (co 0 (vec (Y * Yᵀ))) n = (Z (k + k) n).c := by
    rw [← c_mo, EE_mo, ← e, mo_add (ET_t C.sa C.sm), C.zs]; /-> ⊢ (mo (ET a M n) (fv (mps M w n)) (k + k)).c = (Z n (k + k)).c -/ rfl
  have m : Mom (co 0 (EE N)) (co 0 (vec (Y * Yᵀ))) P.α :=
    ⟨congr(co 0 $(EE_t s)), H _ ▸ (C.base _ 0).2, H _ ▸ (C.base _ 1).1, H _ ▸ (C.base _ 2).2⟩
  exact g.gap m (m.tem t)
lemma gap0 : Gap (co 0 (EE M)) P.ε P.θ0 := C.gapN (Y := w) 0 two_pos C.e0 C.ok.t.1 C.sm (by simp)
lemma gap2 : Gap (co 0 (EE (st a M))) P.ε P.θ2 :=
  C.gapN (Y := ZZ M w) 1 one_lt_two C.e2 C.ok.t.2 (st_t C.sa C.sm) (by simp [ET_mps C.sm C.sw])
lemma e15 : (P.ε : ℝ) ≤ 1 / 2 ^ 15 := by simpa using qle C.ok.a.2.2.2
lemma tt' (j) : (co 0 (TT a j) : Matrix _ _ ℝ)ᵀ = co 0 (TT a j) := congr(co 0 $(TT_t C.sa))
lemma momT {g} (h : P.Ring g) : Mom (co 0 (TT a g.m)) (co 0 (ringv M g.m)) g.α ∧
    Temple (co 0 (TT a g.m)) (co 0 (ringv M g.m)) g.α g.ε g.θ := by
  obtain ⟨e, l, h⟩ := h
  --> e : Even g.m;  l : 2 ≤ g.m
  --> h : P.c0 g.m ≤ 1 + g.α ∧ 1 - g.α ≤ P.c1 g.m ∧ P.c2 g.m ≤ 1 + g.α ∧ 0 ≤ g.θ ∧ g.θ + 2 * g.ε < 1 ∧ 2 * g.α ≤ g.ε ∧ P.c2 g.m - g.θ * P.c1 g.m ≤ (1 + g.ε) * (P.c1 g.m - g.θ * P.c0 g.m)
  rify at h
  --> h : ↑(P.c0 g.m) ≤ 1 + ↑g.α ∧ 1 - ↑g.α ≤ ↑(P.c1 g.m) ∧ ↑(P.c2 g.m) ≤ 1 + ↑g.α ∧ 0 ≤ ↑g.θ ∧ ↑g.θ + 2 * ↑g.ε < 1 ∧ 2 * ↑g.α ≤ ↑g.ε ∧ ↑(P.c2 g.m) - ↑g.θ * ↑(P.c1 g.m) ≤ (1 + ↑g.ε) * (↑(P.c1 g.m) - ↑g.θ * ↑(P.c0 g.m))
  obtain ⟨h0, h1, h2, t0, t1, t2, t3⟩ := h
  --> h0 : ↑(P.c0 g.m) ≤ 1 + ↑g.α;  h1 : 1 - ↑g.α ≤ ↑(P.c1 g.m);  h2 : ↑(P.c2 g.m) ≤ 1 + ↑g.α
  --> t0 : 0 ≤ ↑g.θ;  t1 : ↑g.θ + 2 * ↑g.ε < 1;  t2 : 2 * ↑g.α ≤ ↑g.ε
  --> t3 : ↑(P.c2 g.m) - ↑g.θ * ↑(P.c1 g.m) ≤ (1 + ↑g.ε) * (↑(P.c1 g.m) - ↑g.θ * ↑(P.c0 g.m))
  have e0 (m) : (mo (TT a m) (ringv M m) 0).c = (trace (EE M ^ m)).c := by simp [mo, EE_tr]
  have e1 (m) := congr($(ET_tr C.sa (M := M) (n := 1) (m := m)).c)
  --> e1 : ∀ (m : ℕ), (ET a M 1 ^ m).trace.c = (mo (TT a m) (ringv M m) 1).c
  have e2 (m) : (mo (TT a m) (ringv M m) 2).c = (trace (EE (st a M) ^ m)).c := by
    rw [← mo_add (TT_t C.sa) _ 1 1, pow_one, TT_ring, EE_tr]
  simp only [c_mo, c_tr] at e0 e1 e2
  --> e0 : ∀ (m : ℕ), mo ((co 0) (TT a m)) ((co 0) (ringv M m)) 0 = ((co 0) (EE M) ^ m).trace
  --> e1 : ∀ (m : ℕ), ((co 0) (ET a M 1) ^ m).trace = mo ((co 0) (TT a m)) ((co 0) (ringv M m)) 1
  --> e2 : ∀ (m : ℕ), mo ((co 0) (TT a m)) ((co 0) (ringv M m)) 2 = ((co 0) (EE (st a M)) ^ m).trace
  have n : opn (co 0 (TT a 2)) ≤ (P.na.c : ℝ) ^ 2 := by
    refine le_trans ?_ (Real.sqrt_le_iff.1 (C.na 0)).2
    --> ⊢ opn ((co 0) (TT a 2)) ≤ opn (EE fun s => (co 0) (unc a s))
    grw [← opn_sub _ (finTwoArrowEquiv D), ← c_EE]; apply le_of_eq; congr 1; ext u d
    --> u d : Fin 2 → D
    --> ⊢ (co 0) (TT a 2) u d = ((co 0) (EE (unc a))).submatrix (⇑(finTwoArrowEquiv D)) (⇑(finTwoArrowEquiv D)) u d
    refine congrArg Jet.c ?_
    --> ⊢ TT a 2 u d = EE (unc a) ((finTwoArrowEquiv D) u) ((finTwoArrowEquiv D) d)
    simp [TT_apply, pr_succ, EE, unc, Matrix.sum_apply, Fintype.sum_prod_type, ← C.sa.d (u _)]
    --> ⊢ (a (u 0) (d 0) * a (u 1) (d 1)).trace = ∑ x, ∑ x_1, a (u 0) (d 0) x x_1 * a (u 1) (d 1) x x_1
    nth_rw 1 [← C.sa.t (u 1)]; /-> ⊢ (a (u 0) (d 0) * (a (u 1) (d 1))ᵀ).trace = ∑ x, ∑ x_1, a (u 0) (d 0) x x_1 * a (u 1) (d 1) x x_1 -/ rfl
  have m0 := (e0 _).trans_le (C.gap0.tr (B := P.F0) even_two (by rw [← e0, mo_zero]; exact C.f0) l)
  --> m0 : mo ((co 0) (TT a g.m)) ((co 0) (ringv M g.m)) 0 ≤ (1 + ↑P.ε) ^ g.m + ↑P.θ0 ^ (g.m - 2) * (↑P.F0 - (1 - ↑P.ε) ^ 2)
  have m1 := ((C.mom3 1).tr (mod_cast C.ok.a.2.2.1) e).trans_eq (e1 _)
  --> m1 : (1 - 2 * ↑P.α) ^ g.m ≤ mo ((co 0) (TT a g.m)) ((co 0) (ringv M g.m)) 1
  have m2 := (e2 _).trans_le (C.gap2.tr (B := (P.na.c ^ 2) ^ 2 * P.F0) even_two
    (by grw [← e2, mo_two (C.tt' 2), opn_vec, n, mul_pow, C.f0]) l)
  --> m2 : mo ((co 0) (TT a g.m)) ((co 0) (ringv M g.m)) 2 ≤ (1 + ↑P.ε) ^ g.m + ↑P.θ2 ^ (g.m - 2) * ((↑P.na.c ^ 2) ^ 2 * ↑P.F0 - (1 - ↑P.ε) ^ 2)
  simp only [Par.c0, Par.c1, Par.c2] at h0 h1 h2 t3; push_cast at h0 h1 h2 t3
  --> h0 : (1 + ↑P.ε) ^ g.m + ↑P.θ0 ^ (g.m - 2) * (↑P.F0 - (1 - ↑P.ε) ^ 2) ≤ 1 + ↑g.α
  --> h1 : 1 - ↑g.α ≤ (1 - 2 * ↑P.α) ^ g.m
  --> h2 : (1 + ↑P.ε) ^ g.m + ↑P.θ2 ^ (g.m - 2) * ((↑P.na.c ^ 2) ^ 2 * ↑P.F0 - (1 - ↑P.ε) ^ 2) ≤ 1 + ↑g.α
  --> t3 : (1 + ↑P.ε) ^ g.m + ↑P.θ2 ^ (g.m - 2) * ((↑P.na.c ^ 2) ^ 2 * ↑P.F0 - (1 - ↑P.ε) ^ 2) - ↑g.θ * (1 - 2 * ↑P.α) ^ g.m ≤ (1 + ↑g.ε) * ((1 - 2 * ↑P.α) ^ g.m - ↑g.θ * ((1 + ↑P.ε) ^ g.m + ↑P.θ0 ^ (g.m - 2) * (↑P.F0 - (1 - ↑P.ε) ^ 2)))
  have m : Mom _ _ g.α := ⟨C.tt' _, m0.trans h0, h1.trans m1, m2.trans h2⟩
  --> m : Mom ((co 0) (TT a g.m)) ((co 0) (ringv M g.m)) ↑g.α
  have : (0 : ℝ) ≤ g.ε := by linarith [m.pos]
  exact ⟨m, t0, t1, t2, by grw [m0, ← m1, m2, t3]⟩
structure Good (P : Par) (a : Ten D R) (g : GP) : Prop where
  r : P.Ring g
  e : Even g.k
  t : (trace (TT a g.m ^ g.k)).c ≤ g.B
  g : Gap (co 0 (TT a g.m)) g.ε g.θ
lemma tor {g n} (h : Good P a g) (l : g.k ≤ n) : (trace (TT a n ^ g.m)).c ≤ trb g.ε g.θ g.B g.k n := by
  rw [TT_flip C.sa, c_tr]; push_cast; /-> ⊢ ((co 0) (TT a g.m) ^ n).trace ≤ (1 + ↑g.ε) ^ n + ↑g.θ ^ (n - g.k) * (↑g.B - (1 - ↑g.ε) ^ g.k) -/ exact h.g.tr h.e (c_tr (TT a _) _ ▸ h.t) l
lemma next {g k} (h : Good P a g) (n : P.Ring k ∧ g.Next k) : Good P a k := by
  obtain ⟨r, e, l, b, c⟩ := n
  --> r : P.Ring k;  e : k.k = g.m;  l : g.k ≤ k.m;  b : trb g.ε g.θ g.B g.k k.m ≤ k.B
  --> c : k.B ≤ (1 - 2 * k.α) ^ g.m + k.θ ^ g.m
  have := (C.tor h l).trans (qle b)
  --> this : (TT a k.m ^ g.m).trace.c ≤ ↑k.B
  exact ⟨r, e ▸ h.r.1, e ▸ this, (C.momT r).1.gap_tr h.r.1 (by have := h.r.2.1; /-> this : 2 ≤ g.m  ⊢ g.m ≠ 0 -/ omega)
    (by grw [← c_tr, this]; exact_mod_cast c) (C.momT r).2⟩
lemma g0 : Good P a P.g0 := by
  obtain ⟨r, l, e, b⟩ := C.ok.g0
  --> r : P.Ring P.g0;  l : 3 ≤ P.g0.m;  e : P.g0.k = 2;  b : (P.a ^ 3 * P.na ^ (P.g0.m - 3)).c ^ 2 ≤ P.g0.B
  refine ⟨r, e ▸ even_two, le_trans ?_ (qle b), C.t0.gap (C.momT r).1 (C.momT r).2⟩
  --> ⊢ (TT a P.g0.m ^ P.g0.k).trace.c ≤ ↑((P.a ^ 3 * P.na ^ (P.g0.m - 3)).c ^ 2)
  have : _ ≤ ((Jet.c _ : ℚ) : ℝ) := C.na.ringv (fun _ => C.sa.t ..) C.fa l 0
  --> this : nrm ((co 0) (ringv (unc a) P.g0.m)) ≤ ↑(P.a ^ 3 * P.na ^ (P.g0.m - 3)).c
  push_cast
  --> ⊢ (TT a P.g0.m ^ P.g0.k).trace.c ≤ ↑(P.a ^ 3 * P.na ^ (P.g0.m - 3)).c ^ 2
  grw [← this, e, c_tr, sq, ← nrm_comp _ (Equiv.arrowProdEquivProdArrow ..).symm.injective]
  --> ⊢ ((co 0) (TT a P.g0.m) * (co 0) (TT a P.g0.m)).trace ≤ nrm ((co 0) (ringv (unc a) P.g0.m) ∘ ⇑(Equiv.arrowProdEquivProdArrow (Fin P.g0.m) (fun i => D) fun i => D).symm) ^ 2
  nth_rw 2 [← C.tt']
  --> ⊢ ((co 0) (TT a P.g0.m) * ((co 0) (TT a P.g0.m))ᵀ).trace ≤ …
  rw [← fro_tr, ← fro_t, fro_def]; apply le_of_eq; congr 2; ext; /-> x✝ : (Fin P.g0.m → D) × (Fin P.g0.m → D)  ⊢ ((co 0) (TT a P.g0.m))ᵀ.vec x✝ = … x✝ -/ exact congrArg Jet.c (TT_apply (a := a) ..)
lemma cyl {g} (h : Good P a g) (j) : (trace (ET a M j ^ g.m)).c ≤ g.cyl j := by
  have m := (C.momT h.r).1.m0; have := h.g.e0
  --> m : mo ((co 0) (TT a g.m)) ((co 0) (ringv M g.m)) 0 ≤ 1 + ↑g.α;  this : 0 ≤ ↑g.ε
  have H (x) : nrm ((co 0 (TT a g.m) : Matrix _ _ ℝ) ^ j *ᵥ x) ≤ (1 + g.ε) ^ j * nrm x := by
    induction j with
    --> ⊢ nrm ((co 0) (TT a g.m) ^ 0 *ᵥ x) ≤ (1 + ↑g.ε) ^ 0 * nrm x
    | zero => simp
    --> ih : nrm ((co 0) (TT a g.m) ^ j *ᵥ x) ≤ (1 + ↑g.ε) ^ j * nrm x
    --> ⊢ nrm ((co 0) (TT a g.m) ^ (j + 1) *ᵥ x) ≤ (1 + ↑g.ε) ^ (j + 1) * nrm x
    | succ j ih => grw [pow_succ', ← mulVec_mulVec, opn_vec, ih, h.g.op, pow_succ', mul_assoc]
  --> H : ∀ (x : (Fin g.m → D) → ℝ), nrm ((co 0) (TT a g.m) ^ j *ᵥ x) ≤ (1 + ↑g.ε) ^ j * nrm x
  rw [ET_tr C.sa, c_mo, mo, GP.cyl]; push_cast
  --> ⊢ (co 0) (ringv M g.m) ⬝ᵥ (co 0) (TT a g.m) ^ j *ᵥ (co 0) (ringv M g.m) ≤ (1 + ↑g.ε) ^ j * (1 + ↑g.α)
  grw [← m, mo_zero, le_abs_self (_ ⬝ᵥ _), dot_le, H]; /-> ⊢ nrm ((co 0) (ringv M g.m)) * ((1 + ↑g.ε) ^ j * nrm ((co 0) (ringv M g.m))) ≤ (1 + ↑g.ε) ^ j * nrm ((co 0) (ringv M g.m)) ^ 2 -/ linarith
lemma gapE {j} (l : j < P.L + 2) (m : Mom (co 0 (ET a M j)) (co 0 (fv (mps M w j))) P.α') :
    Gap (co 0 (ET a M j)) P.ε' (P.θ j) :=
  have g := C.next C.g0 C.ok.g1
  m.gap_tr g.r.1 (by have := g.r.2.1; omega) (by grw [← c_tr, C.cyl g]; exact_mod_cast (C.ok.e j l).2) (m.tem (C.ok.e j l).1)
lemma wide (j) (l : j ≤ P.L) : Mom (co 0 (ET a M (j + 1))) (co 0 (fv (mps M w _))) P.α' := by
  have g (k) (h : k < 3) := C.ok.θ k h ▸ C.gapE (by linarith [C.L6]) ((C.mom3 k).mono (qle C.ok.a.2.1))
  --> g : ∀ k < 3, Gap ((co 0) (ET a M k)) ↑P.ε' ↑(P.θ 0)
  have t0 := (g 0 three_pos).t0; have e0 := (g 0 three_pos).e0; have a0 := (C.mom3 0).pos
  --> t0 : 0 ≤ ↑(P.θ 0);  e0 : 0 ≤ ↑P.ε';  a0 : 0 ≤ ↑P.α
  have o := C.ok.G
  --> o : P.V / (1 - P.θ 0) + ↑P.L * (4 * ((1 + P.ε') ^ P.L * P.ε' ^ 2 * (1 + P.α))) ≤ P.G ∧ P.α + ↑P.L * (2 * P.α + P.G) ≤ P.α' ∧ 0 ≤ P.G ∧ P.θ 0 < 1
  generalize hL : P.L = L at o l
  --> L : ℕ;  hL : P.L = L
  --> o : P.V / (1 - P.θ 0) + ↑L * (4 * ((1 + P.ε') ^ L * P.ε' ^ 2 * (1 + P.α))) ≤ P.G ∧ P.α + ↑L * (2 * P.α + P.G) ≤ P.α' ∧ 0 ≤ P.G ∧ P.θ 0 < 1
  --> l : j ≤ L
  rify at o
  --> o : (↑(P.r 0).c ^ 2 + 2 * ↑(P.r 1).c ^ 2 + ↑(P.r 2).c ^ 2) / (1 - ↑(P.θ 0)) + ↑L * (4 * ((1 + ↑P.ε') ^ L * ↑P.ε' ^ 2 * (1 + ↑P.α))) ≤ ↑P.G ∧ ↑P.α + ↑L * (2 * ↑P.α + ↑P.G) ≤ ↑P.α' ∧ 0 ≤ ↑P.G ∧ ↑(P.θ 0) < 1
  obtain ⟨o1, o2, o3, o4⟩ := o
  --> o1 : (↑(P.r 0).c ^ 2 + 2 * ↑(P.r 1).c ^ 2 + ↑(P.r 2).c ^ 2) / (1 - ↑(P.θ 0)) + ↑L * (4 * ((1 + ↑P.ε') ^ L * ↑P.ε' ^ 2 * (1 + ↑P.α))) ≤ ↑P.G
  --> o2 : ↑P.α + ↑L * (2 * ↑P.α + ↑P.G) ≤ ↑P.α';  o3 : 0 ≤ ↑P.G;  o4 : ↑(P.θ 0) < 1
  have S (s h) := abs_le.1 (sum_d2 (s := s) t0 o4 (by positivity) (by positivity) o1 h j l)
  --> S : ∀ (s : ℕ → ℝ), (∀ n ≤ L, |d2 s n| ≤ ↑(P.θ 0) ^ n * (↑(P.r 0).c ^ 2 + 2 * ↑(P.r 1).c ^ 2 + ↑(P.r 2).c ^ 2) + 4 * ((1 + ↑P.ε') ^ L * ↑P.ε' ^ 2 * (1 + ↑P.α))) → -(↑j * ↑P.G) ≤ s (j + 1) - s 1 - ↑j * (s 1 - s 0) ∧ s (j + 1) - s 1 - ↑j * (s 1 - s 0) ≤ ↑j * ↑P.G
  set τ : ℝ := (1 + P.ε') ^ L * P.ε' ^ 2 * (1 + P.α)
  have H {k n} (r : FB (res a M w k) (P.r k)) (l : n ≤ L) (h : k < 3) :
      |d2 (fun i => (Z k i).c) n| ≤ P.θ 0 ^ n * (P.r k).c ^ 2 + τ := by
    have := (C.rq r).2
    --> this : d2 (fun i => (Z k i).c) 0 ≤ ↑(P.r k).c ^ 2
    simp only [zz, c_mo] at this ⊢
    --> this : d2 (fun i => mo ((co 0) (ET a M k)) ((co 0) (fv (mps M w k))) i) 0 ≤ ↑(P.r k).c ^ 2
    --> ⊢ |d2 (fun i => mo ((co 0) (ET a M k)) ((co 0) (fv (mps M w k))) i) n| ≤ ↑(P.θ 0) ^ n * ↑(P.r k).c ^ 2 + τ
    grw [(g k h).res, this, (C.mom3 k).m0, pow_le_pow_right₀ (a := 1 + (P.ε' : ℝ)) (by linarith) l]
  replace H (n) (l : n ≤ L) := And.intro (H (C.r 0) l (by omega)) (And.intro (H (C.r 1) l (by omega)) (H (C.r 2) l (by omega)))
  --> H : ∀ n ≤ L, |d2 (fun i => (Z 0 i).c) n| ≤ ↑(P.θ 0) ^ n * ↑(P.r 0).c ^ 2 + τ ∧ |d2 (fun i => (Z 1 i).c) n| ≤ ↑(P.θ 0) ^ n * ↑(P.r 1).c ^ 2 + τ ∧ |d2 (fun i => (Z 2 i).c) n| ≤ ↑(P.θ 0) ^ n * ↑(P.r 2).c ^ 2 + τ
  have K (k) (h : k < 3) : 1 - P.α' ≤ (Z (j + 1) k).c ∧ (Z (j + 1) k).c ≤ 1 + P.α' := by
    have := S (fun i => (Z k i).c) fun n l => by
      --> n : ℕ;  l : n ≤ L
      --> ⊢ |d2 (fun i => (Z k i).c) n| ≤ ↑(P.θ 0) ^ n * (↑(P.r 0).c ^ 2 + 2 * ↑(P.r 1).c ^ 2 + ↑(P.r 2).c ^ 2) + 4 * τ
      have p (k) : (0 : ℝ) ≤ P.θ 0 ^ n * (P.r k).c ^ 2 := by positivity
      have : 0 ≤ τ := by positivity
      interval_cases k <;> linarith only [H n l, p 0, p 1, p 2, this]
    --> this : -(↑j * ↑P.G) ≤ (Z k (j + 1)).c - (Z k 1).c - ↑j * ((Z k 1).c - (Z k 0).c) ∧ (Z k (j + 1)).c - (Z k 1).c - ↑j * ((Z k 1).c - (Z k 0).c) ≤ ↑j * ↑P.G
    grw [← l] at o2
    --> o2 : ↑P.α + ↑j * (2 * ↑P.α + ↑P.G) ≤ ↑P.α'
    rw [C.zs]; /-> ⊢ 1 - ↑P.α' ≤ (Z k (j + 1)).c ∧ (Z k (j + 1)).c ≤ 1 + ↑P.α' -/ constructor <;> nlinarith only [this, o2, C.base k 0, C.base k 1, j.cast_nonneg (α := ℝ)]
  exact ⟨C.st' _, c_mo (ET a M _) _ _ ▸ (K 0 (by omega)).2, c_mo (ET a M _) _ _ ▸ (K 1 (by omega)).1, c_mo (ET a M _) _ _ ▸ (K 2 (by omega)).2⟩
lemma momE : ∀ j < P.L + 2, Mom (co 0 (ET a M j)) (co 0 (fv (mps M w j))) P.α'
  | 0, _ => (C.mom3 0).mono (qle C.ok.a.2.1)
  | j + 1, l => C.wide j (by omega)
lemma wb {j} (l : j < P.L + 2) : Bd opn (W (ET a M j)) (P.Wb j) := (C.ea j l).ext2 (C.gapE l (C.momE j l))
lemma xb {j} (l : j < P.L + 2) : Bd nrm (fv (mps M w j)) (P.xb j) :=
  Bd.set ((C.nm.set C.gap0 C.e15).mps C.fw j) (C.momE j l).nrm
lemma xr {j} (l : j < P.L + 2) (i) (h : j < i + 4 := by omega) : letI A := ET a M j; letI x := fv (mps M w j)
    Bd nrm (W A ^ min i 1 *ᵥ wedge x (A *ᵥ x - x)) (.k (99 / 70) * P.xr i j) := by
  rw [W_wedge, ← C.rs]; cases i
  --> h : j < 0 + 4
  --> ⊢ Bd nrm (wedge (ET a M j ^ min 0 1 *ᵥ fv (mps M w j)) (ET a M j ^ min 0 1 *ᵥ fv (res a M w j))) (Jet.k (99 / 70) * P.xr 0 j)
  · simpa [Par.xr, mul_assoc] using (C.xb l).wedge (C.r j)
  --> h : j < n✝ + 1 + 4
  --> ⊢ Bd nrm (wedge (ET a M j ^ min (n✝ + 1) 1 *ᵥ fv (mps M w j)) (ET a M j ^ min (n✝ + 1) 1 *ᵥ fv (res a M w j))) (Jet.k (99 / 70) * P.xr (n✝ + 1) j)
  · simpa [Par.xr] using ((((C.ea j l).set (mod_cast (C.gapE l (C.momE j l)).op)).mv (C.xb l)).wedge (C.e j l)).le (C.ok.x j l)
lemma up {x : R} {k : ℕ} (h : Sb x (k * P.ρ)) {l : ℕ} (e : k ≤ l) : Sb x (l * P.ρ) := by
  obtain ⟨l, rfl⟩ := Nat.exists_eq_add_of_le e
  --> e : k ≤ k + l  ⊢ Sb x (↑(k + l) * P.ρ)
  exact (h.add ((sb_nat l).mul (C.z.le C.ok.d0.1)).nil).eq (by ring) (by grind)
lemma diag (n) (l : n ≤ P.L) : Sb (Z n n - 1) ((2 * n ^ 2 + n + 1) * P.ρ) ∧ Sb (Z n (n + 1) - Z n n) ((2 * n + 1) * P.ρ) ∧
    Sb (Z (n + 1) (n + 1) - 2 * Z n (n + 1) + Z n n) (P.φ n) := by
  obtain ⟨o1, o2, o3, o4⟩ := C.ok.d0
  --> o1 : P.z ≤ P.ρ;  o2 : P.s0 ≤ P.ρ;  o3 : P.s1 + P.s0 ≤ P.φ 0;  o4 : Small P.σ
  induction n with
  --> l : 0 ≤ P.L
  --> ⊢ Sb (Z 0 0 - 1) ((2 * ↑0 ^ 2 + ↑0 + 1) * P.ρ) ∧ Sb (Z 0 (0 + 1) - Z 0 0) ((2 * ↑0 + 1) * P.ρ) ∧ Sb (Z (0 + 1) (0 + 1) - 2 * Z 0 (0 + 1) + Z 0 0) (P.φ 0)
  | zero => exact ⟨(C.z.le o1).eq rfl (by simp), (C.s0.le o2).eq (by rw [C.zs]) (by simp),
      ((C.s1.sub C.s0).le o3).eq (by rw [C.zs 1 0]; ring) rfl⟩
  | succ n ih =>
    --> ih : n ≤ P.L → Sb (Z n n - 1) ((2 * ↑n ^ 2 + ↑n + 1) * P.ρ) ∧ Sb (Z n (n + 1) - Z n n) ((2 * ↑n + 1) * P.ρ) ∧ Sb (Z (n + 1) (n + 1) - 2 * Z n (n + 1) + Z n n) (P.φ n)
    --> l : n + 1 ≤ P.L
    --> ⊢ Sb (Z (n + 1) (n + 1) - 1) ((2 * ↑(n + 1) ^ 2 + ↑(n + 1) + 1) * P.ρ) ∧ Sb (Z (n + 1) (n + 1 + 1) - Z (n + 1) (n + 1)) ((2 * ↑(n + 1) + 1) * P.ρ) ∧ Sb (Z (n + 1 + 1) (n + 1 + 1) - 2 * Z (n + 1) (n + 1 + 1) + Z (n + 1) (n + 1)) (P.φ (n + 1))
    obtain ⟨z, d, f⟩ := ih (by omega)
    --> z : Sb (Z n n - 1) ((2 * ↑n ^ 2 + ↑n + 1) * P.ρ);  d : Sb (Z n (n + 1) - Z n n) ((2 * ↑n + 1) * P.ρ)
    --> f : Sb (Z (n + 1) (n + 1) - 2 * Z n (n + 1) + Z n n) (P.φ n)
    obtain ⟨p0, p1, p2⟩ := C.ok.d n l
    --> p0 : P.Rb n n ≤ P.ρ;  p1 : P.Rb n (n + 1) ≤ P.ρ;  p2 : P.φ n + P.Rb n (n + 2) + P.Rb n n ≤ P.φ (n + 1)
    have g := f.le (C.ok.φ n (by omega))
    --> g : Bd ab (Z (n + 1) (n + 1) - 2 * Z n (n + 1) + Z n n) P.ρ
    have S (j) (l : j < n + 3) (h0 : Sb (Z j n - 1) P.σ) (h1) : Sb (d2 (Z j) n) (P.Rb n j) :=
      Bd.step (m := Z j) ((C.wb (by omega)).hankel' (ET_t C.sa C.sm) (C.xr (by omega) n) (C.xr (by omega) (n - 1)) _ (by omega)) h0 h1 o4
    have U {x y q} (h : Sb x q) (i j : ℕ) (c : y = x ∧ (2 * n ^ 2 + i * n + j) * P.ρ = q ∧ i ≤ 12 ∧ j ≤ 18) : Sb y P.σ :=
      C.up (k := 2 * n ^ 2 + i * n + j) (h.eq c.1 (mod_cast c.2.1)) (by grw [c.2.2.1, c.2.2.2, ← l]; /-> x y : R;  q : Q;  h : Sb x q;  i j : ℕ;  c : y = x ∧ (2 * ↑n ^ 2 + ↑i * ↑n + ↑j) * P.ρ = q ∧ i ≤ 12 ∧ j ≤ 18  ⊢ 2 * n ^ 2 + 12 * n + 18 ≤ 2 * (n + 1 + 2) ^ 2 -/ linarith)
    have e1 := C.zs n (n + 1); have e2 := C.zs n (n + 2); have e3 := C.zs (n + 1) (n + 2)
    --> e1 : Z n (n + 1) = Z (n + 1) n;  e2 : Z n (n + 2) = Z (n + 2) n
    --> e3 : Z (n + 1) (n + 2) = Z (n + 2) (n + 1)
    have z1 := ((z.add d).add d).add g
    --> z1 : Bd ab (Z n n - 1 + (Z n (n + 1) - Z n n) + (Z n (n + 1) - Z n n) + (Z (n + 1) (n + 1) - 2 * Z n (n + 1) + Z n n)) ((2 * ↑n ^ 2 + ↑n + 1) * P.ρ + (2 * ↑n + 1) * P.ρ + (2 * ↑n + 1) * P.ρ + P.ρ)
    have r0 := S n (by omega) (U z 1 1 (by grind)) (U (z.add d) 3 2 (by grind))
    --> r0 : Sb (d2 (Z n) n) (P.Rb n n)
    have r1 := (S (n + 1) (by omega) (U (z.add d) 3 2 (by grind)) (U z1 5 4 (by grind))).le p1
    --> r1 : Bd ab (d2 (Z (n + 1)) n) P.ρ
    have d1 := (d.add g).add r1
    --> d1 : Bd ab (Z n (n + 1) - Z n n + (Z (n + 1) (n + 1) - 2 * Z n (n + 1) + Z n n) + d2 (Z (n + 1)) n) ((2 * ↑n + 1) * P.ρ + P.ρ + P.ρ)
    have r2 := S (n + 2) (by omega) (U (((z.add d).add d).add (r0.le p0)) 5 4 (by grind [d2])) (U (z1.add d1) 7 7 (by grind [d2]))
    --> r2 : Sb (d2 (Z (n + 2)) n) (P.Rb n (n + 2))
    exact ⟨z1.eq (by ring) (by grind), d1.eq (by grind [d2]) (by grind), (((f.add r2).sub r0).le p2).eq (by grind [d2]) rfl⟩
theorem torus : Sb (trace (TT a P.L ^ P.L) - 1) P.out := by
  obtain ⟨z, d, f⟩ := C.diag _ le_rfl
  --> z : Sb (Z P.L P.L - 1) ((2 * ↑P.L ^ 2 + ↑P.L + 1) * P.ρ)
  --> d : Sb (Z P.L (P.L + 1) - Z P.L P.L) ((2 * ↑P.L + 1) * P.ρ)
  --> f : Sb (Z (P.L + 1) (P.L + 1) - 2 * Z P.L (P.L + 1) + Z P.L P.L) (P.φ P.L)
  have e1 := C.zs P.L (P.L + 1)
  --> e1 : Z P.L (P.L + 1) = Z (P.L + 1) P.L
  have g2 := C.next C.g0 C.ok.g2
  --> g2 : Good P a P.g2
  have gL := C.next (C.next C.g0 C.ok.g1) C.ok.gL
  --> gL : Good P a P.gL
  have m := (C.momT gL.r).1
  --> m : Mom ((co 0) (TT a P.gL.m)) ((co 0) (ringv M P.gL.m)) ↑P.gL.α
  replace gL := gL.g
  --> gL : Gap ((co 0) (TT a P.gL.m)) ↑P.gL.ε ↑P.gL.θ
  rw [C.ok.m.2.1] at m gL
  --> m : Mom ((co 0) (TT a P.L)) ((co 0) (ringv M P.L)) ↑P.gL.α
  --> gL : Gap ((co 0) (TT a P.L)) ↑P.gL.ε ↑P.gL.θ
  have d' : Sb _ ((2 * P.L + 2 : ℕ) * P.ρ) := C.up (k := 2 * P.L + 1) (d.eq rfl (by simp)) (by omega)
  --> d' : Sb (Z P.L (P.L + 1) - Z P.L P.L) (↑(2 * P.L + 2) * P.ρ)
  have E (k) (h : k < 2) : Sb (mo (TT a P.L) (ringv M _) (P.L + k) - 1 - P.L * (Z (P.L + k) (P.L + 1) - Z (P.L + k) P.L)) P.eE := by
    have l : P.L + k < P.L + 2 := by omega
    rw [← ET_tr C.sa]
    --> ⊢ Sb ((ET a M (P.L + k) ^ P.L).trace - 1 - ↑P.L * (Z (P.L + k) (P.L + 1) - Z (P.L + k) P.L)) P.eE
    refine (C.wb l).lin (C.ok.lE k h) (ET_t C.sa C.sm) (C.xb l) (C.ea _ l) C.ok.f.2.2 (C.momE _ l) (C.ok.m.1 ▸ C.cyl g2 _)
      (?_ : Sb (Z _ P.L - 1) _) (?_ : Sb (Z _ (P.L + 1) - Z _ P.L) _) <;> interval_cases k
    --> h : 0 < 2;  l : P.L + 0 < P.L + 2  ⊢ Sb (Z (P.L + 0) P.L - 1) P.σ
    · exact C.up (k := 2 * P.L ^ 2 + P.L + 1) (z.eq rfl (by simp)) (by linarith)
    --> h : 1 < 2;  l : P.L + 1 < P.L + 2  ⊢ Sb (Z (P.L + 1) P.L - 1) P.σ
    · exact C.up (k := 2 * P.L ^ 2 + 3 * P.L + 2) ((z.add d).eq (by grind) (by grind)) (by linarith)
    --> h : 0 < 2;  l : P.L + 0 < P.L + 2
    --> ⊢ Sb (Z (P.L + 0) (P.L + 1) - Z (P.L + 0) P.L) (↑(2 * P.L + 2) * P.ρ)
    · exact d'
    --> h : 1 < 2;  l : P.L + 1 < P.L + 2
    --> ⊢ Sb (Z (P.L + 1) (P.L + 1) - Z (P.L + 1) P.L) (↑(2 * P.L + 2) * P.ρ)
    · exact (d.add (f.le (C.ok.φ _ (by omega)))).eq (by grind) (by grind)
  --> E : ∀ k < 2, Sb (mo (TT a P.L) (ringv M P.L) (P.L + k) - 1 - ↑P.L * (Z (P.L + k) (P.L + 1) - Z (P.L + k) P.L)) P.eE
  have v : Bd nrm (ringv M P.L) P.vb := Bd.set ((C.nm.set C.gap0 C.e15).ringv C.sm C.fm (by linarith [C.L6])) m.nrm
  have c : Sb (mo (TT a P.L) (ringv M _) (P.L + 1) - mo (TT a P.L) (ringv M _) P.L) _ :=
    (((E 1 one_lt_two).sub (E 0 two_pos)).add ((sb_nat P.L).mul f)).eq (by simp only [add_zero, e1]; ring) rfl
  --> c : Sb (mo (TT a P.L) (ringv M P.L) (P.L + 1) - mo (TT a P.L) (ringv M P.L) P.L) (P.eE + P.eE + ↑P.L * P.φ P.L)
  have := (C.ta.ext2 gL).lin C.ok.lT (TT_t C.sa) v C.ta C.ok.f.1 m (C.ok.m.1 ▸ C.tor g2 C.ok.f.2.1)
    (((E 0 two_pos).add ((sb_nat P.L).mul d')).eq (by simp) rfl) c
  --> this : Sb ((TT a P.L ^ (6 * P.n)).trace - 1 - ↑(6 * P.n) * (mo (TT a P.L) (ringv M P.L) (6 * P.n + 1) - mo (TT a P.L) (ringv M P.L) (6 * P.n))) (P.out - ↑P.L * (P.eE + P.eE + ↑P.L * P.φ P.L))
  exact (this.add ((sb_nat P.L).mul c)).eq (by ring) (by ring)
end Cert

end
end IS
end

section -- A.Node



/-! The nodes of the computation as typed matrices. -/
open Finset Matrix Numerics
set_option maxHeartbeats 300000
set_option maxRecDepth 1000
namespace IS
noncomputable section
variable [FF] {k : Fin 3} {a b c d e f s i j n K : ℕ} {A B : Sto} {α β γ α' β' : Type} [Fintype α] [Fintype β] [Fintype γ] [Fintype α'] [Fintype β']
class L9 (s : ℕ) : Prop where
  h : s < 12 := by omega
  z : s % 4 ≠ 0 := by omega
instance : L9 (4 * k + 1) := {}
instance : L9 (4 * k + 2) := {}
instance : L9 (4 * k + 3) := {}
instance [h : L9 s] : NeZero (lN s) := ⟨by
  --> ⊢ lN s ≠ 0
  have := fact2 s h.h; have := lo_mono (s := s + 12) (by linarith [h.h]) (c := 1) this.1 le_rfl; unfold lN at *; /-> this✝ : 0 < ln (s + 12) ∧ lo (s + 12) (ln (s + 12)) = lo s (ln s) ∧ lo (s / 4 * 4) (ln (s / 4 * 4)) = 1 ∧ lo (s + 12) 1 = 1 ∧ ∀ c < ln (s + 12), LP s c < ln s ∧ lo s (LP s c) ≤ lo (s + 12) c ∧ lo (s + 12) (c + 1) ≤ lo s (LP s c + 1);  this : lo (s + 12) 1 ≤ lo (s + 12) (ln (s + 12))  ⊢ lo s (ln s) ≠ 0 -/ omega⟩
abbrev DD (k : Fin 3) := Fin (lN (4 * k + 1))
abbrev XX (k : Fin 3) := Fin (lN (4 * k + 2))
abbrev SB (k : Fin 3) := Fin (lN (4 * k + 3))
abbrev Tk (k : Fin 3) := Fin (k / 2 + 1)
def cw (m s c : ℕ) : ℝ := WT m s c / 256
def xw (m) (x : Fin (lN s)) := cw m s (LC s x)
lemma xw0 [h : L9 s] : xw (s := s) 0 = 1 := funext fun x => by simp [xw, cw, lc_wt h.h x.2]
lemma lq0 : lq (4 * k) 0 = 0 ∧ cw 0 (4 * k) (LC (4 * k) 0) = 1 :=
  ⟨by simpa [lq, mul_comm] using (fact5 (4 * k) (by omega)).1, by simp [cw, lc_wt (x := 0) (by omega) (lN_unit k.2).ge]⟩
lemma m11 [h : L9 (4 * k + a)] : min a 1 = 1 := by have := h.z; /-> this : (4 * ↑k + a) % 4 ≠ 0 -/ omega
class IM (k : Fin 3) (α : Type) [Fintype α] (a b : outParam ℕ) where
  f : ℕ × ℕ → α
  g : α → ℕ × ℕ
  o : ℕ → α → ℝ
  sum {M : Type} [AddCommMonoid M] (F : _ → M) : ∑ z ∈ S2 (4 * k + a) (4 * k + b), F z = ∑ a, F (g a) := by simp [S2, lN_unit, sum_product, sum_range, Fintype.sum_prod_type]
  gf (x y) : x < lN (4 * k + a) → y < lN (4 * k + b) → g (f (x, y)) = (x, y) := by simp +contextual [lN_unit, Nat.mod_eq_of_lt]
  fg (i : α) : f (g i) = i ∧ o 0 i = 1 := by simp [xw0]
  h (m i : _) : o m i = cw (min a 1 * m) (4 * k + a) (LC (4 * k + a) (g i).1) * cw (min b 1 * m) (4 * k + b) (LC (4 * k + b) (g i).2)
instance : IM k Unit 0 0 := {f _ := (), g _ := (0, 0), o _ _ := 1, h := by simp [lq0]}
instance [L9 (4 * k + b)] : IM k (Fin (lN (4 * k + b))) 0 b := {f x := .ofNat _ x.2, g x := (0, x), o := xw, h := by simp [lq0, m11 (k := k), xw]}
instance [L9 (4 * k + a)] [L9 (4 * k + b)] : IM k (Fin (lN (4 * k + a)) × Fin (lN (4 * k + b))) a b :=
  {f x := (.ofNat _ x.1, .ofNat _ x.2), g x := (x.1, x.2), o m x := xw m x.1 * xw m x.2, h := by simp [m11 (k := k), xw]}
macro "dc" : tactic => `(tactic| (and_intros <;> decide +kernel))
variable {a' b' c' d' : ℕ} [IM k α a b] [IM k β c d] [IM k γ e f] [IM k α' a' b'] [IM k β' c' d'] {X X' : Tk k → Matrix α β R} {Y : Tk k → Matrix γ β R}
abbrev Ty (n a b c d : ℕ) := q4 n 0 = a ∧ q4 n 1 = b ∧ q4 n 2 = c ∧ q4 n 3 = d
abbrev Md (m u v a b c d : ℕ) := Ty m (min a 1 * u) (min b 1 * u) (min c 1 * v) (min d 1 * v)
section
variable (k) (X : Matrix α β R)
def tg : T4 := fun x y => X (IM.f k x) (IM.f k y)
def iq (i : α) := lq (4 * k + a) (IM.g k i).1 + lq (4 * k + b) (IM.g k i).2
def mkd := of fun i j => msk (iq k i + iq k j) (X i j)
def mw (m : ℕ) (i : α) (j : β) : ℝ := mu4 m k (LC (4 * k + a) (IM.g k i).1) (LC (4 * k + b) (IM.g k i).2) (LC (4 * k + c) (IM.g k j).1) (LC (4 * k + d) (IM.g k j).2)
def ws (u v) := of fun i j => .k (IM.o k u i * IM.o k v j) * X i j
lemma k_one : (.k 1 : R) = 1 := rfl
lemma ws0 : ws k X 0 0 = X := by ext : 1; /-> i✝ : α;  j✝ : β  ⊢ ws k X 0 0 i✝ j✝ = X i✝ j✝ -/ simp [ws, IM.fg, k_one]
lemma tg_g (i j) : tg k X (IM.g k i) (IM.g k j) = X i j := by simp [tg, IM.fg]
end
lemma ks_min (n) (t : Tk k) : min (ks n (k + t)) 2 = k := by unfold ks; /-> ⊢ min (min (↑k + ↑t) (2 + JB n 6 % 2)) 2 = ↑k -/ omega
lemma Ty.ev (h : Ty (JB n 0) a b c d) (e : min K 2 = k) (i : α) (j : β) : letI f := c4 n K (IM.g k i) (IM.g k j)
    pty n K f = iq k i + iq k j ∧ mu' n K f = mw k (JB n 8) i j := by simp [pty, c4, leg, e, h, sl, iq, lq, mu', mw, add_assoc]
lemma Ty.wt {m u v} (h : Ty (JB n 0) a b c d) (e : min K 2 = k) (w : Md m u v a b c d) (i : α) (j : β) :
    wt' m n K (c4 n K (IM.g k i) (IM.g k j)) = IM.o k u i * IM.o k v j := by simp [wt', c4, leg, e, h, sl, w, IM.h, cw, mul_assoc]
structure Rp (A : Sto) (n : ℕ) (X : Tk k → Matrix α β R) : Prop where
  r (t : Tk k) : A.Rep n (ks n (k + t)) (tg k (X t))
  t : Ty (JB n 0) a b c d
lemma Rp.of {T : Tk k → _} (r : ∀ t : Tk k, A.Rep n (ks n (k + t)) (T t)) (e : ∀ t i j, T t (IM.g k i) (IM.g k j) = X t i j) (h : Ty (JB n 0) a b c d := by dc) : Rp A n X :=
  ⟨fun t => (r t).eq fun _ a _ b _ c _ d => by simp only [leg, ks_min, h] at a b c d; rw [tg, ← e, IM.gf _ _ a b, IM.gf _ _ c d], h⟩
lemma Rp.eq (F : Rp A n X) (X' : Tk k → _) (e : ∀ t, X t = X' t) : Rp A n X' := funext e ▸ F
section
variable (F : Rp A i X) (G : Rp B j Y) (S : Mult A B) (n p : ℕ) (Z : Tk k → Matrix α' β' R)
abbrev Mh (n i j p bt s : ℕ) := Mult.Mu n ∧ (JB n 2 = i ∧ JB n 3 = j ∧ JB n 4 = p ∧ JB n 5 = bt ∧ JB n 9 % 2 = s ∧ JB n 10 = s) ∧
  ∀ (k : Fin 3) (t : Tk k), ∀ u ≤ s * (k / 2), ∀ m ∈ [i, j], ks m (ks n (k + t) + u) = ks m (k + (.ofNat _ ((1 - s) * t + u) : Tk k))
include F G
lemma Rp.mul' {bt s} (E : ∀ t, pmt p (tg k (.of fun i j => ∑ l, Mult.jm bt (X t i l) (Y t j l))) = tg k (Z t)) (h : Ty (JB n 0) a' b' c' d' ∧ Mh n i j p bt s) :
    Rp S.toSto n fun t : Tk k => (if s = 1 then mkd k else id) (∑ u ∈ range (s * (k / 2) + 1), Z (.ofNat _ ((1 - s) * t + u))) := by
  obtain ⟨y, m, ⟨rfl, rfl, rfl, rfl, rfl, h⟩, K⟩ := h
  --> y : Ty (JB n 0) a' b' c' d';  m : Mult.Mu n;  F : Rp A (JB n 2) X;  G : Rp B (JB n 3) Y
  --> E : ∀ (t : Tk k), pmt (JB n 4) (tg k (Matrix.of fun i j => ∑ l, Mult.jm (JB n 5) (X t i l) (Y t j l))) = tg k (Z t)
  --> K : ∀ (k : Fin 3) (t : Tk k), ∀ u ≤ JB n 9 % 2 * (↑k / 2), ∀ m ∈ [JB n 2, JB n 3], ks m (ks n (↑k + ↑t) + u) = ks m (↑k + ↑(Fin.ofNat (↑k / 2 + 1) ((1 - JB n 9 % 2) * ↑t + u)))
  --> h : JB n 10 = JB n 9 % 2
  --> ⊢ Rp S.toSto n fun t => (if JB n 9 % 2 = 1 then mkd k else id) (∑ u ∈ range (JB n 9 % 2 * (↑k / 2) + 1), Z (Fin.ofNat (↑k / 2 + 1) ((1 - JB n 9 % 2) * ↑t + u)))
  have L (t : Tk k) : ks n (k + t) / 2 = k / 2 := by unfold ks; /-> ⊢ min (↑k + ↑t) (2 + JB n 6 % 2) / 2 = ↑k / 2 -/ omega
  refine .of (fun t => S.sound m (fun u l => (K k t u (L t ▸ l) _ (.head _)).symm.subst (motive := (A.Rep _ · _)) (F.r _))
    fun u l => (K k t u (L t ▸ l) _ (.tail _ (.head _))).symm.subst (motive := (B.Rep _ · _)) (G.r _)) (fun t i j => ?_) y
  --> t : Tk k;  i : α';  j : β'
  --> ⊢ mt4 n (ks n (↑k + ↑t)) (pmt (JB n 4) fun x y => ∑ t_1 ∈ range (JB n 9 % 2 * (ks n (↑k + ↑t) / 2) + 1), ∑ z ∈ S2 (leg (JB n 2) (ks n (↑k + ↑t)) 2) (leg (JB n 2) (ks n (↑k + ↑t)) 3), Mult.jm (JB n 5) (tg k (X (Fin.ofNat (↑k / 2 + 1) ((1 - JB n 9 % 2) * ↑t + t_1))) x z) (tg k (Y (Fin.ofNat (↑k / 2 + 1) ((1 - JB n 9 % 2) * ↑t + t_1))) y z)) (IM.g k i) (IM.g k j) = … … i j
  have H (t) := congr($(E t) (IM.g k i) (IM.g k j)).trans (tg_g ..)
  --> H : ∀ (t : Tk k), pmt (JB n 4) (tg k (Matrix.of fun i j => ∑ l, Mult.jm (JB n 5) (X t i l) (Y t j l))) (IM.g k i) (IM.g k j) = Z t i j
  rw [mt4, h]; split <;> simp only [y.ev (ks_min ..), mkd, id, of_apply, Matrix.sum_apply, L, ← H, leg, ks_min, F.t, IM.sum (α := β), pmt, tg, IM.fg]
lemma Rp.mul (bt := 0) (E : ∀ t, pmt p (tg k (.of fun i j => ∑ l, Mult.jm bt (X t i l) (Y t j l))) = tg k (Z t) := by intro; rfl)
    (h : Ty (JB n 0) a' b' c' d' ∧ Mh n i j p bt 0 := by dc) : Rp S.toSto n Z := by simpa using F.mul' G S n p Z E h
lemma Rp.ms (E : ∀ t, pmt p (tg k (X t * (Y t)ᵀ)) = tg k (Z t) := by intro; rfl)
    (h : Ty (JB n 0) a' b' c' d' ∧ Mh n i j p 0 1 := by dc) : Rp S.toSto n fun _ : Tk k => mkd k (∑ t, Z t) := by simpa [sum_range] using F.mul' (bt := 0) G S n p Z E h
lemma Rp.mt (h : Ty (JB n 0) a b e f ∧ Mh n i j 228 0 0 := by dc) : Rp S.toSto n fun t => X t * (Y t)ᵀ := F.mul G S n _ _ 0 (fun _ => rfl) h
end
def Al (A : Sto) (n : ℕ) (l : List ℕ) (X : Tk k → Matrix α β R) := ∀ t : Tk k, ∃ U, A.Rep n (ks n (k + t)) U ∧ ∀ p ∈ l, pmt p U = tg k (X t)
lemma Rp.a2 (F : Rp A n X) (p) (Z : Tk k → Matrix α' β' R) (q := p) (h : ∀ t x y, pmt q (tg k (X t)) x y = tg k (Z t) x y := by intros; rfl)
    (e : ∀ t, pmt p (tg k (X t)) = tg k (Z t) := by intro; rfl) : Al A n [p, q] Z := fun t => ⟨_, F.r t, by simpa [e] using funext₂ (h t)⟩
lemma Rp.a0 (F : Rp A n X) : Al A n [228, 228] X := F.a2 228 X
abbrev Alc (n s i : ℕ) (l : List ℕ) := JB n (2 + s) = i ∧ JB n 6 = JB i 6 ∧ ∀ j < 8, letI p := JB n (16 + 8 * s + j); (Pm p ∧ Lg i n p 0 0 ∧ Lg i n p 2 2) ∧ p ∈ l
variable {l m : List ℕ}
lemma Al.h (F : s ≤ JB n 5 → Al A i l X) (G : Al B i l X) (h : Alc n s i l) (t : Tk k) : LinH A n (ks n (k + t)) s (tg k (X t)) := by
  obtain ⟨rfl, e, h⟩ := h
  --> F : s ≤ JB n 5 → Al A (JB n (2 + s)) l X;  G : Al B (JB n (2 + s)) l X
  --> e : JB n 6 = JB (JB n (2 + s)) 6
  --> h : ∀ j < 8, (Pm (JB n (16 + 8 * s + j)) ∧ Lg (JB n (2 + s)) n (JB n (16 + 8 * s + j)) 0 0 ∧ Lg (JB n (2 + s)) n (JB n (16 + 8 * s + j)) 2 2) ∧ JB n (16 + 8 * s + j) ∈ l
  obtain ⟨U, a, b⟩ : ∃ U, (s ≤ JB n 5 → A.Rep (JB n (2 + s)) (ks (JB n (2 + s)) (k + t)) U) ∧ ∀ p ∈ l, pmt p U = tg k (X t) := 
    (Classical.em _).elim (fun h => (F h t).imp fun _ => .imp_left fun x _ => x) fun h => (G t).imp fun _ => .imp_left fun _ x => (h x).elim
  exact ⟨U, by rwa [ks, e], fun i a => (h i a).imp (.intro (by simp [ks, e])) (b _)⟩
lemma Al.lin (F : Al A i l X) {C} (G : Al C j m X') (S : Lin A B) (n s w u v) (Z : Tk k → Matrix α β R)
    (e : ∀ t i j, .k (mw k w i j * (IM.o k u i * IM.o k v j)) * (X t i j + (if s = 1 then -1 else 1 : ℤ) • if 1 ≤ s then X' t i j else 0) = Z t i j := by
      intros; simp [mw, mu4, ws, IM.fg, k_one, sub_eq_add_neg])
    (h : Ty (JB n 0) a b c d ∧ Md (JB n 7) u v a b c d ∧ Alc n 0 i l ∧ Alc n 1 j m ∧ JB n 1 = 1 ∧ JB n 5 = s ∧ JB n 8 = w ∧ JB n 10 = 0 := by dc)
    (g : 1 ≤ s → C = B := by intro h; first | exact absurd h (by decide) | rfl) : Rp S.toSto n Z :=
  have ⟨y, m, a, b, c, h⟩ := h
  .of (fun t => S.sound (Al.h (fun _ => F) F a t) (Al.h (fun l => g (h.1 ▸ l) ▸ G) G b t) c) (fun t i j => by cln [mt4, h, y.ev (ks_min ..), y.wt (ks_min ..) m, tg_g, e]) y
variable (k α β) in
lemma Free.ex (S : Free) (n) (h : Ty (JB n 0) a b c d ∧ n < 3 ∧ JB n 6 = 0 ∧ JB n 10 = 1 := by dc) : ∃ X : Matrix α β R, Rp S.toSto n fun _ : Tk k => mkd k X :=
  have ⟨T, H⟩ := S.sound k h.2.1
  ⟨of fun x y => T (IM.g k x) (IM.g k y), .of (T := fun _ => mt4 n k T) (fun t => by rwa [show ks n _ = k by unfold ks; /-> ⊢ min (↑k + ↑t) (2 + JB n 6 % 2) = ↑k -/ omega])
    (by simp [mt4, h.2, h.1.ev (k := k) (K := k) (by omega), mkd]) h.1⟩
def qv (k i : ℕ) : ℚ := (BV (k * 256 + i) / 64 : ℕ) / 10 ^ (BV (k * 256 + i) % 64)
lemma pv_eq (k i) : pv k i = qv k i := by simp [pv, bv, qv]
lemma pv0 (k i) : 0 ≤ pv k i := by unfold pv bv; /-> ⊢ 0 ≤ ↑(BV (k * 256 + i) / 64) / 10 ^ (BV (k * 256 + i) % 64) -/ positivity
def qj (k i : ℕ) : Q := ⟨qv k i, qv k (i + 1), qv k (i + 2), qv k (i + 3)⟩
lemma qj_eq (k i) (c : Fin 4) : pv k (i + c) = ((qj k i).get c : ℚ) := by rw [pv_eq]; /-> ⊢ ↑(qv k (i + ↑c)) = ↑(Jet.get (qj k i) c) -/ fin_cases c <;> simp [qj]
variable (k) in
structure Ro (A : Sto) (n K : ℕ) (X : Matrix α β R) : Prop where
  o : Os A n K
  r : A.Rep n K (tg k X)
  t : Ty (JB n 0) a b c d
  m : min K 2 = k
lemma Rp.o (F : Rp A n X) (t : Tk k := 0) (K : ℕ := k) (s := 0) (e : min (k + t : ℕ) (2 + s) = K := by first | omega | (simp; omega))
    (h : JB n 6 % 2 = s ∧ n < 50 ∧ n ∈ [39, 40, 43, 48, 49, 7, 5, 46, 47, 35, 18, 22, 31, 32] := by dc) {E} (q : ∀ b, EO n b = E b := by intro; cln [EO, Nat.reduceEqDiff]; rfl)
    (r : E = A.EB := by rfl) : Ro k A n K (X t) := by
  rw [← h.1, ← ks] at e; subst e r; /-> q : ∀ (b : ℕ), EO n b = A.EB b  ⊢ Ro k A n (ks n (↑k + ↑t)) (X t) -/ exact ⟨⟨⟨h.2.1, by simp [ks], h.2.2⟩, q⟩, F.r t, F.t, ks_min ..⟩
lemma avg {f : α → ℝ} (e : α → α) (h : ∀ x, f (e x) = f x) (i : e.Involutive := by intro; rfl) {w : α → ℝ} : ∑ x, w x * f x = ∑ x, (w x + w (e x)) / 2 * f x := by
  have := i.bijective.sum_comp fun x => w x * f x
  --> this : ∑ i, w (e i) * f (e i) = ∑ i, w i * f i
  simp only [h] at this; simp only [div_mul_eq_mul_div, ← sum_div, add_mul, sum_add_distrib, this]; /-> this : ∑ x, w (e x) * f x = ∑ i, w i * f i  ⊢ ∑ x, w x * f x = (∑ x, w x * f x + ∑ x, w x * f x) / 2 -/ ring
lemma nu2 (s a b) : (nu s a b + nu s b a : ℝ) = 2 := by norm_cast; /-> ⊢ nu s a b + nu s b a = 2 -/ grind [nu]
variable (k) in
def Av (m) (X Y : Matrix α β R) := ∀ f : R → R → ℝ, ∑ i, ∑ j, mw k m i j * f (X i j) (Y i j) = ∑ i, ∑ j, f (X i j) (Y i j)
variable {X Y : Matrix α β R}
lemma Av.of {m} (e : α × β → α × β) (h : ∀ x, X (e x).1 (e x).2 = X x.1 x.2 ∧ Y (e x).1 (e x).2 = Y x.1 x.2) (i : e.Involutive := by intro; rfl)
    (w : ∀ x, mw k m x.1 x.2 + mw k m (e x).1 (e x).2 = 2 := by simp [mw, mu4, IM.g, nu2]) : Av k m X Y := fun f => by
  --> ⊢ ∑ i, ∑ j, mw k m i j * f (X i j) (Y i j) = ∑ i, ∑ j, f (X i j) (Y i j)
  simp only [← Fintype.sum_prod_type']; rw [avg e (by simp only [h, implies_true]) i]; /-> ⊢ ∑ x, (mw k m x.1 x.2 + mw k m (e x).1 (e x).2) / 2 * f (X x.1 x.2) (Y x.1 x.2) = ∑ x, f (X x.1 x.2) (Y x.1 x.2) -/ simp [w]
lemma av0 : Av k 0 X Y := by simp [Av, mw, mu4]
lemma gt_get (c : Fin 4) (x) : gt c x = x.get c := by rw [gt, Fin.ofNat_val_eq_self]; /-> ⊢ (Jet.getH c) x = Jet.get x c -/ rfl
lemma Ro.tot (F : Ro k A n K X) (f) : tot n K f = ∑ i : α, ∑ j : β, mw k (JB n 8) i j * f (IM.g k i) (IM.g k j) := by
  simp only [IS.tot, leg, F.m, F.t]; rw [IM.sum (α := α)]; /-> ⊢ ∑ a_1, ∑ x ∈ S2 (4 * ↑k + c) (4 * ↑k + d), ↑(mu' n K (c4 n K (IM.g k a_1) x)) * f (IM.g k a_1) x = … -/ simp only [IM.sum (α := β), F.t.ev F.m]
lemma Ro.fn (F : Ro k A n K X) (m u v) (w : Av k s (ws k X u v) (ws k X u v)) (i : Fin 4) (h : Md m u v a b c d ∧ JB n 8 = s := by dc) :
    fro (co i (ws k X u v) : Matrix α β ℝ) ≤ fr 0 m n K i := by
  refine (Real.le_sqrt_of_sq_le ?_).trans (F.o.le i.2 0 m (F := fun x y => gt i (tg k X x y)) fun _ _ x e => (F.r i.2 x e).nf 0 two_pos)
  --> ⊢ fro ((co i) (ws k X u v)) ^ 2 ≤ IS.tot n K fun x y => (wt' m n K (c4 n K x y) * (gt ↑i) (tg k X x y)) ^ 2
  rw [fro_sq, F.tot]; refine (w fun x _ => x.get i ^ 2).ge.trans ?_
  --> ⊢ ∑ i_1, ∑ j, mw k s i_1 j * Jet.get (ws k X u v i_1 j) i ^ 2 ≤ ∑ i_1, ∑ j, mw k (JB n 8) i_1 j * (wt' m n K (c4 n K (IM.g k i_1) (IM.g k j)) * (gt ↑i) (tg k X (IM.g k i_1) (IM.g k j))) ^ 2
  simp only [F.t.wt F.m h.1, h.2, ws, of_apply, k_get, tg_g, gt_get, le_refl]
lemma Ro.sca (F : Ro k A i K X) (G : Ro k B j K Y) (S : Sca A B) (w : Av k s X Y) (c : Fin 4) (e : S.JA = i ∧ S.JZ = j := by simp only [nps, and_self])
    (h : (JB j 0 = JB i 0 ∧ JB j 8 = JB i 8) ∧ JB i 8 = s := by dc) : |(vec X ⬝ᵥ vec Y).get c - S.sc 0 K c| ≤ S.sc 1 K c := by
  obtain ⟨rfl, rfl⟩ := e; have := S.sound F.o G.o F.r G.r h.1 c.2
  --> F : Ro k A S.JA K X;  G : Ro k B S.JZ K Y
  --> h : (JB S.JZ 0 = JB S.JA 0 ∧ JB S.JZ 8 = JB S.JA 8) ∧ JB S.JA 8 = s
  --> this : |(IS.tot S.JA K fun x y => (gt ↑c) (tg k X x y * tg k Y x y)) - S.sc 0 K ↑c| ≤ S.sc 1 K ↑c
  simpa only [F.tot, h.2, tg_g, gt_get, w fun x y => (x * y).get c, dotProduct, Fintype.sum_prod_type_right, Jet.sum_get, vec] using this
def jg (X : Matrix α β R) : Matrix α α R := of fun i j => ∑ l, Mult.jm 1 (X i l) (X j l)
lemma co_jg (c) : (co c (jg X) : Matrix α α ℝ) = (co c X : Matrix α β ℝ) * (co c X : Matrix α β ℝ)ᵀ := by
  ext; /-> i✝ j✝ : α  ⊢ (co c) (jg X) i✝ j✝ = ((co c) X * ((co c) X)ᵀ) i✝ j✝ -/ fin_cases c <;> simp [jg, Mult.jm, Matrix.mul_apply]
lemma Ro.op {X : Matrix (XX k) β R} (n) (F : Ro k A (46 + n) k (jg X)) (d : dg_18 = A.dg := by rfl) (h : n < 2 ∧ JB (46 + n) 0 = 136 ∧ JB (46 + n) 8 = 0 := by dc) :
    Bd opn X (qj k (20 + 224 * n)) := fun c => by
  --> ⊢ opn ((co c) X) ≤ ↑(Jet.get (qj (↑k) (20 + 224 * n)) c)
  rw [← opn_t, ← qj_eq]; refine opn_le (pv0 ..) fun x => le_sq ?_ (mul_nonneg (pv0 ..) (by positivity))
  --> x : XX k → ℝ  ⊢ nrm (((co c) X)ᵀ *ᵥ x) ^ 2 ≤ (pv (↑k) (20 + 224 * n + ↑c) * nrm x) ^ 2
  refine Eq.trans_le ?_ ((F.o.psd k.2 F.r h.2 d c.2 ((fact19 k k.2 c c.2).2.2.2.2.2.2.2.2.2.2.2.2.2.2 n h.1) fun i => x (.ofNat _ i)).trans_eq ?_)
  --> ⊢ nrm (((co c) X)ᵀ *ᵥ x) ^ 2 = ip (lN (4 * ↑k + 2)) (lN (4 * ↑k + 2)) (fun x y => (gt ↑c) (tg k (jg X) (0, x) (0, y))) fun x_1 y => x (Fin.ofNat (lN (4 * ↑k + 2)) x_1) * x (Fin.ofNat (lN (4 * ↑k + 2)) y)
  · rw [vec_sq, transpose_transpose, ← co_jg]
    --> ⊢ x ⬝ᵥ (co c) (jg X) *ᵥ x = …
    simp only [ip, sum_range, tg, IM.f, gt_get, Fin.ofNat_val_eq_self, dotProduct, mulVec, mul_sum, mul_left_comm (x _)]; /-> ⊢ ∑ x_1, ∑ x_2, (co c) (jg X) x_1 x_2 * (x x_1 * x x_2) = ∑ x_1, ∑ x_2, Jet.get (jg X x_1 x_2) c * (x x_1 * x x_2) -/ rfl
  --> ⊢ pv (↑k) (20 + 224 * n + ↑c) ^ 2 * ∑ x_1 ∈ range (lN (4 * ↑k + 2)), x (Fin.ofNat (lN (4 * ↑k + 2)) x_1) ^ 2 = …
  · simp [mul_pow, nrm_sq, sum_range]
lemma Ro.s4 {X : Matrix (DD k × XX k) β R} (F : Ro k A n k (jg X)) (m u) (h : Md m u u 1 2 1 2 ∧ JB n 8 = 3) (e : ∀ c : Fin 4, fr 0 m n k c ≤ pv k (i + c) ^ 2) :
    Bd s4 (ws k X u 0) (qj k i) := fun c => by
  --> ⊢ IS.s4 ((co c) (ws k X u 0)) ≤ ↑(Jet.get (qj (↑k) i) c)
  have H : ws k (jg X) u u = jg (ws k X u 0) := by ext <;> simp [ws, jg, Mult.jm, IM.fg, mul_sum, mul_mul_mul_comm]
  rw [← qj_eq]; refine le_sq ?_ (pv0 ..)
  --> ⊢ IS.s4 ((co c) (ws k X u 0)) ^ 2 ≤ pv (↑k) (i + ↑c) ^ 2
  grw [s4_sq, ← co_jg, ← H, F.fn m u u (.of Prod.swap (by rw [H]; simp [jg, Mult.jm, mul_comm])) (s := 3) c h, e]

end
end IS
end

section -- A.Graph

/-! The meaning of every node of the computation. -/
open Finset Matrix Numerics Kronecker
set_option maxHeartbeats 300000
set_option maxRecDepth 1000
namespace IS
noncomputable section
variable [FF] {k : Fin 3} {a n : ℕ} {A : Sto} {α β ι : Type} [Fintype α] [Fintype β] [Fintype ι]
def m4 (f : Q4 α R) : Matrix (α × α) (α × α) R := of fun x y => f y.2 x.2 y.1 x.1
lemma D4.w {f : Q4 α R} (h : D4 f) (a b c d) : f a b c d = f a b d c := (h ..).2.trans ((h ..).1.trans (h ..).2)
lemma Rp.a8 [L9 (4 * k + a)] {f : Tk k → Q4 (Fin (lN (4 * k + a))) R} (F : Rp A n fun t => m4 (f t)) (h : ∀ t, D4 (f t)) :
    Al A n [228, 57, 78, 147, 108, 177, 198, 27] fun t => m4 (f t) := fun t => ⟨_, F.r t, by
  --> ⊢ ∀ p ∈ [228, 57, 78, 147, 108, 177, 198, 27], pmt p (tg k (m4 (f t))) = tg k ((fun t => m4 (f t)) t)
  have u (a b c d) := (h t a b c d).1; have v (a b c d) := (h t a b c d).2; have w := (h t).w
  --> u : ∀ (a_1 b c d : Fin (lN (4 * ↑k + a))), f t a_1 b c d = f t b a_1 c d
  --> v : ∀ (a_1 b c d : Fin (lN (4 * ↑k + a))), f t a_1 b c d = f t c d a_1 b
  --> w : ∀ (a_1 b c d : Fin (lN (4 * ↑k + a))), f t a_1 b c d = f t a_1 b d c
  simp [funext_iff, pmt, q4, sl, tg, m4, IM.f]
  and_intros <;> intros <;> first | rw [u]; done | rw [w]; done | rw [u, w]; done | rw [v] <;> first | rw [u]; done | rw [w]; done | rw [u, w]⟩
lemma msk_sum {m n : α → ℕ} {x y z w : α → R} (h : ∀ i, msk (m i) (x i) = z i) (k : ∀ i, msk (n i) (y i) = w i) (c : z = x ∨ w = y)
    (e : ∀ i, (m i + n i + a) % 2 = 0 := by intro; (try simp only [iq2]); omega) : msk a (∑ i, x i * y i) = ∑ i, z i * w i :=
  (map_sum ..).trans (sum_congr rfl fun i _ => by
    --> ⊢ (msk a) (x i * y i) = z i * w i
    have := e i; /-> this : (m i + n i + a) % 2 = 0 -/ obtain rfl | rfl := c <;> [rw [← k, ← h]; rw [← h, ← k]] <;> simp only [msk, AddMonoidHom.mk'_apply] <;> split_ifs <;> first | omega | jring)
section
variable (π : Matrix β α R) (X Y : α → Matrix ι ι R) (w : Matrix ι ι R) (Q : Matrix (ι × ι) (α × α) R)
def PP_ := of fun (x : α × α) (y : β × β) => π y.1 x.1 * π y.2 x.2
def mpi (u : β) := of fun a b => ∑ U, X U a b * π u U
def PM := of fun (x : ι × ι) (y : α × α) => (X y.2 * (Y y.1)ᵀ) x.1 x.2
def PA := PM X (X · * w)
def PB := (PM (fun s => (X s * w)ᵀ * w) fun s => (X s * w)ᵀ).submatrix Prod.swap id
def shf := of fun x y : α × ι => Q (x.2, y.2) (x.1, y.1)
def stk := of fun p : α × ι => X p.1 p.2
def Sw := ∀ x y, Q x.swap y.swap = Q x y
lemma mpi_mul (u) : mpi π X u * w = mpi π (X · * w) u ∧ (mpi π X u)ᵀ = mpi π (fun s => (X s)ᵀ) u :=
  ⟨by ext : 1; simp [mpi, Matrix.mul_apply, sum_mul, mul_right_comm _ (π u _)]; exact sum_comm, rfl⟩
lemma PM_mpi : PM (mpi π X) (mpi π Y) = PM X Y * PP_ π := by
  ext : 1; simp [PM, PP_, mpi, Matrix.mul_apply, Fintype.sum_prod_type, mul_sum, sum_mul]; rw [← sum_comm_cycle]; congr! 3; /-> i✝ : ι × ι;  j✝ : β × β;  x✝² : α;  a✝² : x✝² ∈ univ;  x✝¹ : α;  a✝¹ : x✝¹ ∈ univ;  x✝ : ι;  a✝ : x✝ ∈ univ  ⊢ X x✝¹ i✝.1 x✝ * π j✝.2 x✝¹ * (Y x✝² i✝.2 x✝ * π j✝.1 x✝²) = X x✝¹ i✝.1 x✝ * Y x✝² i✝.2 x✝ * (π j✝.1 x✝² * π j✝.2 x✝¹) -/ ring
lemma PA_mpi : PA (mpi π X) w = PA X w * PP_ π ∧ PB (mpi π X) w = PB X w * PP_ π := by
  simp only [PA, PB, mpi_mul _ _ w, PM_mpi, true_and]; /-> ⊢ ((PM (fun x => (X x * w)ᵀ * w) fun s => (X s * w)ᵀ) * PP_ π).submatrix Prod.swap id = (PM (fun x => (X x * w)ᵀ * w) fun s => (X s * w)ᵀ).submatrix Prod.swap id * PP_ π -/ rfl
lemma shf_mpi (Q : Matrix (ι × ι) (β × β) R) (s a g) : ∑ r, (shf Q * ZZ (mpi π X) w) (r, a) g * π r s = (shf (Q * (PP_ π)ᵀ) * ZZ X w) (s, a) g := by
  simp only [ZZ, mpi_mul]; generalize (fun s => X s * w) = Y
  --> Y : α → Matrix ι ι R
  --> ⊢ ∑ x, (shf Q * (hc fun s => mpi π Y s)ᵀ) (x, a) g * π x s = (shf (Q * (PP_ π)ᵀ) * (hc Y)ᵀ) (s, a) g
  simp [shf, PP_, mpi, hc, Matrix.mul_apply, Fintype.sum_prod_type, mul_sum, sum_mul]
  --> ⊢ ∑ x, ∑ x_1, ∑ x_2, ∑ i, Q (a, x_2) (x, x_1) * (Y i g x_2 * π x_1 i) * π x s = ∑ x, ∑ x_1, ∑ x_2, ∑ x_3, Q (a, x_1) (x_2, x_3) * (π x_2 s * π x_3 x) * Y x g x_1
  conv_rhs => rw [sum_comm_cycle]
  --> ⊢ … = ∑ z, ∑ x, ∑ y, ∑ x_1, Q (a, y) (z, x_1) * (π z s * π x_1 x) * Y x g y
  congr! 1; rw [sum_comm_cycle]; congr! 1; rw [sum_comm]; congr! 2; /-> x✝³ : β;  a✝³ : x✝³ ∈ univ;  a✝² : x✝² ∈ univ;  a✝¹ : x✝¹ ∈ univ;  x✝ : β;  a✝ : x✝ ∈ univ  ⊢ Q (a, x✝¹) (x✝³, x✝) * (Y x✝² g x✝¹ * π x✝ x✝²) * π x✝³ s = Q (a, x✝¹) (x✝³, x✝) * (π x✝³ s * π x✝ x✝²) * Y x✝² g x✝¹ -/ ring
lemma m4_tf {f} (h : D4 f) : (PP_ π * (PP_ π * (m4 f)ᵀ)ᵀ)ᵀ = m4 (tf π f) := by
  ext : 1; simp [-transpose_mul, m4, tf, PP_, Matrix.mul_apply, Fintype.sum_prod_type_right, mul_sum]
  --> i✝ j✝ : α × α
  --> ⊢ ∑ x, ∑ x_1, ∑ x_2, ∑ x_3, π x_1 j✝.1 * π x j✝.2 * (π x_3 i✝.1 * π x_2 i✝.2 * f x_2 x x_3 x_1) = ∑ x, ∑ x_1, ∑ x_2, ∑ i, π x j✝.2 * (π x_1 i✝.2 * (π x_2 j✝.1 * (π i i✝.1 * f x x_1 x_2 i)))
  congr! 1; rw [sum_comm]; congr! 3; rw [(h ..).1, h.w]; /-> x✝³ : β;  a✝³ : x✝³ ∈ univ;  x✝² : β;  a✝² : x✝² ∈ univ;  x✝¹ : β;  a✝¹ : x✝¹ ∈ univ;  x✝ : β;  a✝ : x✝ ∈ univ  ⊢ π x✝¹ j✝.1 * π x✝³ j✝.2 * (π x✝ i✝.1 * π x✝² i✝.2 * f x✝³ x✝² x✝¹ x✝) = π x✝³ j✝.2 * (π x✝² i✝.2 * (π x✝¹ j✝.1 * (π x✝ i✝.1 * f x✝³ x✝² x✝¹ x✝))) -/ ring
variable {X w Q} {f : Q4 α R}
lemma Sw.mul {B : Matrix (β × β) _ R} (h : Sw Q) (k : Sw B) : Sw (Q * Bᵀ) := fun x y =>
  Fintype.sum_equiv (.prodComm ..) _ _ fun z => congr($(h x z.swap) * $(k y z.swap))
lemma D4.sw (h : D4 f) : Sw (m4 f) ∧ (m4 f)ᵀ = m4 f := ⟨fun _ _ => (h ..).2, ext fun _ _ => (h ..).1.trans (h.w ..)⟩
variable (s : ∀ s, (X s)ᵀ = X s) (t : wᵀ = w)
include s t
lemma PA_sw : Sw (PA X w) ∧ Sw (PB X w) := by
  constructor <;> intro x y <;> refine congrFun₂ (?_ : (_ * _ : Matrix ι ι R) = (_ * _)ᵀ) _ _ <;> simp [s, t, mul_assoc]
lemma PA_tr (B : Matrix (α × α) (α × α) R) : ∃ τ, D4 τ ∧ vec (PB X w) ⬝ᵥ vec (PA X w * Bᵀ) = ∑ x : _ × _, B x.1 x.2 * m4 τ x.1 x.2 := by
  let τ (u s l r) := trace (w * X s * w * (X r * w * X u * w * X l))
  have a (u d l r) : τ u d l r = τ u d r l := (trace_transpose_mul ..).symm.trans (by simp [τ, s, t, mul_assoc])
  have b (u d l r) : τ u d l r = τ l r d u := by simpa [τ, mul_assoc] using trace_mul_comm (w * X d) (w * X r * w * X u * w * X l)
  refine ⟨τ, fun _ _ _ _ => ⟨by rw [b, b, a], by rw [b, a]⟩, ?_⟩
  --> ⊢ (PB X w).vec ⬝ᵥ (PA X w * Bᵀ).vec = ∑ x, B x.1 x.2 * m4 τ x.1 x.2
  rw [vec_dotProduct_vec, ← Matrix.mul_assoc, Fintype.sum_prod_type]
  --> ⊢ ((PB X w)ᵀ * PA X w * Bᵀ).trace = ∑ x, ∑ y, B (x, y).1 (x, y).2 * m4 τ (x, y).1 (x, y).2
  refine sum_congr rfl fun x _ => sum_congr rfl fun y _ => (mul_comm ..).trans (congrArg _ ((Fintype.sum_prod_type_right _).trans ?_))
  --> x : α × α;  x✝¹ : x ∈ univ;  y : α × α;  x✝ : y ∈ univ
  --> ⊢ ∑ y_1, ∑ x_1, (fun j => (PB X w)ᵀ x j) (x_1, y_1) * (fun j => PA X w j y) (x_1, y_1) = m4 τ (x, y).1 (x, y).2
  change trace ((X x.2 * w)ᵀ * w * (X x.1 * w) * (X y.2 * (X y.1 * w)ᵀ)) = _; /-> ⊢ ((X x.2 * w)ᵀ * w * (X x.1 * w) * (X y.2 * (X y.1 * w)ᵀ)).trace = m4 τ (x, y).1 (x, y).2 -/ simp [m4, τ, s, t, mul_assoc]
end
lemma iq2 {b} [L9 (4 * k + a)] [L9 (4 * k + b)] (x : Fin (lN (4 * k + a)) × Fin (lN (4 * k + b))) : iq k x = iq k x.1 + iq k x.2 := by simp [iq, IM.g, lq0]
def AA (k : Fin 3) : Ten (DD k) R := ten (rs Fin.val (aa k))
lemma AA_d4 : D4 (AA k) := fun _ _ _ _ => aa_sy ..
lemma AA_sy : Sy (AA k) := AA_d4.sy
def BB (t : Tk k) : Q4 (SB k) R := rs Fin.val (bb (k + t))
lemma BB_d4 (t : Tk k) : D4 (BB t) := fun _ _ _ _ => bb_sy ..
def pim (t : Tk k) : Matrix (SB k) (DD k) R := of fun u x => .k (pie (k + t) u x)
lemma AA_eq : mkd k (∑ t : Tk k, m4 (tf (pim t) (BB t))) = m4 (AA k) := by
  ext : 1; refine congr(msk $(by simp [iq, IM.g, add_assoc]) $(?_)); simp only [a2, sum_range, Matrix.sum_apply, Finset.sum_apply, BB]; generalize bb = f; /-> i✝ j✝ : DD k × DD k;  f : ℕ → Q4 ℕ (Jet ℝ (-1))  ⊢ ∑ c, m4 (tf (pim c) (rs Fin.val (f (↑k + ↑c)))) i✝ j✝ = ∑ i, tk (fun u => pie (↑k + ↑i) ↑u) (rs Fin.val (f (↑k + ↑i))) ↑j✝.2 ↑i✝.2 ↑j✝.1 ↑i✝.1 -/ rfl
lemma rp_b : Al n_0.toSto 4 [228, 57, 78, 147, 108, 177, 198, 27] fun t : Tk k => m4 (BB t) := Rp.a8 (.of (fun _ => n_0.b0) fun t _ _ => by
  --> ⊢ bb (ks 4 (↑k + ↑t)) (IM.g k x✝).2 (IM.g k x✝¹).2 (IM.g k x✝).1 (IM.g k x✝¹).1 = m4 (BB t) x✝¹ x✝
  rw [ks, show JB 4 6 = 1 by dc, min_eq_left (by omega), BB]; generalize bb = f; rfl) BB_d4
lemma rp_p : Rp n_0.toSto 3 fun t : Tk k => of fun (x : SB k × DD k) (_ : Unit) => pim t x.1 x.2 := .of (fun _ => n_0.p0) fun t _ _ => by
  --> ⊢ Jet.k (pie (ks 3 (↑k + ↑t)) (IM.g k x✝¹).1 (IM.g k x✝¹).2) = of (fun x x_1 => pim t x.1 x.2) x✝¹ x✝
  rw [ks, show JB 3 6 = 1 by dc, min_eq_left (by omega)]; /-> ⊢ Jet.k (pie (↑k + ↑t) (IM.g k x✝¹).1 (IM.g k x✝¹).2) = of (fun x x_1 => pim t x.1 x.2) x✝¹ x✝ -/ rfl
attribute [local irreducible] AA BB pim fr pv xw iq
lemma rp_pp : Rp n_2.toSto 17 fun t : Tk k => PP_ (pim t) :=
  have p := rp_p.a0.lin rp_p.a0 n_1 9 0 0 0 0 fun t : Tk k => of fun x _ => pim t x.1 x.2
  p.mul p n_2 17 114 _ 0 fun _ => funext₂ fun _ _ => by simp [pmt, tg]; /-> ⊢ Mult.jm 0 (pim x✝² (IM.f k (sl x✝¹.1 x✝¹.2 x✝.1 x✝.2 (q4 114 0), sl x✝¹.1 x✝¹.2 x✝.1 x✝.2 (q4 114 1))).1 (IM.f k (sl x✝¹.1 x✝¹.2 x✝.1 x✝.2 (q4 114 0), sl x✝¹.1 x✝¹.2 x✝.1 x✝.2 (q4 114 1))).2) (pim x✝² (IM.f k (sl x✝¹.1 x✝¹.2 x✝.1 x✝.2 (q4 114 2), sl x✝¹.1 x✝¹.2 x✝.1 x✝.2 (q4 114 3))).1 (IM.f k (sl x✝¹.1 x✝¹.2 x✝.1 x✝.2 (q4 114 2), sl x✝¹.1 x✝¹.2 x✝.1 x✝.2 (q4 114 3))).2) = PP_ (pim x✝²) (IM.f k x✝¹) (IM.f k x✝) -/ rfl
lemma rp_B : Rp n_1.toSto 12 fun t : Tk k => m4 (BB t) := rp_b.lin rp_b n_1 12 0 0 0 0 _
lemma rp_a : Ro k n_10.toSto 35 k (m4 (AA k)) := by
  have := rp_pp.ms (rp_pp.mt rp_B n_3 24) n_6 30 78 (fun t : Tk k => m4 (tf (pim t) (BB t))) fun t => by rw [← m4_tf _ (BB_d4 t)]; /-> t : Tk k  ⊢ pmt 78 (tg k (PP_ (pim t) * (PP_ (pim t) * (m4 (BB t))ᵀ)ᵀ)) = tg k (PP_ (pim t) * (PP_ (pim t) * (m4 (BB t))ᵀ)ᵀ)ᵀ -/ rfl
  --> this : Rp n_6.toSto 30 fun x => mkd k (∑ t, m4 (tf (pim t) (BB t)))
  rw [AA_eq] at this; have := this.a8 fun _ => AA_d4
  --> this✝ : Rp n_6.toSto 30 fun x => m4 (AA k)
  --> this : Al n_6.toSto 30 [228, 57, 78, 147, 108, 177, 198, 27] fun t => m4 (AA k)
  exact (this.lin this n_10 35 0 0 0 0 fun _ => m4 (AA k)).o
def Bw (t : Tk k) := of fun x y => .k (mw k 1 x y) * m4 (BB t) x y
def mu_f (a b c d : SB k) := have H (x : SB k) := (lc_lt L9.h x.2).trans_eq (if_pos (by omega : (4 * k.1 + 3) % 4 = 3)).symm
  fact6 (4 * k + 3) L9.h _ (H a) _ (H b) _ (H c) _ (H d)
lemma Bw_eq {X : SB k → Matrix ι ι R} {w} (s : ∀ s, (X s)ᵀ = X s) (h : wᵀ = w) (t : Tk k) (c) :
    (vec (PB X w) ⬝ᵥ vec (PA X w * (Bw t)ᵀ)).get c = (vec (PB X w) ⬝ᵥ vec (PA X w * (m4 (BB t))ᵀ)).get c := by
  obtain ⟨τ, d, e⟩ := PA_tr s h (Bw t - m4 (BB t))
  --> τ : Q4 (SB k) R;  d : D4 τ
  --> e : (PB X w).vec ⬝ᵥ (PA X w * (Bw t - m4 (BB t))ᵀ).vec = ∑ x, (Bw t - m4 (BB t)) x.1 x.2 * m4 τ x.1 x.2
  rw [← sub_eq_zero, ← Jet.sub_get, ← dotProduct_sub, ← vec_sub, ← Matrix.mul_sub, ← transpose_sub, e]
  --> ⊢ Jet.get (∑ x, (Bw t - m4 (BB t)) x.1 x.2 * m4 τ x.1 x.2) c = 0
  simp only [Jet.sum_get, Matrix.sub_apply, Bw, of_apply, sub_mul, Jet.sub_get, mul_assoc, k_get]; simp only [← sub_one_mul]
  --> ⊢ ∑ x, (mw k 1 x.1 x.2 - 1) * Jet.get (m4 (BB t) x.1 x.2 * m4 τ x.1 x.2) c = 0
  rw [avg (fun x : _ × _ => ((x.2.1, x.1.2), x.1.1, x.2.2)) fun _ => by exact congr(Jet.get ($((BB_d4 t).w ..) * $(d.w ..)) c),
    avg (fun x : _ × _ => ((x.1.1, x.2.2), x.2.1, x.1.2)) fun _ => by exact congr(Jet.get ($((BB_d4 t ..).1) * $((d ..).1)) c)]
  refine sum_eq_zero fun x _ => mul_eq_zero_of_left ?_ _
  --> x : (SB k × SB k) × SB k × SB k;  x✝ : x ∈ univ  ⊢ (long)
  have := (mu_f x.1.1 x.1.2 x.2.1 x.2.2).2; rify at this; simp [mw, mu4, IM.g]; linarith
lemma xw_f {s} [h : L9 s] (m) (l : m < 3 := by omega) (x : Fin (lN s)) : 0 < xw m x ∧ 1 ≤ xw 1 x * xw 3 x := by
  obtain ⟨-, -, a, b⟩ := lc_wt h.h x.2; replace a := a m l; rify at a b; unfold xw cw; /-> a : 0 < ↑(WT m s (LC s ↑x)) ∧ ↑(WT m s (LC s ↑x)) ≤ 256;  b : 65536 ≤ ↑(WT 1 s (LC s ↑x)) * ↑(WT 3 s (LC s ↑x))  ⊢ 0 < ↑(WT m s (LC s ↑x)) / 256 ∧ 1 ≤ ↑(WT 1 s (LC s ↑x)) / 256 * (↑(WT 3 s (LC s ↑x)) / 256) -/ constructor <;> linarith
variable {M : DD k → Matrix (XX k) (XX k) R} {w C : Matrix (XX k) (XX k) R}
variable (M w C) in
structure Eng : Prop where
  sm : ∀ s, (M s)ᵀ = M s
  sw : wᵀ = w
  sc : Cᵀ = C
  em (s a b) : msk (iq k s + iq k a + iq k b) (M s a b) = M s a b
  ew (a b) : msk (iq k a + iq k b) (w a b) = w a b
  m : Rp n_1.toSto 5 fun _ : Tk k => stk M
  x : Rp n_1.toSto 6 fun _ : Tk k => of fun (x : XX k × XX k) s => M s x.1 x.2
  W : Rp n_1.toSto 7 fun _ : Tk k => wᵀ
  c : Rp n_1.toSto 8 fun _ : Tk k => Cᵀ
theorem eng (k) : ∃ M w C, @Eng _ k M w C := by
  obtain ⟨X, x⟩ := n_0.ex k (DD k × XX k) (XX k) 0; obtain ⟨Y, y⟩ := n_0.ex k (XX k) (XX k) 1; obtain ⟨Z, z⟩ := n_0.ex k (XX k) (XX k) 2
  --> X : Matrix (DD k × XX k) (XX k) R;  x : Rp n_0.toSto 0 fun x => mkd k X;  Y : Matrix (XX k) (XX k) R
  --> y : Rp n_0.toSto 1 fun x => mkd k Y;  Z : Matrix (XX k) (XX k) R;  z : Rp n_0.toSto 2 fun x => mkd k Z
  have H (m n x y) (e : m = n) : msk n (msk n x + msk m y) = msk n x + msk m y := by simp only [e, msk]; split <;> jring
  exact ⟨fun s => of fun a b => mkd k X (s, a) b + mkd k X (s, b) a, mkd k Y + (mkd k Y)ᵀ, mkd k Z + (mkd k Z)ᵀ, fun _ => ext fun _ _ => add_comm ..,
    isSymm_add_transpose_self _, isSymm_add_transpose_self _, fun _ _ _ => by simp only [mkd, of_apply, iq2]; exact H _ _ _ _ (by ring), fun _ _ => H _ _ _ _ (add_comm ..),
    x.a0.lin (x.a2 108 fun _ => of fun p b => mkd k X (p.1, b) p.2) n_1 5 2 0 0 0 fun _ => of fun p b => mkd k X p b + mkd k X (p.1, b) p.2,
    (x.a2 99 fun _ => of fun p s => mkd k X (s, p.1) p.2).lin (x.a2 39 fun _ => of fun p s => mkd k X (s, p.2) p.1) n_1 6 2 0 0 0 _,
    (y.a0.lin (y.a2 108 fun _ => (mkd k Y)ᵀ) n_1 7 2 0 0 0 fun _ => mkd k Y + (mkd k Y)ᵀ).eq _ (by simp [add_comm]),
    (z.a0.lin (z.a2 108 fun _ => (mkd k Z)ᵀ) n_1 8 2 0 0 0 fun _ => mkd k Z + (mkd k Z)ᵀ).eq _ (by simp [add_comm])⟩
macro "f19" k:term : tactic => `(tactic| (intro c; have := fact19 _ ($k).2 c c.2; casesm* _ ∧ _; with_reducible assumption))
lemma Ro.bd {b c d} [IM k α a b] [IM k β c d] {X : Matrix α β R} (F : Ro k A n k X) (m u v i) (e : ∀ c : Fin 4, fr 0 m n k c ≤ pv k (i + c))
    (h : Md m u v a b c d ∧ JB n 8 = 0 := by dc) : Bd fro (ws k X u v) (qj k i) := fun c => by grw [F.fn m u v av0 c h, e, qj_eq]
lemma mps01 {κ} [Fintype κ] [DecidableEq κ] (N : α → Matrix κ κ R) (Z : Matrix κ ι R) : (∀ s, mps N Z 0 s = Zᵀ * Z) ∧ ∀ s, mps N Z 1 s = Zᵀ * (N (s 0) * Z) := by simp [mps, word, pr]
abbrev e31 (α ι : Type) : (Fin 1 → α) × ι × ι ≃ ι × α × ι := (((Equiv.funUnique ..).prodCongr (.refl _)).trans (Equiv.prodAssoc ..).symm).trans (.prodComm ..)
namespace Eng
variable (E : Eng M w C)
local notation "Z" => ZZ M w
local notation "N" => st (AA k) M
local notation "QQ" => PA M w * m4 (AA k)
local notation "Q2" => ∑ t : Tk k, PA (mpi (pim t) M) w * (m4 (BB t))ᵀ * (PP_ (pim t))ᵀ
include E
lemma ez (s a b) : msk (iq k s + iq k a + iq k b) ((M s * w) a b) = (M s * w) a b := msk_sum (E.em s a) (E.ew · b) (.inl rfl)
lemma eq : mkd k Q2 = QQ := by
  have : Q2 = PA M w * ∑ t : Tk k, m4 (tf (pim t) (BB t)) := by simp [PA_mpi, ← m4_tf _ (BB_d4 _), Matrix.mul_sum, Matrix.mul_assoc]
  rw [this, ← AA_eq]; refine ext fun x y => msk_sum (m := (iq k x + iq k ·)) (n := (iq k · + iq k y)) (fun z => ?_) (fun _ => rfl) (.inl rfl)
  --> x : XX k × XX k;  y z : DD k × DD k  ⊢ (msk (iq k x + iq k z)) (PA M w x z) = PA M w x z
  exact msk_sum (E.em z.2 x.1) (E.ez z.1 x.2) (.inl rfl)
lemma eqz (x g) : msk (iq k x + iq k g) ((shf Q2 * Z) x g) = (shf QQ * Z) x g :=
  msk_sum (m := fun y : DD k × XX k => iq k (x.2, y.2) + iq k (x.1, y.1)) (fun _ => congrFun₂ E.eq (_, _) (_, _)) (fun y => E.ez y.1 g y.2) (.inr rfl)
lemma sm' (t : Tk k) (s) : (mpi (pim t) M s)ᵀ = mpi (pim t) M s := by simp only [mpi_mul _ _ w, E.sm]
lemma qn : shf QQ = hc (N · * Z) := by
  ext ⟨r, a⟩ ⟨s, b⟩ : 1; simp only [PA, ZZ]; generalize (M · * w) = Y
  --> r : DD k;  a : XX k;  s : DD k;  b : XX k;  Y : DD k → Matrix (XX k) (XX k) R
  --> ⊢ shf (PM M Y * m4 (AA k)) (r, a) (s, b) = hc (fun x => N x * (hc Y)ᵀ) (r, a) (s, b)
  simp only [shf, PM, hc, st, m4, Matrix.mul_apply, of_apply, transpose_apply, Fintype.sum_prod_type, Matrix.sum_apply, sum_mul, kroneckerMap_apply]
  --> ⊢ ∑ x, ∑ x_1, ∑ x_2, M x_1 a x_2 * Y x b x_2 * AA k s x_1 r x = ∑ x, ∑ x_1, ∑ x_2, AA k s x_2 r x * M x_2 a x_1 * Y x b x_1
  congr! 1; rw [sum_comm]; congr! 2; rw [AA_sy.v s, AA_d4.w]; /-> a✝² : x✝² ∈ univ;  a✝¹ : x✝¹ ∈ univ;  a✝ : x✝ ∈ univ  ⊢ M x✝ a x✝¹ * Y x✝² b x✝¹ * AA k x✝ s x✝² r = AA k x✝ s x✝² r * M x✝ a x✝¹ * Y x✝² b x✝¹ -/ ring
lemma sq : Sw QQ := AA_d4.sw.2 ▸ (PA_sw E.sm E.sw).1.mul AA_d4.sw.1
lemma f1 (s a b) : (Z * w) (s, a) b = (wᵀ * (M s * w)) b a ∧ (shf QQ * Z) (s, a) b = (Zᵀ * (N s * Z)) b a :=
  ⟨dotProduct_comm .., Fintype.sum_congr _ _ fun x => congr($((E.sq (x.2, a) (x.1, s)).trans (congrFun₂ E.qn x (s, a))) * _).trans (mul_comm ..)⟩
lemma fs (s a b) : (Z * w) (s, a) b = (Z * w) (s, b) a ∧ (shf QQ * Z) (s, a) b = (shf QQ * Z) (s, b) a := by
  simp only [E.f1]; /-> ⊢ (wᵀ * (M s * w)) b a = (wᵀ * (M s * w)) a b ∧ (Zᵀ * (N s * Z)) b a = (Zᵀ * (N s * Z)) a b -/ constructor <;> rw [← transpose_apply (_ * _) a] <;> simp only [transpose_mul, E.sm, st_t AA_sy E.sm, transpose_transpose, Matrix.mul_assoc]
def z3 := E.m.mul E.W n_2 15 108 fun _ => Z
def mt := E.x.mul ((rp_p.a2 141 pim).lin (rp_p.a2 141 pim) n_1 10 0 0 0 0 pim) n_2 16 45 fun t => stk (mpi (pim t) M)
def pa := E.mt.mul (E.mt.mt E.W n_3 19) n_6 28 99 fun t => PA (mpi (pim t) M) w
def q := E.pa.mt rp_B n_8 33
def rho := E.W.mt E.W n_2 18
def f := E.z3.mul E.W n_3 22 228 fun _ => Z * w
lemma r0 : Ro k n_14.toSto 39 k (Zᵀ * Z - wᵀ * w) := have z := E.m.mul E.W n_2 14 198 fun _ => Zᵀ
  (((z.mt z n_4 25).a2 228 (fun _ => Zᵀ * Z) 108 fun _ _ _ => dotProduct_comm ..).lin E.rho.a0 n_14 39 1 0 0 0 fun _ => Zᵀ * Z - wᵀ * w).o
lemma r1 : Ro k n_15.toSto 40 k (Z * w - shf QQ * Z) := by
  let Q (t : Tk k) := PA (mpi (pim t) M) w * (m4 (BB t))ᵀ
  have q := E.q.a2 141 (shf <| Q ·) 39 fun t _ _ => (PA_sw (E.sm' t) E.sw).1.mul (BB_d4 t).sw.1 (_, _) (_, _)
  --> q : Al n_8.toSto 33 [141, 39] fun x => shf (Q x)
  have p := rp_p.a2 135 fun t : Tk k => (pim t)ᵀ
  --> p : Al n_0.toSto 3 [135, 135] fun t => (pim t)ᵀ
  have := (q.lin q n_9 34 0 0 0 0 (shf <| Q ·)).mul (E.mt.mul E.W n_3 20 198 fun t => (ZZ (mpi (pim t) M) w)ᵀ) n_12 37 99
    fun t => of fun (x : XX k × XX k) r => (shf (Q t) * ZZ (mpi (pim t) M) w) (r, x.1) x.2
  --> this : Rp n_12.toSto 37 fun t => of fun x r => (shf (Q t) * ZZ (mpi (pim t) M) w) (r, x.1) x.2
  have := this.ms (p.lin p n_1 11 0 0 0 0 fun t => (pim t)ᵀ) n_13 38 45 (fun t => shf (Q t * (PP_ (pim t))ᵀ) * Z) fun t => funext₂ fun _ _ => shf_mpi (pim t) M w (Q t) ..
  --> this : Rp n_13.toSto 38 fun x => mkd k (∑ t, shf (Q t * (PP_ (pim t))ᵀ) * Z)
  have := this.eq (fun _ => shf QQ * Z) fun _ => .trans (by rw [← Matrix.sum_mul]; congr 2; ext : 1; simp [shf, Matrix.sum_apply, Q]) (show mkd k (shf Q2 * Z) = _ from ext E.eqz)
  --> this : Rp n_13.toSto 38 fun x => shf (PA M w * m4 (AA k)) * Z
  exact ((E.f.a2 228 (fun _ => Z * w) 108 fun _ _ _ => (E.fs ..).1).lin (this.a2 228 (fun _ => shf QQ * Z) 108 fun _ _ _ => (E.fs ..).2) n_15 40 1 0 0 0 fun _ => Z * w - shf QQ * Z).o
lemma z11 : zz (AA k) M w 1 1 = msk 0 (∑ t : Tk k, vec (PB (mpi (pim t) M) w) ⬝ᵥ vec (PA (mpi (pim t) M) w * (m4 (BB t))ᵀ)) := by
  have (x : XX k × DD k × XX k) : msk (iq k x.2 + iq k x.1) (vec (Z * w) x) = vec (Z * w) x := msk_sum (E.ez x.2.1 · x.2.2) (E.ew · x.1) (.inl rfl)
  rw [zz, mo, pow_one, ET_mps E.sm E.sw]
  --> ⊢ fv (mps M w 1) ⬝ᵥ fv (mps N Z 1) = …
  refine (Fintype.sum_equiv (e31 ..) _ _ fun _ => ?_).trans ((msk_sum (a := 0) this (fun x => E.eqz x.2 x.1) (.inl rfl)).symm.trans (congrArg _ ?_))
  --> x✝ : (Fin 1 → DD k) × XX k × XX k
  --> ⊢ fv (mps M w 1) x✝ * fv (mps N Z 1) x✝ = (Z * w).vec ((e31 (DD k) (XX k)) x✝) * (shf (PA M w * m4 (AA k)) * Z) ((e31 (DD k) (XX k)) x✝).2 ((e31 (DD k) (XX k)) x✝).1
  · simp [fv, mps01, E.f1]
  --> ⊢ ∑ i, (Z * w).vec i * (shf (∑ t, PA (mpi (pim t) M) w * (m4 (BB t))ᵀ * (PP_ (pim t))ᵀ) * Z) i.2 i.1 = ∑ t, …
  trans vec (PB M w) ⬝ᵥ vec Q2
  --> ⊢ … = (PB M w).vec ⬝ᵥ (∑ t, PA (mpi (pim t) M) w * (m4 (BB t))ᵀ * (PP_ (pim t))ᵀ).vec
  · generalize Q2 = Q; change vec (Z * w) ⬝ᵥ vec (_ * _) = _
    --> Q : Matrix (XX k × XX k) (DD k × DD k) R  ⊢ (Z * w).vec ⬝ᵥ (shf Q * Z).vec = (PB M w).vec ⬝ᵥ Q.vec
    rw [vec_dotProduct_vec, trace_mul_cycle', ← Matrix.mul_assoc, ← transpose_transpose (Z * _), ← vec_dotProduct_vec, transpose_mul]
    --> ⊢ ((Z * w)ᵀᵀ * Zᵀ).vec ⬝ᵥ (shf Q).vec = (PB M w).vec ⬝ᵥ Q.vec
    exact Fintype.sum_equiv ((Equiv.prodComm ..).trans (.prodProdProdComm ..)) _ _ fun x => congr($((PA_sw E.sm E.sw).2 (x.2.2, x.1.2) (x.2.1, x.1.1)) * _)
  --> ⊢ (PB M w).vec ⬝ᵥ ….vec = …
  simp only [vec_sum, dotProduct_sum, vec_dotProduct_vec, (PA_mpi ..).2]; congr! 1
  --> x✝ : Tk k;  a✝ : x✝ ∈ univ
  --> ⊢ ((PB M w)ᵀ * (PA (mpi (pim x✝) M) w * (m4 (BB x✝))ᵀ * (PP_ (pim x✝))ᵀ)).trace = ((PB M w * PP_ (pim x✝))ᵀ * (PA (mpi (pim x✝) M) w * (m4 (BB x✝))ᵀ)).trace
  rw [trace_mul_cycle', transpose_mul, Matrix.mul_assoc]
lemma scs : Sb (zz (AA k) M w 0 0 - 1) (qj k 0) ∧ Sb (zz (AA k) M w 1 0 - 1) (qj k 4) ∧ Sb (zz (AA k) M w 1 1 - 1) (qj k 8) := by
  have H (c : Fin 4) := fact19 k k.2 c c.2
  have S {x : R} {c : Fin 4} {y e : ℝ} {i} (h : |y - (if c.1 = 0 then 1 else 0 : ℕ)| + e ≤ pv k (i + c)) (l : |x.get c - y| ≤ e) : |(x - 1).get c| ≤ ((qj k i).get c : ℚ) := by
    grw [← qj_eq, ← h, ← l, add_comm, ← abs_sub_le]; /-> ⊢ |Jet.get (x - 1) c| ≤ |Jet.get x c - ↑(if ↑c = 0 then 1 else 0)| -/ fin_cases c <;> simp
  have T {x y : R} {c} {f g : ℕ → ℕ → ℕ → ℝ} (h : |x.get c - f 0 k c| ≤ f 1 k c) (e : y = x) (l : f = g) : |y.get c - g 0 k c| ≤ g 1 k c := e ▸ l ▸ h
  refine ⟨fun c => S (H c).1 (T (E.rho.o.sca E.rho.o n_sz av0 c) ?_ (by rfl)), fun c => S (H c).2.1
    (T (E.f.o.sca (s := 3) E.f.o n_s0 (.of (fun x => ((x.1.1, x.2), x.1.2)) fun _ => and_self_iff.2 (E.fs ..).1) c) ?_ (by rfl)), fun c => ?_⟩
  --> c : Fin 4  ⊢ zz (AA k) M w 0 0 = (wᵀ * wᵀᵀ).vec ⬝ᵥ (wᵀ * wᵀᵀ).vec
  · simp [zz, mo, fv_dot, vec_dotProduct_vec, mps01]
  --> c : Fin 4  ⊢ zz (AA k) M w 1 0 = (Z * w).vec ⬝ᵥ (Z * w).vec
  · rw [zz, mo, pow_zero, one_mulVec]; /-> ⊢ fv (mps M w 1) ⬝ᵥ fv (mps M w 1) = (Z * w).vec ⬝ᵥ (Z * w).vec -/ exact Fintype.sum_equiv (e31 ..) _ _ (by simp [fv, mps01, E.f1])
  --> c : Fin 4  ⊢ ab ((co c) (zz (AA k) M w 1 1 - 1)) ≤ ↑(Jet.get (qj (↑k) 8) c)
  rw [E.z11]; by_cases e : c.1 % 3 = 0; swap
  --> e : ¬↑c % 3 = 0
  --> ⊢ ab ((co c) ((msk 0) (∑ t, (PB (mpi (pim t) M) w).vec ⬝ᵥ (PA (mpi (pim t) M) w * (m4 (BB t))ᵀ).vec) - 1)) ≤ ↑(Jet.get (qj (↑k) 8) c)
  · grw [← qj_eq, ← pv0]; generalize Finset.sum (M := R) _ _ = x; /-> x : R  ⊢ ab ((co c) ((msk 0) x - 1)) ≤ 0 -/ fin_cases c <;> simp [msk] at e ⊢
  --> e : ↑c % 3 = 0
  --> ⊢ ab ((co c) ((msk 0) (∑ t, (PB (mpi (pim t) M) w).vec ⬝ᵥ (PA (mpi (pim t) M) w * (m4 (BB t))ᵀ).vec) - 1)) ≤ ↑(Jet.get (qj (↑k) 8) c)
  have t3 := E.mt.mul E.W n_3 21 108 fun t => ZZ (mpi (pim t) M) w
  --> t3 : Rp n_3.toSto 21 fun t => ZZ (mpi (pim t) M) w
  have p := (t3.mt E.W n_5 26).mul t3 n_7 31 39 fun t => PB (mpi (pim t) M) w
  --> p : Rp n_7.toSto 31 fun t => PB (mpi (pim t) M) w
  have q := E.pa.mt (rp_b.lin rp_b n_1 13 0 1 0 0 Bw (by simp [Bw, IM.fg])) n_8 32
  --> q : Rp n_8.toSto 32 fun t => PA (mpi (pim t) M) w * (Bw t)ᵀ
  have b (t : Tk k) : Sw (Bw t) := fun x y => by simp [Bw, (BB_d4 t).sw.1 x y, mw, mu4, IM.g, (mu_f x.1 x.2 y.1 y.2).1]
  have s (t) := PA_sw (E.sm' t) E.sw
  --> s : ∀ (t : Tk k), Sw (PA (mpi (pim t) M) w) ∧ Sw (PB (mpi (pim t) M) w)
  have K (t : Tk k) := (p.o t (k + t) 1).sca (s := 2) (q.o t (k + t) 1) n_s1 (.of (fun x => (x.1.swap, x.2.swap)) fun _ => ⟨(s t).2 .., (s t).1.mul (b t) ..⟩) c
  --> K : ∀ (t : Tk k), |Jet.get ((PB (mpi (pim t) M) w).vec ⬝ᵥ (PA (mpi (pim t) M) w * (Bw t)ᵀ).vec) c - n_s1.sc 0 (↑k + ↑t) ↑c| ≤ n_s1.sc 1 (↑k + ↑t) ↑c
  simp only [Bw_eq (E.sm' _) E.sw, show n_s1.sc = sc_s1 from rfl] at K
  --> K : ∀ (t : Tk k), |Jet.get ((PB (mpi (pim t) M) w).vec ⬝ᵥ (PA (mpi (pim t) M) w * (m4 (BB t))ᵀ).vec) c - sc_s1 0 (↑k + ↑t) ↑c| ≤ sc_s1 1 (↑k + ↑t) ↑c
  have G (f : ℕ → ℝ) : f k + (if k.1 = 2 then f 3 else 0) = ∑ t : Tk k, f (k + t) := by clear * -; fin_cases k <;> simp [Fin.sum_univ_succ]
  refine S ((H c).2.2.1.resolve_left (· e)) ?_
  --> ⊢ |Jet.get ((msk 0) …) c - (sc_s1 0 ↑k ↑c + if ↑k = 2 then sc_s1 0 3 ↑c else 0)| ≤ sc_s1 1 ↑k ↑c + if ↑k = 2 then sc_s1 1 3 ↑c else 0
  grw [G (sc_s1 0 · c), G (sc_s1 1 · c), ← gt_get, gt_msk c.2, if_neg (by clear * - e; decide +revert), gt_get, Jet.sum_get, ← sum_sub_distrib, abs_sum_le_sum_abs]
  --> ⊢ ∑ i, |Jet.get ((PB (mpi (pim i) M) w).vec ⬝ᵥ (PA (mpi (pim i) M) w * (m4 (BB i))ᵀ).vec) c - sc_s1 0 (↑k + ↑i) ↑c| ≤ ∑ t, sc_s1 1 (↑k + ↑t) ↑c
  exact sum_le_sum fun t _ => K t
lemma res_w (p) (q : XX k → ℝ) : fv (mps (wN p N) (Z * kd q) n - mps (wN p M) (w * kd q) n) = kd (Om p q n) *ᵥ fv (res (AA k) M w n) :=
  ((mulVec_sub ..).trans congr($(mps_w p q) - $(mps_w p q))).symm
lemma chain (m) (l : m < 2) : ∃ V, letI q (i) := qj k (i + 224 * m); Chain (wN (xw m) N) (Z * kd (ι := XX k) (xw m)) (wN (xw m) M) V (w * kd (ι := XX k) (xw m)) (q 12) (q 16) (q 20) (q 24) (q 28) ∧
    (m = 1 → Bd s4 (hc fun s => kd (ι := DD k × XX k) (IM.o k 2) * YY (wN (xw m) N) (Z * kd (ι := XX k) (xw m)) V s) (qj k 44)) := by
  let V (s) := of fun b a => (Z * C) (s, a) b; let U := wN (xw m) (kd (ι := XX k) (xw m)⁻¹ * V · * kd (ι := XX k) (xw m)); let Y := shf QQ - Z * (Z * C)ᵀ
  have P (x : XX k) := (xw_f m (x := x)).1
  --> P : ∀ (x : XX k), 0 < xw m x
  have K {κ} [Fintype κ] [DecidableEq κ] (n) (z : Matrix κ (XX k) R) (s i j) : YY (wN (xw m) n) (z * kd (ι := XX k) (xw m)) U s i j = .k (xw m s * xw m j) * YY n z V s i j := by
    simp only [YY, U, wN, Matrix.smul_mul, Matrix.mul_smul, Matrix.mul_assoc z, ← mul_assoc, mul_eq_one_comm.1 (kd_inv P), one_mul]
    --> ⊢ (Jet.k (xw m s) • (n s * (z * kd (xw m))) - Jet.k (xw m s) • (z * (V s * kd (xw m)))) i j = Jet.k (xw m s * xw m j) * (n s * z - z * V s) i j
    simp [← Matrix.mul_assoc, kd, ← Jet.kH_apply]; /-> ⊢ Jet.kH (xw m s) * ((n s * z) i j * Jet.kH (xw m j)) - Jet.kH (xw m s) * ((z * V s) i j * Jet.kH (xw m j)) = Jet.kH (xw m s) * Jet.kH (xw m j) * ((n s * z) i j - (z * V s) i j) -/ ring
  have ey : hc (YY (wN (xw m) N) (Z * kd (ι := XX k) (xw m)) U) = ws k Y 0 m := by ext : 1; simp only [hc.eq_1 (YY _ _ _), ws, of_apply, K, IM.fg, one_mul, Y, E.qn]; /-> i✝ j✝ : Fin (lN (4 * ↑k + 1)) × XX k  ⊢ Jet.k (xw m j✝.1 * xw m j✝.2) * YY N Z V j✝.1 i✝ j✝.2 = Jet.k (IM.o k m j✝) * ((hc fun x => N x * Z) - Z * (Z * C)ᵀ) i✝ j✝ -/ rfl
  have su : (Z * (Z * C)ᵀ)ᵀ = Z * (Z * C)ᵀ := by simp [E.sc, Matrix.mul_assoc]
  have u := E.z3.mul E.c n_3 23 228 fun _ => Z * C; have v := u.a2 78 fun _ => hc V
  --> u : Rp n_3.toSto 23 fun x => Z * C;  v : Al n_3.toSto 23 [78, 78] fun x => hc V
  have a := ((E.q.ms rp_pp n_11 36 228 _ fun _ => rfl).eq _ fun _ => E.eq).a2 141 (fun _ => shf QQ) 39 fun _ _ _ => E.sq (_, _) (_, _)
  --> a : Al n_11.toSto 36 [141, 39] fun x => shf (PA M w * m4 (AA k))
  have b := (E.z3.mt u n_6 29).a2 228 (fun _ => Z * (Z * C)ᵀ) 78 fun _ _ _ => congrFun₂ su ..
  --> b : Al n_6.toSto 29 [228, 78] fun x => Z * (Z * C)ᵀ
  have y := a.lin b n_17 44 1 0 0 0 fun _ => shf QQ - Z * (Z * C)ᵀ; have yw := a.lin b n_17 45 1 0 2 1 fun _ => ws k (shf QQ - Z * (Z * C)ᵀ) 2 1
  --> y : Rp n_17.toSto 44 fun x => shf (PA M w * m4 (AA k)) - Z * (Z * C)ᵀ
  --> yw : Rp n_17.toSto 45 fun x => ws k (shf (PA M w * m4 (AA k)) - Z * (Z * C)ᵀ) 2 1
  have dl := E.z3.a0.lin (u.mt E.W n_5 27).a0 n_16 43 1 0 0 0 fun _ => Z - Z * C * w
  --> dl : Rp n_16.toSto 43 fun x => Z - Z * C * w
  have F : (∀ c : Fin 4, fr 0 (68 * m) 39 k c ≤ pv k (12 + 224 * m + c)) ∧ (∀ c : Fin 4, fr 0 (69 * m) 40 k c ≤ pv k (16 + 224 * m + c)) ∧
      (∀ c : Fin 4, fr 0 (5 * m) 43 k c ≤ pv k (28 + 224 * m + c)) ∧ ∀ c : Fin 4, fr 0 (85 * m) 48 k c ≤ pv k (24 + 224 * m + c) ^ 2 := by
    clear * - l; interval_cases m <;> simp only [Nat.reduceMul, Nat.reduceAdd] <;> and_intros <;> f19 k
  refine ⟨U, ⟨by simp [wN, st_t AA_sy E.sm], by simp [wN, E.sm],
    (E.r0.bd _ m m _ F.1 (by clear * - l; decide +kernel +revert)).vc.comp _ (Equiv.uniqueProd _ (Fin 0 → _)).injective fun _ => ?_,
    (E.r1.bd _ m m _ F.2.1 (by clear * - l; decide +kernel +revert)).neg.vc.comp _ (e31 ..).injective fun _ => ?_, ?_,
    ((y.mul y n_19 48 228 (fun _ => jg Y) 1).o.s4 _ m (by clear * - l; decide +kernel +revert) F.2.2.2).s4t.eq (ey.trans (ext fun i j => ?_)) rfl,
    (dl.o.bd _ m 0 _ F.2.2.1 (by clear * - l; decide +kernel +revert)).vc.comp (fun p => (p.2.2, p.1, p.2.1)) (by inj) fun _ =>
      (K ..).trans (by simp [ws, ↓IM.fg, IM.o, YY, Matrix.mul_apply, V, ZZ, hc, mul_comm (w _ _), show ∀ a b, w a b = w b a from fun a b => congr($E.sw b a)])⟩, ?_⟩
  --> x✝ : (Fin 0 → Fin (lN (4 * ↑k + 1))) × XX k × XX k
  --> ⊢ fv (mps (wN (xw m) N) (Z * kd (xw m)) 0 - mps (wN (xw m) M) (w * kd (xw m)) 0) x✝ = (ws k (Zᵀ * Z - wᵀ * w) m m).vec ((Equiv.uniqueProd (XX k × XX k) (Fin 0 → Fin (lN (4 * ↑k + 1)))) x✝)
  iterate 2 rw [E.res_w]; simp [kd, mulVec_diagonal, Om, fv, res, mps01, ws, IM.o, E.f1, ← Jet.kH_apply]; ring

  --> ⊢ Bd opn (hc U) ((fun i => qj (↑k) (i + 224 * m)) 20)
  · have : Bd opn (ws k (hc V) (3 * m) m) (qj k (20 + 224 * m)) := by
      clear * - l v; obtain rfl | rfl := show m = 0 ∨ m = 1 by omega
      --> l : 0 < 2  ⊢ Bd opn (ws k (hc V) (3 * 0) 0) (qj (↑k) (20 + 224 * 0))
      · have v := v.lin v n_15 41 0 0 0 0 fun _ => ws k (hc V) 0 0; /-> v : Rp n_15.toSto 41 fun x => ws k (hc V) 0 0 -/ exact (v.mul v n_18 46 228 (fun _ => jg (ws k (hc V) 0 0)) 1).o.op 0
      --> l : 1 < 2  ⊢ Bd opn (ws k (hc V) (3 * 1) 1) (qj (↑k) (20 + 224 * 1))
      · have v := v.lin v n_15 42 0 0 3 1 fun _ => ws k (hc V) 3 1; /-> v : Rp n_15.toSto 42 fun x => ws k (hc V) 3 1 -/ exact (v.mul v n_18 47 228 (fun _ => jg (ws k (hc V) 3 1)) 1).o.op 1
    refine this.map fun c => opn_le (by positivity) fun x => (nrm_mono fun i => ?_).trans (opn_vec ..)
    --> c : Fin 4;  x : Fin (lN (4 * ↑k + 1)) × XX k → ℝ;  i : XX k
    --> ⊢ |((co c) (hc U) *ᵥ x) i| ≤ |((co c) (ws k (hc V) (3 * m) m) *ᵥ x) i|
    have H (d) (X : Matrix (XX k) _ R) (e : ∀ j, X i j = .k d * (.k (IM.o k m j) * hc V i j)) :
        ((co c X : Matrix _ _ ℝ) *ᵥ x) i = d * ∑ j, (.k (IM.o k m j) * hc V i j).get c * x j := by simp only [mulVec, dotProduct, co_m, e, k_get d, mul_sum, mul_assoc]
    --> H : ∀ (d : ℝ) (X : Matrix (XX k) (DD k × XX k) R), (∀ (j : DD k × XX k), X i j = Jet.k d * (Jet.k (IM.o k m j) * hc V i j)) → ((co c) X *ᵥ x) i = d * ∑ j, Jet.get (Jet.k (IM.o k m j) * hc V i j) c * x j
    rw [H (xw m i)⁻¹, H (xw (3 * m) i), abs_mul, abs_mul]
    --> ⊢ |(xw m i)⁻¹| * |∑ j, Jet.get (Jet.k (IM.o k m j) * hc V i j) c * x j| ≤ |xw (3 * m) i| * |∑ j, Jet.get (Jet.k (IM.o k m j) * hc V i j) c * x j|
    · have p := P i; gcongr; rw [inv_le_iff_one_le_mul₀' p]; clear * - l; interval_cases m; simp [xw0]; /-> l : 1 < 2  ⊢ 1 ≤ xw 1 i * xw (3 * 1) i -/ exact (xw_f 0 (x := i)).2
    --> ⊢ ∀ (j : DD k × XX k), ws k (hc V) (3 * m) m i j = Jet.k (xw (3 * m) i) * (Jet.k (IM.o k m j) * hc V i j)
    all_goals intro; simp [ws, hc, U, wN, kd, IM.o, ← Jet.kH_apply, -map_inv₀]; ring
  --> i j : DD k × XX k  ⊢ ws k Y 0 m i j = (ws k Y m 0)ᵀ i j
  · have : Y j i = Y i j := congrArg₂ Sub.sub (E.sq (i.2, j.2) (i.1, j.1)) congr($su i j)
    simp only [ws, transpose_apply, of_apply, this]; /-> ⊢ Jet.k (IM.o k 0 i * IM.o k m j) * Y i j = Jet.k (IM.o k m j * IM.o k 0 i) * Y i j -/ rw [mul_comm (IM.o ..)]
  --> ⊢ m = 1 → Bd s4 (hc fun s => kd (IM.o k 2) * YY (wN (xw m) N) (Z * kd (xw m)) U s) (qj (↑k) 44)
  rintro rfl
  --> l : 1 < 2;  P : ∀ (x : XX k), 0 < xw 1 x
  --> K : ∀ {κ : Type} [inst : Fintype κ] [DecidableEq κ] (n : …) (z : Matrix κ (XX k) R) (s : Fin (lN (4 * ↑k + 1))) (i : κ) (j : XX k), YY (wN (xw 1) n) (z * kd (xw 1)) U s i j = Jet.k (xw 1 s * xw 1 j) * YY n z V s i j
  --> ey : hc (YY (wN (xw 1) N) (Z * kd (xw 1)) U) = ws k Y 0 1
  --> F : (∀ (c : Fin 4), fr 0 (68 * 1) 39 ↑k ↑c ≤ pv (↑k) (12 + 224 * 1 + ↑c)) ∧ (∀ (c : Fin 4), fr 0 (69 * 1) 40 ↑k ↑c ≤ pv (↑k) (16 + 224 * 1 + ↑c)) ∧ (∀ (c : Fin 4), fr 0 (5 * 1) 43 ↑k ↑c ≤ pv (↑k) (28 + 224 * 1 + ↑c)) ∧ ∀ (c : Fin 4), fr 0 (85 * 1) 48 ↑k ↑c ≤ pv (↑k) (24 + 224 * 1 + ↑c) ^ 2
  --> ⊢ Bd s4 (hc fun s => kd (IM.o k 2) * YY (wN (xw 1) N) (Z * kd (xw 1)) U s) (qj (↑k) 44)
  refine ((yw.mul yw n_19 49 228 (fun _ => jg (ws k Y 2 1)) 1).o.s4 0 0 (by dc) (by f19 k)).eq (ext fun i j => ?_) rfl
  --> i : DD k × XX k;  j : Fin (lN (4 * ↑k + 1)) × XX k
  --> ⊢ hc (fun s => kd (IM.o k 2) * YY (wN (xw 1) N) (Z * kd (xw 1)) U s) i j = ws k (ws k Y 2 1) 0 0 i j
  rw [ws0]; refine (diagonal_mul ..).trans (congr(_ * $ey i j).trans ?_); /-> ⊢ Jet.k (IM.o k 2 i) * ws k Y 0 1 i j = ws k Y 2 1 i j -/ simp [ws, IM.fg, ← Jet.kH_apply, mul_assoc]
lemma fw : Bd fro w (qj k 32) := by simpa only [ws0, E.sw] using E.W.o.bd 0 0 0 32 (by f19 k)
lemma fm : FB M (qj k 36) := ((E.m.o.bd 0 0 0 36 (by f19 k)).eq (ws0 ..).symm rfl).vc.comp fun p => (p.2.1, p.1, p.2.2)
end Eng

end
end IS
end

section -- A.Maj

/-! Block norms of a network are at most the network of block norms; Schur tests on the latter. -/
open Finset Matrix Kronecker
set_option maxHeartbeats 300000
set_option maxRecDepth 1000
namespace IS
noncomputable section
class Cl (α : Type) (κ : outParam Type) where
  cl : α → κ
export Cl (cl)
variable {α β γ F G H : Type} [Fintype α] [Fintype β] [Fintype γ] [Fintype F] [Fintype G] [Fintype H] [DecidableEq α] [DecidableEq β]
  [DecidableEq γ] [DecidableEq F] [DecidableEq G] [DecidableEq H] [Cl α F] [Cl β G] [Cl γ H] {n : ℕ}
@[simps] instance : Cl (α × β) (F × G) := ⟨fun p => (cl p.1, cl p.2)⟩
instance : Cl (Fin n → α) (Fin n → F) := ⟨fun p i => cl (p i)⟩
instance : Cl Unit Unit := ⟨id⟩
def bn (c : F) : AddGroupSeminorm (α → ℝ) := nrm.comp (.mk' (fun x i => if cl i = c then x i else 0) (by intros; ext; /-> a✝ b✝ : α → ℝ;  x✝ : α  ⊢ (if cl x✝ = c then (a✝ + b✝) x✝ else 0) = ((fun i => if cl i = c then a✝ i else 0) + fun i => if cl i = c then b✝ i else 0) x✝ -/ simp [ite_add_zero]))
lemma bn_def (c) (x : α → ℝ) : bn c x = nrm fun i => if cl i = c then x i else 0 := rfl
lemma nrm_bn (x : α → ℝ) : nrm (bn · x) = nrm x := by
  rw [← sq_eq_sq₀ (by positivity) (by positivity)]; simp only [nrm_sq, bn_def]; rw [sum_comm]; /-> ⊢ ∑ y, ∑ x_1, (if cl y = x_1 then x y else 0) ^ 2 = ∑ i, x i ^ 2 -/ simp
lemma nrm_smul (e : ℝ) (x : α → ℝ) : nrm (e • x) = |e| * nrm x := by simp [nrm_def, norm_smul]
lemma bn_smul (c) (e : ℝ) (x : α → ℝ) : bn c (e • x) = |e| * bn c x := by simp [bn_def, ← nrm_smul, Pi.smul_def]
lemma nrm_le {x y : α → ℝ} (h : ∀ i, |x i| ≤ y i) : nrm x ≤ nrm y := nrm_mono fun i => (h i).trans (le_abs_self _)
def con {K} [CommRing K] (x : α × γ → K) (y : β × γ → K) (p : α × β) := ∑ s, x (p.1, s) * y (p.2, s)
lemma bn_con (c) (x : α × γ → ℝ) (y : β × γ → ℝ) : bn c (con x y) ≤ con (bn · x) (bn · y) c := by
  have K (x : α × γ → ℝ) (y : β × γ → ℝ) : nrm (con x y) ≤ nrm x * nrm y := le_sq (by
    --> ⊢ nrm (con x y) ^ 2 ≤ (nrm x * nrm y) ^ 2
    simp only [mul_pow, nrm_sq, Fintype.sum_prod_type]; rw [sum_mul_sum]; gcongr; /-> x : α;  a✝¹ : x ∈ univ;  y : β;  a✝ : y ∈ univ  ⊢ con x✝ y✝ (x, y) ^ 2 ≤ (∑ y, x✝ (x, y) ^ 2) * ∑ y_1, y✝ (y, y_1) ^ 2 -/ apply sum_mul_sq_le_sq_mul_sq)
  rw [con]; simp only [bn_def]
  --> ⊢ (nrm fun i => if cl i = c then con x y i else 0) ≤ ∑ s, (nrm fun i => if cl i = (c.1, s) then x i else 0) * nrm fun i => if cl i = (c.2, s) then y i else 0
  grw [← K, ← le_sum_of_subadditive nrm (by simp) (map_add_le_add _)]
  --> ⊢ … ≤ nrm (∑ i, con (fun i_1 => if cl i_1 = (c.1, i) then x i_1 else 0) fun i_1 => if cl i_1 = (c.2, i) then y i_1 else 0)
  refine (congrArg nrm (funext fun p => ?_)).le
  --> p : α × β  ⊢ (if cl p = c then con x y p else 0) = … p
  simp only [Finset.sum_apply, con]; rw [sum_comm]
  --> ⊢ (if cl p = c then ∑ s, x (p.1, s) * y (p.2, s) else 0) = ∑ y_1, ∑ x_1, (if cl (p.1, y_1) = (c.1, x_1) then x (p.1, y_1) else 0) * if cl (p.2, y_1) = (c.2, x_1) then y (p.2, y_1) else 0
  by_cases h : cl p.1 = c.1 <;> by_cases k : cl p.2 = c.2 <;> simp [Prod.ext_iff, h, k, con]
structure Wt where
  z : Fin 4 → ℝ
  p : ∀ i, 0 ≤ z i
  h : z 0 = 1 ∧ z 3 ≤ z 1 ^ 2 ∧ z 3 ≤ z 2 ^ 2
def Wt.bn (z : Wt) (v : α → R) (c : F) := ∑ i, z.z i * IS.bn (α := α) c (co i v)
def Maj (z : Wt) (v : α → R) (m : F → ℝ) := ∀ c, z.bn v c ≤ m c
variable {z : Wt}
section
variable {v : α → R} {m : F → ℝ} (h : Maj z v m)
include h
lemma Maj.le (i c) : z.z i * bn (α := α) c (co i v) ≤ m c := by
  refine le_trans ?_ (h c); apply single_le_sum (fun i _ => mul_nonneg (z.p i) (apply_nonneg (bn (α := α) c) (co i v))); /-> ⊢ i ∈ univ -/ simp
lemma Maj.pos (c) : 0 ≤ m c := le_trans (mul_nonneg (z.p 0) (by positivity)) (h.le 0 c)
lemma Maj.nrm (i) : z.z i * nrm (α := α) (co i v) ≤ nrm m := by
  rw [← nrm_bn, ← abs_of_nonneg (z.p i), ← nrm_smul]
  --> ⊢ IS.nrm (z.z i • fun x => (bn x) ((co i) v)) ≤ IS.nrm m
  exact nrm_le fun c => (abs_of_nonneg (mul_nonneg (z.p i) (apply_nonneg ..))).trans_le (h.le i c)
lemma Maj.comp (e : β → α) (f : G → F) (i : e.Injective) (k : ∀ x, cl (e x) = f (cl x)) : Maj z (v ∘ e) (m ∘ f) := fun c => by
  --> ⊢ z.bn (v ∘ e) c ≤ (m ∘ f) c
  refine (sum_le_sum fun j _ => mul_le_mul_of_nonneg_left ?_ (z.p j)).trans (h (f c))
  --> j : Fin 4;  x✝ : j ∈ univ  ⊢ (bn c) ((co j) (v ∘ e)) ≤ (bn (f c)) ((co j) v)
  rw [bn_def, bn_def]; refine (nrm_mono fun x => ?_).trans (nrm_comp _ i)
  --> x : β
  --> ⊢ |if cl x = c then (co j) (v ∘ e) x else 0| ≤ |((fun i => if cl i = f c then (co j) v i else 0) ∘ e) x|
  by_cases h : cl x = c <;> simp [k, h]
lemma Maj.eq {w n} (a : ∀ i, w i = v i) (b : ∀ i, n i = m i) : Maj z w n := funext a ▸ funext b ▸ h
lemma Maj.sym (o : F) : ∃ n, Maj z v n ∧ n ≤ m ∧ n o = m o ∧ ∀ (e : α → α) (f : F → F), e.Involutive → f.Involutive → f o = o →
    (∀ x, cl (e x) = f (cl x)) → (∀ x, v (e x) = v x) → ∀ c, n (f c) = n c := by
  refine ⟨fun c => if c = o then m o else z.bn v c, fun c => by grind [h c], fun c => by grind [h c], if_pos rfl, fun e f a b u k s c => ?_⟩
  --> e : α → α;  f : F → F;  a : Function.Involutive e;  b : Function.Involutive f;  u : f o = o
  --> k : ∀ (x : α), cl (e x) = f (cl x);  s : ∀ (x : α), v (e x) = v x;  c : F
  --> ⊢ (fun c => if c = o then m o else z.bn v c) (f c) = (fun c => if c = o then m o else z.bn v c) c
  have H := (Maj.comp (z := z) (v := v) (fun _ => le_rfl) e f a.injective k).eq (fun x => (s x).symm) fun _ => rfl
  --> H : Maj z v (z.bn v ∘ f)
  simp only [b.eq_iff, u, (H c).antisymm ((H _).trans_eq congr(z.bn v $(b c))), Function.comp]
end
lemma Maj.con {v : α × γ → R} {w : β × γ → R} {m n} (h : Maj z v m) (k : Maj z w n) : Maj z (con v w) (con m n) := fun c => by
  --> ⊢ z.bn (IS.con v w) c ≤ IS.con m n c
  let B (i j) := IS.con (bn (α := α × γ) · (co i v)) (bn (α := β × γ) · (co j w)) c
  have P (i j) : 0 ≤ B i j := by unfold B IS.con; /-> ⊢ 0 ≤ ∑ s, (fun x => (bn x) ((co i) v)) (c.1, s) * (fun x => (bn x) ((co j) w)) (c.2, s) -/ positivity
  obtain ⟨a, b, d, e⟩ := IsMul.le (X := IS.con v w) (f := fun i j => IS.con (co i v) (co j w)) (by ismul [IS.con]) (bn c) (B := B) fun _ _ => bn_con ..
  --> a : (bn c) ((co 0) (IS.con v w)) ≤ B 0 0;  b : (bn c) ((co 1) (IS.con v w)) ≤ B 0 1 + B 1 0
  --> d : (bn c) ((co 2) (IS.con v w)) ≤ B 0 2 + B 2 0
  --> e : (bn c) ((co 3) (IS.con v w)) ≤ B 0 3 + B 3 0 + B 1 1 + B 2 2
  trans ∑ i, ∑ j, z.z i * z.z j * B i j
  --> ⊢ z.bn (IS.con v w) c ≤ ∑ i, ∑ j, z.z i * z.z j * B i j
  · have := z.p 1; have := z.p 2; have := z.p 3
    --> this✝¹ : 0 ≤ z.z 1;  this✝ : 0 ≤ z.z 2;  this : 0 ≤ z.z 3
    simp only [Wt.bn, Fin.sum_univ_four, z.h.1]; grw [a, b, d, e]
    have Q (i j) := mul_nonneg (mul_nonneg (z.p i) (z.p j)) (add_nonneg (P i j) (P j i))
    --> Q : ∀ (i j : Fin 4), 0 ≤ z.z i * z.z j * (B i j + B j i)  ⊢ (long)
    linarith only [Q 1 2, Q 1 3, Q 2 3, Q 3 3, mul_le_mul_of_nonneg_right z.h.2.1 (P 1 1), mul_le_mul_of_nonneg_right z.h.2.2 (P 2 2)]
  --> ⊢ ∑ i, ∑ j, z.z i * z.z j * B i j ≤ IS.con m n c
  refine le_trans (le_of_eq ?_) (sum_le_sum fun s _ => mul_le_mul (h _) (k _) (Maj.pos (fun _ => le_rfl) _) (h.pos _))
  --> ⊢ ∑ i, ∑ j, z.z i * z.z j * B i j = ∑ i, z.bn v (c.1, i) * z.bn w (c.2, i)
  simp only [Wt.bn, sum_mul_sum]; simp only [B, IS.con, mul_sum]; rw [sum_comm_cycle]; congr! 3; /-> x✝² : H;  a✝² : x✝² ∈ univ;  x✝¹ : Fin 4;  a✝¹ : x✝¹ ∈ univ;  x✝ : Fin 4;  a✝ : x✝ ∈ univ  ⊢ z.z x✝¹ * z.z x✝ * ((bn (c.1, x✝²)) ((co x✝¹) v) * (bn (c.2, x✝²)) ((co x✝) w)) = z.z x✝¹ * (bn (c.1, x✝²)) ((co x✝¹) v) * (z.z x✝ * (bn (c.2, x✝²)) ((co x✝) w)) -/ ring
macro "re%" h:term:max e:term:max : term => `(Maj.comp $h $e $e (by first | exact Equiv.injective _ | (intro x y; simp +contextual [Prod.ext_iff, funext_iff])) (by intro; rfl))
macro "meq" "[" t:Lean.Parser.Tactic.simpLemma,* "]" h:term : tactic =>
  `(tactic| (refine Maj.eq $h ?_ ?_ <;> intro <;> simp [IS.con, fv, vec, Matrix.sum_apply, Matrix.mul_apply, Fintype.sum_prod_type, $t,*]))
def MF (z : Wt) (N : γ → Matrix α α R) (m : H → Matrix F F ℝ) := Maj z (fv N) (fv m)
def MM (z : Wt) (N : Matrix α α R) (m : Matrix F F ℝ) := Maj z (vec N) (vec m)
section
variable {N : γ → Matrix α α R} {N' : γ → Matrix β β R} {m m'} (h : MF z N m)
include h
lemma MF.sk (k : MF z N' m') : MM z (∑ s, N s ⊗ₖ N' s) (∑ s, m s ⊗ₖ m' s) := by
  have := (re% h Prod.swap).con (re% k Prod.swap)
  --> this : Maj z (con (fv N ∘ Prod.swap) (fv N' ∘ Prod.swap)) (con (fv m ∘ Prod.swap) (fv m' ∘ Prod.swap))
  meq [] re% this (Equiv.prodProdProdComm ..)
lemma MF.word (n) : MF z (word (n := n + 1) N) (word m) := by
  induction n with
  | zero => meq [IS.word, pr, one_apply] re% h ((Equiv.funUnique (Fin 1) _).prodCongr (.refl _))
  | succ n ih =>
    --> ih : MF z (IS.word N) (IS.word m)
    have := Maj.con (α := γ × α) (γ := α) (re% h fun p => (p.1.1, p.2, p.1.2)) (re% ih (Equiv.prodAssoc ..))
    --> this : Maj z (con (fv N ∘ fun p => (p.1.1, p.2, p.1.2)) (fv (IS.word N) ∘ ⇑(Equiv.prodAssoc (Fin (n + 1) → γ) α α))) (con (fv m ∘ fun p => (p.1.1, p.2, p.1.2)) (fv (IS.word m) ∘ ⇑(Equiv.prodAssoc (Fin (n + 1) → H) F F)))
    replace := re% this (Equiv.prodProdProdComm ..)
    --> this : Maj z (con … … ∘ ⇑(Equiv.prodProdProdComm γ (Fin (n + 1) → γ) α α)) (con … … ∘ ⇑(Equiv.prodProdProdComm H (Fin (n + 1) → H) F F))
    meq [IS.word, pr_succ (n := n + 1), Fin.tail] re% this ((hd ..).prodCongr (.prodComm ..))
lemma MF.ringv (n) : Maj z (ringv N (n + 2)) (ringv m (n + 2)) := by
  have := Maj.con (re% h ((Equiv.refl _).prodCongr (.prodComm ..))) (h.word n)
  --> this : Maj z (con (fv N ∘ ⇑((Equiv.refl γ).prodCongr (Equiv.prodComm α α))) (fv (IS.word N))) (con (fv m ∘ ⇑((Equiv.refl H).prodCongr (Equiv.prodComm F F))) (fv (IS.word m)))
  meq [IS.ringv, IS.word, pr_succ (n := n + 1), Fin.tail, trace] re% this (hd ..)
end
section
variable {a : Ten α R} {M : α → Matrix β β R} {A m} (h : MF z (unc a) (unc A)) (k : MF z M m)
include h
abbrev zip (α : Type) (n : ℕ) := (Equiv.prodComm ..).trans (Equiv.arrowProdEquivProdArrow (Fin n) (fun _ => α) fun _ => α).symm
lemma MF.tt (l : 2 ≤ n) : MM z (TT a n) (TT A n) := by
  obtain ⟨n, rfl⟩ := Nat.exists_eq_add_of_le' l
  --> l : 2 ≤ n + 2  ⊢ MM z (TT a (n + 2)) (TT A (n + 2))
  meq [TT_apply, IS.ringv, IS.word, unc] re% (h.ringv n) (zip ..)
include k
lemma MF.st : MF z (st a M) (st A m) := by
  have := Maj.con (α := α × α × α) (re% h fun p => ((p.1.1, p.2), p.1.2)) (re% k Prod.swap)
  --> this : Maj z (con (fv (unc a) ∘ fun p => ((p.1.1, p.2), p.1.2)) (fv M ∘ Prod.swap)) (con (fv (unc A) ∘ fun p => ((p.1.1, p.2), p.1.2)) (fv m ∘ Prod.swap))
  meq [IS.st, unc] re% this fun p => ((p.1, p.2.1.1, p.2.2.1), p.2.1.2, p.2.2.2)
lemma MF.et : ∀ n, MM z (ET a M n) (ET A m n)
  | 0 => by meq [ET, fl, one_apply] re% (k.sk k) fun p => (p.1.2, p.2.2)
  | n + 1 => by
    --> ⊢ MM z (ET a M (n + 1)) (ET A m (n + 1))
    have := re% k (Equiv.prodPUnit.{0, 0} _)
    --> this : Maj z (fv M ∘ ⇑(Equiv.prodPUnit (α × β × β))) (fv m ∘ ⇑(Equiv.prodPUnit (F × G × G)))
    rw [ET, ET, ← Fintype.sum_prod_type', ← Fintype.sum_prod_type']
    --> ⊢ MM z (∑ x, kroneckerMap (fun x1 x2 => x1 * x2) (fl a (n + 1) x.1 x.2) (kroneckerMap (fun x1 x2 => x1 * x2) (M x.2) (M x.1))) (∑ x, kroneckerMap (fun x1 x2 => x1 * x2) (fl A (n + 1) x.1 x.2) (kroneckerMap (fun x1 x2 => x1 * x2) (m x.2) (m x.1)))
    apply MF.sk
    --> ⊢ MF z (fun s => fl a (n + 1) s.1 s.2) fun s => fl A (n + 1) s.1 s.2
    · meq [fl, IS.word, unc] re% (h.word n) ((Equiv.prodComm ..).trans ((zip ..).prodCongr (.prodComm ..)))
    --> ⊢ MF z (fun s => kroneckerMap (fun x1 x2 => x1 * x2) (M s.2) (M s.1)) fun s => kroneckerMap (fun x1 x2 => x1 * x2) (m s.2) (m s.1)
    · meq [] re% (this.con this) fun p => ((p.1.2, p.2.1.1, p.2.2.1), p.1.1, p.2.1.2, p.2.2.2)
end

def Sch (m : Matrix F F ℝ) (θ : ℝ) (d : F → ℝ) := mᵀ = m ∧ ∃ p : F → ℝ, ∀ i, 0 < p i ∧ (m *ᵥ p) i ≤ (θ + d i) * p i
def Op (m : Matrix F F ℝ) (θ : ℝ) := 0 ≤ θ ∧ ∀ x, nrm (m *ᵥ x) ≤ θ * nrm x
lemma schur {m : Matrix F F ℝ} {θ} {p r : F → ℝ} (P : ∀ i j, 0 ≤ m i j) (q : ∀ i, 0 < p i) (h : ∀ i, ∑ j, m i j * p j ≤ θ * r i)
    (k : ∀ i, ∑ j, m j i * r j ≤ θ * p i) (t : 0 ≤ θ) : Op m θ := .intro t fun x => le_sq (by
  --> ⊢ nrm (m *ᵥ x) ^ 2 ≤ (θ * nrm x) ^ 2
  have N (j) : 0 ≤ x j ^ 2 / p j := div_nonneg (sq_nonneg _) (q j).le
  have H (i) : (m *ᵥ x) i ^ 2 ≤ θ * r i * ∑ j, m i j * (x j ^ 2 / p j) := le_trans (sum_sq_le_sum_mul_sum_of_sq_le_mul _
    (fun j _ => mul_nonneg (P i j) (q j).le) (fun j _ => mul_nonneg (P i j) (N j)) fun j _ => by have := q j; field_simp; /-> i j : F;  x✝ : j ∈ univ;  this : 0 < p j  ⊢ m i j ^ 2 * x j ^ 2 ≤ m i j ^ 2 * x j ^ 2 -/ rfl)
    (mul_le_mul_of_nonneg_right (h i) (sum_nonneg fun j _ => mul_nonneg (P i j) (N j)))
  grw [mul_pow, nrm_sq, nrm_sq, H]; simp only [mul_sum]; rw [sum_comm]; refine sum_le_sum fun j _ => ?_
  --> j : F;  x✝ : j ∈ univ  ⊢ ∑ x_1, θ * r x_1 * (m x_1 j * (x j ^ 2 / p j)) ≤ θ ^ 2 * x j ^ 2
  convert mul_le_mul_of_nonneg_left (k j) (mul_nonneg t (N j)) using 1
  --> ⊢ ∑ x_1, θ * r x_1 * (m x_1 j * (x j ^ 2 / p j)) = θ * (x j ^ 2 / p j) * ∑ j_1, m j_1 j * r j_1
  · rw [mul_sum]; congr! 1; /-> a✝ : x✝ ∈ univ  ⊢ θ * r x✝ * (m x✝ j * (x j ^ 2 / p j)) = θ * (x j ^ 2 / p j) * (m x✝ j * r x✝) -/ ring
  --> ⊢ θ ^ 2 * x j ^ 2 = θ * (x j ^ 2 / p j) * (θ * p j)
  · have := q j; /-> this : 0 < p j -/ field_simp)
lemma schur2 {m : Matrix F F ℝ} {θ} {p r o : F → ℝ} (P : ∀ i j, 0 ≤ m i j) (s : mᵀ = m) (q : ∀ i, 0 < p i) (u : ∀ i, 0 < o i) (h : ∀ i, (m *ᵥ p) i ≤ θ * r i)
    (k : ∀ i, (m *ᵥ r) i ≤ θ * (p i * o i ^ 2)) (t : 0 ≤ θ) : Op (m * diagonal o⁻¹) θ := by
  refine schur (p := o * p) (r := r) (by simp [u, P]) (by simp [u, q]) (fun i => le_trans ?_ (h i)) (fun i => ?_) t
  --> i : F  ⊢ ∑ j, (m * diagonal o⁻¹) i j * (o * p) j ≤ (m *ᵥ p) i
  · simp [mul_assoc, (u _).ne']; /-> ⊢ ∑ x, m i x * p x ≤ (m *ᵥ p) i -/ rfl
  --> i : F  ⊢ ∑ j, (m * diagonal o⁻¹) j i * r j ≤ θ * (o * p) i
  rw [← s]; simp [mul_right_comm _ (o i)⁻¹, ← sum_mul, mul_inv_le_iff₀, u]; /-> ⊢ ∑ i_1, m i i_1 * r i_1 ≤ θ * (o i * p i) * o i -/ exact (k i).trans (by linarith)
lemma Maj.mul {v : α → R} {m} (h : Maj z v m) {o p : F → ℝ} (e : ∀ c, |o c| ≤ p c) : Maj z (fun x => v x * .k (o (cl x))) (m * p) := fun c => by
  --> ⊢ z.bn (fun x => v x * Jet.k (o (cl x))) c ≤ (m * p) c
  have := h.pos c; have := (abs_nonneg _).trans (e c)
  --> this✝ : 0 ≤ m c;  this : 0 ≤ p c
  grw [Pi.mul_apply, ← e, ← h c, Wt.bn, Wt.bn, sum_mul]; apply le_of_eq; congr! 1
  --> x✝ : Fin 4;  a✝ : x✝ ∈ univ
  --> ⊢ z.z x✝ * (bn c) ((co x✝) fun x => v x * Jet.k (o (cl x))) = z.z x✝ * (bn c) ((co x✝) v) * |o c|
  rw [mul_assoc, mul_comm _ |_|, ← bn_smul]; /-> ⊢ z.z x✝ * (bn c) ((co x✝) fun x => v x * Jet.k (o (cl x))) = z.z x✝ * (bn c) (o c • (co x✝) v) -/ simp +contextual [bn_def, mul_comm (v _), k_get, -Jet.get]
lemma MF.wN {N : γ → Matrix α α R} {m} (h : MF z N m) {o : H → ℝ} (e : ∀ c, |o c| ≤ 1) : MF z (wN (o ∘ cl) N) m := by
  meq [IS.wN, mul_comm] Maj.mul h fun c => e c.1
lemma MM.mv {A : Matrix α α R} {m} (h : MM z A m) (x : α → ℝ) (i) : z.z i * nrm ((co i A : Matrix α α ℝ) *ᵥ x) ≤ nrm (m *ᵥ (bn · x)) := by
  have X : Maj z (fun i => .k (x i)) (bn · x) := fun c => by simp [Wt.bn, Fin.sum_univ_four, z.h.1, bn_def, ← Pi.zero_def]
  have := (re% h Prod.swap).con (re% X (Equiv.punitProd.{0, 0} _))
  --> this : Maj z (con (A.vec ∘ Prod.swap) ((fun i => Jet.k (x i)) ∘ ⇑(Equiv.punitProd α))) (con (m.vec ∘ Prod.swap) ((fun x_1 => (bn x_1) x) ∘ ⇑(Equiv.punitProd F)))
  refine (congrArg (z.z i * nrm ·) (funext fun _ => ?_)).trans_le (((re% this (Equiv.prodPUnit.{0, 0} _).symm).nrm i).trans_eq (congrArg nrm (funext fun _ => ?_)))
  --> x✝ : α
  --> ⊢ ((co i) A *ᵥ x) x✝ = (co i) (con (A.vec ∘ Prod.swap) ((fun i => Jet.k (x i)) ∘ ⇑(Equiv.punitProd α)) ∘ ⇑(Equiv.prodPUnit α).symm) x✝
  · fin_cases i <;> simp [con, mulVec, dotProduct]
  --> x✝ : F
  --> ⊢ (con (m.vec ∘ Prod.swap) ((fun x_1 => (bn x_1) x) ∘ ⇑(Equiv.punitProd F)) ∘ ⇑(Equiv.prodPUnit F).symm) x✝ = (m *ᵥ fun x_1 => (bn x_1) x) x✝
  · rfl
lemma MM.op {A : Matrix α α R} {m θ b i} (h : MM z A m) (s : Op m θ) (k : 0 < z.z i ∧ θ ≤ z.z i * b) :
    opn (co i A : Matrix α α ℝ) ≤ b := opn_le (by nlinarith [s.1]) fun x => le_of_mul_le_mul_left (by
  --> ⊢ z.z i * nrm ((co i) A *ᵥ x) ≤ z.z i * (b * nrm x)
  grw [h.mv, s.2, nrm_bn, k.2, mul_assoc]) k.1
def Vac (α : Type) [Zero α] [Cl α F] [Zero F] := ∀ i : α, cl i = 0 → i = 0
lemma Vac.prod [Zero α] [Zero F] [Zero β] [Zero G] (h : Vac α) (k : Vac β) : Vac (α × β) :=
  fun _ e => Prod.ext (h _ congr($e.1)) (k _ congr($e.2))
lemma MM.gap [Zero α] [Zero F] {A : Matrix α α R} {m θ d} (h : MM z A m) (v : Vac α) (s : Sch m θ fun i => if i = 0 then d else 0)
    (t : 0 ≤ θ) (k : d ≤ m 0 0) : Gap0 (co 0 A) θ := ⟨0, fun x e => by
  --> ⊢ nrm ((co 0) A *ᵥ x) ≤ θ * nrm x
  obtain ⟨s, p, q⟩ := s; let n := m - diagonal fun i => if i = 0 then d else 0
  --> s : mᵀ = m;  p : F → ℝ
  --> q : ∀ (i : F), 0 < p i ∧ (m *ᵥ p) i ≤ (θ + (fun i => if i = 0 then d else 0) i) * p i
  have H (i) : (n *ᵥ p) i ≤ θ * p i := by simpa [n, sub_mulVec, mulVec_diagonal, add_mul] using (q i).2
  have S : Op n θ := schur (fun i j => by have : 0 ≤ m i j := h.pos (j, i); simp [n, diagonal]; grind) (q · |>.1) H
    (by rw [← show nᵀ = n by simp [n, s]]; exact H) t
  grw [← nrm_bn x, ← S.2]; refine Eq.trans_le (by simp [z.h.1]) ((h.mv x 0).trans_eq ?_)
  --> ⊢ nrm (m *ᵥ fun x_1 => (bn x_1) x) = nrm (n *ᵥ fun x_1 => (bn x_1) x)
  congr 1; ext; /-> x✝ : F  ⊢ (m *ᵥ fun x_1 => (bn x_1) x) x✝ = (n *ᵥ fun x_1 => (bn x_1) x) x✝ -/ simp +contextual [n, sub_mulVec, mulVec_diagonal, bn_def, fun i => ite_eq_right_iff.2 fun h => (congrArg x (v i h)).trans e, ← Pi.zero_def]⟩
def wv (m : H → Matrix F F ℝ) (q : F → ℝ) (a : F) (s : H) := (m s *ᵥ q) a
lemma kron_mv (A : Matrix F F ℝ) (B : Matrix G G ℝ) (p q) : (A ⊗ₖ B) *ᵥ (fun i => p i.1 * q i.2) = fun i => (A *ᵥ p) i.1 * (B *ᵥ q) i.2 := by
  ext; /-> x✝ : F × G  ⊢ (kroneckerMap (fun x1 x2 => x1 * x2) A B *ᵥ fun i => p i.1 * q i.2) x✝ = (A *ᵥ p) x✝.1 * (B *ᵥ q) x✝.2 -/ simp [mulVec, dotProduct, Fintype.sum_prod_type, sum_mul_sum, mul_mul_mul_comm]
lemma sch_EE {m : H → Matrix F F ℝ} {q θ d} (s : ∀ s, (m s)ᵀ = m s) (p : ∀ i, 0 < q i) (h : ∀ a b, wv m q a ⬝ᵥ wv m q b ≤ (θ + d (a, b)) * q a * q b) :
    Sch (EE m) θ d := ⟨EE_t s, fun i => q i.1 * q i.2, fun i => ⟨mul_pos (p _) (p _), by
  --> ⊢ (EE m *ᵥ fun i => q i.1 * q i.2) i ≤ (θ + d i) * (fun i => q i.1 * q i.2) i
  simpa [EE, sum_mulVec, kron_mv, mul_assoc, dotProduct, wv] using h i.1 i.2⟩⟩
lemma dot_le' {x y : F → ℝ} {a b} (h : nrm x ≤ a) (k : nrm y ≤ b) : x ⬝ᵥ y ≤ a * b :=
  le_of_abs_le ((dot_le ..).trans (mul_le_mul h k (by positivity) ((apply_nonneg ..).trans h)))
lemma ee_le {m : H → Matrix F F ℝ} {q r : F → ℝ} {ν} (e : ∀ a, nrm (wv m q a) ≤ ν * r a) (i) : (EE m *ᵥ fun i => q i.1 * q i.2) i ≤ ν ^ 2 * (r i.1 * r i.2) :=
  le_trans (by simp [EE, sum_mulVec, kron_mv, dotProduct, wv]) ((dot_le' (e i.1) (e i.2)).trans (by linarith))
lemma MF.nu' {N : γ → Matrix α α R} {m ν b i} (h : MF z N m) (s : Op (EE m) (ν ^ 2))
    (t : 0 ≤ ν) (k : 0 < z.z i ∧ ν ≤ z.z i * b) : √(opn (EE fun s => (co i (N s) : Matrix α α ℝ))) ≤ b := by
  have X : MF z (fun s => (N s).map fun x => .k (z.z i * co i x)) m := fun c => le_trans (by
    --> c : H × F × F
    --> ⊢ z.bn (fv fun s => (N s).map fun x => Jet.k (z.z i * (co i) x)) c ≤ z.z i * (bn c) ((co i) (fv N))
    nth_rw 2 [← abs_of_nonneg (z.p i)]; rw [← bn_smul]; simp [Wt.bn, Fin.sum_univ_four, z.h.1, bn_def, ← Pi.zero_def, fv]) (h.le i c)
  refine Real.sqrt_le_iff.2 ⟨by nlinarith, opn_le (sq_nonneg _) fun x => le_of_mul_le_mul_left ?_ (pow_pos k.1 2)⟩
  --> x : α × α → ℝ  ⊢ z.z i ^ 2 * nrm ((EE fun s => (co i) (N s)) *ᵥ x) ≤ z.z i ^ 2 * (b ^ 2 * nrm x)
  have := ((X.sk X).mv x 0).trans (s.2 _); rw [nrm_bn] at this
  --> this : z.z 0 * nrm ((co 0) (∑ s, kroneckerMap (fun x1 x2 => x1 * x2) ((N s).map fun x => Jet.k (z.z i * (co i) x)) ((N s).map fun x => Jet.k (z.z i * (co i) x))) *ᵥ x) ≤ ν ^ 2 * nrm x
  grw [← mul_assoc, ← mul_pow, ← k.2, ← this, z.h.1, one_mul, ← abs_sq, ← nrm_smul, ← smul_mulVec]
  --> ⊢ nrm ((z.z i ^ 2 • EE fun s => (co i) (N s)) *ᵥ x) ≤ nrm ((co 0) (∑ s, kroneckerMap (fun x1 x2 => x1 * x2) ((N s).map fun x => Jet.k (z.z i * (co i) x)) ((N s).map fun x => Jet.k (z.z i * (co i) x))) *ᵥ x)
  apply le_of_eq; congr 2; ext; /-> i✝ j✝ : α × α  ⊢ … i✝ j✝ = (co 0) … i✝ j✝ -/ simp [EE, Matrix.sum_apply, mul_sum, sq, mul_mul_mul_comm]
lemma MF.nu {N : γ → Matrix α α R} {m q ν b i} (h : MF z N m) (s : ∀ s, (m s)ᵀ = m s) (p : ∀ i, 0 < q i) (e : ∀ a, nrm (wv m q a) ≤ ν * q a) :
    0 ≤ ν → 0 < z.z i ∧ ν ≤ z.z i * b → √(opn (EE fun s => (co i (N s) : Matrix α α ℝ))) ≤ b :=
  h.nu' (schur (fun i j => (h.sk h).pos (j, i)) (fun _ => mul_pos (p _) (p _)) (ee_le e) (by rw [← EE_t s]; exact ee_le e) (sq_nonneg _))
lemma MF.gap [Zero α] [Zero F] [Zero H] {N : γ → Matrix α α R} {m q θ d} (h : MF z N m) (v : Vac α) (s : ∀ s, (m s)ᵀ = m s) (p : ∀ i, 0 < q i)
    (t : 0 ≤ θ) (k : |d| ≤ m 0 0 0) (e : ∀ a b, b = 0 ∨ b = a → wv m q a ⬝ᵥ wv m q b ≤ (θ + if a = 0 then d ^ 2 else 0) * q a * q b) :
    Gap0 (co 0 (EE N)) θ := by
  refine (h.sk h).gap (d := d ^ 2) (v.prod v) (sch_EE s p fun a b => ?_) t ?_
  --> a b : F  ⊢ wv m q a ⬝ᵥ wv m q b ≤ (θ + if (a, b) = 0 then d ^ 2 else 0) * q a * q b
  · by_cases u : b = 0
    --> u : b = 0
    · simpa [u] using e a b (.inl u)
    --> u : ¬b = 0
    by_cases w : a = 0
    --> w : a = 0
    · simpa [u, dotProduct_comm, mul_right_comm] using e b a (.inl w)
    --> w : ¬a = 0
    have H {a} (u : a ≠ 0) : nrm (wv m q a) ≤ √θ * q a := le_sq (by grw [nrm_dot, e a a (.inr rfl), mul_pow]; simp [u, t]; linarith) (by have := p a; /-> w : ¬a✝ = 0;  u : a ≠ 0;  this : 0 < q a  ⊢ 0 ≤ √θ * q a -/ positivity)
    grw [dot_le' (H w) (H u), mul_mul_mul_comm]; /-> ⊢ √θ * √θ * (q a * q b) ≤ (θ + if (a, b) = 0 then d ^ 2 else 0) * q a * q b -/ simp [t, u, ← mul_assoc]
  --> ⊢ d ^ 2 ≤ (∑ s, kroneckerMap (fun x1 x2 => x1 * x2) (m s) (m s)) 0 0
  grw [← sq_abs, k, sq, Matrix.sum_apply]
  --> ⊢ m 0 0 0 * m 0 0 0 ≤ ∑ c, kroneckerMap (fun x1 x2 => x1 * x2) (m c) (m c) 0 0
  exact single_le_sum (fun s _ => mul_self_nonneg (m s 0 0)) (mem_univ 0)

def WW (A : Ten F ℝ) (p : F → ℝ) (s : F) := ∑ u, p u • A s u
lemma fl_mv (A : Ten F ℝ) (p l r s) : (fl A n l r *ᵥ fun u => ∏ i, p (u i)) s = word (WW A p) s l r := by
  simp [word, WW, pr_sum, pr_smul, Matrix.sum_apply, mulVec, dotProduct, fl, mul_comm]
lemma tr_le {W : H → Matrix F F ℝ} {p} (h : ∀ s, s4 (W s) ≤ p s) {l : List H} (k : 3 ≤ l.length) (X) {b} (e : s4 X ≤ b) :
    trace (X * (l.map W).prod) ≤ b * (l.map p).prod := by
  have P (s) := (apply_nonneg ..).trans (h s)
  --> P : ∀ (s : H), 0 ≤ p s
  have H (l : List H) (X : Matrix F F ℝ) {b} (e : fro X ≤ b) : fro (X * (l.map W).prod) ≤ b * (l.map p).prod := by
    induction l generalizing X b with
    --> k : 3 ≤ l.length  ⊢ fro (X * (List.map W []).prod) ≤ b * (List.map p []).prod
    | nil => simpa
    --> s : H
    --> ih : ∀ (X : Matrix F F ℝ) {b : ℝ}, fro X ≤ b → fro (X * (List.map W l).prod) ≤ b * (List.map p l).prod
    --> ⊢ fro (X * (List.map W (s :: l)).prod) ≤ b * (List.map p (s :: l)).prod
    | cons s l ih => simpa [mul_assoc] using @ih (X * W s) (b * p s) (by grw [fro_op, opn_le_s4, h, e]; /-> ⊢ 0 ≤ p s -/ apply P)
  match l with
  | x :: y :: z :: l =>
    --> x y z : H✝;  k : 3 ≤ (x :: y :: z :: l).length
    --> ⊢ (X * (List.map W (x :: y :: z :: l)).prod).trace ≤ b * (List.map p (x :: y :: z :: l)).prod
    have := P x; have := P z; have := (apply_nonneg ..).trans e
    --> this✝¹ : 0 ≤ p x;  this✝ : 0 ≤ p z;  this : 0 ≤ b
    have := trace_le (X * W x) (W y * W z * (l.map W).prod)
    --> this : |(X * W x * (W y * W z * (List.map W l).prod)).trace| ≤ fro (X * W x) * fro (W y * W z * (List.map W l).prod)
    grw [s4_s4, h, e, H l _ (b := p y * p z) (by grw [s4_s4, h z, h]), ← le_abs_self] at this
    --> this : (X * W x * (W y * W z * (List.map W l).prod)).trace ≤ b * p x * (p y * p z * (List.map p l).prod)
    simpa [mul_assoc] using this
lemma tr_gap {W : H → Matrix F F ℝ} {p t s} (h : ∀ s, s4 (W s) ≤ p s) (g : ∀ x y, s4 (W x * W s * W y) ≤ t * (p x * p s * p y))
    {l : List H} (k : 6 ≤ l.length) (e : s ∈ l) : trace (l.map W).prod ≤ t * (l.map p).prod := by
  let P (l : List H) := 6 ≤ l.length → trace (l.map W).prod ≤ t * (l.map p).prod
  have R (a b) (h : P (b ++ a)) : P (a ++ b) := by simpa [P, add_comm, mul_comm, trace_mul_comm (a.map W).prod] using h
  obtain ⟨a, b, rfl⟩ := List.append_of_mem e
  --> a b : List H;  k : 6 ≤ (a ++ s :: b).length;  e : s ∈ a ++ s :: b
  --> ⊢ (List.map W (a ++ s :: b)).prod.trace ≤ t * (List.map p (a ++ s :: b)).prod
  refine R _ _ ?_ k
  --> ⊢ P (s :: b ++ a)
  rw [List.cons_append]
  --> ⊢ P (s :: (b ++ a))
  obtain _ | ⟨y, l⟩ := b ++ a
  --> ⊢ P [s]
  · simp [P]
  --> y : H  ⊢ P (s :: y :: l)
  obtain rfl | ⟨l, x, rfl⟩ := l.eq_nil_or_concat'
  --> ⊢ P [s, y]
  · simp [P]
  --> x : H  ⊢ P (s :: y :: (l ++ [x]))
  exact R (s :: y :: l) [x] fun k => by simpa [mul_assoc] using tr_le h (l := l) (by simpa using k) _ (g x y)
lemma tt_mv (A : Ten F ℝ) (p s) : (TT A n *ᵥ fun u => ∏ i, p (u i)) s = trace ((List.ofFn s).map (WW A p)).prod := by
  simp [TT, sum_mulVec, fl_mv]; /-> ⊢ ∑ x, word (WW A p) s x x = (List.ofFn (WW A p ∘ s)).prod.trace -/ rfl
structure Tst (z : Wt) (a : Ten α R) (M : α → Matrix β β R) (A : Ten F ℝ) (m : F → Matrix G G ℝ) (p r : F → ℝ) (q t : G → ℝ) (w v c : ℝ) : Prop where
  ha : MF z (unc a) (unc A)
  hm : MF z M m
  sa : Sy A
  sm : ∀ s, (m s)ᵀ = m s
  p0 : ∀ s, 0 < p s
  q0 : ∀ a, 0 < q a
  r0 : ∀ s, 0 < r s
  w0 : 0 ≤ w
  v0 : 0 ≤ v
  c0 : 0 ≤ c
  hw : ∀ s, s4 (WW A p s) ≤ w * r s
  hc : ∀ s, fro (WW A p s) ≤ c * r s
  hv : ∀ a, nrm (wv m q a) ≤ v * t a
namespace Tst
variable {a : Ten α R} {M : α → Matrix β β R} {A m p q p' q' w v c} (T : Tst z a M A m p p q q w v c) {i : Fin 4} {b : ℝ}
include T
lemma na : 0 < z.z i ∧ c ≤ z.z i * b → √(opn (EE fun s => (co i (unc a s) : Matrix α α ℝ))) ≤ b :=
  T.ha.nu (fun _ => T.sa.t ..) T.p0 (fun l => by
    --> ⊢ nrm (wv (unc A) p l) ≤ c * p l
    grw [← T.hc, ← fro_t, fro_def]; apply le_of_eq; congr 1; ext; simp [wv, WW, unc, mulVec, dotProduct, Matrix.sum_apply, T.sa.d l, mul_comm]) T.c0
omit T
lemma wn (T : Tst z a M A m p p' q q' w v c) (x) : wv (st A m) (fun i => p i.1 * q i.2) x = WW A p x.1 *ᵥ wv m q x.2 := by
  ext; simp only [wv, st, sum_mulVec, kron_mv]; /-> x✝ : F  ⊢ (∑ x, fun i => (A x✝ x *ᵥ p) i.1 * (m x *ᵥ q) i.2) x = (WW A p x.1 *ᵥ wv m q x.2) x✝ -/ simp [wv, WW, mulVec, dotProduct, Matrix.sum_apply, T.sa.d x.1, mul_comm]
lemma nv (T : Tst z a M A m p p' q q' w v c) (x) : nrm (wv (st A m) (fun i => p i.1 * q i.2) x) ≤ w * v * (p' x.1 * q' x.2) := by
  have := T.w0; have := T.r0 x.1; grw [T.wn, opn_vec, opn_le_s4, T.hw, T.hv]; /-> this✝ : 0 ≤ w;  this : 0 < p' x.1  ⊢ w * p' x.1 * (v * q' x.2) ≤ w * v * (p' x.1 * q' x.2) -/ linarith
lemma nn (T : Tst z a M A m p p q q w v c) {N : α → Matrix (α × β) _ R} (h : MF z N (st A m)) :
    0 < z.z i ∧ w * v ≤ z.z i * b → √(opn (EE fun s => (co i (N s) : Matrix _ _ ℝ))) ≤ b :=
  h.nu (st_t T.sa T.sm) (fun _ => mul_pos (T.p0 _) (T.q0 _)) T.nv (mul_nonneg T.w0 T.v0)
lemma ev (T : Tst z a M A m p p' q q' w v c) (x) : (ET A m n *ᵥ Om p q n) x ≤ v ^ 2 * w ^ n * Om p' q' n x := by
  have := T.w0; obtain ⟨s, x, y⟩ := x; unfold Om
  --> this : 0 ≤ w;  s : Fin n → F;  x y : G
  --> ⊢ (ET A m n *ᵥ fun x => (∏ i, p (x.1 i)) * (q x.2.1 * q x.2.2)) (s, x, y) ≤ v ^ 2 * w ^ n * ((∏ i, p' ((s, x, y).1 i)) * (q' (s, x, y).2.1 * q' (s, x, y).2.2))
  have H : nrm (word (WW A p) s *ᵥ wv m q x) ≤ w ^ n * (∏ i, p' (s i)) * (v * q' x) := by
    clear * - T this; induction n with
    --> s : Fin 0 → F  ⊢ nrm (word (WW A p) s *ᵥ wv m q x) ≤ (w ^ 0 * ∏ i, p' (s i)) * (v * q' x)
    | zero => simpa [word] using T.hv x
    --> ih : ∀ (s : Fin n → F), nrm (word (WW A p) s *ᵥ wv m q x) ≤ (w ^ n * ∏ i, p' (s i)) * (v * q' x)
    --> s : Fin (n + 1) → F  ⊢ nrm (word (WW A p) s *ᵥ wv m q x) ≤ (w ^ (n + 1) * ∏ i, p' (s i)) * (v * q' x)
    | succ n ih => have := T.r0 (s 0); grw [word, pr_succ, ← mulVec_mulVec, opn_vec, opn_le_s4, T.hw, ← word, ih, Fin.prod_univ_succ]; ring_nf; /-> this : 0 < p' (s 0)  ⊢ (w * w ^ n * p' (s 0) * ∏ i, p' (s i.succ)) * v * q' x ≤ (w * w ^ n * p' (s 0) * ∏ i, p' (s i.succ)) * v * q' x -/ rfl
  simp only [ET, sum_mulVec, kron_mv _ _ (fun u : Fin n → F => ∏ i, p (u i)) fun x : G × G => q x.1 * q x.2, kron_mv, fl_mv, Finset.sum_apply]
  --> ⊢ ∑ x_1, ∑ x_2, word (WW A p) s x_1 x_2 * ((m x_2 *ᵥ q) x * (m x_1 *ᵥ q) y) ≤ v ^ 2 * w ^ n * ((∏ x, p' (s x)) * (q' x * q' y))
  refine Eq.trans_le ?_ ((dot_le' (T.hv y) H).trans_eq ?_)
  --> ⊢ … = wv m q y ⬝ᵥ word (WW A p) s *ᵥ wv m q x
  · simp only [← wv.eq_1]; simp only [mulVec, dotProduct, mul_sum]; congr! 2; /-> x✝¹ : F;  a✝¹ : x✝¹ ∈ univ;  x✝ : F;  a✝ : x✝ ∈ univ  ⊢ word (WW A p) s x✝¹ x✝ * (wv m q x x✝ * wv m q y x✝¹) = wv m q y x✝¹ * (word (WW A p) s x✝¹ x✝ * wv m q x x✝) -/ ring
  --> ⊢ v * q' y * ((w ^ n * ∏ i, p' (s i)) * (v * q' x)) = v ^ 2 * w ^ n * ((∏ x, p' (s x)) * (q' x * q' y))
  · ring
section
variable {o : F → ℝ} {e : G → ℝ} {d} (S : Tst z a M A m p p' q q' w v c) (U : Tst z a M A m p' (fun i => p i * o i ^ 2) q' (fun i => q i * e i ^ 2) w v d)
  (O : ∀ i, (0 : ℝ) < o i) (E : ∀ i, (0 : ℝ) < e i)
include S U O E
lemma eb : 0 < z.z i ∧ v ^ 2 * w ^ n ≤ z.z i * b → opn (co i (ET a M n * kd (Om (o ∘ cl) (e ∘ cl) n)⁻¹) : Matrix _ _ ℝ) ≤ b := by
  have := S.w0; have h := S.ha.et S.hm n
  --> this : 0 ≤ w;  h : MM z (ET a M n) (ET A m n)
  refine MM.op ?_ (schur2 (m := ET A m n) (p := Om p q n) (o := Om o e n) (fun i j => h.pos (j, i)) (ET_t S.sa S.sm) (Om0 S.p0 S.q0) (Om0 O E) S.ev
    (fun x => by refine Eq.trans_ge ?_ (U.ev x); ( simp [Om, prod_mul_distrib, prod_pow, -mul_eq_mul_left_iff]; ring)) (by positivity))
  --> ⊢ MM z (ET a M n * kd (Om (o ∘ cl) (e ∘ cl) n)⁻¹) (ET A m n * diagonal (Om o e n)⁻¹)
  exact (Maj.mul h fun c => (abs_of_pos (inv_pos.2 (Om0 O E c.1))).le).eq (fun _ => mul_diagonal ..) fun _ => mul_diagonal ..
lemma n1 {N : α → Matrix (α × β) _ R} (h : MF z N (st A m)) :
    0 < z.z i ∧ w * v ≤ z.z i * b → √(opn (EE fun s => (co i (N s * kd (fun x => o (cl x.1) * e (cl x.2))⁻¹) : Matrix _ _ ℝ))) ≤ b := by
  let f (x : F × G) := o x.1 * e x.2; have P (x) : 0 < f x := mul_pos (O _) (E _)
  refine MF.nu' (m := fun s => st A m s * diagonal f⁻¹) ?_ ?_ (mul_nonneg S.w0 S.v0)
  --> ⊢ MF z (fun s => N s * kd (fun x => o (cl x.1) * e (cl x.2))⁻¹) fun s => st A m s * diagonal f⁻¹
  · exact (Maj.mul h fun c => (abs_of_pos (inv_pos.2 (P c.2.1))).le).eq (fun _ => mul_diagonal ..) fun _ => mul_diagonal ..
  --> ⊢ Op (EE fun s => st A m s * diagonal f⁻¹) ((w * v) ^ 2)
  convert schur2 (m := EE (st A m)) (θ := (w * v) ^ 2) (p := fun i => p i.1.1 * q i.1.2 * (p i.2.1 * q i.2.2)) (o := fun i => f i.1 * f i.2) (fun i j => (h.sk h).pos (j, i)) (EE_t (st_t S.sa S.sm)) (by simp [S.p0, S.q0]) (fun i => mul_pos (P i.1) (P i.2)) (ee_le S.nv)
    (fun x => by refine Eq.trans_ge ?_ (ee_le U.nv x); ( unfold f; ring)) (sq_nonneg _)
  --> ⊢ (EE fun s => st A m s * diagonal f⁻¹) = EE (st A m) * diagonal (fun i => f i.1 * f i.2)⁻¹
  simp [EE, sum_mul, mul_kronecker_mul, diagonal_kronecker_diagonal, Pi.inv_def, mul_comm]
end
include T
lemma ea : 0 < z.z i ∧ v ^ 2 * w ^ n ≤ z.z i * b → opn (co i (ET a M n) : Matrix _ _ ℝ) ≤ b := have := T.w0; have h := T.ha.et T.hm n
  h.op (schur (fun i j => h.pos (j, i)) (Om0 T.p0 T.q0) T.ev (by rw [← ET_t T.sa T.sm]; exact T.ev) (by positivity))
lemma trl (l : 4 ≤ n) (s : Fin n → F) : (TT A n *ᵥ fun u => ∏ i, p (u i)) s ≤ w ^ n * ∏ i, p (s i) := by
  obtain _ | n := n; /-> l : 4 ≤ 0;  s : Fin 0 → F  ⊢ (TT A 0 *ᵥ fun u => ∏ i, p (u i)) s ≤ w ^ 0 * ∏ i, p (s i) -/ omega
  --> l : 4 ≤ n + 1;  s : Fin (n + 1) → F
  --> ⊢ (TT A (n + 1) *ᵥ fun u => ∏ i, p (u i)) s ≤ w ^ (n + 1) * ∏ i, p (s i)
  rw [tt_mv, List.ofFn_succ]
  --> ⊢ (List.map (WW A p) (s 0 :: List.ofFn fun i => s i.succ)).prod.trace ≤ w ^ (n + 1) * ∏ i, p (s i)
  exact (tr_le T.hw (by simpa using l) _ (T.hw _)).trans_eq (by simp [List.prod_ofFn, prod_mul_distrib, Fin.prod_univ_succ]; /-> ⊢ w * p (s 0) * (w ^ n * ∏ x, p (s x.succ)) = w ^ (n + 1) * (p (s 0) * ∏ x, p (s x.succ)) -/ ring)
lemma ta (l : 4 ≤ n) : 0 < z.z i ∧ w ^ n ≤ z.z i * b → opn (co i (TT a n) : Matrix _ _ ℝ) ≤ b :=
  have h := T.ha.tt (n := n) (by omega)
  h.op (schur (fun i j => h.pos (j, i)) (fun _ => prod_pos fun _ _ => T.p0 _) (T.trl l) (by rw [← TT_t T.sa]; exact T.trl l) (pow_nonneg T.w0 _))
lemma t0 [Zero α] [Zero F] (V : Vac α) {t θ d} (k : 6 ≤ n ∧ 0 ≤ t ∧ t ≤ 1 ∧ t ^ 2 * w ^ n ≤ θ ∧ w ^ n ≤ θ + d ^ n) (u : |d| ≤ A 0 0 0 0)
    (g : ∀ s ≠ 0, s4 (WW A p s) ≤ t * w * p s ∧ s4 (WW A p 0 * WW A p s * WW A p 0) ≤ t ^ 2 * w ^ 3 * p 0 ^ 2 * p s) : Gap0 (co 0 (TT a n)) θ := by
  obtain ⟨l, t0, t1, a, b⟩ := k
  --> T : Tst z a✝ M A m p p q q w v c;  l : 6 ≤ n;  t0 : 0 ≤ t;  t1 : t ≤ 1;  a : t ^ 2 * w ^ n ≤ θ
  --> b : w ^ n ≤ θ + d ^ n  ⊢ Gap0 ((co 0) (TT a✝ n)) θ
  have := T.w0; have P (s : Fin n → F) : 0 < ∏ i, p (s i) := prod_pos fun _ _ => T.p0 _
  --> this : 0 ≤ w
  refine (T.ha.tt (by omega)).gap (d := d ^ n) (fun s e => funext fun i => V _ congr($e i)) ⟨TT_t T.sa, _, fun s => ⟨P s, ?_⟩⟩ (le_trans (by positivity) a) ?_
  --> s : Fin n → F
  --> ⊢ (TT A n *ᵥ fun s => ∏ i, p (s i)) s ≤ (θ + (fun i => if i = 0 then d ^ n else 0) s) * ∏ i, p (s i)
  · have := P s
    --> this : 0 < ∏ i, p (s i)
    dsimp only; split
    --> h✝ : s = 0  ⊢ (TT A n *ᵥ fun s => ∏ i, p (s i)) s ≤ (θ + d ^ n) * ∏ i, p (s i)
    · grw [T.trl (by omega), b]
    --> h✝ : ¬s = 0  ⊢ (TT A n *ᵥ fun s => ∏ i, p (s i)) s ≤ (θ + 0) * ∏ i, p (s i)
    obtain ⟨i, e⟩ := Function.ne_iff.1 ‹_›
    --> i : Fin n;  e : s i ≠ 0 i
    grw [tt_mv, tr_gap (t := t ^ 2) (s := s i) T.hw _ (by simpa) (by simp), ← a]
    --> ⊢ t ^ 2 * (List.map (fun s => w * p s) (List.ofFn s)).prod ≤ (t ^ 2 * w ^ n + 0) * ∏ i, p (s i)
    · simp [List.prod_ofFn, prod_mul_distrib, mul_assoc]
    --> ⊢ ∀ (x y : F), s4 (WW A p x * WW A p (s i) * WW A p y) ≤ t ^ 2 * (w * p x * (w * p (s i)) * (w * p y))
    intro x y
    --> x y : F
    have := T.p0 x; have := T.p0 y; have := T.p0 (s i)
    --> this✝¹ : 0 < p x;  this✝ : 0 < p y;  this : 0 < p (s i)
    by_cases h : x = 0 ∧ y = 0
    --> h : x = 0 ∧ y = 0
    · rw [h.1, h.2]; /-> ⊢ s4 (WW A p 0 * WW A p (s i) * WW A p 0) ≤ t ^ 2 * (w * p 0 * (w * p (s i)) * (w * p 0)) -/ linarith [g _ e]
    --> h : ¬(x = 0 ∧ y = 0)
    grw [s4_le_fro, s4_s4, s4_le_fro (_ * _), s4_s4, (g _ e).1]
    --> ⊢ s4 (WW A p x) * (t * w * p (s i)) * s4 (WW A p y) ≤ t ^ 2 * (w * p x * (w * p (s i)) * (w * p y))
    obtain h | h := not_and_or.1 h <;> grw [(g _ h).1, T.hw] <;> linarith
  --> ⊢ d ^ n ≤ TT A n 0 0
  have N (i j) : 0 ≤ A 0 0 i j := T.ha.pos (0, j, i)
  grw [TT_apply, le_abs_self (d ^ n), abs_pow, u]; simp only [Pi.zero_apply, ← pow_pr]
  --> ⊢ A 0 0 0 0 ^ n ≤ (A 0 0 ^ n).trace
  refine le_trans ?_ (single_le_sum (fun i _ => pow_apply_nonneg N n i i) (mem_univ 0))
  --> ⊢ A 0 0 0 0 ^ n ≤ (A 0 0 ^ n) 0 0
  clear * - N
  --> a : Ten α R
  induction n with
  --> ⊢ A 0 0 0 0 ^ 0 ≤ (A 0 0 ^ 0) 0 0
  | zero => simp
  | succ n ih =>
    --> ih : A 0 0 0 0 ^ n ≤ (A 0 0 ^ n) 0 0  ⊢ A 0 0 0 0 ^ (n + 1) ≤ (A 0 0 ^ (n + 1)) 0 0
    have := N 0 0
    --> this : 0 ≤ A 0 0 0 0
    grw [pow_succ, ih, pow_succ]; /-> ⊢ (A 0 0 ^ n) 0 0 * A 0 0 0 0 ≤ (A 0 0 ^ n * A 0 0) 0 0 -/ exact single_le_sum (fun i _ => mul_nonneg (pow_apply_nonneg N n 0 i) (N i 0)) (mem_univ 0)
end Tst

end
end IS
end

section -- A.Test


/-! The Schur tests, and the bound on each torus. -/
open Finset Matrix Numerics
set_option maxHeartbeats 300000
set_option maxRecDepth 1000
namespace IS
noncomputable section
variable [FF] {k : Fin 3} {s t n : ℕ}
def lf (s : ℕ) := ln (s + 12)
instance [h : L9 s] : NeZero (lf s) := ⟨(fact2 s h.h).1.ne'⟩
lemma l18 (s) [h : L9 s] : s + 12 < 24 := by linarith [h.h]
lemma lc_in [h : L9 s] (x : Fin (lN s)) : type_of% ((fact1 _ (l18 s)).2.2 x (x.2.trans_eq (fact2 s h.h).2.1.symm)) :=
  (fact1 _ (l18 s)).2.2 x (x.2.trans_eq (fact2 s h.h).2.1.symm)
instance [L9 s] : Cl (Fin (lN s)) (Fin (lf s)) := ⟨fun x => ⟨_, (lc_in x).1⟩⟩
lemma vac [h : L9 s] : Vac (Fin (lN s)) := fun x e => by
  --> ⊢ x = 0
  simpa [show LC _ x = 0 from congr($e.1), fact2 s h.h] using (lc_in x).2.2
lemma sum_cl [h : L9 s] (c) (f : Fin (lN s) → ℝ) : ∑ x, (if cl x = c then f x else 0) = ∑ i ∈ range (ld (s + 12) c), f (.ofNat _ (lo (s + 12) c + i)) := by
  trans ∑ x ∈ range (lN (s + 12)), if LC (s + 12) x = c then f (.ofNat _ x) else 0
  --> ⊢ (∑ x, if cl x = c then f x else 0) = ∑ x ∈ range (lN (s + 12)), if LC (s + 12) x = ↑c then f (Fin.ofNat (lN s) x) else 0
  · simp [fact2 s h.h, sum_range, cl, Fin.ext_iff]
  --> ⊢ (∑ x ∈ range (lN (s + 12)), if LC (s + 12) x = ↑c then f (Fin.ofNat (lN s) x) else 0) = …
  rw [sum_leg (l18 s), sumc fun d a => sumc fun i b => by rw [(lo_in (l18 s) a b).2]]
  --> ⊢ (∑ i ∈ range (ln (s + 12)), ∑ i_1 ∈ range (ld (s + 12) i), if i = ↑c then f (Fin.ofNat (lN s) (lo (s + 12) i + i_1)) else 0) = …
  simp [show c < ln _ from c.2]
lemma lsum {f : ℕ → ℝ} (g : ℕ → ℕ) (h : ∀ n, dec (g n) + f n ≤ dec (g (n + 1))) (n) : ∑ i ∈ range n, f i ≤ dec (g n) := by
  induction n with | zero => simp | succ n ih => grw [sum_range_succ, ih, h]
abbrev DF (k : Fin 3) := Fin (lf (4 * k + 1))
abbrev XF (k : Fin 3) := Fin (lf (4 * k + 2))
lemma nf_eq (k) : nf k = lf (4 * k + 1) ∧ nx k = lf (4 * k + 2) := ⟨rfl, rfl⟩
lemma nrm_eq {α} [Fintype α] (x : α → ℝ) : nrm x = √(∑ i, x i ^ 2) := by rw [← nrm_sq, Real.sqrt_sq (apply_nonneg ..)]
lemma leg_k : leg n k s = 4 * k + q4 (JB n 0) s := by unfold leg; /-> ⊢ 4 * min (↑k) 2 + q4 (JB n 0) s = 4 * ↑k + q4 (JB n 0) s -/ omega
lemma jb0 : JB 35 0 = 85 ∧ JB 5 0 = 137 ∧ JB 35 8 = 0 ∧ JB 5 8 = 0 := by dc
def Ro.fine {α β a b c d A X} [Fintype α] [Fintype β] [IM k α a b] [IM k β c d] (F : Ro (α := α) (β := β) k A n k X) (S : Fine A) (e : S.JA = n ∧ JB S.JA 8 = 0) (c : Fin 4) :=
  S.sound (k := k) (T := tg k X) (e.1 ▸ F.o) (e.1 ▸ F.r) e.2 c.2
def fw (m) (c : Fin (lf s)) := cw m s (LP s c)
lemma fw_cl [h : L9 s] (m) (x : Fin (lN s)) : fw m (cl x) = xw m x := by
  have a := lc_in x; have b := (fact2 s h.h).2.2.2.2 _ a.1
  --> a : LC (s + 12) ↑x < ln (s + 12) ∧ lo (s + 12) (LC (s + 12) ↑x) ≤ ↑x ∧ ↑x < lo (s + 12) (LC (s + 12) ↑x + 1)
  --> b : LP s (LC (s + 12) ↑x) < ln s ∧ lo s (LP s (LC (s + 12) ↑x)) ≤ lo (s + 12) (LC (s + 12) ↑x) ∧ lo (s + 12) (LC (s + 12) ↑x + 1) ≤ lo s (LP s (LC (s + 12) ↑x) + 1)
  rw [xw, ← Nat.add_sub_cancel' (b.2.1.trans a.2.1), (lo_in (by linarith [h.h]) b.1 (by unfold ld; omega)).2]; /-> ⊢ fw m (cl x) = cw m s (LP s (LC (s + 12) ↑x)) -/ rfl
lemma fw_f [h : L9 s] (m) (c : Fin (lf s)) (l : m < 3 := by omega) : 0 < fw m c ∧ |fw m c| ≤ 1 := by
  have := ((fact5 s h.h).2 _ ((fact2 s h.h).2.2.2.2 c c.2).1).2.2.1 m l; rify at this; /-> this : 0 < ↑(WT m s (LP s ↑c)) ∧ ↑(WT m s (LP s ↑c)) ≤ 256 -/ grind [fw, cw]
lemma bn_a (x : (DF k × DF k) × DF k × DF k) (c : Fin 4) : bn x (co c (fv (unc (AA k)))) ≤ dec (FA k x.1.1 x.2.2 x.2.1 (x.1.2 * 4 + c)) := by
  simp only [FA, dm c.2]; rw [if_pos (by simp [nf_eq])]
  --> ⊢ (bn x) ((co c) (fv (unc (AA k)))) ≤ dec (fi_fa ↑k ↑c ↑x.2.1 ↑x.1.2 ↑x.2.2 ↑x.1.1)
  refine le_trans ?_ ((rp_a (k := k)).fine n_fa (by simp [nps, jb0]) c (sl x.2.1 x.1.2 x.2.2 x.1.1) fun j l => by interval_cases j <;> simp [nps, leg_k, jb0, q4, sl, ← lf.eq_1])
  rw [bn_def, nrm_eq, ← Function.Bijective.sum_comp (e := fun p : _ × _ × _ × _ => ((p.2.2.2, p.2.1), p.1, p.2.2.1)) ⟨by inj, fun _ => by simp [Prod.ext_iff]⟩]
  have H (a b c d) : cl ((a, b), (c : DD k), (d : DD k)) = x ↔ cl c = x.2.1 ∧ cl (b : DD k) = x.1.2 ∧ cl d = x.2.2 ∧ cl (a : DD k) = x.1.1 := by simp [Prod.ext_iff]; /-> ⊢ (cl a = x.1.1 ∧ cl b = x.1.2) ∧ cl c = x.2.1 ∧ cl d = x.2.2 ↔ … -/ tauto
  simp only [Fintype.sum_prod_type, H]
  simp [ite_and, sum_cl, nps, leg_k, jb0, q4, sl, gt, -Jet.get]; rfl
variable {M : DD k → Matrix (XX k) (XX k) R} {w C : Matrix (XX k) (XX k) R}
lemma Eng.bn (E : Eng M w C) (x : DF k × XF k × XF k) (c : Fin 4) : bn x (co c (fv M)) ≤ dec (FM k x.2.2 x.1 (x.2.1 * 4 + c)) := by
  simp only [FM, dm c.2]; rw [if_pos (by simp [nf_eq])]
  --> ⊢ (IS.bn x) ((co c) (fv M)) ≤ dec (fi_fM (↑k) (↑c) (↑x.1) (↑x.2.2) 0 ↑x.2.1)
  have f := fact2 (4 * k) (by omega)
  --> f : 0 < ln (4 * ↑k + 12) ∧ lN (4 * ↑k + 12) = lN (4 * ↑k) ∧ lN (4 * ↑k / 4 * 4) = 1 ∧ lo (4 * ↑k + 12) 1 = 1 ∧ ∀ c < ln (4 * ↑k + 12), LP (4 * ↑k) c < ln (4 * ↑k) ∧ lo (4 * ↑k) (LP (4 * ↑k) c) ≤ lo (4 * ↑k + 12) c ∧ lo (4 * ↑k + 12) (c + 1) ≤ lo (4 * ↑k) (LP (4 * ↑k) c + 1)
  refine le_trans ?_ (E.m.o.fine n_fM (by simp [nps, jb0]) c (sl x.1 x.2.2 0 x.2.1) fun j l => by interval_cases j <;> simp [nps, leg_k, jb0, q4, sl, ← lf.eq_1, show 0 < lf _ from f.1])
  rw [bn_def, nrm_eq, ← ((Equiv.refl _).prodCongr (.prodComm ..)).sum_comp]
  simp [Fintype.sum_prod_type, Prod.ext_iff, ite_and, sum_cl, nps, leg_k, jb0, q4, sl, gt, -Jet.get, ld, f, fact1 (4 * k + 12) (by omega)]; rfl
def zq (t c : ℕ) : ℚ := BV (768 + t * 4 + c) / 65536
abbrev Zok (t : ℕ) := zq t 0 = 1 ∧ zq t 3 ≤ zq t 1 ^ 2 ∧ zq t 3 ≤ zq t 2 ^ 2
lemma zq0 (t c) : (0 : ℝ) ≤ zq t c := by unfold zq; /-> ⊢ 0 ≤ ↑(↑(BV (768 + t * 4 + c)) / 65536) -/ positivity
def zw (h : Zok t) : Wt := ⟨fun c => zq t c, fun _ => zq0 .., mod_cast h⟩
lemma wsum (F g : ℕ → ℕ) (e : ∀ n, dec (g n) + dec (F n) * dec (TC k t s n) ≤ dec (g (n + 1))) {f : Fin n → ℝ}
    (h : ∀ u, 0 ≤ f u ∧ f u ≤ ∑ c : Fin 4, zq t c * dec (F (u * 4 + c))) : |∑ u, f u * TP k t s u| ≤ dec (g (n * 4)) := by
  grw [← lsum g e, sum_mul_range, abs_sum_le_sum_abs]; simp only [sum_range]; gcongr with u
  --> u : Fin n;  a✝ : u ∈ univ
  --> ⊢ |f u * ↑(TP (↑k) t s ↑u)| ≤ ∑ i, dec (F (↑u * 4 + ↑i)) * dec (TC (↑k) t s (↑u * 4 + ↑i))
  grw [abs_mul, abs_of_nonneg (h u).1, (h u).2, sum_mul]; refine sum_le_sum fun c _ => ?_
  --> c : Fin 4;  x✝ : c ∈ univ
  --> ⊢ ↑(zq t ↑c) * dec (F (↑u * 4 + ↑c)) * |↑(TP (↑k) t s ↑u)| ≤ dec (F (↑u * 4 + ↑c)) * dec (TC (↑k) t s (↑u * 4 + ↑c))
  grw [TC, ← le_lmul, ← le_lg, dec_k 520093696 0 16] <;> simp only [dm c.2, dec0]; simp [zq]; /-> ⊢ ↑(BV (768 + t * 4 + ↑c)) / 65536 * dec (F (↑u * 4 + ↑c)) * ↑(TP (↑k) t s ↑u) ≤ dec (F (↑u * 4 + ↑c)) * (↑(BV (768 + t * 4 + ↑c)) * ↑(TP (↑k) t s ↑u) * (2 ^ 16)⁻¹) -/ linarith
section
variable {α : Type} [Fintype α] {X Y X' Y' : Matrix α α ℝ}
def Le (X Y : Matrix α α ℝ) := ∀ i j, |X i j| ≤ Y i j
lemma dot_mono {x y u v : α → ℝ} (h : ∀ i, |x i| ≤ u i) (k : ∀ i, |y i| ≤ v i) : |x ⬝ᵥ y| ≤ ∑ i, u i * v i :=
  norm_sum_le_of_le (E := ℝ) _ fun i _ => norm_mul_le_of_le (h i) (k i)
lemma Le.mul (h : Le X Y) (k : Le X' Y') : Le (X * X') (Y * Y') := fun i j => dot_mono (h i) (k · j)
lemma Le.fro (h : Le X Y) : fro X ≤ √(∑ i, ∑ j, Y i j ^ 2) := Real.le_sqrt_of_sq_le (by grw [fro_sq, ← h _ _]; /-> ⊢ ∑ i, ∑ j, X i j ^ 2 ≤ ∑ i, ∑ j, |X i j| ^ 2 -/ simp)
lemma Le.s4 (h : Le X Y) : s4 X ≤ √√(∑ i, ∑ j, (∑ l, Y i l * Y j l) ^ 2) := Real.sqrt_le_sqrt (h.mul (Y' := Yᵀ) fun i j => h j i).fro
end
attribute [local irreducible] FA FM dec AA pv
lemma S5_eq (k t s) : S5 k t s = √√(∑ l ∈ range (nf k), ∑ r ∈ range (nf k), (∑ m ∈ range (nf k), WA k t s l m * WA k t s r m) ^ 2) := by
  simp only [S5, min_le_max, if_true]; congr! 5 with l _ r _
  --> l : ℕ;  a✝¹ : l ∈ range (nf k);  r : ℕ;  a✝ : r ∈ range (nf k)
  --> ⊢ ∑ x ∈ range (nf k), WA k t s (max l r) x * WA k t s (min l r) x = ∑ m ∈ range (nf k), WA k t s l m * WA k t s r m
  rcases le_total l r with h | h <;> simp [h, mul_comm]
lemma wq_eq (k t s l r m) : wq k t s l r m = wa k t s l r (m * 4) := by
  have this (n : ℕ) : wz k t s l r n (wa k t s l r n) = wa k t s l r (n + 1) := by
    rw [wa.eq_1 _ _ _ _ _ (n + 1)]; by_cases h : TC k t 0 n = 0 <;> simp [wz, h]
    --> h : TC k t 0 n = 0
    --> ⊢ ¬FA k s l r n = 0 → wa k t s l r n = ladd (wa k t s l r n) (lmul (FA k s l r n) 0)
    simp [lmul, ladd]
  induction m with
  --> ⊢ wq k t s l r 0 = wa k t s l r (0 * 4)
  | zero => rw [wq.eq_1, wa.eq_1]; simp
  --> ih : wq k t s l r m = wa k t s l r (m * 4)  ⊢ wq k t s l r (m + 1) = wa k t s l r ((m + 1) * 4)
  | succ m ih => rw [wq.eq_1, if_neg (by omega), Nat.add_sub_cancel, ih, this, this, this, this, add_mul]
lemma Eng.tst (E : Eng M w C) (h : Zok n) : ∃ A m, ∀ t < 57, (∀ c : Fin 4, zq n c = zq t c) → letI p (s : DF k) : ℝ := TP k t 0 s; letI q (s : XF k) : ℝ := TP k t 1 s
    Tst (zw h) (AA k) M A m p (TQ k t 0 ·) q (TQ k t 1 ·) (pv k (64 + t * 3)) (pv k (65 + t * 3)) (pv k (66 + t * 3)) ∧ (∀ s, Le (WW A p s) (of (WA k t s · ·))) ∧
    (∀ a s, |wv m q a s| ≤ WM k t a s) ∧ |dec (FA k 0 0 0 0)| ≤ A 0 0 0 0 ∧ |FD k 0 0 0| ≤ m 0 0 0 := by
  obtain ⟨A, ha, la, a0, sa⟩ := Maj.sym (z := zw h) (fun x => sum_le_sum fun c _ => mul_le_mul_of_nonneg_left (bn_a (k := k) x c) (zq0 ..)) 0
  --> A : (DF k × DF k) × DF k × DF k → ℝ;  ha : Maj (zw h) (fv (unc (AA k))) A
  --> la : A ≤ fun x => ∑ i, (zw h).z i * dec (FA (↑k) (↑x.1.1) (↑x.2.2) (↑x.2.1) (↑x.1.2 * 4 + ↑i))
  --> a0 : A 0 = ∑ i, (zw h).z i * dec (FA (↑k) (↑0.1.1) (↑0.2.2) (↑0.2.1) (↑0.1.2 * 4 + ↑i))
  --> sa : ∀ (e : (DD k × DD k) × DD k × DD k → (DD k × DD k) × DD k × DD k) (f : (DF k × DF k) × DF k × DF k → (DF k × DF k) × DF k × DF k), Function.Involutive e → Function.Involutive f → f 0 = 0 → (∀ (x : (DD k × DD k) × DD k × DD k), cl (e x) = f (cl x)) → (∀ (x : (DD k × DD k) × DD k × DD k), fv (unc (AA k)) (e x) = fv (unc (AA k)) x) → ∀ (c : (DF k × DF k) × DF k × DF k), A (f c) = A c
  obtain ⟨m, hm, lm, m0, sm⟩ := Maj.sym (z := zw h) (fun x => sum_le_sum fun c _ => mul_le_mul_of_nonneg_left (E.bn x c) (zq0 ..)) 0
  --> m : DF k × XF k × XF k → ℝ;  hm : Maj (zw h) (fv M) m
  --> lm : m ≤ fun x => ∑ i, (zw h).z i * dec (FM (↑k) (↑x.2.2) (↑x.1) (↑x.2.1 * 4 + ↑i))
  --> m0 : m 0 = ∑ i, (zw h).z i * dec (FM (↑k) (↑0.2.2) (↑0.1) (↑0.2.1 * 4 + ↑i))
  --> sm : ∀ (e : DD k × XX k × XX k → DD k × XX k × XX k) (f : DF k × XF k × XF k → DF k × XF k × XF k), Function.Involutive e → Function.Involutive f → f 0 = 0 → (∀ (x : DD k × XX k × XX k), cl (e x) = f (cl x)) → (∀ (x : DD k × XX k × XX k), fv M (e x) = fv M x) → ∀ (c : DF k × XF k × XF k), m (f c) = m c
  refine ⟨fun s u => of fun l r => A ((s, u), r, l), fun s => of fun a b => m (s, b, a), fun t l e => ?_⟩
  --> t : ℕ;  l : t < 57;  e : ∀ (c : Fin 4), zq n ↑c = zq t ↑c  ⊢ (long)
  simp only [zw, e] at la lm
  --> la : A ≤ fun x => ∑ x_1, ↑(zq t ↑x_1) * dec (FA (↑k) (↑x.1.1) (↑x.2.2) (↑x.2.1) (↑x.1.2 * 4 + ↑x_1))
  --> lm : m ≤ fun x => ∑ x_1, ↑(zq t ↑x_1) * dec (FM (↑k) (↑x.2.2) (↑x.1) (↑x.2.1 * 4 + ↑x_1))  ⊢ (long)
  have a (s) : Le (WW (fun s u => of fun l r => A ((s, u), r, l)) (TP k t 0 ·) s) (of (WA k t s · ·)) := fun l r => by
    --> s l r : DF k
    --> ⊢ |WW (fun s u => of fun l r => A ((s, u), r, l)) (fun x => ↑(TP (↑k) t 0 ↑x)) s l r| ≤ of (fun x1 x2 => WA (↑k) t ↑s ↑x1 ↑x2) l r
    simp [WW, Matrix.sum_apply, mul_comm _ (A _), WA, WC, wq_eq, nf_eq]
    --> ⊢ |∑ c, A ((s, c), r, l) * ↑(TP (↑k) t 0 ↑c)| ≤ dec (wa (↑k) t (↑s) (↑l) (↑r) (lf (4 * ↑k + 1) * 4))
    refine wsum (FA k s l r) (wa k t s l r) (fun n => ?_) fun u => ⟨ha.pos _, la ((s, u), r, l)⟩
    --> h : Zok n✝;  e : ∀ (c : Fin 4), zq n✝ ↑c = zq t ↑c
    --> ⊢ dec (wa (↑k) t (↑s) (↑l) (↑r) n) + dec (FA (↑k) (↑s) (↑l) (↑r) n) * dec (TC (↑k) t 0 n) ≤ dec (wa (↑k) t (↑s) (↑l) (↑r) (n + 1))
    rw [wa.eq_1 _ _ _ _ _ (n + 1)]; simp; split; simp [*]; /-> h✝ : ¬FA (↑k) (↑s) (↑l) (↑r) n = 0  ⊢ … ≤ dec (ladd (wa (↑k) t (↑s) (↑l) (↑r) n) (lmul (FA (↑k) (↑s) (↑l) (↑r) n) (TC (↑k) t 0 n))) -/ grw [le_lmul, le_ladd]
  have b (a s) : |wv (fun s => of fun a b => m (s, b, a)) (TP k t 1 ·) a s| ≤ WM k t a s :=
    wsum (FM k a s) (wm k t a s) (fun n => by grw [wm.eq_1 _ _ _ _ (n + 1), le_lmul, le_ladd]; simp) fun b => ⟨hm.pos _, lm (s, b, a)⟩
  have Z (f : Fin 4 → ℕ) : |dec (f 0)| ≤ ∑ c : Fin 4, zq n c * dec (f c) :=
    le_trans (by simp [h, abs_of_nonneg]) (single_le_sum (fun _ _ => mul_nonneg (zq0 ..) (dec0 _)) (mem_univ 0))
  have f (s : DF k) := (fact13 k k.2 t l).1 s s.2; have g (s : XF k) := (fact13 k k.2 t l).2 s s.2
  --> f : ∀ (s : DF k), 0 < TP (↑k) t 0 ↑s ∧ S5 (↑k) t ↑s ≤ pv (↑k) (64 + t * 3) * TQ (↑k) t 0 ↑s ∧ √(∑ l ∈ range (nf ↑k), ∑ r ∈ range (nf ↑k), WA (↑k) t (↑s) l r ^ 2) ≤ pv (↑k) (66 + t * 3) * TQ (↑k) t 0 ↑s
  --> g : ∀ (s : XF k), 0 < TP (↑k) t 1 ↑s ∧ √(∑ s_1 ∈ range (nf ↑k), WM (↑k) t (↑s) s_1 ^ 2) ≤ pv (↑k) (65 + t * 3) * TQ (↑k) t 1 ↑s
  --> ⊢ (long)
  simp only [S5_eq, nf_eq, sum_range] at f g
  --> f : ∀ (s : DF k), 0 < TP (↑k) t 0 ↑s ∧ √√(∑ i, ∑ i_1, (∑ i_2, WA (↑k) t ↑s ↑i ↑i_2 * WA (↑k) t ↑s ↑i_1 ↑i_2) ^ 2) ≤ … ∧ √(∑ i, ∑ i_1, WA (↑k) t ↑s ↑i ↑i_1 ^ 2) ≤ …
  --> g : ∀ (s : XF k), 0 < TP (↑k) t 1 ↑s ∧ √(∑ i, WM (↑k) t ↑s ↑i ^ 2) ≤ pv (↑k) (65 + t * 3) * TQ (↑k) t 1 ↑s
  --> ⊢ (long)
  simp only [Prod.fst_zero, Prod.snd_zero, Fin.val_zero, zero_mul, zero_add] at a0 m0
  --> a0 : A 0 = ∑ x, (zw h).z x * dec (FA (↑k) 0 0 0 ↑x)
  --> m0 : m 0 = ∑ x, (zw h).z x * dec (FM (↑k) 0 0 ↑x)  ⊢ (long)
  exact ⟨⟨ha, hm, ⟨fun s u => ext fun l r => sa (fun p => (p.1, p.2.swap)) (fun p => (p.1, p.2.swap)) (fun _ => rfl) (fun _ => rfl) rfl (fun _ => rfl)
    (fun p => congrFun₂ (AA_sy.t p.1.1 p.1.2) p.2.2 p.2.1) ((s, u), r, l), funext₂ fun s u => ext fun l r => sa (fun p => (p.2.swap, p.1.swap)) (fun p => (p.2.swap, p.1.swap))
    (fun _ => rfl) (fun _ => rfl) rfl (fun _ => rfl) (fun _ => AA_sy.d ..) ((s, u), r, l)⟩, fun s => ext fun a b => sm (fun p => (p.1, p.2.swap))
    (fun p => (p.1, p.2.swap)) (fun _ => rfl) (fun _ => rfl) rfl (fun _ => rfl) (fun p => congrFun₂ (E.sm p.1) p.2.2 p.2.1) (s, b, a),
    fun s => mod_cast (f s).1, fun s => mod_cast (g s).1,
    fun s => mul_pos (mod_cast ((fact13 k k.2 (mate t) (by unfold mate; split <;> omega)).1 s s.2).1) (pow_pos (fw_f (mode t) s (by unfold mode; split_ifs <;> omega)).1 2), pv0 .., pv0 .., pv0 .., fun s => (a s).s4.trans (f s).2.1, fun s => (a s).fro.trans (f s).2.2,
    fun s => (nrm_le (b s)).trans ((nrm_eq _).trans_le (g s).2)⟩, a, b, (Z fun c => FA k 0 0 0 c).trans a0.ge, (Z fun c => FM k 0 0 c).trans m0.ge⟩
lemma fw0 [h : L9 s] (c : Fin (lf s)) : (WT 0 s (LP s c) / 256 : ℝ) = 1 := by simp [(fact5 s h.h).2 _ ((fact2 s h.h).2.2.2.2 c c.2).1]
lemma tq_eq (l : t < 17) : (∀ i : DF k, TQ k t 0 i = TP k t 0 i) ∧ ∀ i : XF k, TQ k t 1 i = TP k t 1 i := by simp [TQ, mate, mode, l, add_assoc, fw0]
abbrev CP.Fit (P : CP) (k m : ℕ) := letI q (i) := qj k (i + 224 * m); q 12 ≤ P.r 0 ∧ q 16 ≤ P.r 1 ∧ q 20 ≤ P.u ∧ q 24 ≤ P.y ∧ q 28 ≤ P.dl
abbrev Tb (f : ℕ → ℚ) (b : Q) (l := List.range' 3 14) := ∀ c : Fin 4, ∃ t ∈ l, 0 < zq t c ∧ f (t * 3) ≤ zq t c * b.get c
structure Par.Fit (P : Par) (k : ℕ) : Prop where
  z : ∀ t < 57, Zok t
  p : ∀ t ∈ List.range' 17 20 2, (∀ c : Fin 4, zq t c = zq (t + 1) c) ∧ qv k (64 + (t + 1) * 3) = qv k (64 + t * 3) ∧ qv k (65 + (t + 1) * 3) = qv k (65 + t * 3) ∧
    mate t = t + 1 ∧ mate (t + 1) = t ∧ mode t = 0 ∧ mode (t + 1) = t / 43 + 1
  a : qj k 0 ≤ P.z ∧ qj k 4 + qj k 0 ≤ P.s0 ∧ qj k 8 + qj k 4 ≤ P.s1 ∧ P.nn * qj k 24 ≤ P.y1 ∧ P.n1 * qj k 44 ≤ P.d.y1
  b : P.toCP.Fit k 0 ∧ P.d.Fit k 1 ∧ qj k 32 ≤ P.w ∧ qj k 36 ≤ P.m ∧ qj k 40 ≤ P.a
  c : qv k 48 = P.θ0 ∧ qv k 49 = P.θ2 ∧ qv k 50 = P.F0
  t : 6 ≤ P.g0.m ∧ 0 ≤ qv k 52 ∧ qv k 52 ≤ 1 ∧ qv k 52 ^ 2 * qv k 64 ^ P.g0.m ≤ P.g0.θ ∧ qv k 64 ^ P.g0.m ≤ P.g0.θ + qv k 53 ^ P.g0.m
  na : Tb (fun t => qv k (66 + t)) P.na
  nm : Tb (fun t => qv k (65 + t)) P.nm
  nn : Tb (fun t => qv k (64 + t) * qv k (65 + t)) P.nn
  ta : Tb (fun t => qv k (64 + t) ^ P.L) P.ta
  ea : ∀ j < P.L + 2, Tb (fun t => qv k (65 + t) ^ 2 * qv k (64 + t) ^ j) (P.ea j)
  eb : ∀ j < P.L + 2, Tb (fun t => qv k (65 + t) ^ 2 * qv k (64 + t) ^ j) (P.eb j) (.range' 17 13 2)
  n1 : Tb (fun t => qv k (64 + t) * qv k (65 + t)) P.n1 (.range' 43 7 2)
lemma Par.Fit.two {P : Par} (F : P.Fit k) (E : Eng M w C) (n) (h : 17 ≤ t ∧ t < 57 ∧ t % 2 = 1 ∧ t / 43 + 1 = n) : ∃ A m p r q s c d,
    letI T (p r q s) := Tst (zw (F.z t h.2.1)) (AA k) M A m p r q s (qv k (64 + t * 3)) (qv k (65 + t * 3))
    T p r q s c ∧ T r (fun i => p i * fw n i ^ 2) s (fun i => q i * fw n i ^ 2) d := by
  obtain ⟨A, m, T⟩ := E.tst (F.z t h.2.1); obtain ⟨z, e⟩ := F.p t (List.mem_range'.2 ⟨t / 2 - 8, by omega⟩)
  --> A : Ten (DF k) ℝ;  m : DF k → Matrix (XF k) (XF k) ℝ;  z : ∀ (c : Fin 4), zq t ↑c = zq (t + 1) ↑c
  --> e : qv (↑k) (64 + (t + 1) * 3) = qv (↑k) (64 + t * 3) ∧ qv (↑k) (65 + (t + 1) * 3) = qv (↑k) (65 + t * 3) ∧ mate t = t + 1 ∧ mate (t + 1) = t ∧ mode t = 0 ∧ mode (t + 1) = t / 43 + 1
  have := And.intro (T t h.2.1 fun _ => rfl).1 (T _ (by omega) z).1
  simp only [TQ, pv_eq, e, h.2.2.2] at this
  simp only [add_zero, add_assoc (4 * k.1), Nat.reduceAdd, fw0, one_pow, mul_one] at this
  exact ⟨_, _, _, _, _, _, _, _, this⟩
theorem Par.Fit.torus {P : Par} (F : P.Fit k) (ok : P.OK) : Sb (trace (TT (AA k) P.L ^ P.L) - 1) P.out := by
  obtain ⟨M, w, C, E⟩ := eng k
  --> M : DD k → Matrix (XX k) (XX k) R;  w C : Matrix (XX k) (XX k) R;  E : Eng M w C
  obtain ⟨Z, -, ⟨z, s0, s1, y, y1⟩, ⟨c0, c1, f1, fm, fa⟩, ⟨e0, e2, f0⟩, t0, na, nm, nn, ta, ea, eb, n1⟩ := id F
  --> Z : ∀ t < 57, Zok t
  --> t0 : 6 ≤ P.g0.m ∧ 0 ≤ qv (↑k) 52 ∧ qv (↑k) 52 ≤ 1 ∧ qv (↑k) 52 ^ 2 * qv (↑k) 64 ^ P.g0.m ≤ P.g0.θ ∧ qv (↑k) 64 ^ P.g0.m ≤ P.g0.θ + qv (↑k) 53 ^ P.g0.m
  --> na : Tb (fun t => qv (↑k) (66 + t)) P.na;  nm : Tb (fun t => qv (↑k) (65 + t)) P.nm
  --> nn : Tb (fun t => qv (↑k) (64 + t) * qv (↑k) (65 + t)) P.nn
  --> ta : Tb (fun t => qv (↑k) (64 + t) ^ P.L) P.ta
  --> ea : ∀ j < P.L + 2, Tb (fun t => qv (↑k) (65 + t) ^ 2 * qv (↑k) (64 + t) ^ j) (P.ea j)
  --> eb : ∀ j < P.L + 2, Tb (fun t => qv (↑k) (65 + t) ^ 2 * qv (↑k) (64 + t) ^ j) (P.eb j) (List.range' 17 13 2)
  --> n1 : Tb (fun t => qv (↑k) (64 + t) * qv (↑k) (65 + t)) P.n1 (List.range' 43 7 2);  z : qj (↑k) 0 ≤ P.z
  --> s0 : qj (↑k) 4 + qj (↑k) 0 ≤ P.s0;  s1 : qj (↑k) 8 + qj (↑k) 4 ≤ P.s1;  y : P.nn * qj (↑k) 24 ≤ P.y1
  --> y1 : P.n1 * qj (↑k) 44 ≤ P.d.y1;  c0 : P.Fit (↑k) 0;  c1 : P.d.Fit (↑k) 1;  f1 : qj (↑k) 32 ≤ P.w
  --> fm : qj (↑k) 36 ≤ P.m;  fa : qj (↑k) 40 ≤ P.a;  e0 : qv (↑k) 48 = P.θ0;  e2 : qv (↑k) 49 = P.θ2
  --> f0 : qv (↑k) 50 = P.F0
  have T (t) (l : t < 57) := (E.tst (Z t l)).imp fun _ => Exists.imp fun _ h => h t l fun _ => rfl
  have B {f b} (h : Tb f b) (c : Fin 4) {G : Prop} (g : ∀ t h A m p q, Tst (zw (t := t) h) (AA k) M A m p p q q (qv k (64 + t * 3)) (qv k (65 + t * 3)) (qv k (66 + t * 3)) →
      (0 : ℝ) < zq t c ∧ (f (t * 3) : ℝ) ≤ zq t (c : Fin 4) * (b.get c : ℚ) → G) : G :=
    have ⟨t, l, h⟩ := h c; have l : t < 17 := (List.mem_range'_1.1 l).2
    have ⟨_, _, T, _⟩ := T t (by omega); by simp only [tq_eq l, pv_eq] at T; exact g t _ _ _ _ _ T (mod_cast h)
  replace nn : Nu (st (AA k) M) P.nn := fun c => B nn c fun _ _ _ _ _ _ T => by push_cast; exact T.nn (T.ha.st T.hm)
  have O {s} [L9 s] (m) : xw (s := s) m = fw m ∘ cl := funext fun _ => (fw_cl ..).symm
  replace nm (m) (l : m < 3) : Nu (wN (xw m) M) P.nm := fun c => B nm c fun _ _ _ _ _ _ T => by rw [O]; exact (T.hm.wN (fw_f m · |>.2)).nu T.sm T.q0 T.hv T.v0
  have W {α} (N : DD k → Matrix α α R) : wN (xw 0) N = N := by ext : 1; /-> x✝ : Fin (lN (4 * ↑k + 1))  ⊢ wN (xw 0) N x✝ = N x✝ -/ simp [wN, xw0, k_one]
  have n0 := W M ▸ nm 0 three_pos
  --> n0 : Nu M P.nm
  obtain ⟨V, a, -⟩ := E.chain 0 two_pos; obtain ⟨U, b, d⟩ := E.chain 1 one_lt_two
  --> V : Fin (lN (4 * ↑k + 1)) → Matrix (XX k) (XX k) R
  --> a : Chain (wN (xw 0) (st (AA k) M)) (ZZ M w * kd (xw 0)) (wN (xw 0) M) V (w * kd (xw 0)) ((fun i => qj (↑k) (i + 224 * 0)) 12) ((fun i => qj (↑k) (i + 224 * 0)) 16) ((fun i => qj (↑k) (i + 224 * 0)) 20) ((fun i => qj (↑k) (i + 224 * 0)) 24) ((fun i => qj (↑k) (i + 224 * 0)) 28)
  --> U : Fin (lN (4 * ↑k + 1)) → Matrix (XX k) (XX k) R
  --> b : Chain (wN (xw 1) (st (AA k) M)) (ZZ M w * kd (xw 1)) (wN (xw 1) M) U (w * kd (xw 1)) ((fun i => qj (↑k) (i + 224 * 1)) 12) ((fun i => qj (↑k) (i + 224 * 1)) 16) ((fun i => qj (↑k) (i + 224 * 1)) 20) ((fun i => qj (↑k) (i + 224 * 1)) 24) ((fun i => qj (↑k) (i + 224 * 1)) 28)
  --> d : 1 = 1 → Bd s4 (hc fun s => kd (IM.o k 2) * YY (wN (xw 1) (st (AA k) M)) (ZZ M w * kd (xw 1)) U s) (qj (↑k) 44)
  rw [W, W] at a; simp only [kd, xw0, Pi.one_apply, k_one, diagonal_one, Matrix.mul_one] at a
  --> a : Chain (st (AA k) M) (ZZ M w) M V w (qj (↑k) (12 + 224 * 0)) (qj (↑k) (16 + 224 * 0)) (qj (↑k) (20 + 224 * 0)) (qj (↑k) (24 + 224 * 0)) (qj (↑k) (28 + 224 * 0))
  replace n1 : Nu (wN (xw 1) (st (AA k) M) · * kd (ι := DD k × XX k) (IM.o k 2)⁻¹) P.n1 := fun c => by
    --> c : Fin 4
    --> ⊢ √(opn (EE fun s => (co c) ((fun x => wN (xw 1) (st (AA k) M) x * kd (IM.o k 2)⁻¹) s))) ≤ ↑(Jet.get P.n1 c)
    obtain ⟨t, l, h⟩ := n1 c; obtain ⟨_, _, _, _, _, _, _, _, T, U⟩ := F.two (t := t) E 2 (by obtain ⟨i, l⟩ := List.mem_range'.1 l; /-> t : ℕ;  l✝ : t ∈ List.range' 43 7 2;  h : 0 < zq t ↑c ∧ (fun t => qv (↑k) (64 + t) * qv (↑k) (65 + t)) (t * 3) ≤ zq t ↑c * Jet.get P.n1 c;  i : ℕ;  l : i < 7 ∧ t = 43 + 2 * i  ⊢ 17 ≤ t ∧ t < 57 ∧ t % 2 = 1 ∧ t / 43 + 1 = 2 -/ omega)
    --> b : Chain (wN (xw 1) (st (AA k) M)) (ZZ M w * kd (xw 1)) (wN (xw 1) M) U✝ (w * kd (xw 1)) … … … … …
    --> d : 1 = 1 → Bd s4 (hc fun s => kd (IM.o k 2) * YY (wN (xw 1) (st (AA k) M)) (ZZ M w * kd (xw 1)) U✝ s) (qj (↑k) 44)
    --> t : ℕ;  l : t ∈ List.range' 43 7 2
    --> h : 0 < zq t ↑c ∧ (fun t => qv (↑k) (64 + t) * qv (↑k) (65 + t)) (t * 3) ≤ zq t ↑c * Jet.get P.n1 c
    --> w✝⁷ : Ten (Fin (lf (4 * ↑k + 1))) ℝ
    --> w✝⁶ : Fin (lf (4 * ↑k + 1)) → Matrix (Fin (lf (4 * ↑k + 2))) (Fin (lf (4 * ↑k + 2))) ℝ
    --> w✝⁵ w✝⁴ : Fin (lf (4 * ↑k + 1)) → ℝ;  w✝³ w✝² : Fin (lf (4 * ↑k + 2)) → ℝ;  w✝¹ w✝ : ℝ
    --> T : Tst (zw ⋯) (AA k) M w✝⁷ w✝⁶ w✝⁵ w✝⁴ w✝³ w✝² (↑(qv (↑k) (64 + t * 3))) (↑(qv (↑k) (65 + t * 3))) w✝¹
    --> U : Tst (zw ⋯) (AA k) M w✝⁷ w✝⁶ w✝⁴ (fun i => w✝⁵ i * fw 2 i ^ 2) w✝² (fun i => w✝³ i * fw 2 i ^ 2) (↑(qv (↑k) (64 + t * 3))) (↑(qv (↑k) (65 + t * 3))) w✝
    simp only [IM.o, O]; /-> ⊢ √(opn (EE fun s => (co c) (wN (fw 1 ∘ cl) (st (AA k) M) s * kd (fun x => (fw 2 ∘ cl) x.1 * (fw 2 ∘ cl) x.2)⁻¹))) ≤ ↑(Jet.get P.n1 c) -/ exact T.n1 U (fw_f 2 · |>.1) (fw_f 2 · |>.1) ((T.ha.st T.hm).wN (fw_f 1 · |>.2)) (by simp only [zw]; /-> ⊢ 0 < ↑(zq t ↑c) ∧ ↑(qv (↑k) (64 + t * 3)) * ↑(qv (↑k) (65 + t * 3)) ≤ ↑(zq t ↑c) * ↑(Jet.get P.n1 c) -/ exact_mod_cast h)
  replace b := b.res ok.s c1 (fun c => B F.nn c fun _ _ _ _ _ _ T => by push_cast [O]; exact T.nn ((T.ha.st T.hm).wN (fw_f 1 · |>.2))) (nm 1 (by omega))
    (((n1.step (d rfl)).le y1).eq (by simp only [← Matrix.mul_assoc]; simp only [mul_assoc, kd_inv (o := IM.o k 2) fun x : DD k × XX k => mul_pos (xw_f 2 (x := x.1)).1 (xw_f 2 (x := x.2)).1, mul_one]) rfl)
  --> b : ∀ j < P.L + 2, FB (mps (wN (xw 1) (st (AA k) M)) (ZZ M w * kd (xw 1)) j - mps (wN (xw 1) M) (w * kd (xw 1)) j) (P.d.r j)
  refine Cert.torus ⟨⟨E.fm.le fm, Bd.le (fun c => ?_) fa, fun c => B na c fun _ _ _ _ _ _ T => T.na, n0,
    nn, ?_, ?_, ?_, ?_, fun j l c => B (ea j l) c fun _ _ _ _ _ _ T => by push_cast; exact T.ea,
    fun c => B ta c fun _ _ _ _ _ _ T => by push_cast; exact T.ta (by have := ok.m; change 4 ≤ 6 * _; omega)⟩,
    ok, AA_sy, E.sm, E.sw, E.scs.1.le z, ((E.scs.2.1.sub E.scs.1).le s0).eq (by ring) rfl, ((E.scs.2.2.sub E.scs.2.1).le s1).eq (by ring) rfl,
    a.res ok.r c0 nn n0 ((nn.step a.y).le y), fun j l => (Bd.mv (A := ET (AA k) M j * kd (ι := (_ → DD k) × XX k × XX k) (Om (xw 1) (xw 1) j)⁻¹) (fun c => ?_) (b j l)).eq
    (by rw [E.res_w, mulVec_mulVec, mul_assoc, kd_inv (Om0 (fun x => (xw_f 1 (x := x)).1) fun x => (xw_f 1 (x := x)).1), mul_one]) rfl, E.fw.le f1⟩
  pick_goal 6
  --> j : ℕ;  l : j < P.L + 2;  c : Fin 4
  --> ⊢ opn ((co c) (ET (AA k) M j * kd (Om (xw 1) (xw 1) j)⁻¹)) ≤ ↑(Jet.get (P.eb j) c)
  · obtain ⟨t, l, h⟩ := eb j l c; obtain ⟨_, _, _, _, _, _, _, _, T, U⟩ := F.two (t := t) E 1 (by obtain ⟨i, l⟩ := List.mem_range'.1 l; /-> t : ℕ;  l✝ : t ∈ List.range' 17 13 2;  h : 0 < zq t ↑c ∧ (fun t => qv (↑k) (65 + t) ^ 2 * qv (↑k) (64 + t) ^ j) (t * 3) ≤ zq t ↑c * Jet.get (P.eb j) c;  i : ℕ;  l : i < 13 ∧ t = 17 + 2 * i  ⊢ 17 ≤ t ∧ t < 57 ∧ t % 2 = 1 ∧ t / 43 + 1 = 1 -/ omega)
    --> d : 1 = 1 → Bd s4 (hc fun s => kd (IM.o k 2) * YY (wN (xw 1) (st (AA k) M)) (ZZ M w * kd (xw 1)) U✝ s) (qj (↑k) 44)
    --> t : ℕ;  l : t ∈ List.range' 17 13 2
    --> h : 0 < zq t ↑c ∧ (fun t => qv (↑k) (65 + t) ^ 2 * qv (↑k) (64 + t) ^ j) (t * 3) ≤ zq t ↑c * Jet.get (P.eb j) c
    --> w✝⁷ : Ten (Fin (lf (4 * ↑k + 1))) ℝ
    --> w✝⁶ : Fin (lf (4 * ↑k + 1)) → Matrix (Fin (lf (4 * ↑k + 2))) (Fin (lf (4 * ↑k + 2))) ℝ
    --> w✝⁵ w✝⁴ : Fin (lf (4 * ↑k + 1)) → ℝ;  w✝³ w✝² : Fin (lf (4 * ↑k + 2)) → ℝ;  w✝¹ w✝ : ℝ
    --> T : Tst (zw ⋯) (AA k) M w✝⁷ w✝⁶ w✝⁵ w✝⁴ w✝³ w✝² (↑(qv (↑k) (64 + t * 3))) (↑(qv (↑k) (65 + t * 3))) w✝¹
    --> U : Tst (zw ⋯) (AA k) M w✝⁷ w✝⁶ w✝⁴ (fun i => w✝⁵ i * fw 1 i ^ 2) w✝² (fun i => w✝³ i * fw 1 i ^ 2) (↑(qv (↑k) (64 + t * 3))) (↑(qv (↑k) (65 + t * 3))) w✝
    simp only [O]; /-> ⊢ opn ((co c) (ET (AA k) M j * kd (Om (fw 1 ∘ cl) (fw 1 ∘ cl) j)⁻¹)) ≤ ↑(Jet.get (P.eb j) c) -/ exact T.eb U (fw_f 1 · |>.1) (fw_f 1 · |>.1) (by simp only [zw]; /-> ⊢ 0 < ↑(zq t ↑c) ∧ ↑(qv (↑k) (65 + t * 3)) ^ 2 * ↑(qv (↑k) (64 + t * 3)) ^ j ≤ ↑(zq t ↑c) * ↑(Jet.get (P.eb j) c) -/ exact_mod_cast h)
  --> c : Fin 4  ⊢ nrm ((co c) (fv (unc (AA k)))) ≤ ↑(Jet.get (qj (↑k) 40) c)
  · grw [← qj_eq, ← fact18 k k.2 c c.2, ← nrm_bn, nrm_eq, bn_a]; simp only [Fintype.sum_prod_type, nf_eq, sum_range]; gcongr 2 with s
    --> s : Fin (lf (4 * ↑k + 1));  a✝ : s ∈ univ
    --> ⊢ ∑ x, ∑ x_1, ∑ x_2, dec (FA (↑k) (↑s) (↑x_2) (↑x_1) (↑x * 4 + ↑c)) ^ 2 ≤ ∑ i, ∑ i_1, dec (fa2 (↑k) (↑c) (↑s) (↑i) (↑i_1) (lf (4 * ↑k + 1)))
    rw [← sum_comm_cycle, sum_comm]; gcongr with l _ r
    --> l : Fin (lf (4 * ↑k + 1));  a✝¹ : l ∈ univ;  r : Fin (lf (4 * ↑k + 1));  a✝ : r ∈ univ
    --> ⊢ ∑ z, dec (FA (↑k) (↑s) (↑l) (↑r) (↑z * 4 + ↑c)) ^ 2 ≤ dec (fa2 (↑k) (↑c) (↑s) (↑l) (↑r) (lf (4 * ↑k + 1)))
    exact (sum_range _).ge.trans (lsum (f := fun u => dec (FA k s l r (u * 4 + c)) ^ 2) _ (fun n => by grw [fa2.eq_1 _ _ _ _ _ (n + 1), sq, le_lmul, le_ladd]; simp) _)
  --> ⊢ Gap0 ((co 0) (EE M)) ↑P.θ0
  · obtain ⟨A, m, T, -, b, -, d⟩ := T 1 (by omega)
    --> A : Ten (DF k) ℝ;  m : DF k → Matrix (XF k) (XF k) ℝ
    --> T : Tst (zw ⋯) (AA k) M A m (fun s => ↑(TP (↑k) 1 0 ↑s)) (fun x => TQ (↑k) 1 0 ↑x) (fun s => ↑(TP (↑k) 1 1 ↑s)) (fun x => TQ (↑k) 1 1 ↑x) (pv (↑k) (64 + 1 * 3)) (pv (↑k) (65 + 1 * 3)) (pv (↑k) (66 + 1 * 3))
    --> b : ∀ (a : XF k) (s : DF k), |wv m (fun s => ↑(TP (↑k) 1 1 ↑s)) a s| ≤ WM (↑k) 1 ↑a ↑s
    --> d : |FD (↑k) 0 0 0| ≤ m 0 0 0
    rw [← e0, ← pv_eq]
    --> ⊢ Gap0 ((co 0) (EE M)) (pv (↑k) 48)
    refine T.hm.gap vac T.sm T.q0 (pv0 ..) d fun a c e => (le_of_abs_le (dot_mono (b a) (b c))).trans ?_
    --> a c : XF k;  e : c = 0 ∨ c = a
    --> ⊢ ∑ i, WM (↑k) 1 ↑a ↑i * WM (↑k) 1 ↑c ↑i ≤ (pv (↑k) 48 + if a = 0 then FD (↑k) 0 0 0 ^ 2 else 0) * ↑(TP (↑k) 1 1 ↑a) * ↑(TP (↑k) 1 1 ↑c)
    have := fact15 k k.2 a a.2
    --> this : ∀ e < 2, ∑ s ∈ range (nf ↑k), WM (↑k) 1 (↑a) s * WM (↑k) 1 (↑a * e) s ≤ (pv (↑k) 48 + if ↑a = 0 then FD (↑k) 0 0 0 ^ 2 else 0) * ↑(TP (↑k) 1 1 ↑a) * ↑(TP (↑k) 1 1 (↑a * e))
    simp [nf_eq, sum_range, Nat.forall_lt_succ_right, -Order.lt_two_iff] at this
    --> this : ∑ x, WM (↑k) 1 ↑a ↑x * WM (↑k) 1 0 ↑x ≤ (pv (↑k) 48 + if a = 0 then FD (↑k) 0 0 0 ^ 2 else 0) * ↑(TP (↑k) 1 1 ↑a) * ↑(TP (↑k) 1 1 0) ∧ ∑ x, WM (↑k) 1 ↑a ↑x * WM (↑k) 1 ↑a ↑x ≤ (pv (↑k) 48 + if a = 0 then FD (↑k) 0 0 0 ^ 2 else 0) * ↑(TP (↑k) 1 1 ↑a) * ↑(TP (↑k) 1 1 ↑a)
    obtain e | e := e <;> simp [e, this]
  --> ⊢ Gap0 ((co 0) (EE (st (AA k) M))) ↑P.θ2
  · obtain ⟨A, m, T, a, b, c, d⟩ := T 2 (by omega)
    --> A : Ten (DF k) ℝ;  m : DF k → Matrix (XF k) (XF k) ℝ
    --> T : Tst (zw ⋯) (AA k) M A m (fun s => ↑(TP (↑k) 2 0 ↑s)) (fun x => TQ (↑k) 2 0 ↑x) (fun s => ↑(TP (↑k) 2 1 ↑s)) (fun x => TQ (↑k) 2 1 ↑x) (pv (↑k) (64 + 2 * 3)) (pv (↑k) (65 + 2 * 3)) (pv (↑k) (66 + 2 * 3))
    --> a : ∀ (s : DF k), Le (WW A (fun s => ↑(TP (↑k) 2 0 ↑s)) s) (of fun x1 x2 => WA (↑k) 2 ↑s ↑x1 ↑x2)
    --> b : ∀ (a : XF k) (s : DF k), |wv m (fun s => ↑(TP (↑k) 2 1 ↑s)) a s| ≤ WM (↑k) 2 ↑a ↑s
    --> c : |dec (FA (↑k) 0 0 0 0)| ≤ A 0 0 0 0;  d : |FD (↑k) 0 0 0| ≤ m 0 0 0
    rw [← e2, ← pv_eq]
    --> ⊢ Gap0 ((co 0) (EE (st (AA k) M))) (pv (↑k) 49)
    have W (x : DF k × XF k) (s) := dot_mono (a x.1 s) (b x.2)
    --> W : ∀ (x : DF k × XF k) (s : DF k), |WW A (fun s => ↑(TP (↑k) 2 0 ↑s)) x.1 s ⬝ᵥ wv m (fun s => ↑(TP (↑k) 2 1 ↑s)) x.2| ≤ ∑ i, of (fun x1 x2 => WA (↑k) 2 ↑x.1 ↑x1 ↑x2) s i * WM (↑k) 2 ↑x.2 ↑i
    refine (T.ha.st T.hm).gap (vac.prod vac) (st_t T.sa T.sm) (fun i => mul_pos (T.p0 i.1) (T.q0 i.2)) (pv0 ..)
      ((norm_mul_le_of_le (α := ℝ) c d).trans ?_) fun a c e => ?_
    --> ⊢ A 0 0 0 0 * m 0 0 0 ≤ st A m 0 0 0
    · rw [st, Matrix.sum_apply]; /-> ⊢ A 0 0 0 0 * m 0 0 0 ≤ ∑ c, kroneckerMap (fun x1 x2 => x1 * x2) (A 0 c) (m c) 0 0 -/ exact single_le_sum (fun u _ => mul_nonneg (T.ha.pos ((0, u), 0)) (T.hm.pos (u, 0))) (mem_univ 0)
    --> a c : DF k × XF k;  e : c = 0 ∨ c = a
    --> ⊢ wv (st A m) (fun i => ↑(TP (↑k) 2 0 ↑i.1) * ↑(TP (↑k) 2 1 ↑i.2)) a ⬝ᵥ wv (st A m) (fun i => ↑(TP (↑k) 2 0 ↑i.1) * ↑(TP (↑k) 2 1 ↑i.2)) c ≤ (pv (↑k) 49 + if a = 0 then (dec (FA (↑k) 0 0 0 0) * FD (↑k) 0 0 0) ^ 2 else 0) * (↑(TP (↑k) 2 0 ↑a.1) * ↑(TP (↑k) 2 1 ↑a.2)) * (↑(TP (↑k) 2 0 ↑c.1) * ↑(TP (↑k) 2 1 ↑c.2))
    rw [T.wn, T.wn]; refine (le_of_abs_le (dot_mono (W a) (W c))).trans ?_
    --> ⊢ ∑ i, (∑ i_1, of (fun x1 x2 => WA (↑k) 2 ↑a.1 ↑x1 ↑x2) i i_1 * WM (↑k) 2 ↑a.2 ↑i_1) * ∑ i_1, of (fun x1 x2 => WA (↑k) 2 ↑c.1 ↑x1 ↑x2) i i_1 * WM (↑k) 2 ↑c.2 ↑i_1 ≤ …
    have := fact16 k k.2 a.1 a.1.2 a.2 a.2.2
    --> this : ∀ e < 2, ∑ s ∈ range (nf ↑k), WN (↑k) (↑a.1) (↑a.2) s * WN (↑k) (↑a.1 * e) (↑a.2 * e) s ≤ (pv (↑k) 49 + if ↑a.1 = 0 ∧ ↑a.2 = 0 then (dec (FA (↑k) 0 0 0 0) * FD (↑k) 0 0 0) ^ 2 else 0) * (↑(TP (↑k) 2 0 ↑a.1) * ↑(TP (↑k) 2 1 ↑a.2)) * (↑(TP (↑k) 2 0 (↑a.1 * e)) * ↑(TP (↑k) 2 1 (↑a.2 * e)))
    simp [nf_eq, sum_range, WN, WZ, Nat.forall_lt_succ_right, -Order.lt_two_iff] at this
    obtain e | e := e <;> simp [e, this, Prod.ext_iff]
  --> ⊢ Gap0 ((co 0) (TT (AA k) P.g0.m)) ↑P.g0.θ
  · obtain ⟨A, m, T, a, -, c, -⟩ := T 0 (by omega)
    --> A : Ten (DF k) ℝ;  m : DF k → Matrix (XF k) (XF k) ℝ
    --> T : Tst (zw ⋯) (AA k) M A m (fun s => ↑(TP (↑k) 0 0 ↑s)) (fun x => TQ (↑k) 0 0 ↑x) (fun s => ↑(TP (↑k) 0 1 ↑s)) (fun x => TQ (↑k) 0 1 ↑x) (pv (↑k) (64 + 0 * 3)) (pv (↑k) (65 + 0 * 3)) (pv (↑k) (66 + 0 * 3))
    --> a : ∀ (s : DF k), Le (WW A (fun s => ↑(TP (↑k) 0 0 ↑s)) s) (of fun x1 x2 => WA (↑k) 0 ↑s ↑x1 ↑x2)
    --> c : |dec (FA (↑k) 0 0 0 0)| ≤ A 0 0 0 0
    simp only [tq_eq (t := 0) (by omega)] at T
    --> T : Tst (zw ⋯) (AA k) M A m (fun s => ↑(TP (↑k) 0 0 ↑s)) (fun s => ↑(TP (↑k) 0 0 ↑s)) (fun s => ↑(TP (↑k) 0 1 ↑s)) (fun s => ↑(TP (↑k) 0 1 ↑s)) (pv (↑k) (64 + 0 * 3)) (pv (↑k) (65 + 0 * 3)) (pv (↑k) (66 + 0 * 3))
    refine T.t0 vac (t := pv k 52) (d := pv k 53) (by simp only [pv_eq]; exact_mod_cast t0) ((abs_le_abs_of_nonneg (pv0 ..) (fact14 k k.2).1).trans c) fun s e => ?_
    --> s : DF k;  e : s ≠ 0
    --> ⊢ s4 (WW A (fun s => ↑(TP (↑k) 0 0 ↑s)) s) ≤ pv (↑k) 52 * pv (↑k) (64 + 0 * 3) * ↑(TP (↑k) 0 0 ↑s) ∧ s4 (WW A (fun s => ↑(TP (↑k) 0 0 ↑s)) 0 * WW A (fun s => ↑(TP (↑k) 0 0 ↑s)) s * WW A (fun s => ↑(TP (↑k) 0 0 ↑s)) 0) ≤ pv (↑k) 52 ^ 2 * pv (↑k) (64 + 0 * 3) ^ 3 * ↑(TP (↑k) 0 0 ↑0) ^ 2 * ↑(TP (↑k) 0 0 ↑s)
    have := ((fact14 k k.2).2 s s.2).resolve_left (by simpa)
    --> this : S4 (↑k) 0 ↑s ≤ pv (↑k) 52 * pv (↑k) 64 * ↑(TP (↑k) 0 0 ↑s) ∧ S4 (↑k) 57 ↑s ≤ pv (↑k) 52 ^ 2 * pv (↑k) 64 ^ 3 * ↑(TP (↑k) 0 0 0) ^ 2 * ↑(TP (↑k) 0 0 ↑s)
    cln [S4, Numerics.W2, WZ, sum_range, Nat.reduceLT] at this
    --> this : √√(∑ i, ∑ i_1, (∑ i_2, WA (↑k) 0 ↑s ↑i ↑i_2 * WA (↑k) 0 ↑s ↑i_1 ↑i_2) ^ 2) ≤ … ∧ √√(∑ i, ∑ i_1, (∑ i_2, (∑ i_3, (∑ i_4, WA (↑k) 0 0 ↑i ↑i_4 * WA (↑k) 0 ↑s ↑i_4 ↑i_3) * WA (↑k) 0 0 ↑i_3 ↑i_2) * ∑ i, (∑ i_3, WA (↑k) 0 0 ↑i_1 ↑i_3 * WA (↑k) 0 ↑s ↑i_3 ↑i) * WA (↑k) 0 0 ↑i ↑i_2) ^ 2) ≤ …
    exact ⟨(a s).s4.trans this.1, (((a 0).mul (a s)).mul (a 0)).s4.trans this.2⟩
  --> ⊢ nrm ((co 0) (ringv M 2)) ^ 2 ≤ ↑P.F0
  have m : MF ⟨Pi.single 0 1, by simp [all4], by simp⟩ M fun s : DF k => of fun a b : XF k => FD k a s b := fun x => le_trans (by simp [Wt.bn, Fin.sum_univ_four]) (E.bn x 0)
  have := ((re% (m.con m) (finTwoArrowEquiv _)).eq (w := ringv M 2) (fun s => Eq.trans (by simp [ringv, word, IS.pr, E.sm])
    (vec_dotProduct_vec (M (s 0)) (M (s 1))).symm) fun _ => rfl).nrm 0
  --> this : { z := Pi.single 0 1, p := ⋯, h := ⋯ }.z 0 * nrm ((co 0) (ringv M 2)) ≤ nrm (con (fv fun s => of fun a b => FD ↑k ↑a ↑s ↑b) (fv fun s => of fun a b => FD ↑k ↑a ↑s ↑b) ∘ ⇑(finTwoArrowEquiv (DF k)))
  simp only [Pi.single_eq_same, one_mul] at this
  --> this : nrm ((co 0) (ringv M 2)) ≤ …
  grw [this, ← f0, ← pv_eq, ← fact17 k k.2, nrm_sq, ← (finTwoArrowEquiv _).symm.sum_comp]
  --> ⊢ ∑ i, (con (fv fun s => of fun a b => FD ↑k ↑a ↑s ↑b) (fv fun s => of fun a b => FD ↑k ↑a ↑s ↑b) ∘ ⇑(finTwoArrowEquiv (DF k))) ((finTwoArrowEquiv (DF k)).symm i) ^ 2 ≤ ∑ s ∈ range (nf ↑k), ∑ t ∈ range (nf ↑k), (∑ a ∈ range (nx ↑k), ∑ b ∈ range (nx ↑k), FD (↑k) a s b * FD (↑k) a t b) ^ 2
  simp [sum_range, nf_eq, Fintype.sum_prod_type, con, fv]
  --> ⊢ ∑ x, ∑ x_1, (∑ x_2, ∑ x_3, FD ↑k ↑x_3 ↑x ↑x_2 * FD ↑k ↑x_3 ↑x_1 ↑x_2) ^ 2 ≤ ∑ i, ∑ i_1, (∑ i_2, ∑ i_3, FD ↑k ↑i_2 ↑i ↑i_3 * FD ↑k ↑i_2 ↑i_1 ↑i_3) ^ 2
  gcongr 2; /-> x✝ : DF k;  a✝¹ : x✝ ∈ univ;  x : DF k;  a✝ : x ∈ univ  ⊢ (∑ x_1, ∑ x_2, FD ↑k ↑x_2 ↑x✝ ↑x_1 * FD ↑k ↑x_2 ↑x ↑x_1) ^ 2 ≤ (∑ i, ∑ i_1, FD ↑k ↑i ↑x✝ ↑i_1 * FD ↑k ↑i ↑x ↑i_1) ^ 2 -/ rw [sum_comm]

end
end IS
end

section -- A.Final


/-! The bounds follow from three rational certificates. -/
open Finset Matrix 
set_option maxHeartbeats 300000
set_option maxRecDepth 1000
namespace IS
noncomputable section
open Numerics
abbrev Par.End (P : Par) (k n : ℕ) := P.n = n ∧ P.out.c ≤ qv k 58 ∧ P.out.e ≤ qv k 59 ∧ qv k 58 < 1
theorem final (f : Facts) (n : ℕ+) (h : ∀ k < 3, ∃ P : Par, P.OK ∧ P.Fit k ∧ P.End k n) (u l : ℚ) (e : LL = 6 * n ∧ qv 2 60 = u ∧ qv 2 61 = l) :
    Upper u ∧ Lower l := by
  have : FF := ⟨f⟩
  rw [← e.2.1, ← e.2.2, ← pv_eq, ← pv_eq]; refine both n e.1 fun L _ e k l => ⟨_, TT_net _ L |>.symm, ?_⟩
  --> e✝ : LL = 6 * ↑n ∧ qv 2 60 = u ∧ qv 2 61 = l✝;  L : ℕ;  x✝ : Fact (1 < L);  e : L = 6 * ↑n;  k : ℕ
  --> l : k < 3
  --> ⊢ |(TT (ten (rs Fin.val (aa k))) L ^ L).trace.c - 1| ≤ pv k 58 ∧ |(TT (ten (rs Fin.val (aa k))) L ^ L).trace.e| ≤ pv k 59 ∧ pv k 58 < 1
  obtain ⟨P, o, f, m, c, d, p⟩ := h k l
  --> P : Par;  o : P.OK;  f : P.Fit k;  m : P.n = ↑n;  c : P.out.c ≤ qv k 58;  d : P.out.e ≤ qv k 59
  --> p : qv k 58 < 1
  obtain rfl : L = P.L := by rw [e, ← m]
  --> ⊢ |(TT (ten (rs Fin.val (aa k))) P.L ^ P.L).trace.c - 1| ≤ pv k 58 ∧ |(TT (ten (rs Fin.val (aa k))) P.L ^ P.L).trace.e| ≤ pv k 59 ∧ pv k 58 < 1
  have := f.torus (k := ⟨k, l⟩) o; simp only [pv_eq]
  --> this : Sb ((TT (AA ⟨k, l⟩) P.L ^ P.L).trace - 1) P.out
  --> ⊢ … ≤ ↑(qv k 58) ∧ … ≤ ↑(qv k 59) ∧ ↑(qv k 58) < 1
  exact ⟨(this 0).trans (qle c), le_trans (by simp [AA]) ((this 3).trans (qle d)), mod_cast p⟩

end
end IS
end

section -- A.Fast

/-! Comparing rational jets in the kernel without gcds. -/
open Finset Matrix 
set_option maxHeartbeats 300000
set_option maxRecDepth 1000
namespace IS
noncomputable section
class Fq (q : Q) where
  (c p m e d : ℕ)
  h : c = q.c * d ∧ p = q.p * d ∧ m = q.m * d ∧ e = q.e * d
class Fr (q : ℚ) where
  (n d : ℕ)
  h : n = q * d
namespace Fast
local infixl:70 " ⋆ " => Nat.mul
local infixl:65 " ⊹ " => Nat.add
variable {a b : Q} [x : Fq a] [y : Fq b] {s t : ℚ} [u : Fr s] [v : Fr t] {n : ℕ}
scoped instance (priority := low) rat (s) : Fr s := match s with
  | ⟨.ofNat n, d, _, _⟩ => ⟨n, d, by rw [eq_comm]; /-> ⊢ { num := Int.ofNat n, den := d, den_nz := den_nz✝, reduced := reduced✝ } * ↑d = ↑n -/ exact Rat.mul_den_eq_num _⟩
  | _ => ⟨0, 0, by simp⟩
scoped instance : Fr (s * t) := ⟨u.n ⋆ v.n, u.d ⋆ v.d, by simp [Fr.h]; /-> ⊢ s * ↑(Fr.d s) * (t * ↑(Fr.d t)) = s * t * (↑(Fr.d s) * ↑(Fr.d t)) -/ ring⟩
scoped instance : Fr (s + t) := ⟨u.n ⋆ v.d ⊹ v.n ⋆ u.d, u.d ⋆ v.d, by simp [Fr.h]; /-> ⊢ s * ↑(Fr.d s) * ↑(Fr.d t) + t * ↑(Fr.d t) * ↑(Fr.d s) = (s + t) * (↑(Fr.d s) * ↑(Fr.d t)) -/ ring⟩
scoped instance : Fr (s ^ n) := ⟨u.n.pow n, u.d.pow n, by simp [Fr.h]; /-> ⊢ (s * ↑(Fr.d s)) ^ n = s ^ n * ↑(Fr.d s) ^ n -/ ring⟩
scoped instance (priority := low) : Fq a := let c := rat a.c; let p := rat a.p; let m := rat a.m; let e := rat a.e; let f := c.d ⋆ p.d; let g := m.d ⋆ e.d
  ⟨c.n ⋆ p.d ⋆ g, p.n ⋆ c.d ⋆ g, m.n ⋆ e.d ⋆ f, e.n ⋆ m.d ⋆ f, f ⋆ g, by simp [Fr.h, f, g]; grind⟩
scoped instance ofK : Fq (.k s) := ⟨u.n, 0, 0, 0, u.d, by simp [Fr.h]⟩
scoped instance : Fq n := ofK
scoped instance : Fq (a.set s) := ⟨u.n ⋆ x.d, x.p ⋆ u.d, x.m ⋆ u.d, x.e ⋆ u.d, x.d ⋆ u.d, by simp [Fr.h, x.h]; /-> ⊢ s * ↑(Fr.d s) * ↑(Fq.d a) = s * (↑(Fq.d a) * ↑(Fr.d s)) ∧ a.p * ↑(Fq.d a) * ↑(Fr.d s) = a.p * (↑(Fq.d a) * ↑(Fr.d s)) ∧ a.m * ↑(Fq.d a) * ↑(Fr.d s) = a.m * (↑(Fq.d a) * ↑(Fr.d s)) ∧ a.e * ↑(Fq.d a) * ↑(Fr.d s) = a.e * (↑(Fq.d a) * ↑(Fr.d s)) -/ grind⟩
scoped instance : Fq (a + b) := let f i j := i ⋆ y.d ⊹ j ⋆ x.d
  ⟨f x.c y.c, f x.p y.p, f x.m y.m, f x.e y.e, x.d ⋆ y.d, by simp [x.h, y.h, f]; /-> ⊢ a.c * ↑(Fq.d a) * ↑(Fq.d b) + b.c * ↑(Fq.d b) * ↑(Fq.d a) = (a.c + b.c) * (↑(Fq.d a) * ↑(Fq.d b)) ∧ a.p * ↑(Fq.d a) * ↑(Fq.d b) + b.p * ↑(Fq.d b) * ↑(Fq.d a) = (a.p + b.p) * (↑(Fq.d a) * ↑(Fq.d b)) ∧ a.m * ↑(Fq.d a) * ↑(Fq.d b) + b.m * ↑(Fq.d b) * ↑(Fq.d a) = (a.m + b.m) * (↑(Fq.d a) * ↑(Fq.d b)) ∧ a.e * ↑(Fq.d a) * ↑(Fq.d b) + b.e * ↑(Fq.d b) * ↑(Fq.d a) = (a.e + b.e) * (↑(Fq.d a) * ↑(Fq.d b)) -/ grind⟩
scoped instance : Fq (a * b) := let f i j := i ⋆ y.c ⊹ j ⋆ x.c
  ⟨x.c ⋆ y.c, f x.p y.p, f x.m y.m, f x.e y.e ⊹ x.p ⋆ y.p ⊹ x.m ⋆ y.m, x.d ⋆ y.d, by simp [x.h, y.h, f]; grind⟩
scoped instance : Fq (a ^ n) := if h : n < 2 then inferInstance else let k := n.sub 2; let f := x.c.pow k; let g := f ⋆ x.c ⋆ n
  ⟨f ⋆ x.c ⋆ x.c, g ⋆ x.p, g ⋆ x.m, g ⋆ x.e ⊹ (n * (n - 1) / 2) ⋆ f ⋆ (x.p ⋆ x.p ⊹ x.m ⋆ x.m), x.d.pow n, by
    --> ⊢ ↑(f ⋆ Fq.c a ⋆ Fq.c a) = (a ^ n).c * ↑((Fq.d a).pow n) ∧ ↑(g ⋆ Fq.p a) = (a ^ n).p * ↑((Fq.d a).pow n) ∧ ↑(g ⋆ Fq.m a) = (a ^ n).m * ↑((Fq.d a).pow n) ∧ ↑(g ⋆ Fq.e a ⊹ n * (n - 1) / 2 ⋆ f ⋆ (Fq.p a ⋆ Fq.p a ⊹ Fq.m a ⋆ Fq.m a)) = (a ^ n).e * ↑((Fq.d a).pow n)
    rw [show a ^ n = ⟨_ ^ n, _ * _, _ * _, _ + _⟩ from rfl]; generalize n * (n - 1) / 2 = m
    --> m : ℕ  ⊢ (long)
    obtain ⟨n, rfl⟩ := Nat.exists_eq_add_of_le' (not_lt.1 h); simp [x.h, f, g, k]; /-> h : ¬n + 2 < 2  ⊢ (long) -/ and_intros <;> ring⟩
scoped instance {p} [Decidable p] : Fq (if p then a else b) :=
  if h : p then ⟨x.c, x.p, x.m, x.e, x.d, by simp [h, x.h]⟩ else ⟨y.c, y.p, y.m, y.e, y.d, by simp [h, y.h]⟩
lemma cmp {a b d e : ℕ} (h : a = s * d) (k : b = t * e) (p : Nat.beq (d ⋆ e) 0 = false) : Nat.ble (a ⋆ e) (b ⋆ d) ↔ s ≤ t := by
  have : (0 : ℚ) < d * e := mod_cast Nat.pos_of_ne_zero (Nat.ne_of_beq_eq_false p)
  simp; qify; rw [h, k, ← mul_le_mul_iff_left₀ this (b := s)]; /-> ⊢ s * ↑d * ↑e ≤ t * ↑e * ↑d ↔ s * (↑d * ↑e) ≤ t * (↑d * ↑e) -/ ring_nf
def via {p} (i : Decidable p) (z b : Bool) (h : z = false → (b ↔ p)) : Decidable p :=
  z.rec (motive := fun z => (z = false → _) → _) (fun h => decidable_of_bool b (h rfl)) (fun _ => i) h
scoped instance (priority := high) : Decidable (a ≤ b) := let f i j := Nat.ble (i ⋆ y.d) (j ⋆ x.d)
  via inferInstance (Nat.beq (x.d ⋆ y.d) 0) (f x.c y.c && f x.p y.p && f x.m y.m && f x.e y.e) fun h => by
    --> ⊢ (f (Fq.c a) (Fq.c b) && f (Fq.p a) (Fq.p b) && f (Fq.m a) (Fq.m b) && f (Fq.e a) (Fq.e b)) = true ↔ a ≤ b
    obtain ⟨a, b, c, d⟩ := x.h; obtain ⟨A, B, C, D⟩ := y.h
    --> x : Fq a✝;  y : Fq b✝;  h : (Fq.d a✝ ⋆ Fq.d b✝).beq 0 = false;  a : ↑(Fq.c a✝) = a✝.c * ↑(Fq.d a✝)
    --> b : ↑(Fq.p a✝) = a✝.p * ↑(Fq.d a✝);  c : ↑(Fq.m a✝) = a✝.m * ↑(Fq.d a✝)
    --> d : ↑(Fq.e a✝) = a✝.e * ↑(Fq.d a✝);  A : ↑(Fq.c b✝) = b✝.c * ↑(Fq.d b✝)
    --> B : ↑(Fq.p b✝) = b✝.p * ↑(Fq.d b✝);  C : ↑(Fq.m b✝) = b✝.m * ↑(Fq.d b✝)
    --> D : ↑(Fq.e b✝) = b✝.e * ↑(Fq.d b✝)
    --> ⊢ (f (Fq.c a✝) (Fq.c b✝) && f (Fq.p a✝) (Fq.p b✝) && f (Fq.m a✝) (Fq.m b✝) && f (Fq.e a✝) (Fq.e b✝)) = true ↔ a✝ ≤ b✝
    simp only [Bool.and_eq_true, f, cmp a A h, cmp b B h, cmp c C h, cmp d D h, and_assoc]; symm; /-> ⊢ a✝ ≤ b✝ ↔ a✝.c ≤ b✝.c ∧ a✝.p ≤ b✝.p ∧ a✝.m ≤ b✝.m ∧ a✝.e ≤ b✝.e -/ exact all4
scoped instance (priority := high) : Decidable (s ≤ t) := via inferInstance _ _ (cmp u.h v.h)
end Fast

end
end IS
end

section -- A.Main


namespace IS.Data
open Fast Par
set_option synthInstance.maxSize 9999
set_option synthInstance.maxHeartbeats 200000
macro "chk" : tactic => `(tactic| constructor <;> (try dsimp only [Rb, db, Wb, wb, xb, LinC, GP.cyl, CP.OK, CP.tt, xr, Tb]) <;> decide +kernel)
def dq (x i : ℕ) : ℚ := let v := x >>> (64 * i) % 2 ^ 64; mkRat (v / 256 * 10 ^ (v % 256) : ℕ) (10 ^ 100)
def dn (x i : ℕ) := (dq x i).num.natAbs
def dj (x i : ℕ) : Q := ⟨dq x (4 * i + 35), dq x (4 * i + 36), dq x (4 * i + 37), dq x (4 * i + 38)⟩
def par (x : ℕ) : Par := ⟨⟨dj x 0,dj x 1,dj x 2,dj x 3,fun j => (dj x (9 * j + 26)),fun j => (dj x (9 * j + 27))⟩,⟨dj x 4,dj x 5,dj x 6,dj x 7,fun j => (dj x (9 * j + 28)),fun j => (dj x (9 * j + 29))⟩,dj x 8,dj x 9,dj x 10,dj x 11,dj x 12,dj x 13,dj x 14,dj x 15,dj x 16,dj x 17,dj x 18,dj x 19,dj x 20,dj x 21,dj x 22,dj x 23,dj x 24,dj x 25,fun j => (dj x (9 * j + 30)),fun j => (dj x (9 * j + 31)),fun j => (dj x (9 * j + 32)),fun j => (dj x (9 * j + 33)),fun j => (dj x (9 * j + 34)).c,dq x 0,dq x 1,dq x 2,dq x 3,dq x 4,dq x 5,dq x 6,dq x 7,dq x 8,dq x 9,⟨dn x 10,dn x 11,dq x 12,dq x 13,dq x 14,dq x 15⟩,⟨dn x 16,dn x 17,dq x 18,dq x 19,dq x 20,dq x 21⟩,⟨dn x 22,dn x 23,dq x 24,dq x 25,dq x 26,dq x 27⟩,⟨dn x 28,dn x 29,dq x 30,dq x 31,dq x 32,dq x 33⟩,dn x 34⟩
def P0 := par 0x1b06100000000000000000…(126 characters)… (a table of numbers)
theorem o0 : P0.OK := by chk
theorem f0 : P0.Fit 0 := by chk
theorem e0 : P0.End 0 14 := by chk
def P1 := par 0x1c06100000000000000000…(126 characters)… (a table of numbers)
theorem o1 : P1.OK := by chk
theorem f1 : P1.Fit 1 := by chk
theorem e1 : P1.End 1 14 := by chk
def P2 := par 0x1d36100000000000000000…(126 characters)… (a table of numbers)
theorem o2 : P2.OK := by chk
theorem f2 : P2.Fit 2 := by chk
theorem e2 : P2.End 2 14 := by chk
def both (f : Facts) := final f 14 (fun k h => by interval_cases k; exacts [⟨P0, o0, f0, e0⟩, ⟨P1, o1, f1, e1⟩, ⟨P2, o2, f2, e2⟩]) 1.16785972201263711 1.16785972201248010 (by decide +kernel)
end IS.Data
theorem main : Facts → Lower (1.16785972201248010) :=
  fun f => by simpa using (IS.Data.both f).2

end
```

## Numerical facts for the upper bound

The proof assumes some finite numerical facts, as the proposition `Facts`, with their definitions in the namespace `Numerics`. They were checked in ball arithmetic by a generated program, which isn't shown.

## Proof for the upper bound

What is the same as in the lower bound's proof, or nearly so, is left out.

```lean
-- Left out here: 1101 repetitive declarations (ext, k_c, set_m, …, par).
section
namespace IS.Data
open Fast Par
def P0 := par 0x2b62000000000000000000…(126 characters)… (a table of numbers)
theorem o0 : P0.OK := by chk
theorem f0 : P0.Fit 0 := by chk
theorem e0 : P0.End 0 14 := by chk
def P1 := par 0x1bf6100000000000000000…(126 characters)… (a table of numbers)
theorem o1 : P1.OK := by chk
theorem f1 : P1.Fit 1 := by chk
theorem e1 : P1.End 1 14 := by chk
def P2 := par 0x2f62000000000000000000…(126 characters)… (a table of numbers)
theorem o2 : P2.OK := by chk
theorem f2 : P2.Fit 2 := by chk
theorem e2 : P2.End 2 14 := by chk
def both (f : Facts) := final f 14 (fun k h => by interval_cases k; exacts [⟨P0, o0, f0, e0⟩, ⟨P1, o1, f1, e1⟩, ⟨P2, o2, f2, e2⟩]) 1.16785972201259289 1.16785972199935047 (by decide +kernel)
end IS.Data
theorem main : Facts → Upper (1.16785972201259289) :=
  fun f => by simpa using (IS.Data.both f).1

end
```
